# Energy of the molecule C₄H₁₀BN (SMILES BC(=CC)NC): bounds proved in Lean

## Problem

I want rigorous lower and upper bounds on the ground-state energy of the molecule C₄H₁₀BN (SMILES BC(=CC)NC), in hartree. It has 46 electrons, whose total spin is free. The Hamiltonian is the nonrelativistic Coulomb one, with fixed point nuclei, and the energy includes their repulsion. The Lean file below gives their positions in bohr.

## Result

The exact value is between -249.0703 and -236.3321. The bounds differ by 5.1% of the size of the lower one.

## The claim in Lean 4

```lean
import Mathlib

open MeasureTheory

abbrev Space := EuclideanSpace ℝ (Fin 3)

/-- `N` quantum particles: their masses, their potential energy, and a condition on their wave function. -/
structure Particles (N : ℕ) where
  mass : Fin N → ℝ
  potential : (Fin N → Space) → ℝ
  Allowed : ((Fin N → Space) → ℝ) → Prop

def Particles.IsState {N : ℕ} (S : Particles N) (ψ : (Fin N → Space) → ℝ) : Prop :=
  ContDiff ℝ (⊤ : ℕ∞) ψ ∧ HasCompactSupport ψ ∧ S.Allowed ψ ∧ ∫ x, ψ x ^ 2 = 1

noncomputable def kinetic {N : ℕ} (mass : Fin N → ℝ) (ψ : (Fin N → Space) → ℝ)
    (x : Fin N → Space) : ℝ :=
  ∑ i, ∑ k, fderiv ℝ ψ x (Pi.single i (EuclideanSpace.single k 1)) ^ 2 / (2 * mass i)

noncomputable def Particles.energy {N : ℕ} (S : Particles N) (ψ : (Fin N → Space) → ℝ) : ℝ :=
  ∫ x, (kinetic S.mass ψ x + S.potential x * ψ x ^ 2)

noncomputable def Particles.groundEnergy {N : ℕ} (S : Particles N) : ℝ :=
  sInf (S.energy '' {ψ | S.IsState ψ})

/-- The Pauli principle for electrons, of which the first `up` have spin up and the rest spin down. -/
def Pauli {N : ℕ} (up : ℕ) (ψ : (Fin N → Space) → ℝ) : Prop :=
  ∀ i j : Fin N, i ≠ j → (i.val < up ↔ j.val < up) → ∀ x, ψ (x ∘ Equiv.swap i j) = -ψ x

/-- The Coulomb energy of electrons at `x`, among nuclei given as (charge, position). -/
noncomputable def coulomb {N : ℕ} (nuclei : List (ℝ × Space)) (x : Fin N → Space) : ℝ :=
  ∑ i, ((∑ j ∈ Finset.Iio i, 1 / ‖x i - x j‖) - (nuclei.map fun n => n.1 / ‖x i - n.2‖).sum)

/-- The Coulomb repulsion of the nuclei, with each pair counted once. -/
noncomputable def nuclearRepulsion : List (ℝ × Space) → ℝ
  | [] => 0
  | n :: rest => (rest.map fun m => n.1 * m.1 / ‖n.2 - m.2‖).sum + nuclearRepulsion rest

/-- `N` electrons, `up` of them with spin up, among fixed nuclei. -/
noncomputable def molecule (N up : ℕ) (nuclei : List (ℝ × Space)) : Particles N where
  mass _ := 1
  potential x := coulomb nuclei x + nuclearRepulsion nuclei
  Allowed := Pauli up

/-- The same particles, with a further condition on their wave function. -/
def Particles.restrict {N : ℕ} (S : Particles N) (P : ((Fin N → Space) → ℝ) → Prop) : Particles N :=
  { S with Allowed := fun ψ => S.Allowed ψ ∧ P ψ }

/-- The same particles, with `V` added to their potential energy. -/
def Particles.perturb {N : ℕ} (S : Particles N) (V : (Fin N → Space) → ℝ) : Particles N :=
  { S with potential := fun x => S.potential x + V x }

/-- The energy levels, by the min-max principle. They are counted from 0, with multiplicity. -/
noncomputable def Particles.level {N : ℕ} (S : Particles N) (k : ℕ) : ℝ :=
  sInf {E | ∃ ψ : Fin (k + 1) → (Fin N → Space) → ℝ, ∀ c : Fin (k + 1) → ℝ, ∑ a, c a ^ 2 = 1 →
    S.IsState (∑ a, c a • ψ a) ∧ S.energy (∑ a, c a • ψ a) ≤ E}

noncomputable def mean {N : ℕ} (f ψ : (Fin N → Space) → ℝ) : ℝ :=
  ∫ x, f x * ψ x ^ 2

/-- The value of `A` in the ground state, or its least value if there are several: the lower limit of
`A ψ` as the energy of `ψ` tends to the lowest. -/
noncomputable def Particles.groundValue {N : ℕ} (S : Particles N) (A : ((Fin N → Space) → ℝ) → ℝ) : ℝ :=
  sSup {a | ∃ ε > 0, ∀ ψ, S.IsState ψ → S.energy ψ ≤ S.groundEnergy + ε → a ≤ A ψ}

noncomputable def nuclei : List (ℝ × Space) :=
  [(5, !₂[0.202, 2.831, -3.196]), (6, !₂[-0.08, 1.016, -0.94]), (6, !₂[0.281, 1.885, 1.443]),
   (6, !₂[-0.248, 0.513, 3.845]), (7, !₂[-0.947, -1.483, -1.341]), (6, !₂[0.636, -3.581, -0.57]),
   (1, !₂[1.018, 4.86, -2.891]), (1, !₂[-0.41, 2.192, -5.227]), (1, !₂[0.971, 3.794, 1.654]),
   (1, !₂[-1.615, -0.99, 3.535]), (1, !₂[-0.994, 1.826, 5.244]), (1, !₂[1.476, -0.305, 4.635]),
   (1, !₂[-1.475, -1.713, -3.167]), (1, !₂[-0.478, -5.314, -0.65]), (1, !₂[1.297, -3.312, 1.354]),
   (1, !₂[2.302, -3.818, -1.79])]

noncomputable def quantity : ℝ :=
  (molecule 46 23 nuclei).groundEnergy

def Claim (bound : ℝ) : Prop :=
  bound ≤ quantity
```

## Numerical facts

These assertions were checked in ball arithmetic. The proof assumes them, as the proposition `Facts` about exact real numbers, with their definitions in the namespace `Numerics`. A body of `...` stands for an array in the certificate.

```python
bits = 128
def Zn(a: Nat) -> Real:
    return real(5) if a == 0 else real(6) if a == 1 else real(6) if a == 2 else real(6) if a == 3 else real(7) if a == 4 else real(6) if a == 5 else real(1) if a == 6 else real(1) if a == 7 else real(1) if a == 8 else real(1) if a == 9 else real(1) if a == 10 else real(1) if a == 11 else real(1) if a == 12 else real(1) if a == 13 else real(1) if a == 14 else real(1)
def Rn(a: Nat, d: Nat) -> Real:
    return (0.202 if d == 0 else 2.831 if d == 1 else -3.196) if a == 0 else (-0.08 if d == 0 else 1.016 if d == 1 else -0.94) if a == 1 else (0.281 if d == 0 else 1.885 if d == 1 else 1.443) if a == 2 else (-0.248 if d == 0 else 0.513 if d == 1 else 3.845) if a == 3 else (-0.947 if d == 0 else -1.483 if d == 1 else -1.341) if a == 4 else (0.636 if d == 0 else -3.581 if d == 1 else -0.57) if a == 5 else (1.018 if d == 0 else 4.86 if d == 1 else -2.891) if a == 6 else (-0.41 if d == 0 else 2.192 if d == 1 else -5.227) if a == 7 else (0.971 if d == 0 else 3.794 if d == 1 else 1.654) if a == 8 else (-1.615 if d == 0 else -0.99 if d == 1 else 3.535) if a == 9 else (-0.994 if d == 0 else 1.826 if d == 1 else 5.244) if a == 10 else (1.476 if d == 0 else -0.305 if d == 1 else 4.635) if a == 11 else (-1.475 if d == 0 else -1.713 if d == 1 else -3.167) if a == 12 else (-0.478 if d == 0 else -5.314 if d == 1 else -0.65) if a == 13 else (1.297 if d == 0 else -3.312 if d == 1 else 1.354) if a == 14 else (2.302 if d == 0 else -3.818 if d == 1 else -1.79)
def flo(x: Real, k: Nat, a: Nat) -> Nat:
    return a if k == 0 else flo(x, k // 2, a + k if a + k < x else a)
def quantise(x: Real) -> Nat:
    return 1152921504606846976 if abs(x) < 0.7 else flo(x + 1152921504606846976.3, 1073741824, 1152921503533105152) if abs(x) < 1000000000.3 else flo(x + 1152921504606846976.3, 1152921504606846976, 0)
def root32(x: Real) -> Real:
    return sqrt(sqrt(sqrt(sqrt(sqrt(x + 0.1 ** 900)))))
def qvN(a: Nat) -> Real:
    return a / 1152921504606846976 - 1
def trmN(a: Nat, b: Nat) -> Nat:
    f = b % 1152921504606846976
    g = (b // 1152921504606846976 + 1) % 2
    return (a // 1073741824 * (f // 1073741824) + (a // 1073741824 * (f % 1073741824) + a % 1073741824 * (f // 1073741824)) // 1073741824 + g * 2305843009213693952 + 2 - g * (2 * f + a)) // 16
def magN(b: Nat) -> Nat:
    return (b - 1152921504606846976 + (1152921504606846976 - b)) // 16
def finN(m: Nat, x: Nat, y: Nat) -> Nat:
    return 1152921504606846976 + m * (x - y) - m * (y - x)
def mradN(a: Real, e: Real, b: Real, f: Real, k: Real, l: Real, m: Real) -> Real:
    return e * b * ((m + k) / 72057594037927936) + f * a * ((l + k) / 72057594037927936) + k * (e * f + a * b * (2 / 72057594037927936))
pi3 = pi ** 3
pi1 = pi
def ov7(p0: Real, p1: Real, p2: Real, p3: Real, p4: Real, p5: Real, p6: Real) -> Real:
    return sqrt(pi3 / (p0 * p1 * p2)) * exp(p3 * p3 / p0 + p4 * p4 / p1 + p5 * p5 / p2 + p6)
def isoN(a: Real, x: Real, y: Real, z: Real, k: Nat) -> Real:
    return a if k < 3 else a * x if k == 3 else a * y if k == 4 else a * z if k == 5 else -a * (x * x + y * y + z * z)
def kinN(a: Real, b: Real, c: Real, d: Real) -> Real:
    return 2 * a * c / (a + c) - 4 * ((b * c - a * d) / (a + c)) ** 2
def gmN(u: Real, d: Real, t: Real) -> Real:
    x = 1 + t * u
    return exp(-t * (d / x)) / (x * sqrt(x))
def gridN(a: Real, q: Real, i: Nat) -> Real:
    return 0 if i == 0 else exp(a + q * i)
def nB_() -> Nat: ...
nB = nB_()
def ch(i0: Nat, i1: Nat) -> Real: ...
def de(i0: Nat) -> Real: ...
def tk_() -> Real: ...
tk = tk_()
def kap_() -> Real: ...
kap = kap_()
def shK_() -> Real: ...
shK = shK_()
def sh1_() -> Real: ...
sh1 = sh1_()
def sh2_() -> Real: ...
sh2 = sh2_()
def tau_() -> Real: ...
tau = tau_()
def dU_() -> Real: ...
dU = dU_()
def dR_() -> Real: ...
dR = dR_()
@table(nB, 7)
def xi(a: Nat, k: Nat) -> Real:
    return de(k) + (de(k) + ch(a, k))
@table(nB, 7)
def cd(a: Nat, k: Nat) -> Real:
    return de(k) + ch(a, k)
@table(nB, 7)
def cy(a: Nat, k: Nat) -> Real:
    return ch(a, k) - de(k)
assert all(0 < de(d) for d in range(3)) and all(0 < cy(a, d) for a in range(nB) for d in range(3)) and all(0 < xi(a, 0) and xi(a, 1) == xi(a, 0) and xi(a, 2) == xi(a, 0) for a in range(nB))  # basis
assert 0 < tk and 0 < kap  # tk
assert 0 < shK and 0 < sh1 and shK + sh1 + sh2 <= 1 and tau == 0 and 0 < dU  # sh
@table(nB, nB)
def Sm(a: Nat, b: Nat) -> Real:
    return ov7(xi(a, 0) + ch(b, 0), xi(a, 1) + ch(b, 1), xi(a, 2) + ch(b, 2), xi(a, 3) + ch(b, 3), xi(a, 4) + ch(b, 4), xi(a, 5) + ch(b, 5), xi(a, 6) + ch(b, 6))
@table(nB, nB)
def S2(a: Nat, b: Nat) -> Real:
    return ov7(xi(a, 0) + xi(b, 0), xi(a, 1) + xi(b, 1), xi(a, 2) + xi(b, 2), xi(a, 3) + xi(b, 3), xi(a, 4) + xi(b, 4), xi(a, 5) + xi(b, 5), xi(a, 6) + xi(b, 6))
@table(nB, nB)
def Om(a: Nat, b: Nat) -> Real:
    return ov7(ch(a, 0) + ch(b, 0), ch(a, 1) + ch(b, 1), ch(a, 2) + ch(b, 2), ch(a, 3) + ch(b, 3), ch(a, 4) + ch(b, 4), ch(a, 5) + ch(b, 5), ch(a, 6) + ch(b, 6))
@table(nB, nB)
def Tm(a: Nat, b: Nat) -> Real:
    return (tk * sum(kinN(ch(a, d), ch(a, d + 3), ch(b, d), ch(b, d + 3)) for d in range(3)) + kap) * Om(a, b)
def wT(i0: Nat) -> Real: ...
def CTf(i0: Nat, i1: Nat) -> Real: ...
def qCTM(j: Nat, k: Nat) -> Real:
    return CTf(j, k)
qCTS = 1.02 * root32(sum((qCTM(j, k)) ** 32 for j in range(nB) for k in range(nB)))
qCTI = 1152921504606846976 / qCTS
qCTE = show(qCTS / 288230376151711744)
def qCTB(j: Nat, k: Nat) -> Nat:
    return quantise(qCTM(j, k) * qCTI)
@table((nB) * (nB))
def qCTF(tt: Nat) -> Nat:
    return qCTB(tt // (nB), tt % (nB))
def qCT(j: Nat, k: Nat) -> Nat:
    return qCTF((j) * (nB) + k)
assert 0 < qCTS and all(qCT(j, k) < 2305843009213693952 and abs(qCTM(j, k) - qCTS * qvN(qCT(j, k))) + 0 <= qCTE for j in range(nB) for k in range(nB))  # qCT
def qATM(a: Nat, k: Nat) -> Real:
    return wT(a) * wT(k) * Tm(a, k)
qATS = 1.02 * root32(sum((qATM(a, k)) ** 32 for a in range(nB) for k in range(nB)))
qATI = 1152921504606846976 / qATS
qATE = show(qATS / 288230376151711744)
def qATB(a: Nat, k: Nat) -> Nat:
    return quantise(qATM(a, k) * qATI)
@table((nB) * (nB))
def qATF(tt: Nat) -> Nat:
    return qATB(tt // (nB), tt % (nB))
def qAT(a: Nat, k: Nat) -> Nat:
    return qATF((a) * (nB) + k)
assert 0 < qATS and all(qAT(a, k) < 2305843009213693952 and abs(qATM(a, k) - qATS * qvN(qAT(a, k))) + 0 <= qATE for a in range(nB) for k in range(nB))  # qAT
@table(nB)
def ACTW(j: Nat) -> Nat:
    return sum(magN(qCT(j, k)) for k in range(j + 1))
ACTX = flo(16 * qATS * qCTS / (1.5) + 0.3, 1152921504606846976, 0)
ACTY = max(ACTX, 1)
ACTS = 16 * qATS * qCTS / ACTY
assert 0 < ACTY and 0 < qATS and 0 < qCTS and 0 < qATE and 0 < qCTE  # ACTP
ACTL = flo(1.02 * root32(sum((real(ACTW(j))) ** 32 for j in range(nB))) + 0.3, 9223372036854775808, 0)
ACTE = show(mradN(qATS, qATE, qCTS, qCTE, nB, real(nB) * 72057594037927936, ACTL))
assert all(j + 1 <= nB and ACTW(j) <= ACTL for j in range(nB))  # ACTL
def ACTB(j: Nat, a: Nat) -> Nat:
    return finN(ACTY, sum(trmN(qAT(a, k), qCT(j, k)) for k in range(j + 1)), ACTW(j))
@table((nB) * (nB))
def ACTF(tt: Nat) -> Nat:
    return ACTB(tt // (nB), tt % (nB))
def ACT(j: Nat, a: Nat) -> Nat:
    return ACTF((j) * (nB) + a)
assert all(0 < ACTF(tt) and ACTF(tt) < 2305843009213693952 for tt in range((nB) * (nB)))  # ACT
@table(nB)
def JTW(j: Nat) -> Nat:
    return sum(magN(qCT(j, k)) for k in range(j + 1))
@table(nB, nB)
def JTV(i: Nat, j: Nat) -> Nat:
    return sum(magN(ACT(i, k)) for k in range(j + 1))
@table(nB, nB)
def JTT(i: Nat, j: Nat) -> Nat:
    return sum(trmN(ACT(i, k), qCT(j, k)) for k in range(j + 1)) if j <= i else 0
def JTM0(i: Nat, j: Nat) -> Real:
    return (ACTS * qCTS * ((real(JTT(i, j)) - JTW(j)) / 72057594037927936)) if j <= i else 0
def JTR0(i: Nat, j: Nat) -> Real:
    return mradN(ACTS, ACTE, qCTS, qCTE, j + 1, JTV(i, j), JTW(j))
def JTM(i: Nat, j: Nat) -> Real:
    return JTM0(max(i, j), min(i, j))
def JTR(i: Nat, j: Nat) -> Real:
    return JTR0(max(i, j), min(i, j))
def ITM(i: Nat, j: Nat) -> Real:
    return (real(1) if i == j else 0) - JTM(i, j)
def ITR(i: Nat, j: Nat) -> Real:
    return JTR(i, j)
@table(nB)
def ITH(i: Nat) -> Real:
    return sum(ITR(i, k) + ITR(k, i) for k in range(nB)) / 2
ITH0 = show(sum(ITH(i) for i in range(nB)) / (nB))
def ITLo(i: Nat, j: Nat) -> Real:
    return ITM(i, j) - (ITH(i) if i == j else 0)
assert psd(nB, lambda i, j: ITLo(i, j))  # IT
def wS(i0: Nat) -> Real: ...
def CS(i0: Nat, i1: Nat) -> Real: ...
def qCSM(j: Nat, k: Nat) -> Real:
    return CS(j, k)
qCSS = 1.02 * root32(sum((qCSM(j, k)) ** 32 for j in range(nB) for k in range(nB)))
qCSI = 1152921504606846976 / qCSS
qCSE = show(qCSS / 288230376151711744)
def qCSB(j: Nat, k: Nat) -> Nat:
    return quantise(qCSM(j, k) * qCSI)
@table((nB) * (nB))
def qCSF(tt: Nat) -> Nat:
    return qCSB(tt // (nB), tt % (nB))
def qCS(j: Nat, k: Nat) -> Nat:
    return qCSF((j) * (nB) + k)
assert 0 < qCSS and all(qCS(j, k) < 2305843009213693952 and abs(qCSM(j, k) - qCSS * qvN(qCS(j, k))) + 0 <= qCSE for j in range(nB) for k in range(nB))  # qCS
def qASM(a: Nat, k: Nat) -> Real:
    return wS(a) * wS(k) * Sm(a, k)
qASS = 1.02 * root32(sum((qASM(a, k)) ** 32 for a in range(nB) for k in range(nB)))
qASI = 1152921504606846976 / qASS
qASE = show(qASS / 288230376151711744)
def qASB(a: Nat, k: Nat) -> Nat:
    return quantise(qASM(a, k) * qASI)
@table((nB) * (nB))
def qASF(tt: Nat) -> Nat:
    return qASB(tt // (nB), tt % (nB))
def qAS(a: Nat, k: Nat) -> Nat:
    return qASF((a) * (nB) + k)
assert 0 < qASS and all(qAS(a, k) < 2305843009213693952 and abs(qASM(a, k) - qASS * qvN(qAS(a, k))) + 0 <= qASE for a in range(nB) for k in range(nB))  # qAS
@table(nB)
def ACSW(j: Nat) -> Nat:
    return sum(magN(qCS(j, k)) for k in range(j + 1))
ACSX = flo(16 * qASS * qCSS / (1.5) + 0.3, 1152921504606846976, 0)
ACSY = max(ACSX, 1)
ACSS = 16 * qASS * qCSS / ACSY
assert 0 < ACSY and 0 < qASS and 0 < qCSS and 0 < qASE and 0 < qCSE  # ACSP
ACSL = flo(1.02 * root32(sum((real(ACSW(j))) ** 32 for j in range(nB))) + 0.3, 9223372036854775808, 0)
ACSE = show(mradN(qASS, qASE, qCSS, qCSE, nB, real(nB) * 72057594037927936, ACSL))
assert all(j + 1 <= nB and ACSW(j) <= ACSL for j in range(nB))  # ACSL
def ACSB(j: Nat, a: Nat) -> Nat:
    return finN(ACSY, sum(trmN(qAS(a, k), qCS(j, k)) for k in range(j + 1)), ACSW(j))
@table((nB) * (nB))
def ACSF(tt: Nat) -> Nat:
    return ACSB(tt // (nB), tt % (nB))
def ACS(j: Nat, a: Nat) -> Nat:
    return ACSF((j) * (nB) + a)
assert all(0 < ACSF(tt) and ACSF(tt) < 2305843009213693952 for tt in range((nB) * (nB)))  # ACS
@table(nB)
def JSW(j: Nat) -> Nat:
    return sum(magN(qCS(j, k)) for k in range(j + 1))
@table(nB, nB)
def JSV(i: Nat, j: Nat) -> Nat:
    return sum(magN(ACS(i, k)) for k in range(j + 1))
@table(nB, nB)
def JST(i: Nat, j: Nat) -> Nat:
    return sum(trmN(ACS(i, k), qCS(j, k)) for k in range(j + 1)) if j <= i else 0
def JSM0(i: Nat, j: Nat) -> Real:
    return (ACSS * qCSS * ((real(JST(i, j)) - JSW(j)) / 72057594037927936)) if j <= i else 0
def JSR0(i: Nat, j: Nat) -> Real:
    return mradN(ACSS, ACSE, qCSS, qCSE, j + 1, JSV(i, j), JSW(j))
def JSM(i: Nat, j: Nat) -> Real:
    return JSM0(max(i, j), min(i, j))
def JSR(i: Nat, j: Nat) -> Real:
    return JSR0(max(i, j), min(i, j))
def ISM(i: Nat, j: Nat) -> Real:
    return (real(1) if i == j else 0) - JSM(i, j)
def ISR(i: Nat, j: Nat) -> Real:
    return JSR(i, j)
@table(nB)
def ISH(i: Nat) -> Real:
    return sum(ISR(i, k) + ISR(k, i) for k in range(nB)) / 2
ISH0 = show(sum(ISH(i) for i in range(nB)) / (nB))
def ISLo(i: Nat, j: Nat) -> Real:
    return ISM(i, j) - (ISH(i) if i == j else 0)
assert psd(nB, lambda i, j: ISLo(i, j))  # IS
def nG_() -> Nat: ...
nG = nG_()
def cG(i0: Nat) -> Real: ...
def sG(i0: Nat) -> Real: ...
def eG_() -> Real: ...
eG = eG_()
def majGA_() -> Real: ...
majGA = majGA_()
def majGQ_() -> Real: ...
majGQ = majGQ_()
def majGN_() -> Nat: ...
majGN = majGN_()
@table(majGN + 1)
def majGT(i: Nat) -> Real:
    return gridN(majGA, majGQ, i)
@table(majGN)
def majGV(i: Nat) -> Real:
    return sum(cG(k) * exp(-sG(k) * majGT(i)) for k in range(nG)) + eG
assert all(0 < cG(k) and 0 < sG(k) for k in range(nG))  # majGP
assert 1 / (majGT(majGN) + kap) <= eG and all(1 / (majGT(i) + kap) <= majGV(i) and 1 / (majGT(i + 1) + kap) <= majGV(i) - sum(cG(k) * sG(k) * exp(-sG(k) * majGT(i)) for k in range(nG)) * (majGT(i + 1) - majGT(i)) for i in range(majGN))  # majG
@table(nG)
def bG(l: Nat) -> Real:
    return 1 / (4 * tk * sG(l))
def nH_() -> Nat: ...
nH = nH_()
def cH(i0: Nat) -> Real: ...
def sH(i0: Nat) -> Real: ...
def eH_() -> Real: ...
eH = eH_()
def majHA_() -> Real: ...
majHA = majHA_()
def majHQ_() -> Real: ...
majHQ = majHQ_()
def majHN_() -> Nat: ...
majHN = majHN_()
@table(majHN + 1)
def majHT(i: Nat) -> Real:
    return gridN(majHA, majHQ, i)
@table(majHN)
def majHV(i: Nat) -> Real:
    return sum(cH(k) * exp(-sH(k) * majHT(i)) for k in range(nH)) + eH
assert all(0 < cH(k) and 0 < sH(k) for k in range(nH))  # majHP
assert 1 / (majHT(majHN) + kap) <= eH and all(1 / (majHT(i) + kap) <= majHV(i) and 1 / (majHT(i + 1) + kap) <= majHV(i) - sum(cH(k) * sH(k) * exp(-sH(k) * majHT(i)) for k in range(nH)) * (majHT(i + 1) - majHT(i)) for i in range(majHN))  # majH
@table(nH)
def bH(l: Nat) -> Real:
    return 1 / (4 * tk * sH(l))
def vQ(i0: Nat) -> Real: ...
@table(nB)
def ovX(a: Nat) -> Real:
    return ov7(xi(a, 0), xi(a, 1), xi(a, 2), xi(a, 3), xi(a, 4), xi(a, 5), xi(a, 6))
@table(nG)
def pG(l: Nat) -> Real:
    return cG(l) * sqrt(bG(l) / pi) ** 3
def Gm(a: Nat, b: Nat) -> Real:
    u = 1 / xi(a, 0) + 1 / xi(b, 0)
    d = ((xi(a, 3) / xi(a, 0) - xi(b, 3) / xi(b, 0)) ** 2 + (xi(a, 4) / xi(a, 0) - xi(b, 4) / xi(b, 0)) ** 2 + (xi(a, 5) / xi(a, 0) - xi(b, 5) / xi(b, 0)) ** 2)
    return vQ(a) * (vQ(b) * (ovX(a) * ovX(b) * sum(pG(l) * gmN(u, d, bG(l)) for l in range(nG)) + eG * S2(a, b)))
def qSTM(a: Nat, k: Nat) -> Real:
    return wT(k) * (vQ(a) * Sm(a, k))
qSTS = 1.02 * root32(sum((qSTM(a, k)) ** 32 for a in range(nB) for k in range(nB)))
qSTI = 1152921504606846976 / qSTS
qSTE = show(qSTS / 288230376151711744)
def qSTB(a: Nat, k: Nat) -> Nat:
    return quantise(qSTM(a, k) * qSTI)
@table((nB) * (nB))
def qSTF(tt: Nat) -> Nat:
    return qSTB(tt // (nB), tt % (nB))
def qST(a: Nat, k: Nat) -> Nat:
    return qSTF((a) * (nB) + k)
assert 0 < qSTS and all(qST(a, k) < 2305843009213693952 and abs(qSTM(a, k) - qSTS * qvN(qST(a, k))) + 0 <= qSTE for a in range(nB) for k in range(nB))  # qST
@table(nB)
def BTW(j: Nat) -> Nat:
    return sum(magN(qCT(j, k)) for k in range(j + 1))
BTX = flo(16 * qSTS * qCTS / (1.5) + 0.3, 1152921504606846976, 0)
BTY = max(BTX, 1)
BTS = 16 * qSTS * qCTS / BTY
assert 0 < BTY and 0 < qSTS and 0 < qCTS and 0 < qSTE and 0 < qCTE  # BTP
BTL = flo(1.02 * root32(sum((real(BTW(j))) ** 32 for j in range(nB))) + 0.3, 9223372036854775808, 0)
BTE = show(mradN(qSTS, qSTE, qCTS, qCTE, nB, real(nB) * 72057594037927936, BTL))
assert all(j + 1 <= nB and BTW(j) <= BTL for j in range(nB))  # BTL
def BTB(a: Nat, j: Nat) -> Nat:
    return finN(BTY, sum(trmN(qST(a, k), qCT(j, k)) for k in range(j + 1)), BTW(j))
@table((nB) * (nB))
def BTF(tt: Nat) -> Nat:
    return BTB(tt // (nB), tt % (nB))
def BT(a: Nat, j: Nat) -> Nat:
    return BTF((a) * (nB) + j)
assert all(0 < BTF(tt) and BTF(tt) < 2305843009213693952 for tt in range((nB) * (nB)))  # BT
@table(nB)
def GTW(b: Nat) -> Nat:
    return sum(magN(BT(b, k)) for k in range(nB))
@table(nB)
def GTV(a: Nat) -> Nat:
    return sum(magN(BT(a, k)) for k in range(nB))
@table(nB, nB)
def GTT(a: Nat, b: Nat) -> Nat:
    return sum(trmN(BT(a, k), BT(b, k)) for k in range(nB)) if b <= a else 0
def GTM0(a: Nat, b: Nat) -> Real:
    return (BTS * BTS * ((real(GTT(a, b)) - GTW(b)) / 72057594037927936)) if b <= a else 0
def GTR0(a: Nat, b: Nat) -> Real:
    return mradN(BTS, BTE, BTS, BTE, nB, GTV(a), GTW(b))
def GTM(a: Nat, b: Nat) -> Real:
    return GTM0(max(a, b), min(a, b))
def GTR(a: Nat, b: Nat) -> Real:
    return GTR0(max(a, b), min(a, b))
@table(nB, nB)
def NGM0(a: Nat, b: Nat) -> Real:
    return (GTM(a, b) - Gm(a, b)) if b <= a else 0
def NGR0(a: Nat, b: Nat) -> Real:
    return GTR(a, b) + 0
def NGM(a: Nat, b: Nat) -> Real:
    return NGM0(max(a, b), min(a, b))
def NGR(a: Nat, b: Nat) -> Real:
    return NGR0(max(a, b), min(a, b))
@table(nB)
def NGH(i: Nat) -> Real:
    return sum(NGR(i, k) + NGR(k, i) for k in range(nB)) / 2
NGH0 = show(sum(NGH(i) for i in range(nB)) / (nB))
def NGLo(i: Nat, j: Nat) -> Real:
    return NGM(i, j) - (NGH(i) if i == j else 0)
def GU(i: Nat, j: Nat) -> Real:
    return -1 * NGLo(i, j)
def wQ(i0: Nat) -> Real: ...
def CQ(i0: Nat, i1: Nat) -> Real: ...
def qCQM(j: Nat, k: Nat) -> Real:
    return CQ(j, k)
qCQS = 1.02 * root32(sum((qCQM(j, k)) ** 32 for j in range(nB) for k in range(nB)))
qCQI = 1152921504606846976 / qCQS
qCQE = show(qCQS / 288230376151711744)
def qCQB(j: Nat, k: Nat) -> Nat:
    return quantise(qCQM(j, k) * qCQI)
@table((nB) * (nB))
def qCQF(tt: Nat) -> Nat:
    return qCQB(tt // (nB), tt % (nB))
def qCQ(j: Nat, k: Nat) -> Nat:
    return qCQF((j) * (nB) + k)
assert 0 < qCQS and all(qCQ(j, k) < 2305843009213693952 and abs(qCQM(j, k) - qCQS * qvN(qCQ(j, k))) + 0 <= qCQE for j in range(nB) for k in range(nB))  # qCQ
def qAQM(a: Nat, k: Nat) -> Real:
    return wQ(a) * wQ(k) * GU(a, k)
qAQS = 1.02 * root32(sum((qAQM(a, k)) ** 32 for a in range(nB) for k in range(nB)))
qAQI = 1152921504606846976 / qAQS
qAQE = show(qAQS / 288230376151711744)
def qAQB(a: Nat, k: Nat) -> Nat:
    return quantise(qAQM(a, k) * qAQI)
@table((nB) * (nB))
def qAQF(tt: Nat) -> Nat:
    return qAQB(tt // (nB), tt % (nB))
def qAQ(a: Nat, k: Nat) -> Nat:
    return qAQF((a) * (nB) + k)
assert 0 < qAQS and all(qAQ(a, k) < 2305843009213693952 and abs(qAQM(a, k) - qAQS * qvN(qAQ(a, k))) + 0 <= qAQE for a in range(nB) for k in range(nB))  # qAQ
@table(nB)
def ACQW(j: Nat) -> Nat:
    return sum(magN(qCQ(j, k)) for k in range(j + 1))
ACQX = flo(16 * qAQS * qCQS / (1.5) + 0.3, 1152921504606846976, 0)
ACQY = max(ACQX, 1)
ACQS = 16 * qAQS * qCQS / ACQY
assert 0 < ACQY and 0 < qAQS and 0 < qCQS and 0 < qAQE and 0 < qCQE  # ACQP
ACQL = flo(1.02 * root32(sum((real(ACQW(j))) ** 32 for j in range(nB))) + 0.3, 9223372036854775808, 0)
ACQE = show(mradN(qAQS, qAQE, qCQS, qCQE, nB, real(nB) * 72057594037927936, ACQL))
assert all(j + 1 <= nB and ACQW(j) <= ACQL for j in range(nB))  # ACQL
def ACQB(j: Nat, a: Nat) -> Nat:
    return finN(ACQY, sum(trmN(qAQ(a, k), qCQ(j, k)) for k in range(j + 1)), ACQW(j))
@table((nB) * (nB))
def ACQF(tt: Nat) -> Nat:
    return ACQB(tt // (nB), tt % (nB))
def ACQ(j: Nat, a: Nat) -> Nat:
    return ACQF((j) * (nB) + a)
assert all(0 < ACQF(tt) and ACQF(tt) < 2305843009213693952 for tt in range((nB) * (nB)))  # ACQ
@table(nB)
def JQW(j: Nat) -> Nat:
    return sum(magN(qCQ(j, k)) for k in range(j + 1))
@table(nB, nB)
def JQV(i: Nat, j: Nat) -> Nat:
    return sum(magN(ACQ(i, k)) for k in range(j + 1))
@table(nB, nB)
def JQT(i: Nat, j: Nat) -> Nat:
    return sum(trmN(ACQ(i, k), qCQ(j, k)) for k in range(j + 1)) if j <= i else 0
def JQM0(i: Nat, j: Nat) -> Real:
    return (ACQS * qCQS * ((real(JQT(i, j)) - JQW(j)) / 72057594037927936)) if j <= i else 0
def JQR0(i: Nat, j: Nat) -> Real:
    return mradN(ACQS, ACQE, qCQS, qCQE, j + 1, JQV(i, j), JQW(j))
def JQM(i: Nat, j: Nat) -> Real:
    return JQM0(max(i, j), min(i, j))
def JQR(i: Nat, j: Nat) -> Real:
    return JQR0(max(i, j), min(i, j))
def IQM(i: Nat, j: Nat) -> Real:
    return (real(1) if i == j else 0) - JQM(i, j)
def IQR(i: Nat, j: Nat) -> Real:
    return JQR(i, j)
@table(nB)
def IQH(i: Nat) -> Real:
    return sum(IQR(i, k) + IQR(k, i) for k in range(nB)) / 2
IQH0 = show(sum(IQH(i) for i in range(nB)) / (nB))
def IQLo(i: Nat, j: Nat) -> Real:
    return IQM(i, j) - (IQH(i) if i == j else 0)
assert psd(nB, lambda i, j: IQLo(i, j))  # IQ
def qSQM(a: Nat, k: Nat) -> Real:
    return wQ(k) * (vQ(k) * Sm(k, a))
qSQS = 1.02 * root32(sum((qSQM(a, k)) ** 32 for a in range(nB) for k in range(nB)))
qSQI = 1152921504606846976 / qSQS
qSQE = show(qSQS / 288230376151711744)
def qSQB(a: Nat, k: Nat) -> Nat:
    return quantise(qSQM(a, k) * qSQI)
@table((nB) * (nB))
def qSQF(tt: Nat) -> Nat:
    return qSQB(tt // (nB), tt % (nB))
def qSQ(a: Nat, k: Nat) -> Nat:
    return qSQF((a) * (nB) + k)
assert 0 < qSQS and all(qSQ(a, k) < 2305843009213693952 and abs(qSQM(a, k) - qSQS * qvN(qSQ(a, k))) + 0 <= qSQE for a in range(nB) for k in range(nB))  # qSQ
def bnd(i0: Nat) -> Real: ...
@table(nB)
def BQW(j: Nat) -> Nat:
    return sum(magN(qCQ(j, k)) for k in range(j + 1))
BQX = flo(16 * qSQS * qCQS / (bnd(0)) + 0.3, 1152921504606846976, 0)
BQY = max(BQX, 1)
BQS = 16 * qSQS * qCQS / BQY
assert 0 < BQY and 0 < qSQS and 0 < qCQS and 0 < qSQE and 0 < qCQE  # BQP
BQL = flo(1.02 * root32(sum((real(BQW(j))) ** 32 for j in range(nB))) + 0.3, 9223372036854775808, 0)
BQE = show(mradN(qSQS, qSQE, qCQS, qCQE, nB, real(nB) * 72057594037927936, BQL))
assert all(j + 1 <= nB and BQW(j) <= BQL for j in range(nB))  # BQL
def BQB(a: Nat, j: Nat) -> Nat:
    return finN(BQY, sum(trmN(qSQ(a, k), qCQ(j, k)) for k in range(j + 1)), BQW(j))
@table((nB) * (nB))
def BQF(tt: Nat) -> Nat:
    return BQB(tt // (nB), tt % (nB))
def BQ(a: Nat, j: Nat) -> Nat:
    return BQF((a) * (nB) + j)
assert all(0 < BQF(tt) and BQF(tt) < 2305843009213693952 for tt in range((nB) * (nB)))  # BQ
def BQx(a: Nat, j: Nat) -> Nat:
    return BQ(a, j)
BQxS = BQS
BQxE = real(0)
@table(nB)
def KQW(b: Nat) -> Nat:
    return sum(magN(BQx(b, k)) for k in range(nB))
@table(nB)
def KQV(a: Nat) -> Nat:
    return sum(magN(BQx(a, k)) for k in range(nB))
@table(nB, nB)
def KQT(a: Nat, b: Nat) -> Nat:
    return sum(trmN(BQx(a, k), BQx(b, k)) for k in range(nB)) if b <= a else 0
def KQM0(a: Nat, b: Nat) -> Real:
    return (BQxS * BQxS * ((real(KQT(a, b)) - KQW(b)) / 72057594037927936)) if b <= a else 0
def KQR0(a: Nat, b: Nat) -> Real:
    return mradN(BQxS, BQxE, BQxS, BQxE, nB, KQV(a), KQW(b))
def KQM(a: Nat, b: Nat) -> Real:
    return KQM0(max(a, b), min(a, b))
def KQR(a: Nat, b: Nat) -> Real:
    return KQR0(max(a, b), min(a, b))
def nU_() -> Nat: ...
nU = nU_()
def nUe_() -> Nat: ...
nUe = nUe_()
def nSr_() -> Nat: ...
nSr = nSr_()
def ul(i0: Nat) -> Nat: ...
def sj(i0: Nat) -> Nat: ...
def sl(i0: Nat) -> Nat: ...
def nCl_() -> Nat: ...
nCl = nCl_()
def cl(i0: Nat) -> Nat: ...
def ue(i0: Nat) -> Real: ...
def ux(i0: Nat, i1: Nat) -> Real: ...
def us(i0: Nat) -> Real: ...
def ce(i0: Nat, i1: Nat) -> Real: ...
def epsU_() -> Real: ...
epsU = epsU_()
def epsM_() -> Real: ...
epsM = epsM_()
def epsP_() -> Real: ...
epsP = epsP_()
@table(nU)
def uu(j: Nat) -> Real:
    return sum(us(s) if sj(s) == j else 0 for s in range(nSr))
@table(nU, 7)
def up(j: Nat, k: Nat) -> Real:
    return isoN(ue(ul(j)), ux(j, 0), ux(j, 1), ux(j, 2), k)
assert all(ul(j) < nUe and 0 < ue(ul(j)) for j in range(nU)) and all(cl(a) < nCl and all(cy(a, d) == ce(cl(a), d) for d in range(3)) for a in range(nB))  # us
sumU = sum(abs(uu(j)) for j in range(nU))
@table(nCl, nCl, nUe, nUe, 3)
def IA(a: Nat, b: Nat, l: Nat, m: Nat, d: Nat) -> Real:
    return 1 / (ue(l) + ue(m) + (ce(a, d) + ce(b, d)))
@table(nCl, nCl, nU, nU)
def EJ(a: Nat, b: Nat, j: Nat, k: Nat) -> Real:
    return uu(j) * uu(k) * ov7(up(j, 0) + up(k, 0) + (ce(a, 0) + ce(b, 0)), up(j, 1) + up(k, 1) + (ce(a, 1) + ce(b, 1)), up(j, 2) + up(k, 2) + (ce(a, 2) + ce(b, 2)), up(j, 3) + up(k, 3), up(j, 4) + up(k, 4), up(j, 5) + up(k, 5), up(j, 6) + up(k, 6)) if k <= j else 0
def Usq(a: Nat, b: Nat) -> Real:
    c = cl(a)
    e = cl(b)
    p3 = cy(a, 3) + cy(b, 3)
    p4 = cy(a, 4) + cy(b, 4)
    p5 = cy(a, 5) + cy(b, 5)
    p6 = (cy(a, 6) + cy(b, 6)) / 2
    @table(nUe, nUe, 4)
    def w(l: Nat, m: Nat, d: Nat) -> Real:
        return 2 * (cy(a, d + 3) + cy(b, d + 3)) * IA(c, e, l, m, d) if d < 3 else (p3 * p3 * IA(c, e, l, m, 0) + p4 * p4 * IA(c, e, l, m, 1) + p5 * p5 * IA(c, e, l, m, 2)) / 2 + p6
    @table(nU, nUe)
    def u(j: Nat, m: Nat) -> Real:
        l = ul(j)
        return exp(up(j, 3) * w(l, m, 0) + up(j, 4) * w(l, m, 1) + up(j, 5) * w(l, m, 2) + w(l, m, 3))
    return sum(2 * sum(EJ(c, e, j, k) * (u(j, ul(k)) * u(k, ul(j))) for k in range(j)) + EJ(c, e, j, j) * (u(j, ul(j)) * u(j, ul(j))) for j in range(nU))
@table(nB, nB)
def UsNM0(a: Nat, b: Nat) -> Real:
    return (0 if sumU * Om(a, b) < epsU else sum(uu(j) * ov7(up(j, 0) + (ch(a, 0) + ch(b, 0)), up(j, 1) + (ch(a, 1) + ch(b, 1)), up(j, 2) + (ch(a, 2) + ch(b, 2)), up(j, 3) + (ch(a, 3) + ch(b, 3)), up(j, 4) + (ch(a, 4) + ch(b, 4)), up(j, 5) + (ch(a, 5) + ch(b, 5)), up(j, 6) + (ch(a, 6) + ch(b, 6))) for j in range(nU))) if b <= a else 0
def UsNR0(a: Nat, b: Nat) -> Real:
    return sumU * Om(a, b) if sumU * Om(a, b) < epsU else 0
def UsNM(a: Nat, b: Nat) -> Real:
    return UsNM0(max(a, b), min(a, b))
def UsNR(a: Nat, b: Nat) -> Real:
    return UsNR0(max(a, b), min(a, b))
@table(nB, nB)
def Oy(a: Nat, b: Nat) -> Real:
    return sumU * sumU * ov7(cy(a, 0) + cy(b, 0), cy(a, 1) + cy(b, 1), cy(a, 2) + cy(b, 2), cy(a, 3) + cy(b, 3), cy(a, 4) + cy(b, 4), cy(a, 5) + cy(b, 5), cy(a, 6) + cy(b, 6)) if b <= a else 0
@table(nB, nB)
def UUM0(a: Nat, b: Nat) -> Real:
    return (0 if Oy(a, b) < epsM else Usq(a, b)) if b <= a else 0
def UUR0(a: Nat, b: Nat) -> Real:
    return Oy(a, b) if Oy(a, b) < epsM else 0
def UUM(a: Nat, b: Nat) -> Real:
    return UUM0(max(a, b), min(a, b))
def UUR(a: Nat, b: Nat) -> Real:
    return UUR0(max(a, b), min(a, b))
def qUSM(a: Nat, k: Nat) -> Real:
    return wS(k) * UsNM(a, k)
qUSS = 1.02 * root32(sum((qUSM(a, k)) ** 32 for a in range(nB) for k in range(nB)))
qUSI = 1152921504606846976 / qUSS
qUSE = show(qUSS / 288230376151711744 + 1.02 * root32(sum((abs(wS(k)) * UsNR(a, k)) ** 32 for a in range(nB) for k in range(nB))))
def qUSB(a: Nat, k: Nat) -> Nat:
    return quantise(qUSM(a, k) * qUSI)
@table((nB) * (nB))
def qUSF(tt: Nat) -> Nat:
    return qUSB(tt // (nB), tt % (nB))
def qUS(a: Nat, k: Nat) -> Nat:
    return qUSF((a) * (nB) + k)
assert 0 < qUSS and all(qUS(a, k) < 2305843009213693952 and abs(qUSM(a, k) - qUSS * qvN(qUS(a, k))) + abs(wS(k)) * UsNR(a, k) <= qUSE for a in range(nB) for k in range(nB))  # qUS
@table(nB)
def BUW(j: Nat) -> Nat:
    return sum(magN(qCS(j, k)) for k in range(j + 1))
BUX = flo(16 * qUSS * qCSS / (bnd(1)) + 0.3, 1152921504606846976, 0)
BUY = max(BUX, 1)
BUS = 16 * qUSS * qCSS / BUY
assert 0 < BUY and 0 < qUSS and 0 < qCSS and 0 < qUSE and 0 < qCSE  # BUP
BUL = flo(1.02 * root32(sum((real(BUW(j))) ** 32 for j in range(nB))) + 0.3, 9223372036854775808, 0)
BUE = show(mradN(qUSS, qUSE, qCSS, qCSE, nB, real(nB) * 72057594037927936, BUL))
assert all(j + 1 <= nB and BUW(j) <= BUL for j in range(nB))  # BUL
def BUB(a: Nat, j: Nat) -> Nat:
    return finN(BUY, sum(trmN(qUS(a, k), qCS(j, k)) for k in range(j + 1)), BUW(j))
@table((nB) * (nB))
def BUF(tt: Nat) -> Nat:
    return BUB(tt // (nB), tt % (nB))
def BU(a: Nat, j: Nat) -> Nat:
    return BUF((a) * (nB) + j)
assert all(0 < BUF(tt) and BUF(tt) < 2305843009213693952 for tt in range((nB) * (nB)))  # BU
@table(nB)
def GUsW(b: Nat) -> Nat:
    return sum(magN(BU(b, k)) for k in range(nB))
@table(nB)
def GUsV(a: Nat) -> Nat:
    return sum(magN(BU(a, k)) for k in range(nB))
@table(nB, nB)
def GUsT(a: Nat, b: Nat) -> Nat:
    return sum(trmN(BU(a, k), BU(b, k)) for k in range(nB)) if b <= a else 0
def GUsM0(a: Nat, b: Nat) -> Real:
    return (BUS * BUS * ((real(GUsT(a, b)) - GUsW(b)) / 72057594037927936)) if b <= a else 0
def GUsR0(a: Nat, b: Nat) -> Real:
    return mradN(BUS, BUE, BUS, BUE, nB, GUsV(a), GUsW(b))
def GUsM(a: Nat, b: Nat) -> Real:
    return GUsM0(max(a, b), min(a, b))
def GUsR(a: Nat, b: Nat) -> Real:
    return GUsR0(max(a, b), min(a, b))
def nK_() -> Nat: ...
nK = nK_()
def nN_() -> Nat: ...
nN = nN_()
def nF_() -> Nat: ...
nF = nF_()
def fa(i0: Nat) -> Nat: ...
def mc(i0: Nat) -> Real: ...
def mb(i0: Nat) -> Real: ...
def pw(i0: Nat) -> Real: ...
def pd(i0: Nat) -> Real: ...
def FC(i0: Nat, i1: Nat) -> Real: ...
def fNKey(i0: Nat) -> Nat: ...
def fNPos(i0: Nat) -> Nat: ...
def fNCnt(i0: Nat) -> Nat: ...
def fNLst(i0: Nat, i1: Nat) -> Nat: ...
assert all(fNKey(p) < 4 and fNPos(p) < fNCnt(fNKey(p)) and fNLst(fNKey(p), fNPos(p)) == p for p in range(nN)) and all(fNLst(k, i) < nN and fNKey(fNLst(k, i)) == k and fNPos(fNLst(k, i)) == i for k in range(4) for i in range(fNCnt(k)))  # fN
def fFKey(i0: Nat) -> Nat: ...
def fFPos(i0: Nat) -> Nat: ...
def fFCnt(i0: Nat) -> Nat: ...
def fFLst(i0: Nat, i1: Nat) -> Nat: ...
assert all(fFKey(p) < 64 and fFPos(p) < fFCnt(fFKey(p)) and fFLst(fFKey(p), fFPos(p)) == p for p in range(nF)) and all(fFLst(k, i) < nF and fFKey(fFLst(k, i)) == k and fFPos(fFLst(k, i)) == i for k in range(64) for i in range(fFCnt(k)))  # fF
def nt(q: Nat) -> Nat:
    return fNCnt(q % 4)
def na(q: Nat, k: Nat) -> Real:
    return mb(nK + fNLst(q % 4, k))
@table(64, 8)
def nc(q: Nat, k: Nat) -> Real:
    return Zn(q // 4) * mc(nK + fNLst(q % 4, k))
@table(64)
def nd(q: Nat) -> Real:
    return Zn(q // 4) * pd(q % 4)
@table(64, 8, 7)
def gp(q: Nat, l: Nat, k: Nat) -> Real:
    return isoN(na(q, l), Rn(q // 4, 0), Rn(q // 4, 1), Rn(q // 4, 2), k)
@table(64, 7)
def hw(q: Nat, k: Nat) -> Real:
    return isoN(pw(q % 4) / 2, Rn(q // 4, 0), Rn(q // 4, 1), Rn(q // 4, 2), k)
@table(64, 8, 7)
def gh(q: Nat, l: Nat, k: Nat) -> Real:
    return gp(q, l, k) - hw(q, k)
@table(64, 8, 8, 7)
def gg(q: Nat, j: Nat, l: Nat, k: Nat) -> Real:
    return gh(q, j, k) + gh(q, l, k)
assert 0 < epsP and all(0 < nd(q) and 0 < pw(q % 4) / 2 and all(0 < nc(q, k) and pw(q % 4) / 2 < na(q, k) for k in range(nt(q))) for q in range(64))  # pc
assert all(fa(j) < nB and all(0 < xi(fa(j), d) - hw(fFKey(j), d) for d in range(3)) for j in range(nF))  # fit
def peU(q: Nat, a: Nat, b: Nat) -> Real:
    p0 = ch(a, 0) + ch(b, 0)
    p1 = ch(a, 1) + ch(b, 1)
    p2 = ch(a, 2) + ch(b, 2)
    p3 = ch(a, 3) + ch(b, 3)
    p4 = ch(a, 4) + ch(b, 4)
    p5 = ch(a, 5) + ch(b, 5)
    p6 = ch(a, 6) + ch(b, 6)
    return sum(nc(q, j) * ov7(gp(q, j, 0) + p0, gp(q, j, 1) + p1, gp(q, j, 2) + p2, gp(q, j, 3) + p3, gp(q, j, 4) + p4, gp(q, j, 5) + p5, gp(q, j, 6) + p6) for j in range(nt(q)))
@table(nB, 64)
def pqU(a: Nat, q: Nat) -> Real:
    return sqrt(peU(q, a, a))
def peM(q: Nat, a: Nat, b: Nat) -> Real:
    p0 = ch(a, 0) + ch(b, 0)
    p1 = ch(a, 1) + ch(b, 1)
    p2 = ch(a, 2) + ch(b, 2)
    p3 = ch(a, 3) + ch(b, 3)
    p4 = ch(a, 4) + ch(b, 4)
    p5 = ch(a, 5) + ch(b, 5)
    p6 = ch(a, 6) + ch(b, 6)
    return sum(2 * sum(nc(q, j) * nc(q, l) * ov7(gg(q, j, l, 0) + p0, gg(q, j, l, 1) + p1, gg(q, j, l, 2) + p2, gg(q, j, l, 3) + p3, gg(q, j, l, 4) + p4, gg(q, j, l, 5) + p5, gg(q, j, l, 6) + p6) for l in range(j)) + nc(q, j) * nc(q, j) * ov7(gg(q, j, j, 0) + p0, gg(q, j, j, 1) + p1, gg(q, j, j, 2) + p2, gg(q, j, j, 3) + p3, gg(q, j, j, 4) + p4, gg(q, j, j, 5) + p5, gg(q, j, j, 6) + p6) for j in range(nt(q)))
@table(nB, 64)
def pqM(a: Nat, q: Nat) -> Real:
    return sqrt(peM(q, a, a))
@table(64)
def wpU(q: Nat) -> Real:
    return real(1)
@table(64)
def wpM(q: Nat) -> Real:
    return 1 / nd(q)
@table(64)
def thU(q: Nat) -> Real:
    return epsP / abs(wpU(q))
rpU = sum(abs(wpU(q)) * thU(q) for q in range(64))
@table(nB, nB)
def PUM0(a: Nat, b: Nat) -> Real:
    return (sum(wpU(q) * (0 if pqU(a, q) * pqU(b, q) < thU(q) else peU(q, a, b)) for q in range(64))) if b <= a else 0
def PUR0(a: Nat, b: Nat) -> Real:
    return rpU
def PUM(a: Nat, b: Nat) -> Real:
    return PUM0(max(a, b), min(a, b))
def PUR(a: Nat, b: Nat) -> Real:
    return PUR0(max(a, b), min(a, b))
@table(64)
def thM(q: Nat) -> Real:
    return epsP / abs(wpM(q))
rpM = sum(abs(wpM(q)) * thM(q) for q in range(64))
@table(nB, nB)
def PMM0(a: Nat, b: Nat) -> Real:
    return (sum(wpM(q) * (0 if pqM(a, q) * pqM(b, q) < thM(q) else peM(q, a, b)) for q in range(64))) if b <= a else 0
def PMR0(a: Nat, b: Nat) -> Real:
    return rpM
def PMM(a: Nat, b: Nat) -> Real:
    return PMM0(max(a, b), min(a, b))
def PMR(a: Nat, b: Nat) -> Real:
    return PMR0(max(a, b), min(a, b))
def nFm_() -> Nat: ...
nFm = nFm_()
@table(nF, 7)
def xf(j: Nat, k: Nat) -> Real:
    return xi(fa(j), k) - hw(fFKey(j), k)
@table(nF, nFm)
def FO(j: Nat, k: Nat) -> Real:
    return ov7(xf(j, 0) + xf(fFLst(fFKey(j), k), 0), xf(j, 1) + xf(fFLst(fFKey(j), k), 1), xf(j, 2) + xf(fFLst(fFKey(j), k), 2), xf(j, 3) + xf(fFLst(fFKey(j), k), 3), xf(j, 4) + xf(fFLst(fFKey(j), k), 4), xf(j, 5) + xf(fFLst(fFKey(j), k), 5), xf(j, 6) + xf(fFLst(fFKey(j), k), 6))
@table(nF, nFm)
def FO2(j: Nat, i: Nat) -> Real:
    return sum(FC(fFLst(fFKey(j), i), k) * FO(j, k) for k in range(i + 1))
assert all(psd(fFCnt(q), lambda i, j: (real(1) if i == j else 0) - sum(FC(fFLst(q, i), k) * FO2(fFLst(q, k), j) for k in range(i + 1))) for q in range(64))  # fitJ
@table(nB, nF)
def PB(a: Nat, j: Nat) -> Real:
    return sum(nc(fFKey(j), k) * ov7(xf(j, 0) + (gh(fFKey(j), k, 0) + ch(a, 0)), xf(j, 1) + (gh(fFKey(j), k, 1) + ch(a, 1)), xf(j, 2) + (gh(fFKey(j), k, 2) + ch(a, 2)), xf(j, 3) + (gh(fFKey(j), k, 3) + ch(a, 3)), xf(j, 4) + (gh(fFKey(j), k, 4) + ch(a, 4)), xf(j, 5) + (gh(fFKey(j), k, 5) + ch(a, 5)), xf(j, 6) + (gh(fFKey(j), k, 6) + ch(a, 6))) for k in range(nt(fFKey(j))))
@table(64)
def rnd(q: Nat) -> Real:
    return sqrt(nd(q))
@table(nB, nF)
def PG(a: Nat, j: Nat) -> Real:
    return sum(FC(j, k) * PB(a, fFLst(fFKey(j), k)) for k in range(fFPos(j) + 1)) / rnd(fFKey(j))
def qPGM(a: Nat, j: Nat) -> Real:
    return PG(a, j)
qPGS = 1.02 * root32(sum((qPGM(a, j)) ** 32 for a in range(nB) for j in range(nF)))
qPGI = 1152921504606846976 / qPGS
qPGE = show(qPGS / 288230376151711744)
def qPGB(a: Nat, j: Nat) -> Nat:
    return quantise(qPGM(a, j) * qPGI)
@table((nB) * (nF))
def qPGF(tt: Nat) -> Nat:
    return qPGB(tt // (nF), tt % (nF))
def qPG(a: Nat, j: Nat) -> Nat:
    return qPGF((a) * (nF) + j)
assert 0 < qPGS and all(qPG(a, j) < 2305843009213693952 and abs(qPGM(a, j) - qPGS * qvN(qPG(a, j))) + 0 <= qPGE for a in range(nB) for j in range(nF))  # qPG
@table(nB)
def GPW(b: Nat) -> Nat:
    return sum(magN(qPG(b, k)) for k in range(nF))
@table(nB)
def GPV(a: Nat) -> Nat:
    return sum(magN(qPG(a, k)) for k in range(nF))
@table(nB, nB)
def GPT(a: Nat, b: Nat) -> Nat:
    return sum(trmN(qPG(a, k), qPG(b, k)) for k in range(nF)) if b <= a else 0
def GPM0(a: Nat, b: Nat) -> Real:
    return (qPGS * qPGS * ((real(GPT(a, b)) - GPW(b)) / 72057594037927936)) if b <= a else 0
def GPR0(a: Nat, b: Nat) -> Real:
    return mradN(qPGS, qPGE, qPGS, qPGE, nF, GPV(a), GPW(b))
def GPM(a: Nat, b: Nat) -> Real:
    return GPM0(max(a, b), min(a, b))
def GPR(a: Nat, b: Nat) -> Real:
    return GPR0(max(a, b), min(a, b))
@table(nB, nF)
def PH(a: Nat, j: Nat) -> Real:
    return sum(FC(j, k) * Sm(fa(fFLst(fFKey(j), k)), a) for k in range(fFPos(j) + 1)) * rnd(fFKey(j))
def qPHM(a: Nat, j: Nat) -> Real:
    return PH(a, j)
qPHS = 1.02 * root32(sum((qPHM(a, j)) ** 32 for a in range(nB) for j in range(nF)))
qPHI = 1152921504606846976 / qPHS
qPHE = show(qPHS / 288230376151711744)
def qPHB(a: Nat, j: Nat) -> Nat:
    return quantise(qPHM(a, j) * qPHI)
@table((nB) * (nF))
def qPHF(tt: Nat) -> Nat:
    return qPHB(tt // (nF), tt % (nF))
def qPH(a: Nat, j: Nat) -> Nat:
    return qPHF((a) * (nF) + j)
assert 0 < qPHS and all(qPH(a, j) < 2305843009213693952 and abs(qPHM(a, j) - qPHS * qvN(qPH(a, j))) + 0 <= qPHE for a in range(nB) for j in range(nF))  # qPH
@table(nB)
def XPW(b: Nat) -> Nat:
    return sum(magN(qPH(b, k)) for k in range(nF))
@table(nB)
def XPV(a: Nat) -> Nat:
    return sum(magN(qPG(a, k)) for k in range(nF))
@table(nB, nB)
def XPT(a: Nat, b: Nat) -> Nat:
    return sum(trmN(qPG(a, k), qPH(b, k)) for k in range(nF)) if 0 <= 0 else 0
def XPM(a: Nat, b: Nat) -> Real:
    return qPGS * qPHS * ((real(XPT(a, b)) - XPW(b)) / 72057594037927936)
def XPR(a: Nat, b: Nat) -> Real:
    return mradN(qPGS, qPGE, qPHS, qPHE, nF, XPV(a), XPW(b))
def nC_() -> Nat: ...
nC = nC_()
def bl(i0: Nat, i1: Nat) -> Nat: ...
def bh(i0: Nat, i1: Nat) -> Nat: ...
def ns(i0: Nat) -> Nat: ...
def hdN_() -> Nat: ...
hdN = hdN_()
def bw(i0: Nat) -> Real: ...
def bsz(i0: Nat) -> Real: ...
def hb(i0: Nat) -> Real: ...
def hm(i0: Nat) -> Real: ...
def hz(i0: Nat) -> Real: ...
def hdA_() -> Real: ...
hdA = hdA_()
def hdQ_() -> Real: ...
hdQ = hdQ_()
def tiny_() -> Real: ...
tiny = tiny_()
def epsH_() -> Real: ...
epsH = epsH_()
@table(nC, 3)
def lo(c: Nat, d: Nat) -> Real:
    return bl(c, d) / 512 - 20
@table(nC, 3)
def hi(c: Nat, d: Nat) -> Real:
    return bh(c, d) / 512 - 20
@table(nC)
def bv(c: Nat) -> Real:
    return prod(hi(c, d) - lo(c, d) for d in range(3))
@table(nC)
def cw(c: Nat) -> Real:
    return sqrt(bw(c) / (bv(c) * sh1))
assert all(-20 <= lo(c, d) and lo(c, d) < hi(c, d) and hi(c, d) <= 20 and hi(c, d) - lo(c, d) <= bsz(c) for c in range(nC) for d in range(3)) and all(c == e or hi(c, 0) <= lo(e, 0) or hi(e, 0) <= lo(c, 0) or hi(c, 1) <= lo(e, 1) or hi(e, 1) <= lo(c, 1) or hi(c, 2) <= lo(e, 2) or hi(e, 2) <= lo(c, 2) for c in range(nC) for e in range(nC)) and sum(bv(c) for c in range(nC)) == 64000 and all(0 <= bw(c) for c in range(nC)) and all(bl(c, d) <= 20480 and bh(c, d) <= 20480 for c in range(nC) for d in range(3))  # box
@table(16)
def hk1(a: Nat) -> Real:
    return hz(a) ** 2 / (4 * hm(a)) + hz(a) * epsH
@table(16)
def hk2(a: Nat) -> Real:
    return hz(a) * sqrt(hb(a) / 2)
@table(16, 3)
def RnT(a: Nat, d: Nat) -> Real:
    return Rn(a, d)
def pf(q: Nat, b: Real, t: Real) -> Real:
    return sum(nc(q, k) * exp(-(na(q, k) - b) * t) for k in range(nt(q))) + (1 + tau) * nd(q) * exp(-(pw(q % 4) - b) * t)
def soft(a: Nat, t: Real) -> Real:
    return sum(pf(a * 4 + p, 0, t) if p < ns(a) else 0 for p in range(4)) + hk1(a) * exp(-hb(a) * t) + hk2(a) * exp(-(hb(a) / 2) * t)
def hard(a: Nat, t: Real) -> Real:
    return 1 / hz(a) * sum(0 if p < ns(a) else pf(a * 4 + p, hb(a), t) for p in range(4))
@table(16)
def softF(a: Nat) -> Real:
    return soft(a, 9)
def Wsup(c: Nat, s: Nat) -> Real:
    @table(3)
    def l(d: Nat) -> Real:
        return lo(c, d) + (hi(c, d) - lo(c, d)) * (s // 3 ** d % 3) / 3
    @table(3)
    def h(d: Nat) -> Real:
        return lo(c, d) + (hi(c, d) - lo(c, d)) * (s // 3 ** d % 3 + 1) / 3
    def f(a: Nat, t: Real) -> Real:
        return softF(a) if 9.0000001 < t else soft(a, t)
    return sum(-uu(j) * exp(-ue(ul(j)) * (sum(max(max(l(d) - ux(j, d), ux(j, d) - h(d)), 0) ** 2 for d in range(3)) if uu(j) < 0 else sum(max(ux(j, d) - l(d), h(d) - ux(j, d)) ** 2 for d in range(3)))) for j in range(nU)) + exp(de(6) + sum(de(d + 3) * de(d + 3) / de(d) - de(d) * max(max(l(d) - de(d + 3) / de(d), de(d + 3) / de(d) - h(d)), 0) ** 2 for d in range(3))) ** 2 + sum(f(a, sum(max(max(l(d) - RnT(a, d), RnT(a, d) - h(d)), 0) ** 2 for d in range(3))) for a in range(16))
assert all(0 < hb(a) and 0 < hm(a) and 0 < hz(a) and all(p < ns(a) or hb(a) < pw((a * 4 + p) % 4) and all(hb(a) < na(a * 4 + p, k) for k in range(nt(a * 4 + p))) for p in range(4)) for a in range(16)) and 0 < tiny and 0 < epsH  # hyd
assert all(hard(a, gridN(hdA, hdQ, hdN)) + 0 <= epsH and all(hard(a, gridN(hdA, hdQ, i)) <= 1 / sqrt(gridN(hdA, hdQ, i) + tiny) + epsH - 0 and hard(a, gridN(hdA, hdQ, i + 1)) <= 1 / sqrt(gridN(hdA, hdQ, i) + tiny) + epsH - 0 - (1 / sqrt(gridN(hdA, hdQ, i) + tiny)) ** 3 / 2 * (gridN(hdA, hdQ, i + 1) - gridN(hdA, hdQ, i)) for i in range(hdN)) for a in range(16))  # hard
assert all(all(Wsup(c, s) <= bw(c) + sh2 * kap for s in range(27)) and bw(c) * (bsz(c) / 3.14) ** 2 + sum(hm(a) * exp(-hb(a) * sum(max(max(lo(c, d) - Rn(a, d), Rn(a, d) - hi(c, d)), 0) ** 2 for d in range(3))) for a in range(16)) <= sh2 * tk for c in range(nC))  # Win
assert all(abs(de(e + 3) / de(e)) <= 6 and all(abs(Rn(a, e)) <= 6 for a in range(16)) and all(abs(ux(j, e)) <= 6 for j in range(nU)) and sum(abs(uu(j)) * exp(-ue(ul(j)) * 196) for j in range(nU)) + exp(de(6) + sum(de(d + 3) * de(d + 3) / de(d) - de(d) * (real(196) if d == e else 0) for d in range(3))) ** 2 + sum(soft(a, 196) for a in range(16)) <= sh2 * kap for e in range(3)) and sum(hm(a) * exp(-hb(a) * 196) for a in range(16)) <= sh2 * tk  # Wout
@table(nH)
def rH(l: Nat) -> Real:
    return sqrt(bH(l))
def e2N(s: Real, x: Real) -> Real:
    return (x * erf(s * x) + exp(-(s * x) ** 2) / (s * sqrt(pi))) / 2
@table(40961, nH)
def E2(i: Nat, l: Nat) -> Real:
    return e2N(rH(l), (real(i) - 20480) / 512)
@table(nB)
def ovC(a: Nat) -> Real:
    return ov7(ch(a, 0), ch(a, 1), ch(a, 2), ch(a, 3), ch(a, 4), ch(a, 5), ch(a, 6))
def Gc(a: Nat, b: Nat) -> Real:
    i00 = bh(b, 0) + 20480 - bl(a, 0)
    i01 = bh(b, 0) + 20480 - bh(a, 0)
    i02 = bl(b, 0) + 20480 - bl(a, 0)
    i03 = bl(b, 0) + 20480 - bh(a, 0)
    i10 = bh(b, 1) + 20480 - bl(a, 1)
    i11 = bh(b, 1) + 20480 - bh(a, 1)
    i12 = bl(b, 1) + 20480 - bl(a, 1)
    i13 = bl(b, 1) + 20480 - bh(a, 1)
    i20 = bh(b, 2) + 20480 - bl(a, 2)
    i21 = bh(b, 2) + 20480 - bh(a, 2)
    i22 = bl(b, 2) + 20480 - bl(a, 2)
    i23 = bl(b, 2) + 20480 - bh(a, 2)
    return cw(a) * (cw(b) * (sum(cH(l) * ((E2(i00, l) - E2(i01, l) - E2(i02, l) + E2(i03, l)) * (E2(i10, l) - E2(i11, l) - E2(i12, l) + E2(i13, l)) * (E2(i20, l) - E2(i21, l) - E2(i22, l) + E2(i23, l))) for l in range(nH)) + eH * (bv(a) if a == b else 0)))
def nBr_() -> Nat: ...
nBr = nBr_()
def br(i0: Nat, i1: Nat) -> Nat: ...
def bil(i0: Nat, i1: Nat) -> Nat: ...
def bih(i0: Nat, i1: Nat) -> Nat: ...
assert all(br(d, bil(c, d)) == bl(c, d) and br(d, bih(c, d)) == bh(c, d) for c in range(nC) for d in range(3))  # br
@table(3, nBr, nB)
def ER(d: Nat, i: Nat, a: Nat) -> Real:
    return erf(sqrt(ch(a, d)) * (br(d, i) / 512 - 20 - ch(a, d + 3) / ch(a, d)))
@table(nC, nB)
def SC(c: Nat, k: Nat) -> Real:
    return wT(k) * (cw(c) * (ovC(k) * prod((ER(d, bih(c, d), k) - ER(d, bil(c, d), k)) / 2 for d in range(3))))
def qSCM(c: Nat, k: Nat) -> Real:
    return SC(c, k)
qSCS = 1.02 * root32(sum((qSCM(c, k)) ** 32 for c in range(nC) for k in range(nB)))
qSCI = 1152921504606846976 / qSCS
qSCE = show(qSCS / 288230376151711744)
def qSCB(c: Nat, k: Nat) -> Nat:
    return quantise(qSCM(c, k) * qSCI)
@table((nC) * (nB))
def qSCF(tt: Nat) -> Nat:
    return qSCB(tt // (nB), tt % (nB))
def qSC(c: Nat, k: Nat) -> Nat:
    return qSCF((c) * (nB) + k)
assert 0 < qSCS and all(qSC(c, k) < 2305843009213693952 and abs(qSCM(c, k) - qSCS * qvN(qSC(c, k))) + 0 <= qSCE for c in range(nC) for k in range(nB))  # qSC
@table(nB)
def BCW(j: Nat) -> Nat:
    return sum(magN(qCT(j, k)) for k in range(j + 1))
BCX = flo(16 * qSCS * qCTS / (bnd(2)) + 0.3, 1152921504606846976, 0)
BCY = max(BCX, 1)
BCS = 16 * qSCS * qCTS / BCY
assert 0 < BCY and 0 < qSCS and 0 < qCTS and 0 < qSCE and 0 < qCTE  # BCP
BCL = flo(1.02 * root32(sum((real(BCW(j))) ** 32 for j in range(nB))) + 0.3, 9223372036854775808, 0)
BCE = show(mradN(qSCS, qSCE, qCTS, qCTE, nB, real(nB) * 72057594037927936, BCL))
assert all(j + 1 <= nB and BCW(j) <= BCL for j in range(nB))  # BCL
def BCB(c: Nat, j: Nat) -> Nat:
    return finN(BCY, sum(trmN(qSC(c, k), qCT(j, k)) for k in range(j + 1)), BCW(j))
@table((nC) * (nB))
def BCF(tt: Nat) -> Nat:
    return BCB(tt // (nB), tt % (nB))
def BC(c: Nat, j: Nat) -> Nat:
    return BCF((c) * (nB) + j)
assert all(0 < BCF(tt) and BCF(tt) < 2305843009213693952 for tt in range((nC) * (nB)))  # BC
@table(nC)
def GCW(b: Nat) -> Nat:
    return sum(magN(BC(b, k)) for k in range(nB))
@table(nC)
def GCV(a: Nat) -> Nat:
    return sum(magN(BC(a, k)) for k in range(nB))
@table(nC, nC)
def GCT(a: Nat, b: Nat) -> Nat:
    return sum(trmN(BC(a, k), BC(b, k)) for k in range(nB)) if b <= a else 0
def GCM0(a: Nat, b: Nat) -> Real:
    return (BCS * BCS * ((real(GCT(a, b)) - GCW(b)) / 72057594037927936)) if b <= a else 0
def GCR0(a: Nat, b: Nat) -> Real:
    return mradN(BCS, BCE, BCS, BCE, nB, GCV(a), GCW(b))
def GCM(a: Nat, b: Nat) -> Real:
    return GCM0(max(a, b), min(a, b))
def GCR(a: Nat, b: Nat) -> Real:
    return GCR0(max(a, b), min(a, b))
@table(nC, nC)
def NCM0(a: Nat, b: Nat) -> Real:
    return (Gc(a, b) - GCM(a, b)) if b <= a else 0
def NCR0(a: Nat, b: Nat) -> Real:
    return epsH
def NCM(a: Nat, b: Nat) -> Real:
    return NCM0(max(a, b), min(a, b))
def NCR(a: Nat, b: Nat) -> Real:
    return NCR0(max(a, b), min(a, b))
assert all(GCR(a, b) <= epsH for a in range(nC) for b in range(a + 1))  # radC
def ICM(i: Nat, j: Nat) -> Real:
    return (real(1) if i == j else 0) - NCM(i, j)
def ICR(i: Nat, j: Nat) -> Real:
    return NCR(i, j)
@table(nC)
def ICH(i: Nat) -> Real:
    return sum(ICR(i, k) + ICR(k, i) for k in range(nC)) / 2
ICH0 = show(sum(ICH(i) for i in range(nC)) / (nC))
def ICLo(i: Nat, j: Nat) -> Real:
    return ICM(i, j) - (ICH(i) if i == j else 0)
assert psd(nC, lambda i, j: ICLo(i, j))  # IC
def nM_() -> Nat: ...
nM = nM_()
def nE_() -> Nat: ...
nE = nE_()
def Xc(i0: Nat, i1: Nat) -> Real: ...
def Zc(i0: Nat, i1: Nat) -> Real: ...
def Ec(i0: Nat, i1: Nat) -> Real: ...
def Hm(i0: Nat, i1: Nat) -> Real: ...
def tl(i0: Nat) -> Real: ...
def nX_() -> Nat: ...
nX = nX_()
def ncoX_() -> Nat: ...
ncoX = ncoX_()
def n1X(i0: Nat) -> Nat: ...
def u2X(i0: Nat) -> Nat: ...
def u1X(i0: Nat) -> Nat: ...
def faX(i0: Nat, i1: Nat) -> Real: ...
def fcX(i0: Nat, i1: Nat) -> Real: ...
def cXKey(i0: Nat) -> Nat: ...
def cXPos(i0: Nat) -> Nat: ...
def cXCnt(i0: Nat) -> Nat: ...
def cXLst(i0: Nat, i1: Nat) -> Nat: ...
assert all(cXKey(p) < ncoX and cXPos(p) < cXCnt(cXKey(p)) and cXLst(cXKey(p), cXPos(p)) == p for p in range(nX)) and all(cXLst(k, i) < nX and cXKey(cXLst(k, i)) == k and cXPos(cXLst(k, i)) == i for k in range(ncoX) for i in range(cXCnt(k)))  # cX
def pXKey(i0: Nat) -> Nat: ...
def pXPos(i0: Nat) -> Nat: ...
def pXCnt(i0: Nat) -> Nat: ...
def pXLst(i0: Nat, i1: Nat) -> Nat: ...
assert all(pXKey(p) < n1X(0) and pXPos(p) < pXCnt(pXKey(p)) and pXLst(pXKey(p), pXPos(p)) == p for p in range(ncoX)) and all(pXLst(k, i) < ncoX and pXKey(pXLst(k, i)) == k and pXPos(pXLst(k, i)) == i for k in range(n1X(0)) for i in range(pXCnt(k)))  # pX
def idX(p: Nat, d: Nat) -> Nat:
    return pXKey(cXKey(p)) if d == 0 else u1X(cXKey(p)) if d == 1 else u2X(p)
@table(nX)
def exX(p: Nat) -> Real:
    return faX(0, idX(p, 0))
@table(nX, 3)
def poX(p: Nat, d: Nat) -> Real:
    return fcX(d, idX(p, d))
@table(nX, 7)
def parX(p: Nat, k: Nat) -> Real:
    return isoN(exX(p), poX(p, 0), poX(p, 1), poX(p, 2), k)
assert all(u2X(p) < n1X(2) for p in range(nX)) and all(u1X(p) < n1X(1) for p in range(ncoX)) and all(0 < exX(p) and all(idX(p, d) < n1X(d) and faX(d, idX(p, d)) == exX(p) for d in range(3)) for p in range(nX))  # famX
def nZ_() -> Nat: ...
nZ = nZ_()
def ncoZ_() -> Nat: ...
ncoZ = ncoZ_()
def n1Z(i0: Nat) -> Nat: ...
def u2Z(i0: Nat) -> Nat: ...
def u1Z(i0: Nat) -> Nat: ...
def faZ(i0: Nat, i1: Nat) -> Real: ...
def fcZ(i0: Nat, i1: Nat) -> Real: ...
def cZKey(i0: Nat) -> Nat: ...
def cZPos(i0: Nat) -> Nat: ...
def cZCnt(i0: Nat) -> Nat: ...
def cZLst(i0: Nat, i1: Nat) -> Nat: ...
assert all(cZKey(p) < ncoZ and cZPos(p) < cZCnt(cZKey(p)) and cZLst(cZKey(p), cZPos(p)) == p for p in range(nZ)) and all(cZLst(k, i) < nZ and cZKey(cZLst(k, i)) == k and cZPos(cZLst(k, i)) == i for k in range(ncoZ) for i in range(cZCnt(k)))  # cZ
def pZKey(i0: Nat) -> Nat: ...
def pZPos(i0: Nat) -> Nat: ...
def pZCnt(i0: Nat) -> Nat: ...
def pZLst(i0: Nat, i1: Nat) -> Nat: ...
assert all(pZKey(p) < n1Z(0) and pZPos(p) < pZCnt(pZKey(p)) and pZLst(pZKey(p), pZPos(p)) == p for p in range(ncoZ)) and all(pZLst(k, i) < ncoZ and pZKey(pZLst(k, i)) == k and pZPos(pZLst(k, i)) == i for k in range(n1Z(0)) for i in range(pZCnt(k)))  # pZ
def idZ(p: Nat, d: Nat) -> Nat:
    return pZKey(cZKey(p)) if d == 0 else u1Z(cZKey(p)) if d == 1 else u2Z(p)
@table(nZ)
def exZ(p: Nat) -> Real:
    return faZ(0, idZ(p, 0))
@table(nZ, 3)
def poZ(p: Nat, d: Nat) -> Real:
    return fcZ(d, idZ(p, d))
@table(nZ, 7)
def parZ(p: Nat, k: Nat) -> Real:
    return isoN(exZ(p), poZ(p, 0), poZ(p, 1), poZ(p, 2), k)
assert all(u2Z(p) < n1Z(2) for p in range(nZ)) and all(u1Z(p) < n1Z(1) for p in range(ncoZ)) and all(0 < exZ(p) and all(idZ(p, d) < n1Z(d) and faZ(d, idZ(p, d)) == exZ(p) for d in range(3)) for p in range(nZ))  # famZ
@table(nM, nZ)
def Hc(m: Nat, b: Nat) -> Real:
    return sum(Hm(m, e) * Ec(e, b) for e in range(nE))
@table(nB, 7)
def tp(a: Nat, k: Nat) -> Real:
    return ch(a, k) + (tl(a) if k == 6 else 0)
@table(nB)
def tsc(a: Nat) -> Real:
    return exp(-tl(a))
def n1M_() -> Nat: ...
n1M = n1M_()
@table(nB, 3)
def tpc(a: Nat, d: Nat) -> Real:
    return (tp(a, 3) * tp(a, 3) / tp(a, 0) + tp(a, 4) * tp(a, 4) / tp(a, 1) + tp(a, 5) * tp(a, 5) / tp(a, 2) + tp(a, 6)) / 3 - tp(a, d + 3) * tp(a, d + 3) / tp(a, d)
def qXcM(m: Nat, p: Nat) -> Real:
    return Xc(m, p)
qXcS = 1.02 * root32(sum((qXcM(m, p)) ** 32 for m in range(nM) for p in range(nX)))
qXcI = 1152921504606846976 / qXcS
qXcE = show(qXcS / 288230376151711744)
def qXcB(m: Nat, p: Nat) -> Nat:
    return quantise(qXcM(m, p) * qXcI)
@table((nM) * (nX))
def qXcF(tt: Nat) -> Nat:
    return qXcB(tt // (nX), tt % (nX))
def qXc(m: Nat, p: Nat) -> Nat:
    return qXcF((m) * (nX) + p)
assert 0 < qXcS and all(qXc(m, p) < 2305843009213693952 and abs(qXcM(m, p) - qXcS * qvN(qXc(m, p))) + 0 <= qXcE for m in range(nM) for p in range(nX))  # qXc
@table(nM)
def l1X(m: Nat) -> Real:
    return sum(abs(Xc(m, p)) for p in range(nX))
def qZcM(m: Nat, p: Nat) -> Real:
    return Zc(m, p)
qZcS = 1.02 * root32(sum((qZcM(m, p)) ** 32 for m in range(nM) for p in range(nZ)))
qZcI = 1152921504606846976 / qZcS
qZcE = show(qZcS / 288230376151711744)
def qZcB(m: Nat, p: Nat) -> Nat:
    return quantise(qZcM(m, p) * qZcI)
@table((nM) * (nZ))
def qZcF(tt: Nat) -> Nat:
    return qZcB(tt // (nZ), tt % (nZ))
def qZc(m: Nat, p: Nat) -> Nat:
    return qZcF((m) * (nZ) + p)
assert 0 < qZcS and all(qZc(m, p) < 2305843009213693952 and abs(qZcM(m, p) - qZcS * qvN(qZc(m, p))) + 0 <= qZcE for m in range(nM) for p in range(nZ))  # qZc
@table(nM)
def l1Z(m: Nat) -> Real:
    return sum(abs(Zc(m, p)) for p in range(nZ))
def qHcM(m: Nat, p: Nat) -> Real:
    return Hc(m, p)
qHcS = 1.02 * root32(sum((qHcM(m, p)) ** 32 for m in range(nM) for p in range(nZ)))
qHcI = 1152921504606846976 / qHcS
qHcE = show(qHcS / 288230376151711744)
def qHcB(m: Nat, p: Nat) -> Nat:
    return quantise(qHcM(m, p) * qHcI)
@table((nM) * (nZ))
def qHcF(tt: Nat) -> Nat:
    return qHcB(tt // (nZ), tt % (nZ))
def qHc(m: Nat, p: Nat) -> Nat:
    return qHcF((m) * (nZ) + p)
assert 0 < qHcS and all(qHc(m, p) < 2305843009213693952 and abs(qHcM(m, p) - qHcS * qvN(qHc(m, p))) + 0 <= qHcE for m in range(nM) for p in range(nZ))  # qHc
@table(nM)
def l1H(m: Nat) -> Real:
    return sum(abs(Hc(m, p)) for p in range(nZ))
def qHmM(e: Nat, m: Nat) -> Real:
    return Hm(m, e)
qHmS = 2.5 * root32(sum((qHmM(e, m)) ** 32 for e in range(nE) for m in range(nM)))
qHmI = 1152921504606846976 / qHmS
qHmE = show(qHmS / 288230376151711744)
def qHmB(e: Nat, m: Nat) -> Nat:
    return quantise(qHmM(e, m) * qHmI)
@table((nE) * (nM))
def qHmF(tt: Nat) -> Nat:
    return qHmB(tt // (nM), tt % (nM))
def qHm(e: Nat, m: Nat) -> Nat:
    return qHmF((e) * (nM) + m)
assert 0 < qHmS and all(qHm(e, m) < 2305843009213693952 and abs(qHmM(e, m) - qHmS * qvN(qHm(e, m))) + 0 <= qHmE for e in range(nE) for m in range(nM))  # qHm
@table(nM)
def l1P(m: Nat) -> Real:
    return l1X(m) * l1H(m)
@table(nE)
def l1R(e: Nat) -> Real:
    return sum(abs(Hm(m, e)) * (l1X(m) * l1Z(m)) for m in range(nM))
assert nZ <= nB and all(parZ(b, k) == xi(b, k) for b in range(nZ) for k in range(6)) and all(n1X(d) <= n1M and n1Z(d) <= n1M for d in range(3))  # dual
def okN(a: Real, b: Real, c: Real, s: Real, e: Real, m: Real) -> Real:
    i = sqrt(pi1 / a) * exp(b * b / a + c)
    return max(max(abs(i - s) - e, abs(i) + e - m), -a)
def inst(i0: Nat) -> Nat: ...
def tix(i0: Nat) -> Nat: ...
def nKA_() -> Nat: ...
nKA = nKA_()
def NA0_() -> Nat: ...
NA0 = NA0_()
def NA1_() -> Nat: ...
NA1 = NA1_()
def NA2_() -> Nat: ...
NA2 = NA2_()
def NAm_() -> Nat: ...
NAm = NAm_()
def nPA_() -> Nat: ...
nPA = nPA_()
def nOA_() -> Nat: ...
nOA = nOA_()
def nTA_() -> Nat: ...
nTA = nTA_()
def pcA(i0: Nat) -> Nat: ...
def opA(i0: Nat) -> Nat: ...
def toA(i0: Nat) -> Nat: ...
def taA(i0: Nat) -> Nat: ...
def ndA(i0: Nat, i1: Nat, i2: Nat) -> Real: ...
def w0A(i0: Nat, i1: Nat) -> Real: ...
def w1A(i0: Nat, i1: Nat) -> Real: ...
def w2A(i0: Nat, i1: Nat) -> Real: ...
def epA(i0: Nat) -> Real: ...
def mxA(i0: Nat) -> Real: ...
def NAd(d: Nat) -> Nat:
    return NA0 if d == 0 else NA1 if d == 1 else NA2
assert NA0 <= NAm and NA1 <= NAm and NA2 <= NAm  # NA
assert all(pcA(p) < nKA for p in range(nPA))  # pcA
assert all(opA(p) < nPA for p in range(nOA))  # opA
assert all(toA(p) < nOA for p in range(nTA))  # toA
@table(nKA, 3, NAm, n1M)
def vXA(c: Nat, d: Nat, g: Nat, u: Nat) -> Real:
    return exp(-faX(d, u) * (ndA(c, d, g) - fcX(d, u)) ** 2)
def qvXAM(c: Nat, d: Nat, g: Nat, u: Nat) -> Real:
    return vXA(c, d, g, u)
qvXAS = 1.02 * root32(sum((qvXAM(c, d, g, u)) ** 32 for c in range(nKA) for d in range(3) for g in range(NAm) for u in range(n1M)))
qvXAI = 1152921504606846976 / qvXAS
qvXAE = show(qvXAS / 288230376151711744)
def qvXAB(c: Nat, d: Nat, g: Nat, u: Nat) -> Nat:
    return quantise(qvXAM(c, d, g, u) * qvXAI)
@table((nKA) * (3) * (NAm) * (n1M))
def qvXAF(tt: Nat) -> Nat:
    return qvXAB(tt // (n1M) // (NAm) // (3), tt // (n1M) // (NAm) % (3), tt // (n1M) % (NAm), tt % (n1M))
def qvXA(c: Nat, d: Nat, g: Nat, u: Nat) -> Nat:
    return qvXAF((((c) * (3) + d) * (NAm) + g) * (n1M) + u)
assert 0 < qvXAS and all(qvXA(c, d, g, u) < 2305843009213693952 and abs(qvXAM(c, d, g, u) - qvXAS * qvN(qvXA(c, d, g, u))) + 0 <= qvXAE for c in range(nKA) for d in range(3) for g in range(NAm) for u in range(n1M))  # qvXA
@table(nKA, 3, NAm, n1M)
def vZA(c: Nat, d: Nat, g: Nat, u: Nat) -> Real:
    return exp(-faZ(d, u) * (ndA(c, d, g) - fcZ(d, u)) ** 2)
def qvZAM(c: Nat, d: Nat, g: Nat, u: Nat) -> Real:
    return vZA(c, d, g, u)
qvZAS = 1.02 * root32(sum((qvZAM(c, d, g, u)) ** 32 for c in range(nKA) for d in range(3) for g in range(NAm) for u in range(n1M)))
qvZAI = 1152921504606846976 / qvZAS
qvZAE = show(qvZAS / 288230376151711744)
def qvZAB(c: Nat, d: Nat, g: Nat, u: Nat) -> Nat:
    return quantise(qvZAM(c, d, g, u) * qvZAI)
@table((nKA) * (3) * (NAm) * (n1M))
def qvZAF(tt: Nat) -> Nat:
    return qvZAB(tt // (n1M) // (NAm) // (3), tt // (n1M) // (NAm) % (3), tt // (n1M) % (NAm), tt % (n1M))
def qvZA(c: Nat, d: Nat, g: Nat, u: Nat) -> Nat:
    return qvZAF((((c) * (3) + d) * (NAm) + g) * (n1M) + u)
assert 0 < qvZAS and all(qvZA(c, d, g, u) < 2305843009213693952 and abs(qvZAM(c, d, g, u) - qvZAS * qvN(qvZA(c, d, g, u))) + 0 <= qvZAE for c in range(nKA) for d in range(3) for g in range(NAm) for u in range(n1M))  # qvZA
@table(nKA, NA2, ncoX)
def X1AW(c: Nat, g2: Nat, o: Nat) -> Nat:
    return sum(magN(qvXA(c, 2, g2, u2X(cXLst(o, k)))) for k in range(cXCnt(o)))
X1AX = flo(16 * qXcS * qvXAS / (bnd(3)) + 0.3, 1152921504606846976, 0)
X1AY = max(X1AX, 1)
X1AS = 16 * qXcS * qvXAS / X1AY
assert 0 < X1AY and 0 < qXcS and 0 < qvXAS and 0 < qXcE and 0 < qvXAE  # X1AP
X1AL = flo(1.02 * root32(sum((real(X1AW(c, g2, o))) ** 32 for c in range(nKA) for g2 in range(NA2) for o in range(ncoX))) + 0.3, 9223372036854775808, 0)
X1AE = show(mradN(qXcS, qXcE, qvXAS, qvXAE, 16, real(16) * 72057594037927936, X1AL))
assert all(cXCnt(o) <= 16 and X1AW(c, g2, o) <= X1AL for c in range(nKA) for g2 in range(NA2) for o in range(ncoX))  # X1AL
def X1AB(c: Nat, m: Nat, g2: Nat, o: Nat) -> Nat:
    return finN(X1AY, sum(trmN(qXc(m, cXLst(o, k)), qvXA(c, 2, g2, u2X(cXLst(o, k)))) for k in range(cXCnt(o))), X1AW(c, g2, o))
@table((nKA) * (nM) * (NA2) * (ncoX))
def X1AF(tt: Nat) -> Nat:
    return X1AB(tt // (ncoX) // (NA2) // (nM), tt // (ncoX) // (NA2) % (nM), tt // (ncoX) % (NA2), tt % (ncoX))
def X1A(c: Nat, m: Nat, g2: Nat, o: Nat) -> Nat:
    return X1AF((((c) * (nM) + m) * (NA2) + g2) * (ncoX) + o)
assert all(0 < X1AF(tt) and X1AF(tt) < 2305843009213693952 for tt in range((nKA) * (nM) * (NA2) * (ncoX)))  # X1A
@table(nKA, NA1, n1X(0))
def X2AW(c: Nat, g1: Nat, u: Nat) -> Nat:
    return sum(magN(qvXA(c, 1, g1, u1X(pXLst(u, k)))) for k in range(pXCnt(u)))
X2AX = flo(16 * X1AS * qvXAS / (bnd(3)) + 0.3, 1152921504606846976, 0)
X2AY = max(X2AX, 1)
X2AS = 16 * X1AS * qvXAS / X2AY
assert 0 < X2AY and 0 < X1AS and 0 < qvXAS and 0 < X1AE and 0 < qvXAE  # X2AP
X2AL = flo(1.02 * root32(sum((real(X2AW(c, g1, u))) ** 32 for c in range(nKA) for g1 in range(NA1) for u in range(n1X(0)))) + 0.3, 9223372036854775808, 0)
X2AE = show(mradN(X1AS, X1AE, qvXAS, qvXAE, 32, real(32) * 72057594037927936, X2AL))
assert all(pXCnt(u) <= 32 and X2AW(c, g1, u) <= X2AL for c in range(nKA) for g1 in range(NA1) for u in range(n1X(0)))  # X2AL
def X2AB(c: Nat, m: Nat, g2: Nat, g1: Nat, u: Nat) -> Nat:
    return finN(X2AY, sum(trmN(X1A(c, m, g2, pXLst(u, k)), qvXA(c, 1, g1, u1X(pXLst(u, k)))) for k in range(pXCnt(u))), X2AW(c, g1, u))
@table((nKA) * (nM) * (NA2) * (NA1) * (n1X(0)))
def X2AF(tt: Nat) -> Nat:
    return X2AB(tt // (n1X(0)) // (NA1) // (NA2) // (nM), tt // (n1X(0)) // (NA1) // (NA2) % (nM), tt // (n1X(0)) // (NA1) % (NA2), tt // (n1X(0)) % (NA1), tt % (n1X(0)))
def X2A(c: Nat, m: Nat, g2: Nat, g1: Nat, u: Nat) -> Nat:
    return X2AF(((((c) * (nM) + m) * (NA2) + g2) * (NA1) + g1) * (n1X(0)) + u)
assert all(0 < X2AF(tt) and X2AF(tt) < 2305843009213693952 for tt in range((nKA) * (nM) * (NA2) * (NA1) * (n1X(0))))  # X2A
@table(nKA, NA0)
def X3AW(c: Nat, g0: Nat) -> Nat:
    return sum(magN(qvXA(c, 0, g0, k)) for k in range(n1X(0)))
X3AX = flo(16 * X2AS * qvXAS / (bnd(3)) + 0.3, 1152921504606846976, 0)
X3AY = max(X3AX, 1)
X3AS = 16 * X2AS * qvXAS / X3AY
assert 0 < X3AY and 0 < X2AS and 0 < qvXAS and 0 < X2AE and 0 < qvXAE  # X3AP
X3AL = flo(1.02 * root32(sum((real(X3AW(c, g0))) ** 32 for c in range(nKA) for g0 in range(NA0))) + 0.3, 9223372036854775808, 0)
X3AE = show(mradN(X2AS, X2AE, qvXAS, qvXAE, n1X(0), real(n1X(0)) * 72057594037927936, X3AL))
assert all(n1X(0) <= n1X(0) and X3AW(c, g0) <= X3AL for c in range(nKA) for g0 in range(NA0))  # X3AL
def X3AB(c: Nat, m: Nat, g2: Nat, g1: Nat, g0: Nat) -> Nat:
    return finN(X3AY, sum(trmN(X2A(c, m, g2, g1, k), qvXA(c, 0, g0, k)) for k in range(n1X(0))), X3AW(c, g0))
@table((nKA) * (nM) * (NA2) * (NA1) * (NA0))
def X3AF(tt: Nat) -> Nat:
    return X3AB(tt // (NA0) // (NA1) // (NA2) // (nM), tt // (NA0) // (NA1) // (NA2) % (nM), tt // (NA0) // (NA1) % (NA2), tt // (NA0) % (NA1), tt % (NA0))
def X3A(c: Nat, m: Nat, g2: Nat, g1: Nat, g0: Nat) -> Nat:
    return X3AF(((((c) * (nM) + m) * (NA2) + g2) * (NA1) + g1) * (NA0) + g0)
assert all(0 < X3AF(tt) and X3AF(tt) < 2305843009213693952 for tt in range((nKA) * (nM) * (NA2) * (NA1) * (NA0)))  # X3A
@table(nKA, NA2, ncoZ)
def Z1AW(c: Nat, g2: Nat, o: Nat) -> Nat:
    return sum(magN(qvZA(c, 2, g2, u2Z(cZLst(o, k)))) for k in range(cZCnt(o)))
Z1AX = flo(16 * qZcS * qvZAS / (bnd(4)) + 0.3, 1152921504606846976, 0)
Z1AY = max(Z1AX, 1)
Z1AS = 16 * qZcS * qvZAS / Z1AY
assert 0 < Z1AY and 0 < qZcS and 0 < qvZAS and 0 < qZcE and 0 < qvZAE  # Z1AP
Z1AL = flo(1.02 * root32(sum((real(Z1AW(c, g2, o))) ** 32 for c in range(nKA) for g2 in range(NA2) for o in range(ncoZ))) + 0.3, 9223372036854775808, 0)
Z1AE = show(mradN(qZcS, qZcE, qvZAS, qvZAE, 16, real(16) * 72057594037927936, Z1AL))
assert all(cZCnt(o) <= 16 and Z1AW(c, g2, o) <= Z1AL for c in range(nKA) for g2 in range(NA2) for o in range(ncoZ))  # Z1AL
def Z1AB(c: Nat, m: Nat, g2: Nat, o: Nat) -> Nat:
    return finN(Z1AY, sum(trmN(qZc(m, cZLst(o, k)), qvZA(c, 2, g2, u2Z(cZLst(o, k)))) for k in range(cZCnt(o))), Z1AW(c, g2, o))
@table((nKA) * (nM) * (NA2) * (ncoZ))
def Z1AF(tt: Nat) -> Nat:
    return Z1AB(tt // (ncoZ) // (NA2) // (nM), tt // (ncoZ) // (NA2) % (nM), tt // (ncoZ) % (NA2), tt % (ncoZ))
def Z1A(c: Nat, m: Nat, g2: Nat, o: Nat) -> Nat:
    return Z1AF((((c) * (nM) + m) * (NA2) + g2) * (ncoZ) + o)
assert all(0 < Z1AF(tt) and Z1AF(tt) < 2305843009213693952 for tt in range((nKA) * (nM) * (NA2) * (ncoZ)))  # Z1A
@table(nKA, NA1, n1Z(0))
def Z2AW(c: Nat, g1: Nat, u: Nat) -> Nat:
    return sum(magN(qvZA(c, 1, g1, u1Z(pZLst(u, k)))) for k in range(pZCnt(u)))
Z2AX = flo(16 * Z1AS * qvZAS / (bnd(4)) + 0.3, 1152921504606846976, 0)
Z2AY = max(Z2AX, 1)
Z2AS = 16 * Z1AS * qvZAS / Z2AY
assert 0 < Z2AY and 0 < Z1AS and 0 < qvZAS and 0 < Z1AE and 0 < qvZAE  # Z2AP
Z2AL = flo(1.02 * root32(sum((real(Z2AW(c, g1, u))) ** 32 for c in range(nKA) for g1 in range(NA1) for u in range(n1Z(0)))) + 0.3, 9223372036854775808, 0)
Z2AE = show(mradN(Z1AS, Z1AE, qvZAS, qvZAE, 32, real(32) * 72057594037927936, Z2AL))
assert all(pZCnt(u) <= 32 and Z2AW(c, g1, u) <= Z2AL for c in range(nKA) for g1 in range(NA1) for u in range(n1Z(0)))  # Z2AL
def Z2AB(c: Nat, m: Nat, g2: Nat, g1: Nat, u: Nat) -> Nat:
    return finN(Z2AY, sum(trmN(Z1A(c, m, g2, pZLst(u, k)), qvZA(c, 1, g1, u1Z(pZLst(u, k)))) for k in range(pZCnt(u))), Z2AW(c, g1, u))
@table((nKA) * (nM) * (NA2) * (NA1) * (n1Z(0)))
def Z2AF(tt: Nat) -> Nat:
    return Z2AB(tt // (n1Z(0)) // (NA1) // (NA2) // (nM), tt // (n1Z(0)) // (NA1) // (NA2) % (nM), tt // (n1Z(0)) // (NA1) % (NA2), tt // (n1Z(0)) % (NA1), tt % (n1Z(0)))
def Z2A(c: Nat, m: Nat, g2: Nat, g1: Nat, u: Nat) -> Nat:
    return Z2AF(((((c) * (nM) + m) * (NA2) + g2) * (NA1) + g1) * (n1Z(0)) + u)
assert all(0 < Z2AF(tt) and Z2AF(tt) < 2305843009213693952 for tt in range((nKA) * (nM) * (NA2) * (NA1) * (n1Z(0))))  # Z2A
@table(nKA, NA0)
def Z3AW(c: Nat, g0: Nat) -> Nat:
    return sum(magN(qvZA(c, 0, g0, k)) for k in range(n1Z(0)))
Z3AX = flo(16 * Z2AS * qvZAS / (bnd(4)) + 0.3, 1152921504606846976, 0)
Z3AY = max(Z3AX, 1)
Z3AS = 16 * Z2AS * qvZAS / Z3AY
assert 0 < Z3AY and 0 < Z2AS and 0 < qvZAS and 0 < Z2AE and 0 < qvZAE  # Z3AP
Z3AL = flo(1.02 * root32(sum((real(Z3AW(c, g0))) ** 32 for c in range(nKA) for g0 in range(NA0))) + 0.3, 9223372036854775808, 0)
Z3AE = show(mradN(Z2AS, Z2AE, qvZAS, qvZAE, n1Z(0), real(n1Z(0)) * 72057594037927936, Z3AL))
assert all(n1Z(0) <= n1Z(0) and Z3AW(c, g0) <= Z3AL for c in range(nKA) for g0 in range(NA0))  # Z3AL
def Z3A(c: Nat, m: Nat, g2: Nat, g1: Nat, g0: Nat) -> Nat:
    return finN(Z3AY, sum(trmN(Z2A(c, m, g2, g1, k), qvZA(c, 0, g0, k)) for k in range(n1Z(0))), Z3AW(c, g0))
@table(nKA, NA2, ncoZ)
def H1AW(c: Nat, g2: Nat, o: Nat) -> Nat:
    return sum(magN(qvZA(c, 2, g2, u2Z(cZLst(o, k)))) for k in range(cZCnt(o)))
H1AX = flo(16 * qHcS * qvZAS / (bnd(5)) + 0.3, 1152921504606846976, 0)
H1AY = max(H1AX, 1)
H1AS = 16 * qHcS * qvZAS / H1AY
assert 0 < H1AY and 0 < qHcS and 0 < qvZAS and 0 < qHcE and 0 < qvZAE  # H1AP
H1AL = flo(1.02 * root32(sum((real(H1AW(c, g2, o))) ** 32 for c in range(nKA) for g2 in range(NA2) for o in range(ncoZ))) + 0.3, 9223372036854775808, 0)
H1AE = show(mradN(qHcS, qHcE, qvZAS, qvZAE, 16, real(16) * 72057594037927936, H1AL))
assert all(cZCnt(o) <= 16 and H1AW(c, g2, o) <= H1AL for c in range(nKA) for g2 in range(NA2) for o in range(ncoZ))  # H1AL
def H1AB(c: Nat, m: Nat, g2: Nat, o: Nat) -> Nat:
    return finN(H1AY, sum(trmN(qHc(m, cZLst(o, k)), qvZA(c, 2, g2, u2Z(cZLst(o, k)))) for k in range(cZCnt(o))), H1AW(c, g2, o))
@table((nKA) * (nM) * (NA2) * (ncoZ))
def H1AF(tt: Nat) -> Nat:
    return H1AB(tt // (ncoZ) // (NA2) // (nM), tt // (ncoZ) // (NA2) % (nM), tt // (ncoZ) % (NA2), tt % (ncoZ))
def H1A(c: Nat, m: Nat, g2: Nat, o: Nat) -> Nat:
    return H1AF((((c) * (nM) + m) * (NA2) + g2) * (ncoZ) + o)
assert all(0 < H1AF(tt) and H1AF(tt) < 2305843009213693952 for tt in range((nKA) * (nM) * (NA2) * (ncoZ)))  # H1A
@table(nKA, NA1, n1Z(0))
def H2AW(c: Nat, g1: Nat, u: Nat) -> Nat:
    return sum(magN(qvZA(c, 1, g1, u1Z(pZLst(u, k)))) for k in range(pZCnt(u)))
H2AX = flo(16 * H1AS * qvZAS / (bnd(5)) + 0.3, 1152921504606846976, 0)
H2AY = max(H2AX, 1)
H2AS = 16 * H1AS * qvZAS / H2AY
assert 0 < H2AY and 0 < H1AS and 0 < qvZAS and 0 < H1AE and 0 < qvZAE  # H2AP
H2AL = flo(1.02 * root32(sum((real(H2AW(c, g1, u))) ** 32 for c in range(nKA) for g1 in range(NA1) for u in range(n1Z(0)))) + 0.3, 9223372036854775808, 0)
H2AE = show(mradN(H1AS, H1AE, qvZAS, qvZAE, 32, real(32) * 72057594037927936, H2AL))
assert all(pZCnt(u) <= 32 and H2AW(c, g1, u) <= H2AL for c in range(nKA) for g1 in range(NA1) for u in range(n1Z(0)))  # H2AL
def H2AB(c: Nat, m: Nat, g2: Nat, g1: Nat, u: Nat) -> Nat:
    return finN(H2AY, sum(trmN(H1A(c, m, g2, pZLst(u, k)), qvZA(c, 1, g1, u1Z(pZLst(u, k)))) for k in range(pZCnt(u))), H2AW(c, g1, u))
@table((nKA) * (nM) * (NA2) * (NA1) * (n1Z(0)))
def H2AF(tt: Nat) -> Nat:
    return H2AB(tt // (n1Z(0)) // (NA1) // (NA2) // (nM), tt // (n1Z(0)) // (NA1) // (NA2) % (nM), tt // (n1Z(0)) // (NA1) % (NA2), tt // (n1Z(0)) % (NA1), tt % (n1Z(0)))
def H2A(c: Nat, m: Nat, g2: Nat, g1: Nat, u: Nat) -> Nat:
    return H2AF(((((c) * (nM) + m) * (NA2) + g2) * (NA1) + g1) * (n1Z(0)) + u)
assert all(0 < H2AF(tt) and H2AF(tt) < 2305843009213693952 for tt in range((nKA) * (nM) * (NA2) * (NA1) * (n1Z(0))))  # H2A
@table(nKA, NA0)
def H3AW(c: Nat, g0: Nat) -> Nat:
    return sum(magN(qvZA(c, 0, g0, k)) for k in range(n1Z(0)))
H3AX = flo(16 * H2AS * qvZAS / (bnd(5)) + 0.3, 1152921504606846976, 0)
H3AY = max(H3AX, 1)
H3AS = 16 * H2AS * qvZAS / H3AY
assert 0 < H3AY and 0 < H2AS and 0 < qvZAS and 0 < H2AE and 0 < qvZAE  # H3AP
H3AL = flo(1.02 * root32(sum((real(H3AW(c, g0))) ** 32 for c in range(nKA) for g0 in range(NA0))) + 0.3, 9223372036854775808, 0)
H3AE = show(mradN(H2AS, H2AE, qvZAS, qvZAE, n1Z(0), real(n1Z(0)) * 72057594037927936, H3AL))
assert all(n1Z(0) <= n1Z(0) and H3AW(c, g0) <= H3AL for c in range(nKA) for g0 in range(NA0))  # H3AL
def H3A(c: Nat, m: Nat, g2: Nat, g1: Nat, g0: Nat) -> Nat:
    return finN(H3AY, sum(trmN(H2A(c, m, g2, g1, k), qvZA(c, 0, g0, k)) for k in range(n1Z(0))), H3AW(c, g0))
P4AX = flo(16 * X3AS * H3AS / (bnd(6)) + 0.3, 1152921504606846976, 0)
P4AY = max(P4AX, 1)
P4AS = 16 * X3AS * H3AS / P4AY
assert 0 < P4AY and 0 < X3AS and 0 < H3AS and 0 < X3AE and 0 < H3AE  # P4AP
P4AE = show(mradN(X3AS, X3AE, H3AS, H3AE, 1, 72057594037927936, 72057594037927936))
def P4AC(x: Nat, y: Nat) -> Nat:
    return finN(P4AY, trmN(x, y), magN(y)) if 0 < y and y < 2305843009213693952 else 0
def P4AB(c: Nat, m: Nat, g2: Nat, g1: Nat, g0: Nat) -> Nat:
    return P4AC(X3A(c, m, g2, g1, g0), H3A(c, m, g2, g1, g0))
@table((nKA) * (nM) * (NA2) * (NA1) * (NA0))
def P4AF(tt: Nat) -> Nat:
    return P4AB(tt // (NA0) // (NA1) // (NA2) // (nM), tt // (NA0) // (NA1) // (NA2) % (nM), tt // (NA0) // (NA1) % (NA2), tt // (NA0) % (NA1), tt % (NA0))
def P4A(c: Nat, m: Nat, g2: Nat, g1: Nat, g0: Nat) -> Nat:
    return P4AF(((((c) * (nM) + m) * (NA2) + g2) * (NA1) + g1) * (NA0) + g0)
assert all(0 < P4AF(tt) and P4AF(tt) < 2305843009213693952 for tt in range((nKA) * (nM) * (NA2) * (NA1) * (NA0)))  # P4A
Y4AX = flo(16 * X3AS * Z3AS / (bnd(7)) + 0.3, 1152921504606846976, 0)
Y4AY = max(Y4AX, 1)
Y4AS = 16 * X3AS * Z3AS / Y4AY
assert 0 < Y4AY and 0 < X3AS and 0 < Z3AS and 0 < X3AE and 0 < Z3AE  # Y4AP
Y4AE = show(mradN(X3AS, X3AE, Z3AS, Z3AE, 1, 72057594037927936, 72057594037927936))
def Y4AC(x: Nat, y: Nat) -> Nat:
    return finN(Y4AY, trmN(x, y), magN(y)) if 0 < y and y < 2305843009213693952 else 0
def Y4AB(c: Nat, m: Nat, g2: Nat, g1: Nat, g0: Nat) -> Nat:
    return Y4AC(X3A(c, m, g2, g1, g0), Z3A(c, m, g2, g1, g0))
@table((nKA) * (nM) * (NA2) * (NA1) * (NA0))
def Y4AF(tt: Nat) -> Nat:
    return Y4AB(tt // (NA0) // (NA1) // (NA2) // (nM), tt // (NA0) // (NA1) // (NA2) % (nM), tt // (NA0) // (NA1) % (NA2), tt // (NA0) % (NA1), tt % (NA0))
def Y4A(c: Nat, m: Nat, g2: Nat, g1: Nat, g0: Nat) -> Nat:
    return Y4AF(((((c) * (nM) + m) * (NA2) + g2) * (NA1) + g1) * (NA0) + g0)
assert all(0 < Y4AF(tt) and Y4AF(tt) < 2305843009213693952 for tt in range((nKA) * (nM) * (NA2) * (NA1) * (NA0)))  # Y4A
@table(nE)
def R4AW(m: Nat) -> Nat:
    return sum(magN(qHm(m, k)) for k in range(nM))
R4AX = flo(16 * Y4AS * qHmS / (bnd(8)) + 0.3, 1152921504606846976, 0)
R4AY = max(R4AX, 1)
R4AS = 16 * Y4AS * qHmS / R4AY
assert 0 < R4AY and 0 < Y4AS and 0 < qHmS and 0 < Y4AE and 0 < qHmE  # R4AP
R4AL = flo(1.02 * root32(sum((real(R4AW(m))) ** 32 for m in range(nE))) + 0.3, 9223372036854775808, 0)
R4AE = show(mradN(Y4AS, Y4AE, qHmS, qHmE, nM, real(nM) * 72057594037927936, R4AL))
assert all(nM <= nM and R4AW(m) <= R4AL for m in range(nE))  # R4AL
def R4AB(c: Nat, g2: Nat, g1: Nat, m: Nat, g0: Nat) -> Nat:
    return finN(R4AY, sum(trmN(Y4A(c, k, g2, g1, g0), qHm(m, k)) for k in range(nM)), R4AW(m))
@table((nKA) * (NA2) * (NA1) * (nE) * (NA0))
def R4AF(tt: Nat) -> Nat:
    return R4AB(tt // (NA0) // (nE) // (NA1) // (NA2), tt // (NA0) // (nE) // (NA1) % (NA2), tt // (NA0) // (nE) % (NA1), tt // (NA0) % (nE), tt % (NA0))
def R4A(c: Nat, g2: Nat, g1: Nat, m: Nat, g0: Nat) -> Nat:
    return R4AF(((((c) * (NA2) + g2) * (NA1) + g1) * (nE) + m) * (NA0) + g0)
assert all(0 < R4AF(tt) and R4AF(tt) < 2305843009213693952 for tt in range((nKA) * (NA2) * (NA1) * (nE) * (NA0)))  # R4A
def qw0AM(p: Nat, g: Nat) -> Real:
    return w0A(p, g)
qw0AS = 1.02 * root32(sum((qw0AM(p, g)) ** 32 for p in range(nPA) for g in range(NA0)))
qw0AI = 1152921504606846976 / qw0AS
qw0AE = show(qw0AS / 288230376151711744)
def qw0AB(p: Nat, g: Nat) -> Nat:
    return quantise(qw0AM(p, g) * qw0AI)
@table((nPA) * (NA0))
def qw0AF(tt: Nat) -> Nat:
    return qw0AB(tt // (NA0), tt % (NA0))
def qw0A(p: Nat, g: Nat) -> Nat:
    return qw0AF((p) * (NA0) + g)
assert 0 < qw0AS and all(qw0A(p, g) < 2305843009213693952 and abs(qw0AM(p, g) - qw0AS * qvN(qw0A(p, g))) + 0 <= qw0AE for p in range(nPA) for g in range(NA0))  # qw0A
def qw1AM(p: Nat, g: Nat) -> Real:
    return w1A(p, g)
qw1AS = 1.02 * root32(sum((qw1AM(p, g)) ** 32 for p in range(nOA) for g in range(NA1)))
qw1AI = 1152921504606846976 / qw1AS
qw1AE = show(qw1AS / 288230376151711744)
def qw1AB(p: Nat, g: Nat) -> Nat:
    return quantise(qw1AM(p, g) * qw1AI)
@table((nOA) * (NA1))
def qw1AF(tt: Nat) -> Nat:
    return qw1AB(tt // (NA1), tt % (NA1))
def qw1A(p: Nat, g: Nat) -> Nat:
    return qw1AF((p) * (NA1) + g)
assert 0 < qw1AS and all(qw1A(p, g) < 2305843009213693952 and abs(qw1AM(p, g) - qw1AS * qvN(qw1A(p, g))) + 0 <= qw1AE for p in range(nOA) for g in range(NA1))  # qw1A
def qw2AM(p: Nat, g: Nat) -> Real:
    return w2A(p, g)
qw2AS = 1.02 * root32(sum((qw2AM(p, g)) ** 32 for p in range(nTA) for g in range(NA2)))
qw2AI = 1152921504606846976 / qw2AS
qw2AE = show(qw2AS / 288230376151711744)
def qw2AB(p: Nat, g: Nat) -> Nat:
    return quantise(qw2AM(p, g) * qw2AI)
@table((nTA) * (NA2))
def qw2AF(tt: Nat) -> Nat:
    return qw2AB(tt // (NA2), tt % (NA2))
def qw2A(p: Nat, g: Nat) -> Nat:
    return qw2AF((p) * (NA2) + g)
assert 0 < qw2AS and all(qw2A(p, g) < 2305843009213693952 and abs(qw2AM(p, g) - qw2AS * qvN(qw2A(p, g))) + 0 <= qw2AE for p in range(nTA) for g in range(NA2))  # qw2A
def tcA(t: Nat) -> Nat:
    return pcA(opA(toA(t)))
def wtA(t: Nat, d: Nat, g: Nat) -> Real:
    return w0A(opA(toA(t)), g) if d == 0 else w1A(toA(t), g) if d == 1 else w2A(t, g)
@table(nTA, 3, n1M, NAm)
def wvA(t: Nat, d: Nat, u: Nat, g: Nat) -> Real:
    return vXA(tcA(t), d, g, u) * wtA(t, d, g) if g < NAd(d) and u < n1X(d) else 0
assert all(okN(tp(taA(t), d) + (faX(d, u) + faZ(d, v)), tp(taA(t), d + 3) + (faX(d, u) * fcX(d, u) + faZ(d, v) * fcZ(d, v)), tpc(taA(t), d) + (-faX(d, u) * fcX(d, u) * fcX(d, u) + -faZ(d, v) * fcZ(d, v) * fcZ(d, v)), sum(vZA(tcA(t), d, g, v) * wvA(t, d, u, g) for g in range(NAd(d))), epA(t), mxA(t)) < 0 for t in range(nTA) for d in range(3) for u in range(n1X(d)) for v in range(n1Z(d)))  # okA
@table(nPA)
def P5AW(p: Nat) -> Nat:
    return sum(magN(qw0A(p, k)) for k in range(NA0))
P5AX = flo(16 * P4AS * qw0AS / (bnd(6)) + 0.3, 1152921504606846976, 0)
P5AY = max(P5AX, 1)
P5AS = 16 * P4AS * qw0AS / P5AY
assert 0 < P5AY and 0 < P4AS and 0 < qw0AS and 0 < P4AE and 0 < qw0AE  # P5AP
P5AL = flo(1.02 * root32(sum((real(P5AW(p))) ** 32 for p in range(nPA))) + 0.3, 9223372036854775808, 0)
P5AE = show(mradN(P4AS, P4AE, qw0AS, qw0AE, NA0, real(NA0) * 72057594037927936, P5AL))
assert all(NA0 <= NA0 and P5AW(p) <= P5AL for p in range(nPA))  # P5AL
def P5AB(m: Nat, g2: Nat, p: Nat, g1: Nat) -> Nat:
    return finN(P5AY, sum(trmN(P4A(pcA(p), m, g2, g1, k), qw0A(p, k)) for k in range(NA0)), P5AW(p))
@table((nM) * (NA2) * (nPA) * (NA1))
def P5AF(tt: Nat) -> Nat:
    return P5AB(tt // (NA1) // (nPA) // (NA2), tt // (NA1) // (nPA) % (NA2), tt // (NA1) % (nPA), tt % (NA1))
def P5A(m: Nat, g2: Nat, p: Nat, g1: Nat) -> Nat:
    return P5AF((((m) * (NA2) + g2) * (nPA) + p) * (NA1) + g1)
assert all(0 < P5AF(tt) and P5AF(tt) < 2305843009213693952 for tt in range((nM) * (NA2) * (nPA) * (NA1)))  # P5A
@table(nOA)
def P6AW(o: Nat) -> Nat:
    return sum(magN(qw1A(o, k)) for k in range(NA1))
P6AX = flo(16 * P5AS * qw1AS / (bnd(6)) + 0.3, 1152921504606846976, 0)
P6AY = max(P6AX, 1)
P6AS = 16 * P5AS * qw1AS / P6AY
assert 0 < P6AY and 0 < P5AS and 0 < qw1AS and 0 < P5AE and 0 < qw1AE  # P6AP
P6AL = flo(1.02 * root32(sum((real(P6AW(o))) ** 32 for o in range(nOA))) + 0.3, 9223372036854775808, 0)
P6AE = show(mradN(P5AS, P5AE, qw1AS, qw1AE, NA1, real(NA1) * 72057594037927936, P6AL))
assert all(NA1 <= NA1 and P6AW(o) <= P6AL for o in range(nOA))  # P6AL
def P6AB(m: Nat, o: Nat, g2: Nat) -> Nat:
    return finN(P6AY, sum(trmN(P5A(m, g2, opA(o), k), qw1A(o, k)) for k in range(NA1)), P6AW(o))
@table((nM) * (nOA) * (NA2))
def P6AF(tt: Nat) -> Nat:
    return P6AB(tt // (NA2) // (nOA), tt // (NA2) % (nOA), tt % (NA2))
def P6A(m: Nat, o: Nat, g2: Nat) -> Nat:
    return P6AF(((m) * (nOA) + o) * (NA2) + g2)
assert all(0 < P6AF(tt) and P6AF(tt) < 2305843009213693952 for tt in range((nM) * (nOA) * (NA2)))  # P6A
@table(nTA)
def P7AW(t: Nat) -> Nat:
    return sum(magN(qw2A(t, k)) for k in range(NA2))
P7AX = flo(16 * P6AS * qw2AS / (bnd(6)) + 0.3, 1152921504606846976, 0)
P7AY = max(P7AX, 1)
P7AS = 16 * P6AS * qw2AS / P7AY
assert 0 < P7AY and 0 < P6AS and 0 < qw2AS and 0 < P6AE and 0 < qw2AE  # P7AP
P7AL = flo(1.02 * root32(sum((real(P7AW(t))) ** 32 for t in range(nTA))) + 0.3, 9223372036854775808, 0)
P7AE = show(mradN(P6AS, P6AE, qw2AS, qw2AE, NA2, real(NA2) * 72057594037927936, P7AL))
assert all(NA2 <= NA2 and P7AW(t) <= P7AL for t in range(nTA))  # P7AL
def P7AB(m: Nat, t: Nat) -> Nat:
    return finN(P7AY, sum(trmN(P6A(m, toA(t), k), qw2A(t, k)) for k in range(NA2)), P7AW(t))
@table((nM) * (nTA))
def P7AF(tt: Nat) -> Nat:
    return P7AB(tt // (nTA), tt % (nTA))
def P7A(m: Nat, t: Nat) -> Nat:
    return P7AF((m) * (nTA) + t)
assert all(0 < P7AF(tt) and P7AF(tt) < 2305843009213693952 for tt in range((nM) * (nTA)))  # P7A
@table(nPA)
def R5AW(p: Nat) -> Nat:
    return sum(magN(qw0A(p, k)) for k in range(NA0))
R5AX = flo(16 * R4AS * qw0AS / (bnd(8)) + 0.3, 1152921504606846976, 0)
R5AY = max(R5AX, 1)
R5AS = 16 * R4AS * qw0AS / R5AY
assert 0 < R5AY and 0 < R4AS and 0 < qw0AS and 0 < R4AE and 0 < qw0AE  # R5AP
R5AL = flo(1.02 * root32(sum((real(R5AW(p))) ** 32 for p in range(nPA))) + 0.3, 9223372036854775808, 0)
R5AE = show(mradN(R4AS, R4AE, qw0AS, qw0AE, NA0, real(NA0) * 72057594037927936, R5AL))
assert all(NA0 <= NA0 and R5AW(p) <= R5AL for p in range(nPA))  # R5AL
def R5AB(m: Nat, g2: Nat, p: Nat, g1: Nat) -> Nat:
    return finN(R5AY, sum(trmN(R4A(pcA(p), g2, g1, m, k), qw0A(p, k)) for k in range(NA0)), R5AW(p))
@table((nE) * (NA2) * (nPA) * (NA1))
def R5AF(tt: Nat) -> Nat:
    return R5AB(tt // (NA1) // (nPA) // (NA2), tt // (NA1) // (nPA) % (NA2), tt // (NA1) % (nPA), tt % (NA1))
def R5A(m: Nat, g2: Nat, p: Nat, g1: Nat) -> Nat:
    return R5AF((((m) * (NA2) + g2) * (nPA) + p) * (NA1) + g1)
assert all(0 < R5AF(tt) and R5AF(tt) < 2305843009213693952 for tt in range((nE) * (NA2) * (nPA) * (NA1)))  # R5A
@table(nOA)
def R6AW(o: Nat) -> Nat:
    return sum(magN(qw1A(o, k)) for k in range(NA1))
R6AX = flo(16 * R5AS * qw1AS / (bnd(8)) + 0.3, 1152921504606846976, 0)
R6AY = max(R6AX, 1)
R6AS = 16 * R5AS * qw1AS / R6AY
assert 0 < R6AY and 0 < R5AS and 0 < qw1AS and 0 < R5AE and 0 < qw1AE  # R6AP
R6AL = flo(1.02 * root32(sum((real(R6AW(o))) ** 32 for o in range(nOA))) + 0.3, 9223372036854775808, 0)
R6AE = show(mradN(R5AS, R5AE, qw1AS, qw1AE, NA1, real(NA1) * 72057594037927936, R6AL))
assert all(NA1 <= NA1 and R6AW(o) <= R6AL for o in range(nOA))  # R6AL
def R6AB(m: Nat, o: Nat, g2: Nat) -> Nat:
    return finN(R6AY, sum(trmN(R5A(m, g2, opA(o), k), qw1A(o, k)) for k in range(NA1)), R6AW(o))
@table((nE) * (nOA) * (NA2))
def R6AF(tt: Nat) -> Nat:
    return R6AB(tt // (NA2) // (nOA), tt // (NA2) % (nOA), tt % (NA2))
def R6A(m: Nat, o: Nat, g2: Nat) -> Nat:
    return R6AF(((m) * (nOA) + o) * (NA2) + g2)
assert all(0 < R6AF(tt) and R6AF(tt) < 2305843009213693952 for tt in range((nE) * (nOA) * (NA2)))  # R6A
@table(nTA)
def R7AW(t: Nat) -> Nat:
    return sum(magN(qw2A(t, k)) for k in range(NA2))
R7AX = flo(16 * R6AS * qw2AS / (bnd(8)) + 0.3, 1152921504606846976, 0)
R7AY = max(R7AX, 1)
R7AS = 16 * R6AS * qw2AS / R7AY
assert 0 < R7AY and 0 < R6AS and 0 < qw2AS and 0 < R6AE and 0 < qw2AE  # R7AP
R7AL = flo(1.02 * root32(sum((real(R7AW(t))) ** 32 for t in range(nTA))) + 0.3, 9223372036854775808, 0)
R7AE = show(mradN(R6AS, R6AE, qw2AS, qw2AE, NA2, real(NA2) * 72057594037927936, R7AL))
assert all(NA2 <= NA2 and R7AW(t) <= R7AL for t in range(nTA))  # R7AL
def R7AB(m: Nat, t: Nat) -> Nat:
    return finN(R7AY, sum(trmN(R6A(m, toA(t), k), qw2A(t, k)) for k in range(NA2)), R7AW(t))
@table((nE) * (nTA))
def R7AF(tt: Nat) -> Nat:
    return R7AB(tt // (nTA), tt % (nTA))
def R7A(m: Nat, t: Nat) -> Nat:
    return R7AF((m) * (nTA) + t)
assert all(0 < R7AF(tt) and R7AF(tt) < 2305843009213693952 for tt in range((nE) * (nTA)))  # R7A
def nKB_() -> Nat: ...
nKB = nKB_()
def NB0_() -> Nat: ...
NB0 = NB0_()
def NB1_() -> Nat: ...
NB1 = NB1_()
def NB2_() -> Nat: ...
NB2 = NB2_()
def NBm_() -> Nat: ...
NBm = NBm_()
def nPB_() -> Nat: ...
nPB = nPB_()
def nOB_() -> Nat: ...
nOB = nOB_()
def nTB_() -> Nat: ...
nTB = nTB_()
def pcB(i0: Nat) -> Nat: ...
def opB(i0: Nat) -> Nat: ...
def toB(i0: Nat) -> Nat: ...
def taB(i0: Nat) -> Nat: ...
def ndB(i0: Nat, i1: Nat, i2: Nat) -> Real: ...
def w0B(i0: Nat, i1: Nat) -> Real: ...
def w1B(i0: Nat, i1: Nat) -> Real: ...
def w2B(i0: Nat, i1: Nat) -> Real: ...
def epB(i0: Nat) -> Real: ...
def mxB(i0: Nat) -> Real: ...
def NBd(d: Nat) -> Nat:
    return NB0 if d == 0 else NB1 if d == 1 else NB2
assert NB0 <= NBm and NB1 <= NBm and NB2 <= NBm  # NB
assert all(pcB(p) < nKB for p in range(nPB))  # pcB
assert all(opB(p) < nPB for p in range(nOB))  # opB
assert all(toB(p) < nOB for p in range(nTB))  # toB
@table(nKB, 3, NBm, n1M)
def vXB(c: Nat, d: Nat, g: Nat, u: Nat) -> Real:
    return exp(-faX(d, u) * (ndB(c, d, g) - fcX(d, u)) ** 2)
def qvXBM(c: Nat, d: Nat, g: Nat, u: Nat) -> Real:
    return vXB(c, d, g, u)
qvXBS = 1.02 * root32(sum((qvXBM(c, d, g, u)) ** 32 for c in range(nKB) for d in range(3) for g in range(NBm) for u in range(n1M)))
qvXBI = 1152921504606846976 / qvXBS
qvXBE = show(qvXBS / 288230376151711744)
def qvXBB(c: Nat, d: Nat, g: Nat, u: Nat) -> Nat:
    return quantise(qvXBM(c, d, g, u) * qvXBI)
@table((nKB) * (3) * (NBm) * (n1M))
def qvXBF(tt: Nat) -> Nat:
    return qvXBB(tt // (n1M) // (NBm) // (3), tt // (n1M) // (NBm) % (3), tt // (n1M) % (NBm), tt % (n1M))
def qvXB(c: Nat, d: Nat, g: Nat, u: Nat) -> Nat:
    return qvXBF((((c) * (3) + d) * (NBm) + g) * (n1M) + u)
assert 0 < qvXBS and all(qvXB(c, d, g, u) < 2305843009213693952 and abs(qvXBM(c, d, g, u) - qvXBS * qvN(qvXB(c, d, g, u))) + 0 <= qvXBE for c in range(nKB) for d in range(3) for g in range(NBm) for u in range(n1M))  # qvXB
@table(nKB, 3, NBm, n1M)
def vZB(c: Nat, d: Nat, g: Nat, u: Nat) -> Real:
    return exp(-faZ(d, u) * (ndB(c, d, g) - fcZ(d, u)) ** 2)
def qvZBM(c: Nat, d: Nat, g: Nat, u: Nat) -> Real:
    return vZB(c, d, g, u)
qvZBS = 1.02 * root32(sum((qvZBM(c, d, g, u)) ** 32 for c in range(nKB) for d in range(3) for g in range(NBm) for u in range(n1M)))
qvZBI = 1152921504606846976 / qvZBS
qvZBE = show(qvZBS / 288230376151711744)
def qvZBB(c: Nat, d: Nat, g: Nat, u: Nat) -> Nat:
    return quantise(qvZBM(c, d, g, u) * qvZBI)
@table((nKB) * (3) * (NBm) * (n1M))
def qvZBF(tt: Nat) -> Nat:
    return qvZBB(tt // (n1M) // (NBm) // (3), tt // (n1M) // (NBm) % (3), tt // (n1M) % (NBm), tt % (n1M))
def qvZB(c: Nat, d: Nat, g: Nat, u: Nat) -> Nat:
    return qvZBF((((c) * (3) + d) * (NBm) + g) * (n1M) + u)
assert 0 < qvZBS and all(qvZB(c, d, g, u) < 2305843009213693952 and abs(qvZBM(c, d, g, u) - qvZBS * qvN(qvZB(c, d, g, u))) + 0 <= qvZBE for c in range(nKB) for d in range(3) for g in range(NBm) for u in range(n1M))  # qvZB
@table(nKB, NB2, ncoX)
def X1BW(c: Nat, g2: Nat, o: Nat) -> Nat:
    return sum(magN(qvXB(c, 2, g2, u2X(cXLst(o, k)))) for k in range(cXCnt(o)))
X1BX = flo(16 * qXcS * qvXBS / (bnd(3)) + 0.3, 1152921504606846976, 0)
X1BY = max(X1BX, 1)
X1BS = 16 * qXcS * qvXBS / X1BY
assert 0 < X1BY and 0 < qXcS and 0 < qvXBS and 0 < qXcE and 0 < qvXBE  # X1BP
X1BL = flo(1.02 * root32(sum((real(X1BW(c, g2, o))) ** 32 for c in range(nKB) for g2 in range(NB2) for o in range(ncoX))) + 0.3, 9223372036854775808, 0)
X1BE = show(mradN(qXcS, qXcE, qvXBS, qvXBE, 16, real(16) * 72057594037927936, X1BL))
assert all(cXCnt(o) <= 16 and X1BW(c, g2, o) <= X1BL for c in range(nKB) for g2 in range(NB2) for o in range(ncoX))  # X1BL
def X1BB(c: Nat, m: Nat, g2: Nat, o: Nat) -> Nat:
    return finN(X1BY, sum(trmN(qXc(m, cXLst(o, k)), qvXB(c, 2, g2, u2X(cXLst(o, k)))) for k in range(cXCnt(o))), X1BW(c, g2, o))
@table((nKB) * (nM) * (NB2) * (ncoX))
def X1BF(tt: Nat) -> Nat:
    return X1BB(tt // (ncoX) // (NB2) // (nM), tt // (ncoX) // (NB2) % (nM), tt // (ncoX) % (NB2), tt % (ncoX))
def X1B(c: Nat, m: Nat, g2: Nat, o: Nat) -> Nat:
    return X1BF((((c) * (nM) + m) * (NB2) + g2) * (ncoX) + o)
assert all(0 < X1BF(tt) and X1BF(tt) < 2305843009213693952 for tt in range((nKB) * (nM) * (NB2) * (ncoX)))  # X1B
@table(nKB, NB1, n1X(0))
def X2BW(c: Nat, g1: Nat, u: Nat) -> Nat:
    return sum(magN(qvXB(c, 1, g1, u1X(pXLst(u, k)))) for k in range(pXCnt(u)))
X2BX = flo(16 * X1BS * qvXBS / (bnd(3)) + 0.3, 1152921504606846976, 0)
X2BY = max(X2BX, 1)
X2BS = 16 * X1BS * qvXBS / X2BY
assert 0 < X2BY and 0 < X1BS and 0 < qvXBS and 0 < X1BE and 0 < qvXBE  # X2BP
X2BL = flo(1.02 * root32(sum((real(X2BW(c, g1, u))) ** 32 for c in range(nKB) for g1 in range(NB1) for u in range(n1X(0)))) + 0.3, 9223372036854775808, 0)
X2BE = show(mradN(X1BS, X1BE, qvXBS, qvXBE, 32, real(32) * 72057594037927936, X2BL))
assert all(pXCnt(u) <= 32 and X2BW(c, g1, u) <= X2BL for c in range(nKB) for g1 in range(NB1) for u in range(n1X(0)))  # X2BL
def X2BB(c: Nat, m: Nat, g2: Nat, g1: Nat, u: Nat) -> Nat:
    return finN(X2BY, sum(trmN(X1B(c, m, g2, pXLst(u, k)), qvXB(c, 1, g1, u1X(pXLst(u, k)))) for k in range(pXCnt(u))), X2BW(c, g1, u))
@table((nKB) * (nM) * (NB2) * (NB1) * (n1X(0)))
def X2BF(tt: Nat) -> Nat:
    return X2BB(tt // (n1X(0)) // (NB1) // (NB2) // (nM), tt // (n1X(0)) // (NB1) // (NB2) % (nM), tt // (n1X(0)) // (NB1) % (NB2), tt // (n1X(0)) % (NB1), tt % (n1X(0)))
def X2B(c: Nat, m: Nat, g2: Nat, g1: Nat, u: Nat) -> Nat:
    return X2BF(((((c) * (nM) + m) * (NB2) + g2) * (NB1) + g1) * (n1X(0)) + u)
assert all(0 < X2BF(tt) and X2BF(tt) < 2305843009213693952 for tt in range((nKB) * (nM) * (NB2) * (NB1) * (n1X(0))))  # X2B
@table(nKB, NB0)
def X3BW(c: Nat, g0: Nat) -> Nat:
    return sum(magN(qvXB(c, 0, g0, k)) for k in range(n1X(0)))
X3BX = flo(16 * X2BS * qvXBS / (bnd(3)) + 0.3, 1152921504606846976, 0)
X3BY = max(X3BX, 1)
X3BS = 16 * X2BS * qvXBS / X3BY
assert 0 < X3BY and 0 < X2BS and 0 < qvXBS and 0 < X2BE and 0 < qvXBE  # X3BP
X3BL = flo(1.02 * root32(sum((real(X3BW(c, g0))) ** 32 for c in range(nKB) for g0 in range(NB0))) + 0.3, 9223372036854775808, 0)
X3BE = show(mradN(X2BS, X2BE, qvXBS, qvXBE, n1X(0), real(n1X(0)) * 72057594037927936, X3BL))
assert all(n1X(0) <= n1X(0) and X3BW(c, g0) <= X3BL for c in range(nKB) for g0 in range(NB0))  # X3BL
def X3BB(c: Nat, m: Nat, g2: Nat, g1: Nat, g0: Nat) -> Nat:
    return finN(X3BY, sum(trmN(X2B(c, m, g2, g1, k), qvXB(c, 0, g0, k)) for k in range(n1X(0))), X3BW(c, g0))
@table((nKB) * (nM) * (NB2) * (NB1) * (NB0))
def X3BF(tt: Nat) -> Nat:
    return X3BB(tt // (NB0) // (NB1) // (NB2) // (nM), tt // (NB0) // (NB1) // (NB2) % (nM), tt // (NB0) // (NB1) % (NB2), tt // (NB0) % (NB1), tt % (NB0))
def X3B(c: Nat, m: Nat, g2: Nat, g1: Nat, g0: Nat) -> Nat:
    return X3BF(((((c) * (nM) + m) * (NB2) + g2) * (NB1) + g1) * (NB0) + g0)
assert all(0 < X3BF(tt) and X3BF(tt) < 2305843009213693952 for tt in range((nKB) * (nM) * (NB2) * (NB1) * (NB0)))  # X3B
@table(nKB, NB2, ncoZ)
def Z1BW(c: Nat, g2: Nat, o: Nat) -> Nat:
    return sum(magN(qvZB(c, 2, g2, u2Z(cZLst(o, k)))) for k in range(cZCnt(o)))
Z1BX = flo(16 * qZcS * qvZBS / (bnd(4)) + 0.3, 1152921504606846976, 0)
Z1BY = max(Z1BX, 1)
Z1BS = 16 * qZcS * qvZBS / Z1BY
assert 0 < Z1BY and 0 < qZcS and 0 < qvZBS and 0 < qZcE and 0 < qvZBE  # Z1BP
Z1BL = flo(1.02 * root32(sum((real(Z1BW(c, g2, o))) ** 32 for c in range(nKB) for g2 in range(NB2) for o in range(ncoZ))) + 0.3, 9223372036854775808, 0)
Z1BE = show(mradN(qZcS, qZcE, qvZBS, qvZBE, 16, real(16) * 72057594037927936, Z1BL))
assert all(cZCnt(o) <= 16 and Z1BW(c, g2, o) <= Z1BL for c in range(nKB) for g2 in range(NB2) for o in range(ncoZ))  # Z1BL
def Z1BB(c: Nat, m: Nat, g2: Nat, o: Nat) -> Nat:
    return finN(Z1BY, sum(trmN(qZc(m, cZLst(o, k)), qvZB(c, 2, g2, u2Z(cZLst(o, k)))) for k in range(cZCnt(o))), Z1BW(c, g2, o))
@table((nKB) * (nM) * (NB2) * (ncoZ))
def Z1BF(tt: Nat) -> Nat:
    return Z1BB(tt // (ncoZ) // (NB2) // (nM), tt // (ncoZ) // (NB2) % (nM), tt // (ncoZ) % (NB2), tt % (ncoZ))
def Z1B(c: Nat, m: Nat, g2: Nat, o: Nat) -> Nat:
    return Z1BF((((c) * (nM) + m) * (NB2) + g2) * (ncoZ) + o)
assert all(0 < Z1BF(tt) and Z1BF(tt) < 2305843009213693952 for tt in range((nKB) * (nM) * (NB2) * (ncoZ)))  # Z1B
@table(nKB, NB1, n1Z(0))
def Z2BW(c: Nat, g1: Nat, u: Nat) -> Nat:
    return sum(magN(qvZB(c, 1, g1, u1Z(pZLst(u, k)))) for k in range(pZCnt(u)))
Z2BX = flo(16 * Z1BS * qvZBS / (bnd(4)) + 0.3, 1152921504606846976, 0)
Z2BY = max(Z2BX, 1)
Z2BS = 16 * Z1BS * qvZBS / Z2BY
assert 0 < Z2BY and 0 < Z1BS and 0 < qvZBS and 0 < Z1BE and 0 < qvZBE  # Z2BP
Z2BL = flo(1.02 * root32(sum((real(Z2BW(c, g1, u))) ** 32 for c in range(nKB) for g1 in range(NB1) for u in range(n1Z(0)))) + 0.3, 9223372036854775808, 0)
Z2BE = show(mradN(Z1BS, Z1BE, qvZBS, qvZBE, 32, real(32) * 72057594037927936, Z2BL))
assert all(pZCnt(u) <= 32 and Z2BW(c, g1, u) <= Z2BL for c in range(nKB) for g1 in range(NB1) for u in range(n1Z(0)))  # Z2BL
def Z2BB(c: Nat, m: Nat, g2: Nat, g1: Nat, u: Nat) -> Nat:
    return finN(Z2BY, sum(trmN(Z1B(c, m, g2, pZLst(u, k)), qvZB(c, 1, g1, u1Z(pZLst(u, k)))) for k in range(pZCnt(u))), Z2BW(c, g1, u))
@table((nKB) * (nM) * (NB2) * (NB1) * (n1Z(0)))
def Z2BF(tt: Nat) -> Nat:
    return Z2BB(tt // (n1Z(0)) // (NB1) // (NB2) // (nM), tt // (n1Z(0)) // (NB1) // (NB2) % (nM), tt // (n1Z(0)) // (NB1) % (NB2), tt // (n1Z(0)) % (NB1), tt % (n1Z(0)))
def Z2B(c: Nat, m: Nat, g2: Nat, g1: Nat, u: Nat) -> Nat:
    return Z2BF(((((c) * (nM) + m) * (NB2) + g2) * (NB1) + g1) * (n1Z(0)) + u)
assert all(0 < Z2BF(tt) and Z2BF(tt) < 2305843009213693952 for tt in range((nKB) * (nM) * (NB2) * (NB1) * (n1Z(0))))  # Z2B
@table(nKB, NB0)
def Z3BW(c: Nat, g0: Nat) -> Nat:
    return sum(magN(qvZB(c, 0, g0, k)) for k in range(n1Z(0)))
Z3BX = flo(16 * Z2BS * qvZBS / (bnd(4)) + 0.3, 1152921504606846976, 0)
Z3BY = max(Z3BX, 1)
Z3BS = 16 * Z2BS * qvZBS / Z3BY
assert 0 < Z3BY and 0 < Z2BS and 0 < qvZBS and 0 < Z2BE and 0 < qvZBE  # Z3BP
Z3BL = flo(1.02 * root32(sum((real(Z3BW(c, g0))) ** 32 for c in range(nKB) for g0 in range(NB0))) + 0.3, 9223372036854775808, 0)
Z3BE = show(mradN(Z2BS, Z2BE, qvZBS, qvZBE, n1Z(0), real(n1Z(0)) * 72057594037927936, Z3BL))
assert all(n1Z(0) <= n1Z(0) and Z3BW(c, g0) <= Z3BL for c in range(nKB) for g0 in range(NB0))  # Z3BL
def Z3B(c: Nat, m: Nat, g2: Nat, g1: Nat, g0: Nat) -> Nat:
    return finN(Z3BY, sum(trmN(Z2B(c, m, g2, g1, k), qvZB(c, 0, g0, k)) for k in range(n1Z(0))), Z3BW(c, g0))
@table(nKB, NB2, ncoZ)
def H1BW(c: Nat, g2: Nat, o: Nat) -> Nat:
    return sum(magN(qvZB(c, 2, g2, u2Z(cZLst(o, k)))) for k in range(cZCnt(o)))
H1BX = flo(16 * qHcS * qvZBS / (bnd(5)) + 0.3, 1152921504606846976, 0)
H1BY = max(H1BX, 1)
H1BS = 16 * qHcS * qvZBS / H1BY
assert 0 < H1BY and 0 < qHcS and 0 < qvZBS and 0 < qHcE and 0 < qvZBE  # H1BP
H1BL = flo(1.02 * root32(sum((real(H1BW(c, g2, o))) ** 32 for c in range(nKB) for g2 in range(NB2) for o in range(ncoZ))) + 0.3, 9223372036854775808, 0)
H1BE = show(mradN(qHcS, qHcE, qvZBS, qvZBE, 16, real(16) * 72057594037927936, H1BL))
assert all(cZCnt(o) <= 16 and H1BW(c, g2, o) <= H1BL for c in range(nKB) for g2 in range(NB2) for o in range(ncoZ))  # H1BL
def H1BB(c: Nat, m: Nat, g2: Nat, o: Nat) -> Nat:
    return finN(H1BY, sum(trmN(qHc(m, cZLst(o, k)), qvZB(c, 2, g2, u2Z(cZLst(o, k)))) for k in range(cZCnt(o))), H1BW(c, g2, o))
@table((nKB) * (nM) * (NB2) * (ncoZ))
def H1BF(tt: Nat) -> Nat:
    return H1BB(tt // (ncoZ) // (NB2) // (nM), tt // (ncoZ) // (NB2) % (nM), tt // (ncoZ) % (NB2), tt % (ncoZ))
def H1B(c: Nat, m: Nat, g2: Nat, o: Nat) -> Nat:
    return H1BF((((c) * (nM) + m) * (NB2) + g2) * (ncoZ) + o)
assert all(0 < H1BF(tt) and H1BF(tt) < 2305843009213693952 for tt in range((nKB) * (nM) * (NB2) * (ncoZ)))  # H1B
@table(nKB, NB1, n1Z(0))
def H2BW(c: Nat, g1: Nat, u: Nat) -> Nat:
    return sum(magN(qvZB(c, 1, g1, u1Z(pZLst(u, k)))) for k in range(pZCnt(u)))
H2BX = flo(16 * H1BS * qvZBS / (bnd(5)) + 0.3, 1152921504606846976, 0)
H2BY = max(H2BX, 1)
H2BS = 16 * H1BS * qvZBS / H2BY
assert 0 < H2BY and 0 < H1BS and 0 < qvZBS and 0 < H1BE and 0 < qvZBE  # H2BP
H2BL = flo(1.02 * root32(sum((real(H2BW(c, g1, u))) ** 32 for c in range(nKB) for g1 in range(NB1) for u in range(n1Z(0)))) + 0.3, 9223372036854775808, 0)
H2BE = show(mradN(H1BS, H1BE, qvZBS, qvZBE, 32, real(32) * 72057594037927936, H2BL))
assert all(pZCnt(u) <= 32 and H2BW(c, g1, u) <= H2BL for c in range(nKB) for g1 in range(NB1) for u in range(n1Z(0)))  # H2BL
def H2BB(c: Nat, m: Nat, g2: Nat, g1: Nat, u: Nat) -> Nat:
    return finN(H2BY, sum(trmN(H1B(c, m, g2, pZLst(u, k)), qvZB(c, 1, g1, u1Z(pZLst(u, k)))) for k in range(pZCnt(u))), H2BW(c, g1, u))
@table((nKB) * (nM) * (NB2) * (NB1) * (n1Z(0)))
def H2BF(tt: Nat) -> Nat:
    return H2BB(tt // (n1Z(0)) // (NB1) // (NB2) // (nM), tt // (n1Z(0)) // (NB1) // (NB2) % (nM), tt // (n1Z(0)) // (NB1) % (NB2), tt // (n1Z(0)) % (NB1), tt % (n1Z(0)))
def H2B(c: Nat, m: Nat, g2: Nat, g1: Nat, u: Nat) -> Nat:
    return H2BF(((((c) * (nM) + m) * (NB2) + g2) * (NB1) + g1) * (n1Z(0)) + u)
assert all(0 < H2BF(tt) and H2BF(tt) < 2305843009213693952 for tt in range((nKB) * (nM) * (NB2) * (NB1) * (n1Z(0))))  # H2B
@table(nKB, NB0)
def H3BW(c: Nat, g0: Nat) -> Nat:
    return sum(magN(qvZB(c, 0, g0, k)) for k in range(n1Z(0)))
H3BX = flo(16 * H2BS * qvZBS / (bnd(5)) + 0.3, 1152921504606846976, 0)
H3BY = max(H3BX, 1)
H3BS = 16 * H2BS * qvZBS / H3BY
assert 0 < H3BY and 0 < H2BS and 0 < qvZBS and 0 < H2BE and 0 < qvZBE  # H3BP
H3BL = flo(1.02 * root32(sum((real(H3BW(c, g0))) ** 32 for c in range(nKB) for g0 in range(NB0))) + 0.3, 9223372036854775808, 0)
H3BE = show(mradN(H2BS, H2BE, qvZBS, qvZBE, n1Z(0), real(n1Z(0)) * 72057594037927936, H3BL))
assert all(n1Z(0) <= n1Z(0) and H3BW(c, g0) <= H3BL for c in range(nKB) for g0 in range(NB0))  # H3BL
def H3B(c: Nat, m: Nat, g2: Nat, g1: Nat, g0: Nat) -> Nat:
    return finN(H3BY, sum(trmN(H2B(c, m, g2, g1, k), qvZB(c, 0, g0, k)) for k in range(n1Z(0))), H3BW(c, g0))
P4BX = flo(16 * X3BS * H3BS / (bnd(6)) + 0.3, 1152921504606846976, 0)
P4BY = max(P4BX, 1)
P4BS = 16 * X3BS * H3BS / P4BY
assert 0 < P4BY and 0 < X3BS and 0 < H3BS and 0 < X3BE and 0 < H3BE  # P4BP
P4BE = show(mradN(X3BS, X3BE, H3BS, H3BE, 1, 72057594037927936, 72057594037927936))
def P4BC(x: Nat, y: Nat) -> Nat:
    return finN(P4BY, trmN(x, y), magN(y)) if 0 < y and y < 2305843009213693952 else 0
def P4BB(c: Nat, m: Nat, g2: Nat, g1: Nat, g0: Nat) -> Nat:
    return P4BC(X3B(c, m, g2, g1, g0), H3B(c, m, g2, g1, g0))
@table((nKB) * (nM) * (NB2) * (NB1) * (NB0))
def P4BF(tt: Nat) -> Nat:
    return P4BB(tt // (NB0) // (NB1) // (NB2) // (nM), tt // (NB0) // (NB1) // (NB2) % (nM), tt // (NB0) // (NB1) % (NB2), tt // (NB0) % (NB1), tt % (NB0))
def P4B(c: Nat, m: Nat, g2: Nat, g1: Nat, g0: Nat) -> Nat:
    return P4BF(((((c) * (nM) + m) * (NB2) + g2) * (NB1) + g1) * (NB0) + g0)
assert all(0 < P4BF(tt) and P4BF(tt) < 2305843009213693952 for tt in range((nKB) * (nM) * (NB2) * (NB1) * (NB0)))  # P4B
Y4BX = flo(16 * X3BS * Z3BS / (bnd(7)) + 0.3, 1152921504606846976, 0)
Y4BY = max(Y4BX, 1)
Y4BS = 16 * X3BS * Z3BS / Y4BY
assert 0 < Y4BY and 0 < X3BS and 0 < Z3BS and 0 < X3BE and 0 < Z3BE  # Y4BP
Y4BE = show(mradN(X3BS, X3BE, Z3BS, Z3BE, 1, 72057594037927936, 72057594037927936))
def Y4BC(x: Nat, y: Nat) -> Nat:
    return finN(Y4BY, trmN(x, y), magN(y)) if 0 < y and y < 2305843009213693952 else 0
def Y4BB(c: Nat, m: Nat, g2: Nat, g1: Nat, g0: Nat) -> Nat:
    return Y4BC(X3B(c, m, g2, g1, g0), Z3B(c, m, g2, g1, g0))
@table((nKB) * (nM) * (NB2) * (NB1) * (NB0))
def Y4BF(tt: Nat) -> Nat:
    return Y4BB(tt // (NB0) // (NB1) // (NB2) // (nM), tt // (NB0) // (NB1) // (NB2) % (nM), tt // (NB0) // (NB1) % (NB2), tt // (NB0) % (NB1), tt % (NB0))
def Y4B(c: Nat, m: Nat, g2: Nat, g1: Nat, g0: Nat) -> Nat:
    return Y4BF(((((c) * (nM) + m) * (NB2) + g2) * (NB1) + g1) * (NB0) + g0)
assert all(0 < Y4BF(tt) and Y4BF(tt) < 2305843009213693952 for tt in range((nKB) * (nM) * (NB2) * (NB1) * (NB0)))  # Y4B
@table(nE)
def R4BW(m: Nat) -> Nat:
    return sum(magN(qHm(m, k)) for k in range(nM))
R4BX = flo(16 * Y4BS * qHmS / (bnd(8)) + 0.3, 1152921504606846976, 0)
R4BY = max(R4BX, 1)
R4BS = 16 * Y4BS * qHmS / R4BY
assert 0 < R4BY and 0 < Y4BS and 0 < qHmS and 0 < Y4BE and 0 < qHmE  # R4BP
R4BL = flo(1.02 * root32(sum((real(R4BW(m))) ** 32 for m in range(nE))) + 0.3, 9223372036854775808, 0)
R4BE = show(mradN(Y4BS, Y4BE, qHmS, qHmE, nM, real(nM) * 72057594037927936, R4BL))
assert all(nM <= nM and R4BW(m) <= R4BL for m in range(nE))  # R4BL
def R4BB(c: Nat, g2: Nat, g1: Nat, m: Nat, g0: Nat) -> Nat:
    return finN(R4BY, sum(trmN(Y4B(c, k, g2, g1, g0), qHm(m, k)) for k in range(nM)), R4BW(m))
@table((nKB) * (NB2) * (NB1) * (nE) * (NB0))
def R4BF(tt: Nat) -> Nat:
    return R4BB(tt // (NB0) // (nE) // (NB1) // (NB2), tt // (NB0) // (nE) // (NB1) % (NB2), tt // (NB0) // (nE) % (NB1), tt // (NB0) % (nE), tt % (NB0))
def R4B(c: Nat, g2: Nat, g1: Nat, m: Nat, g0: Nat) -> Nat:
    return R4BF(((((c) * (NB2) + g2) * (NB1) + g1) * (nE) + m) * (NB0) + g0)
assert all(0 < R4BF(tt) and R4BF(tt) < 2305843009213693952 for tt in range((nKB) * (NB2) * (NB1) * (nE) * (NB0)))  # R4B
def qw0BM(p: Nat, g: Nat) -> Real:
    return w0B(p, g)
qw0BS = 1.02 * root32(sum((qw0BM(p, g)) ** 32 for p in range(nPB) for g in range(NB0)))
qw0BI = 1152921504606846976 / qw0BS
qw0BE = show(qw0BS / 288230376151711744)
def qw0BB(p: Nat, g: Nat) -> Nat:
    return quantise(qw0BM(p, g) * qw0BI)
@table((nPB) * (NB0))
def qw0BF(tt: Nat) -> Nat:
    return qw0BB(tt // (NB0), tt % (NB0))
def qw0B(p: Nat, g: Nat) -> Nat:
    return qw0BF((p) * (NB0) + g)
assert 0 < qw0BS and all(qw0B(p, g) < 2305843009213693952 and abs(qw0BM(p, g) - qw0BS * qvN(qw0B(p, g))) + 0 <= qw0BE for p in range(nPB) for g in range(NB0))  # qw0B
def qw1BM(p: Nat, g: Nat) -> Real:
    return w1B(p, g)
qw1BS = 1.02 * root32(sum((qw1BM(p, g)) ** 32 for p in range(nOB) for g in range(NB1)))
qw1BI = 1152921504606846976 / qw1BS
qw1BE = show(qw1BS / 288230376151711744)
def qw1BB(p: Nat, g: Nat) -> Nat:
    return quantise(qw1BM(p, g) * qw1BI)
@table((nOB) * (NB1))
def qw1BF(tt: Nat) -> Nat:
    return qw1BB(tt // (NB1), tt % (NB1))
def qw1B(p: Nat, g: Nat) -> Nat:
    return qw1BF((p) * (NB1) + g)
assert 0 < qw1BS and all(qw1B(p, g) < 2305843009213693952 and abs(qw1BM(p, g) - qw1BS * qvN(qw1B(p, g))) + 0 <= qw1BE for p in range(nOB) for g in range(NB1))  # qw1B
def qw2BM(p: Nat, g: Nat) -> Real:
    return w2B(p, g)
qw2BS = 1.02 * root32(sum((qw2BM(p, g)) ** 32 for p in range(nTB) for g in range(NB2)))
qw2BI = 1152921504606846976 / qw2BS
qw2BE = show(qw2BS / 288230376151711744)
def qw2BB(p: Nat, g: Nat) -> Nat:
    return quantise(qw2BM(p, g) * qw2BI)
@table((nTB) * (NB2))
def qw2BF(tt: Nat) -> Nat:
    return qw2BB(tt // (NB2), tt % (NB2))
def qw2B(p: Nat, g: Nat) -> Nat:
    return qw2BF((p) * (NB2) + g)
assert 0 < qw2BS and all(qw2B(p, g) < 2305843009213693952 and abs(qw2BM(p, g) - qw2BS * qvN(qw2B(p, g))) + 0 <= qw2BE for p in range(nTB) for g in range(NB2))  # qw2B
def tcB(t: Nat) -> Nat:
    return pcB(opB(toB(t)))
def wtB(t: Nat, d: Nat, g: Nat) -> Real:
    return w0B(opB(toB(t)), g) if d == 0 else w1B(toB(t), g) if d == 1 else w2B(t, g)
@table(nTB, 3, n1M, NBm)
def wvB(t: Nat, d: Nat, u: Nat, g: Nat) -> Real:
    return vXB(tcB(t), d, g, u) * wtB(t, d, g) if g < NBd(d) and u < n1X(d) else 0
assert all(okN(tp(taB(t), d) + (faX(d, u) + faZ(d, v)), tp(taB(t), d + 3) + (faX(d, u) * fcX(d, u) + faZ(d, v) * fcZ(d, v)), tpc(taB(t), d) + (-faX(d, u) * fcX(d, u) * fcX(d, u) + -faZ(d, v) * fcZ(d, v) * fcZ(d, v)), sum(vZB(tcB(t), d, g, v) * wvB(t, d, u, g) for g in range(NBd(d))), epB(t), mxB(t)) < 0 for t in range(nTB) for d in range(3) for u in range(n1X(d)) for v in range(n1Z(d)))  # okB
@table(nPB)
def P5BW(p: Nat) -> Nat:
    return sum(magN(qw0B(p, k)) for k in range(NB0))
P5BX = flo(16 * P4BS * qw0BS / (bnd(6)) + 0.3, 1152921504606846976, 0)
P5BY = max(P5BX, 1)
P5BS = 16 * P4BS * qw0BS / P5BY
assert 0 < P5BY and 0 < P4BS and 0 < qw0BS and 0 < P4BE and 0 < qw0BE  # P5BP
P5BL = flo(1.02 * root32(sum((real(P5BW(p))) ** 32 for p in range(nPB))) + 0.3, 9223372036854775808, 0)
P5BE = show(mradN(P4BS, P4BE, qw0BS, qw0BE, NB0, real(NB0) * 72057594037927936, P5BL))
assert all(NB0 <= NB0 and P5BW(p) <= P5BL for p in range(nPB))  # P5BL
def P5BB(m: Nat, g2: Nat, p: Nat, g1: Nat) -> Nat:
    return finN(P5BY, sum(trmN(P4B(pcB(p), m, g2, g1, k), qw0B(p, k)) for k in range(NB0)), P5BW(p))
@table((nM) * (NB2) * (nPB) * (NB1))
def P5BF(tt: Nat) -> Nat:
    return P5BB(tt // (NB1) // (nPB) // (NB2), tt // (NB1) // (nPB) % (NB2), tt // (NB1) % (nPB), tt % (NB1))
def P5B(m: Nat, g2: Nat, p: Nat, g1: Nat) -> Nat:
    return P5BF((((m) * (NB2) + g2) * (nPB) + p) * (NB1) + g1)
assert all(0 < P5BF(tt) and P5BF(tt) < 2305843009213693952 for tt in range((nM) * (NB2) * (nPB) * (NB1)))  # P5B
@table(nOB)
def P6BW(o: Nat) -> Nat:
    return sum(magN(qw1B(o, k)) for k in range(NB1))
P6BX = flo(16 * P5BS * qw1BS / (bnd(6)) + 0.3, 1152921504606846976, 0)
P6BY = max(P6BX, 1)
P6BS = 16 * P5BS * qw1BS / P6BY
assert 0 < P6BY and 0 < P5BS and 0 < qw1BS and 0 < P5BE and 0 < qw1BE  # P6BP
P6BL = flo(1.02 * root32(sum((real(P6BW(o))) ** 32 for o in range(nOB))) + 0.3, 9223372036854775808, 0)
P6BE = show(mradN(P5BS, P5BE, qw1BS, qw1BE, NB1, real(NB1) * 72057594037927936, P6BL))
assert all(NB1 <= NB1 and P6BW(o) <= P6BL for o in range(nOB))  # P6BL
def P6BB(m: Nat, o: Nat, g2: Nat) -> Nat:
    return finN(P6BY, sum(trmN(P5B(m, g2, opB(o), k), qw1B(o, k)) for k in range(NB1)), P6BW(o))
@table((nM) * (nOB) * (NB2))
def P6BF(tt: Nat) -> Nat:
    return P6BB(tt // (NB2) // (nOB), tt // (NB2) % (nOB), tt % (NB2))
def P6B(m: Nat, o: Nat, g2: Nat) -> Nat:
    return P6BF(((m) * (nOB) + o) * (NB2) + g2)
assert all(0 < P6BF(tt) and P6BF(tt) < 2305843009213693952 for tt in range((nM) * (nOB) * (NB2)))  # P6B
@table(nTB)
def P7BW(t: Nat) -> Nat:
    return sum(magN(qw2B(t, k)) for k in range(NB2))
P7BX = flo(16 * P6BS * qw2BS / (bnd(6)) + 0.3, 1152921504606846976, 0)
P7BY = max(P7BX, 1)
P7BS = 16 * P6BS * qw2BS / P7BY
assert 0 < P7BY and 0 < P6BS and 0 < qw2BS and 0 < P6BE and 0 < qw2BE  # P7BP
P7BL = flo(1.02 * root32(sum((real(P7BW(t))) ** 32 for t in range(nTB))) + 0.3, 9223372036854775808, 0)
P7BE = show(mradN(P6BS, P6BE, qw2BS, qw2BE, NB2, real(NB2) * 72057594037927936, P7BL))
assert all(NB2 <= NB2 and P7BW(t) <= P7BL for t in range(nTB))  # P7BL
def P7BB(m: Nat, t: Nat) -> Nat:
    return finN(P7BY, sum(trmN(P6B(m, toB(t), k), qw2B(t, k)) for k in range(NB2)), P7BW(t))
@table((nM) * (nTB))
def P7BF(tt: Nat) -> Nat:
    return P7BB(tt // (nTB), tt % (nTB))
def P7B(m: Nat, t: Nat) -> Nat:
    return P7BF((m) * (nTB) + t)
assert all(0 < P7BF(tt) and P7BF(tt) < 2305843009213693952 for tt in range((nM) * (nTB)))  # P7B
@table(nPB)
def R5BW(p: Nat) -> Nat:
    return sum(magN(qw0B(p, k)) for k in range(NB0))
R5BX = flo(16 * R4BS * qw0BS / (bnd(8)) + 0.3, 1152921504606846976, 0)
R5BY = max(R5BX, 1)
R5BS = 16 * R4BS * qw0BS / R5BY
assert 0 < R5BY and 0 < R4BS and 0 < qw0BS and 0 < R4BE and 0 < qw0BE  # R5BP
R5BL = flo(1.02 * root32(sum((real(R5BW(p))) ** 32 for p in range(nPB))) + 0.3, 9223372036854775808, 0)
R5BE = show(mradN(R4BS, R4BE, qw0BS, qw0BE, NB0, real(NB0) * 72057594037927936, R5BL))
assert all(NB0 <= NB0 and R5BW(p) <= R5BL for p in range(nPB))  # R5BL
def R5BB(m: Nat, g2: Nat, p: Nat, g1: Nat) -> Nat:
    return finN(R5BY, sum(trmN(R4B(pcB(p), g2, g1, m, k), qw0B(p, k)) for k in range(NB0)), R5BW(p))
@table((nE) * (NB2) * (nPB) * (NB1))
def R5BF(tt: Nat) -> Nat:
    return R5BB(tt // (NB1) // (nPB) // (NB2), tt // (NB1) // (nPB) % (NB2), tt // (NB1) % (nPB), tt % (NB1))
def R5B(m: Nat, g2: Nat, p: Nat, g1: Nat) -> Nat:
    return R5BF((((m) * (NB2) + g2) * (nPB) + p) * (NB1) + g1)
assert all(0 < R5BF(tt) and R5BF(tt) < 2305843009213693952 for tt in range((nE) * (NB2) * (nPB) * (NB1)))  # R5B
@table(nOB)
def R6BW(o: Nat) -> Nat:
    return sum(magN(qw1B(o, k)) for k in range(NB1))
R6BX = flo(16 * R5BS * qw1BS / (bnd(8)) + 0.3, 1152921504606846976, 0)
R6BY = max(R6BX, 1)
R6BS = 16 * R5BS * qw1BS / R6BY
assert 0 < R6BY and 0 < R5BS and 0 < qw1BS and 0 < R5BE and 0 < qw1BE  # R6BP
R6BL = flo(1.02 * root32(sum((real(R6BW(o))) ** 32 for o in range(nOB))) + 0.3, 9223372036854775808, 0)
R6BE = show(mradN(R5BS, R5BE, qw1BS, qw1BE, NB1, real(NB1) * 72057594037927936, R6BL))
assert all(NB1 <= NB1 and R6BW(o) <= R6BL for o in range(nOB))  # R6BL
def R6BB(m: Nat, o: Nat, g2: Nat) -> Nat:
    return finN(R6BY, sum(trmN(R5B(m, g2, opB(o), k), qw1B(o, k)) for k in range(NB1)), R6BW(o))
@table((nE) * (nOB) * (NB2))
def R6BF(tt: Nat) -> Nat:
    return R6BB(tt // (NB2) // (nOB), tt // (NB2) % (nOB), tt % (NB2))
def R6B(m: Nat, o: Nat, g2: Nat) -> Nat:
    return R6BF(((m) * (nOB) + o) * (NB2) + g2)
assert all(0 < R6BF(tt) and R6BF(tt) < 2305843009213693952 for tt in range((nE) * (nOB) * (NB2)))  # R6B
@table(nTB)
def R7BW(t: Nat) -> Nat:
    return sum(magN(qw2B(t, k)) for k in range(NB2))
R7BX = flo(16 * R6BS * qw2BS / (bnd(8)) + 0.3, 1152921504606846976, 0)
R7BY = max(R7BX, 1)
R7BS = 16 * R6BS * qw2BS / R7BY
assert 0 < R7BY and 0 < R6BS and 0 < qw2BS and 0 < R6BE and 0 < qw2BE  # R7BP
R7BL = flo(1.02 * root32(sum((real(R7BW(t))) ** 32 for t in range(nTB))) + 0.3, 9223372036854775808, 0)
R7BE = show(mradN(R6BS, R6BE, qw2BS, qw2BE, NB2, real(NB2) * 72057594037927936, R7BL))
assert all(NB2 <= NB2 and R7BW(t) <= R7BL for t in range(nTB))  # R7BL
def R7BB(m: Nat, t: Nat) -> Nat:
    return finN(R7BY, sum(trmN(R6B(m, toB(t), k), qw2B(t, k)) for k in range(NB2)), R7BW(t))
@table((nE) * (nTB))
def R7BF(tt: Nat) -> Nat:
    return R7BB(tt // (nTB), tt % (nTB))
def R7B(m: Nat, t: Nat) -> Nat:
    return R7BF((m) * (nTB) + t)
assert all(0 < R7BF(tt) and R7BF(tt) < 2305843009213693952 for tt in range((nE) * (nTB)))  # R7B
def nKC_() -> Nat: ...
nKC = nKC_()
def NC0_() -> Nat: ...
NC0 = NC0_()
def NC1_() -> Nat: ...
NC1 = NC1_()
def NC2_() -> Nat: ...
NC2 = NC2_()
def NCm_() -> Nat: ...
NCm = NCm_()
def nPC_() -> Nat: ...
nPC = nPC_()
def nOC_() -> Nat: ...
nOC = nOC_()
def nTC_() -> Nat: ...
nTC = nTC_()
def pcC(i0: Nat) -> Nat: ...
def opC(i0: Nat) -> Nat: ...
def toC(i0: Nat) -> Nat: ...
def taC(i0: Nat) -> Nat: ...
def ndC(i0: Nat, i1: Nat, i2: Nat) -> Real: ...
def w0C(i0: Nat, i1: Nat) -> Real: ...
def w1C(i0: Nat, i1: Nat) -> Real: ...
def w2C(i0: Nat, i1: Nat) -> Real: ...
def epC(i0: Nat) -> Real: ...
def mxC(i0: Nat) -> Real: ...
def NCd(d: Nat) -> Nat:
    return NC0 if d == 0 else NC1 if d == 1 else NC2
assert NC0 <= NCm and NC1 <= NCm and NC2 <= NCm  # NC
assert all(pcC(p) < nKC for p in range(nPC))  # pcC
assert all(opC(p) < nPC for p in range(nOC))  # opC
assert all(toC(p) < nOC for p in range(nTC))  # toC
@table(nKC, 3, NCm, n1M)
def vXC(c: Nat, d: Nat, g: Nat, u: Nat) -> Real:
    return exp(-faX(d, u) * (ndC(c, d, g) - fcX(d, u)) ** 2)
def qvXCM(c: Nat, d: Nat, g: Nat, u: Nat) -> Real:
    return vXC(c, d, g, u)
qvXCS = 1.02 * root32(sum((qvXCM(c, d, g, u)) ** 32 for c in range(nKC) for d in range(3) for g in range(NCm) for u in range(n1M)))
qvXCI = 1152921504606846976 / qvXCS
qvXCE = show(qvXCS / 288230376151711744)
def qvXCB(c: Nat, d: Nat, g: Nat, u: Nat) -> Nat:
    return quantise(qvXCM(c, d, g, u) * qvXCI)
@table((nKC) * (3) * (NCm) * (n1M))
def qvXCF(tt: Nat) -> Nat:
    return qvXCB(tt // (n1M) // (NCm) // (3), tt // (n1M) // (NCm) % (3), tt // (n1M) % (NCm), tt % (n1M))
def qvXC(c: Nat, d: Nat, g: Nat, u: Nat) -> Nat:
    return qvXCF((((c) * (3) + d) * (NCm) + g) * (n1M) + u)
assert 0 < qvXCS and all(qvXC(c, d, g, u) < 2305843009213693952 and abs(qvXCM(c, d, g, u) - qvXCS * qvN(qvXC(c, d, g, u))) + 0 <= qvXCE for c in range(nKC) for d in range(3) for g in range(NCm) for u in range(n1M))  # qvXC
@table(nKC, 3, NCm, n1M)
def vZC(c: Nat, d: Nat, g: Nat, u: Nat) -> Real:
    return exp(-faZ(d, u) * (ndC(c, d, g) - fcZ(d, u)) ** 2)
def qvZCM(c: Nat, d: Nat, g: Nat, u: Nat) -> Real:
    return vZC(c, d, g, u)
qvZCS = 1.02 * root32(sum((qvZCM(c, d, g, u)) ** 32 for c in range(nKC) for d in range(3) for g in range(NCm) for u in range(n1M)))
qvZCI = 1152921504606846976 / qvZCS
qvZCE = show(qvZCS / 288230376151711744)
def qvZCB(c: Nat, d: Nat, g: Nat, u: Nat) -> Nat:
    return quantise(qvZCM(c, d, g, u) * qvZCI)
@table((nKC) * (3) * (NCm) * (n1M))
def qvZCF(tt: Nat) -> Nat:
    return qvZCB(tt // (n1M) // (NCm) // (3), tt // (n1M) // (NCm) % (3), tt // (n1M) % (NCm), tt % (n1M))
def qvZC(c: Nat, d: Nat, g: Nat, u: Nat) -> Nat:
    return qvZCF((((c) * (3) + d) * (NCm) + g) * (n1M) + u)
assert 0 < qvZCS and all(qvZC(c, d, g, u) < 2305843009213693952 and abs(qvZCM(c, d, g, u) - qvZCS * qvN(qvZC(c, d, g, u))) + 0 <= qvZCE for c in range(nKC) for d in range(3) for g in range(NCm) for u in range(n1M))  # qvZC
@table(nKC, NC2, ncoX)
def X1CW(c: Nat, g2: Nat, o: Nat) -> Nat:
    return sum(magN(qvXC(c, 2, g2, u2X(cXLst(o, k)))) for k in range(cXCnt(o)))
X1CX = flo(16 * qXcS * qvXCS / (bnd(3)) + 0.3, 1152921504606846976, 0)
X1CY = max(X1CX, 1)
X1CS = 16 * qXcS * qvXCS / X1CY
assert 0 < X1CY and 0 < qXcS and 0 < qvXCS and 0 < qXcE and 0 < qvXCE  # X1CP
X1CL = flo(1.02 * root32(sum((real(X1CW(c, g2, o))) ** 32 for c in range(nKC) for g2 in range(NC2) for o in range(ncoX))) + 0.3, 9223372036854775808, 0)
X1CE = show(mradN(qXcS, qXcE, qvXCS, qvXCE, 16, real(16) * 72057594037927936, X1CL))
assert all(cXCnt(o) <= 16 and X1CW(c, g2, o) <= X1CL for c in range(nKC) for g2 in range(NC2) for o in range(ncoX))  # X1CL
def X1CB(c: Nat, m: Nat, g2: Nat, o: Nat) -> Nat:
    return finN(X1CY, sum(trmN(qXc(m, cXLst(o, k)), qvXC(c, 2, g2, u2X(cXLst(o, k)))) for k in range(cXCnt(o))), X1CW(c, g2, o))
@table((nKC) * (nM) * (NC2) * (ncoX))
def X1CF(tt: Nat) -> Nat:
    return X1CB(tt // (ncoX) // (NC2) // (nM), tt // (ncoX) // (NC2) % (nM), tt // (ncoX) % (NC2), tt % (ncoX))
def X1C(c: Nat, m: Nat, g2: Nat, o: Nat) -> Nat:
    return X1CF((((c) * (nM) + m) * (NC2) + g2) * (ncoX) + o)
assert all(0 < X1CF(tt) and X1CF(tt) < 2305843009213693952 for tt in range((nKC) * (nM) * (NC2) * (ncoX)))  # X1C
@table(nKC, NC1, n1X(0))
def X2CW(c: Nat, g1: Nat, u: Nat) -> Nat:
    return sum(magN(qvXC(c, 1, g1, u1X(pXLst(u, k)))) for k in range(pXCnt(u)))
X2CX = flo(16 * X1CS * qvXCS / (bnd(3)) + 0.3, 1152921504606846976, 0)
X2CY = max(X2CX, 1)
X2CS = 16 * X1CS * qvXCS / X2CY
assert 0 < X2CY and 0 < X1CS and 0 < qvXCS and 0 < X1CE and 0 < qvXCE  # X2CP
X2CL = flo(1.02 * root32(sum((real(X2CW(c, g1, u))) ** 32 for c in range(nKC) for g1 in range(NC1) for u in range(n1X(0)))) + 0.3, 9223372036854775808, 0)
X2CE = show(mradN(X1CS, X1CE, qvXCS, qvXCE, 32, real(32) * 72057594037927936, X2CL))
assert all(pXCnt(u) <= 32 and X2CW(c, g1, u) <= X2CL for c in range(nKC) for g1 in range(NC1) for u in range(n1X(0)))  # X2CL
def X2CB(c: Nat, m: Nat, g2: Nat, g1: Nat, u: Nat) -> Nat:
    return finN(X2CY, sum(trmN(X1C(c, m, g2, pXLst(u, k)), qvXC(c, 1, g1, u1X(pXLst(u, k)))) for k in range(pXCnt(u))), X2CW(c, g1, u))
@table((nKC) * (nM) * (NC2) * (NC1) * (n1X(0)))
def X2CF(tt: Nat) -> Nat:
    return X2CB(tt // (n1X(0)) // (NC1) // (NC2) // (nM), tt // (n1X(0)) // (NC1) // (NC2) % (nM), tt // (n1X(0)) // (NC1) % (NC2), tt // (n1X(0)) % (NC1), tt % (n1X(0)))
def X2C(c: Nat, m: Nat, g2: Nat, g1: Nat, u: Nat) -> Nat:
    return X2CF(((((c) * (nM) + m) * (NC2) + g2) * (NC1) + g1) * (n1X(0)) + u)
assert all(0 < X2CF(tt) and X2CF(tt) < 2305843009213693952 for tt in range((nKC) * (nM) * (NC2) * (NC1) * (n1X(0))))  # X2C
@table(nKC, NC0)
def X3CW(c: Nat, g0: Nat) -> Nat:
    return sum(magN(qvXC(c, 0, g0, k)) for k in range(n1X(0)))
X3CX = flo(16 * X2CS * qvXCS / (bnd(3)) + 0.3, 1152921504606846976, 0)
X3CY = max(X3CX, 1)
X3CS = 16 * X2CS * qvXCS / X3CY
assert 0 < X3CY and 0 < X2CS and 0 < qvXCS and 0 < X2CE and 0 < qvXCE  # X3CP
X3CL = flo(1.02 * root32(sum((real(X3CW(c, g0))) ** 32 for c in range(nKC) for g0 in range(NC0))) + 0.3, 9223372036854775808, 0)
X3CE = show(mradN(X2CS, X2CE, qvXCS, qvXCE, n1X(0), real(n1X(0)) * 72057594037927936, X3CL))
assert all(n1X(0) <= n1X(0) and X3CW(c, g0) <= X3CL for c in range(nKC) for g0 in range(NC0))  # X3CL
def X3CB(c: Nat, m: Nat, g2: Nat, g1: Nat, g0: Nat) -> Nat:
    return finN(X3CY, sum(trmN(X2C(c, m, g2, g1, k), qvXC(c, 0, g0, k)) for k in range(n1X(0))), X3CW(c, g0))
@table((nKC) * (nM) * (NC2) * (NC1) * (NC0))
def X3CF(tt: Nat) -> Nat:
    return X3CB(tt // (NC0) // (NC1) // (NC2) // (nM), tt // (NC0) // (NC1) // (NC2) % (nM), tt // (NC0) // (NC1) % (NC2), tt // (NC0) % (NC1), tt % (NC0))
def X3C(c: Nat, m: Nat, g2: Nat, g1: Nat, g0: Nat) -> Nat:
    return X3CF(((((c) * (nM) + m) * (NC2) + g2) * (NC1) + g1) * (NC0) + g0)
assert all(0 < X3CF(tt) and X3CF(tt) < 2305843009213693952 for tt in range((nKC) * (nM) * (NC2) * (NC1) * (NC0)))  # X3C
@table(nKC, NC2, ncoZ)
def Z1CW(c: Nat, g2: Nat, o: Nat) -> Nat:
    return sum(magN(qvZC(c, 2, g2, u2Z(cZLst(o, k)))) for k in range(cZCnt(o)))
Z1CX = flo(16 * qZcS * qvZCS / (bnd(4)) + 0.3, 1152921504606846976, 0)
Z1CY = max(Z1CX, 1)
Z1CS = 16 * qZcS * qvZCS / Z1CY
assert 0 < Z1CY and 0 < qZcS and 0 < qvZCS and 0 < qZcE and 0 < qvZCE  # Z1CP
Z1CL = flo(1.02 * root32(sum((real(Z1CW(c, g2, o))) ** 32 for c in range(nKC) for g2 in range(NC2) for o in range(ncoZ))) + 0.3, 9223372036854775808, 0)
Z1CE = show(mradN(qZcS, qZcE, qvZCS, qvZCE, 16, real(16) * 72057594037927936, Z1CL))
assert all(cZCnt(o) <= 16 and Z1CW(c, g2, o) <= Z1CL for c in range(nKC) for g2 in range(NC2) for o in range(ncoZ))  # Z1CL
def Z1CB(c: Nat, m: Nat, g2: Nat, o: Nat) -> Nat:
    return finN(Z1CY, sum(trmN(qZc(m, cZLst(o, k)), qvZC(c, 2, g2, u2Z(cZLst(o, k)))) for k in range(cZCnt(o))), Z1CW(c, g2, o))
@table((nKC) * (nM) * (NC2) * (ncoZ))
def Z1CF(tt: Nat) -> Nat:
    return Z1CB(tt // (ncoZ) // (NC2) // (nM), tt // (ncoZ) // (NC2) % (nM), tt // (ncoZ) % (NC2), tt % (ncoZ))
def Z1C(c: Nat, m: Nat, g2: Nat, o: Nat) -> Nat:
    return Z1CF((((c) * (nM) + m) * (NC2) + g2) * (ncoZ) + o)
assert all(0 < Z1CF(tt) and Z1CF(tt) < 2305843009213693952 for tt in range((nKC) * (nM) * (NC2) * (ncoZ)))  # Z1C
@table(nKC, NC1, n1Z(0))
def Z2CW(c: Nat, g1: Nat, u: Nat) -> Nat:
    return sum(magN(qvZC(c, 1, g1, u1Z(pZLst(u, k)))) for k in range(pZCnt(u)))
Z2CX = flo(16 * Z1CS * qvZCS / (bnd(4)) + 0.3, 1152921504606846976, 0)
Z2CY = max(Z2CX, 1)
Z2CS = 16 * Z1CS * qvZCS / Z2CY
assert 0 < Z2CY and 0 < Z1CS and 0 < qvZCS and 0 < Z1CE and 0 < qvZCE  # Z2CP
Z2CL = flo(1.02 * root32(sum((real(Z2CW(c, g1, u))) ** 32 for c in range(nKC) for g1 in range(NC1) for u in range(n1Z(0)))) + 0.3, 9223372036854775808, 0)
Z2CE = show(mradN(Z1CS, Z1CE, qvZCS, qvZCE, 32, real(32) * 72057594037927936, Z2CL))
assert all(pZCnt(u) <= 32 and Z2CW(c, g1, u) <= Z2CL for c in range(nKC) for g1 in range(NC1) for u in range(n1Z(0)))  # Z2CL
def Z2CB(c: Nat, m: Nat, g2: Nat, g1: Nat, u: Nat) -> Nat:
    return finN(Z2CY, sum(trmN(Z1C(c, m, g2, pZLst(u, k)), qvZC(c, 1, g1, u1Z(pZLst(u, k)))) for k in range(pZCnt(u))), Z2CW(c, g1, u))
@table((nKC) * (nM) * (NC2) * (NC1) * (n1Z(0)))
def Z2CF(tt: Nat) -> Nat:
    return Z2CB(tt // (n1Z(0)) // (NC1) // (NC2) // (nM), tt // (n1Z(0)) // (NC1) // (NC2) % (nM), tt // (n1Z(0)) // (NC1) % (NC2), tt // (n1Z(0)) % (NC1), tt % (n1Z(0)))
def Z2C(c: Nat, m: Nat, g2: Nat, g1: Nat, u: Nat) -> Nat:
    return Z2CF(((((c) * (nM) + m) * (NC2) + g2) * (NC1) + g1) * (n1Z(0)) + u)
assert all(0 < Z2CF(tt) and Z2CF(tt) < 2305843009213693952 for tt in range((nKC) * (nM) * (NC2) * (NC1) * (n1Z(0))))  # Z2C
@table(nKC, NC0)
def Z3CW(c: Nat, g0: Nat) -> Nat:
    return sum(magN(qvZC(c, 0, g0, k)) for k in range(n1Z(0)))
Z3CX = flo(16 * Z2CS * qvZCS / (bnd(4)) + 0.3, 1152921504606846976, 0)
Z3CY = max(Z3CX, 1)
Z3CS = 16 * Z2CS * qvZCS / Z3CY
assert 0 < Z3CY and 0 < Z2CS and 0 < qvZCS and 0 < Z2CE and 0 < qvZCE  # Z3CP
Z3CL = flo(1.02 * root32(sum((real(Z3CW(c, g0))) ** 32 for c in range(nKC) for g0 in range(NC0))) + 0.3, 9223372036854775808, 0)
Z3CE = show(mradN(Z2CS, Z2CE, qvZCS, qvZCE, n1Z(0), real(n1Z(0)) * 72057594037927936, Z3CL))
assert all(n1Z(0) <= n1Z(0) and Z3CW(c, g0) <= Z3CL for c in range(nKC) for g0 in range(NC0))  # Z3CL
def Z3C(c: Nat, m: Nat, g2: Nat, g1: Nat, g0: Nat) -> Nat:
    return finN(Z3CY, sum(trmN(Z2C(c, m, g2, g1, k), qvZC(c, 0, g0, k)) for k in range(n1Z(0))), Z3CW(c, g0))
@table(nKC, NC2, ncoZ)
def H1CW(c: Nat, g2: Nat, o: Nat) -> Nat:
    return sum(magN(qvZC(c, 2, g2, u2Z(cZLst(o, k)))) for k in range(cZCnt(o)))
H1CX = flo(16 * qHcS * qvZCS / (bnd(5)) + 0.3, 1152921504606846976, 0)
H1CY = max(H1CX, 1)
H1CS = 16 * qHcS * qvZCS / H1CY
assert 0 < H1CY and 0 < qHcS and 0 < qvZCS and 0 < qHcE and 0 < qvZCE  # H1CP
H1CL = flo(1.02 * root32(sum((real(H1CW(c, g2, o))) ** 32 for c in range(nKC) for g2 in range(NC2) for o in range(ncoZ))) + 0.3, 9223372036854775808, 0)
H1CE = show(mradN(qHcS, qHcE, qvZCS, qvZCE, 16, real(16) * 72057594037927936, H1CL))
assert all(cZCnt(o) <= 16 and H1CW(c, g2, o) <= H1CL for c in range(nKC) for g2 in range(NC2) for o in range(ncoZ))  # H1CL
def H1CB(c: Nat, m: Nat, g2: Nat, o: Nat) -> Nat:
    return finN(H1CY, sum(trmN(qHc(m, cZLst(o, k)), qvZC(c, 2, g2, u2Z(cZLst(o, k)))) for k in range(cZCnt(o))), H1CW(c, g2, o))
@table((nKC) * (nM) * (NC2) * (ncoZ))
def H1CF(tt: Nat) -> Nat:
    return H1CB(tt // (ncoZ) // (NC2) // (nM), tt // (ncoZ) // (NC2) % (nM), tt // (ncoZ) % (NC2), tt % (ncoZ))
def H1C(c: Nat, m: Nat, g2: Nat, o: Nat) -> Nat:
    return H1CF((((c) * (nM) + m) * (NC2) + g2) * (ncoZ) + o)
assert all(0 < H1CF(tt) and H1CF(tt) < 2305843009213693952 for tt in range((nKC) * (nM) * (NC2) * (ncoZ)))  # H1C
@table(nKC, NC1, n1Z(0))
def H2CW(c: Nat, g1: Nat, u: Nat) -> Nat:
    return sum(magN(qvZC(c, 1, g1, u1Z(pZLst(u, k)))) for k in range(pZCnt(u)))
H2CX = flo(16 * H1CS * qvZCS / (bnd(5)) + 0.3, 1152921504606846976, 0)
H2CY = max(H2CX, 1)
H2CS = 16 * H1CS * qvZCS / H2CY
assert 0 < H2CY and 0 < H1CS and 0 < qvZCS and 0 < H1CE and 0 < qvZCE  # H2CP
H2CL = flo(1.02 * root32(sum((real(H2CW(c, g1, u))) ** 32 for c in range(nKC) for g1 in range(NC1) for u in range(n1Z(0)))) + 0.3, 9223372036854775808, 0)
H2CE = show(mradN(H1CS, H1CE, qvZCS, qvZCE, 32, real(32) * 72057594037927936, H2CL))
assert all(pZCnt(u) <= 32 and H2CW(c, g1, u) <= H2CL for c in range(nKC) for g1 in range(NC1) for u in range(n1Z(0)))  # H2CL
def H2CB(c: Nat, m: Nat, g2: Nat, g1: Nat, u: Nat) -> Nat:
    return finN(H2CY, sum(trmN(H1C(c, m, g2, pZLst(u, k)), qvZC(c, 1, g1, u1Z(pZLst(u, k)))) for k in range(pZCnt(u))), H2CW(c, g1, u))
@table((nKC) * (nM) * (NC2) * (NC1) * (n1Z(0)))
def H2CF(tt: Nat) -> Nat:
    return H2CB(tt // (n1Z(0)) // (NC1) // (NC2) // (nM), tt // (n1Z(0)) // (NC1) // (NC2) % (nM), tt // (n1Z(0)) // (NC1) % (NC2), tt // (n1Z(0)) % (NC1), tt % (n1Z(0)))
def H2C(c: Nat, m: Nat, g2: Nat, g1: Nat, u: Nat) -> Nat:
    return H2CF(((((c) * (nM) + m) * (NC2) + g2) * (NC1) + g1) * (n1Z(0)) + u)
assert all(0 < H2CF(tt) and H2CF(tt) < 2305843009213693952 for tt in range((nKC) * (nM) * (NC2) * (NC1) * (n1Z(0))))  # H2C
@table(nKC, NC0)
def H3CW(c: Nat, g0: Nat) -> Nat:
    return sum(magN(qvZC(c, 0, g0, k)) for k in range(n1Z(0)))
H3CX = flo(16 * H2CS * qvZCS / (bnd(5)) + 0.3, 1152921504606846976, 0)
H3CY = max(H3CX, 1)
H3CS = 16 * H2CS * qvZCS / H3CY
assert 0 < H3CY and 0 < H2CS and 0 < qvZCS and 0 < H2CE and 0 < qvZCE  # H3CP
H3CL = flo(1.02 * root32(sum((real(H3CW(c, g0))) ** 32 for c in range(nKC) for g0 in range(NC0))) + 0.3, 9223372036854775808, 0)
H3CE = show(mradN(H2CS, H2CE, qvZCS, qvZCE, n1Z(0), real(n1Z(0)) * 72057594037927936, H3CL))
assert all(n1Z(0) <= n1Z(0) and H3CW(c, g0) <= H3CL for c in range(nKC) for g0 in range(NC0))  # H3CL
def H3C(c: Nat, m: Nat, g2: Nat, g1: Nat, g0: Nat) -> Nat:
    return finN(H3CY, sum(trmN(H2C(c, m, g2, g1, k), qvZC(c, 0, g0, k)) for k in range(n1Z(0))), H3CW(c, g0))
P4CX = flo(16 * X3CS * H3CS / (bnd(6)) + 0.3, 1152921504606846976, 0)
P4CY = max(P4CX, 1)
P4CS = 16 * X3CS * H3CS / P4CY
assert 0 < P4CY and 0 < X3CS and 0 < H3CS and 0 < X3CE and 0 < H3CE  # P4CP
P4CE = show(mradN(X3CS, X3CE, H3CS, H3CE, 1, 72057594037927936, 72057594037927936))
def P4CC(x: Nat, y: Nat) -> Nat:
    return finN(P4CY, trmN(x, y), magN(y)) if 0 < y and y < 2305843009213693952 else 0
def P4CB(c: Nat, m: Nat, g2: Nat, g1: Nat, g0: Nat) -> Nat:
    return P4CC(X3C(c, m, g2, g1, g0), H3C(c, m, g2, g1, g0))
@table((nKC) * (nM) * (NC2) * (NC1) * (NC0))
def P4CF(tt: Nat) -> Nat:
    return P4CB(tt // (NC0) // (NC1) // (NC2) // (nM), tt // (NC0) // (NC1) // (NC2) % (nM), tt // (NC0) // (NC1) % (NC2), tt // (NC0) % (NC1), tt % (NC0))
def P4C(c: Nat, m: Nat, g2: Nat, g1: Nat, g0: Nat) -> Nat:
    return P4CF(((((c) * (nM) + m) * (NC2) + g2) * (NC1) + g1) * (NC0) + g0)
assert all(0 < P4CF(tt) and P4CF(tt) < 2305843009213693952 for tt in range((nKC) * (nM) * (NC2) * (NC1) * (NC0)))  # P4C
Y4CX = flo(16 * X3CS * Z3CS / (bnd(7)) + 0.3, 1152921504606846976, 0)
Y4CY = max(Y4CX, 1)
Y4CS = 16 * X3CS * Z3CS / Y4CY
assert 0 < Y4CY and 0 < X3CS and 0 < Z3CS and 0 < X3CE and 0 < Z3CE  # Y4CP
Y4CE = show(mradN(X3CS, X3CE, Z3CS, Z3CE, 1, 72057594037927936, 72057594037927936))
def Y4CC(x: Nat, y: Nat) -> Nat:
    return finN(Y4CY, trmN(x, y), magN(y)) if 0 < y and y < 2305843009213693952 else 0
def Y4CB(c: Nat, m: Nat, g2: Nat, g1: Nat, g0: Nat) -> Nat:
    return Y4CC(X3C(c, m, g2, g1, g0), Z3C(c, m, g2, g1, g0))
@table((nKC) * (nM) * (NC2) * (NC1) * (NC0))
def Y4CF(tt: Nat) -> Nat:
    return Y4CB(tt // (NC0) // (NC1) // (NC2) // (nM), tt // (NC0) // (NC1) // (NC2) % (nM), tt // (NC0) // (NC1) % (NC2), tt // (NC0) % (NC1), tt % (NC0))
def Y4C(c: Nat, m: Nat, g2: Nat, g1: Nat, g0: Nat) -> Nat:
    return Y4CF(((((c) * (nM) + m) * (NC2) + g2) * (NC1) + g1) * (NC0) + g0)
assert all(0 < Y4CF(tt) and Y4CF(tt) < 2305843009213693952 for tt in range((nKC) * (nM) * (NC2) * (NC1) * (NC0)))  # Y4C
@table(nE)
def R4CW(m: Nat) -> Nat:
    return sum(magN(qHm(m, k)) for k in range(nM))
R4CX = flo(16 * Y4CS * qHmS / (bnd(8)) + 0.3, 1152921504606846976, 0)
R4CY = max(R4CX, 1)
R4CS = 16 * Y4CS * qHmS / R4CY
assert 0 < R4CY and 0 < Y4CS and 0 < qHmS and 0 < Y4CE and 0 < qHmE  # R4CP
R4CL = flo(1.02 * root32(sum((real(R4CW(m))) ** 32 for m in range(nE))) + 0.3, 9223372036854775808, 0)
R4CE = show(mradN(Y4CS, Y4CE, qHmS, qHmE, nM, real(nM) * 72057594037927936, R4CL))
assert all(nM <= nM and R4CW(m) <= R4CL for m in range(nE))  # R4CL
def R4CB(c: Nat, g2: Nat, g1: Nat, m: Nat, g0: Nat) -> Nat:
    return finN(R4CY, sum(trmN(Y4C(c, k, g2, g1, g0), qHm(m, k)) for k in range(nM)), R4CW(m))
@table((nKC) * (NC2) * (NC1) * (nE) * (NC0))
def R4CF(tt: Nat) -> Nat:
    return R4CB(tt // (NC0) // (nE) // (NC1) // (NC2), tt // (NC0) // (nE) // (NC1) % (NC2), tt // (NC0) // (nE) % (NC1), tt // (NC0) % (nE), tt % (NC0))
def R4C(c: Nat, g2: Nat, g1: Nat, m: Nat, g0: Nat) -> Nat:
    return R4CF(((((c) * (NC2) + g2) * (NC1) + g1) * (nE) + m) * (NC0) + g0)
assert all(0 < R4CF(tt) and R4CF(tt) < 2305843009213693952 for tt in range((nKC) * (NC2) * (NC1) * (nE) * (NC0)))  # R4C
def qw0CM(p: Nat, g: Nat) -> Real:
    return w0C(p, g)
qw0CS = 1.02 * root32(sum((qw0CM(p, g)) ** 32 for p in range(nPC) for g in range(NC0)))
qw0CI = 1152921504606846976 / qw0CS
qw0CE = show(qw0CS / 288230376151711744)
def qw0CB(p: Nat, g: Nat) -> Nat:
    return quantise(qw0CM(p, g) * qw0CI)
@table((nPC) * (NC0))
def qw0CF(tt: Nat) -> Nat:
    return qw0CB(tt // (NC0), tt % (NC0))
def qw0C(p: Nat, g: Nat) -> Nat:
    return qw0CF((p) * (NC0) + g)
assert 0 < qw0CS and all(qw0C(p, g) < 2305843009213693952 and abs(qw0CM(p, g) - qw0CS * qvN(qw0C(p, g))) + 0 <= qw0CE for p in range(nPC) for g in range(NC0))  # qw0C
def qw1CM(p: Nat, g: Nat) -> Real:
    return w1C(p, g)
qw1CS = 1.02 * root32(sum((qw1CM(p, g)) ** 32 for p in range(nOC) for g in range(NC1)))
qw1CI = 1152921504606846976 / qw1CS
qw1CE = show(qw1CS / 288230376151711744)
def qw1CB(p: Nat, g: Nat) -> Nat:
    return quantise(qw1CM(p, g) * qw1CI)
@table((nOC) * (NC1))
def qw1CF(tt: Nat) -> Nat:
    return qw1CB(tt // (NC1), tt % (NC1))
def qw1C(p: Nat, g: Nat) -> Nat:
    return qw1CF((p) * (NC1) + g)
assert 0 < qw1CS and all(qw1C(p, g) < 2305843009213693952 and abs(qw1CM(p, g) - qw1CS * qvN(qw1C(p, g))) + 0 <= qw1CE for p in range(nOC) for g in range(NC1))  # qw1C
def qw2CM(p: Nat, g: Nat) -> Real:
    return w2C(p, g)
qw2CS = 1.02 * root32(sum((qw2CM(p, g)) ** 32 for p in range(nTC) for g in range(NC2)))
qw2CI = 1152921504606846976 / qw2CS
qw2CE = show(qw2CS / 288230376151711744)
def qw2CB(p: Nat, g: Nat) -> Nat:
    return quantise(qw2CM(p, g) * qw2CI)
@table((nTC) * (NC2))
def qw2CF(tt: Nat) -> Nat:
    return qw2CB(tt // (NC2), tt % (NC2))
def qw2C(p: Nat, g: Nat) -> Nat:
    return qw2CF((p) * (NC2) + g)
assert 0 < qw2CS and all(qw2C(p, g) < 2305843009213693952 and abs(qw2CM(p, g) - qw2CS * qvN(qw2C(p, g))) + 0 <= qw2CE for p in range(nTC) for g in range(NC2))  # qw2C
def tcC(t: Nat) -> Nat:
    return pcC(opC(toC(t)))
def wtC(t: Nat, d: Nat, g: Nat) -> Real:
    return w0C(opC(toC(t)), g) if d == 0 else w1C(toC(t), g) if d == 1 else w2C(t, g)
@table(nTC, 3, n1M, NCm)
def wvC(t: Nat, d: Nat, u: Nat, g: Nat) -> Real:
    return vXC(tcC(t), d, g, u) * wtC(t, d, g) if g < NCd(d) and u < n1X(d) else 0
assert all(okN(tp(taC(t), d) + (faX(d, u) + faZ(d, v)), tp(taC(t), d + 3) + (faX(d, u) * fcX(d, u) + faZ(d, v) * fcZ(d, v)), tpc(taC(t), d) + (-faX(d, u) * fcX(d, u) * fcX(d, u) + -faZ(d, v) * fcZ(d, v) * fcZ(d, v)), sum(vZC(tcC(t), d, g, v) * wvC(t, d, u, g) for g in range(NCd(d))), epC(t), mxC(t)) < 0 for t in range(nTC) for d in range(3) for u in range(n1X(d)) for v in range(n1Z(d)))  # okC
@table(nPC)
def P5CW(p: Nat) -> Nat:
    return sum(magN(qw0C(p, k)) for k in range(NC0))
P5CX = flo(16 * P4CS * qw0CS / (bnd(6)) + 0.3, 1152921504606846976, 0)
P5CY = max(P5CX, 1)
P5CS = 16 * P4CS * qw0CS / P5CY
assert 0 < P5CY and 0 < P4CS and 0 < qw0CS and 0 < P4CE and 0 < qw0CE  # P5CP
P5CL = flo(1.02 * root32(sum((real(P5CW(p))) ** 32 for p in range(nPC))) + 0.3, 9223372036854775808, 0)
P5CE = show(mradN(P4CS, P4CE, qw0CS, qw0CE, NC0, real(NC0) * 72057594037927936, P5CL))
assert all(NC0 <= NC0 and P5CW(p) <= P5CL for p in range(nPC))  # P5CL
def P5CB(m: Nat, g2: Nat, p: Nat, g1: Nat) -> Nat:
    return finN(P5CY, sum(trmN(P4C(pcC(p), m, g2, g1, k), qw0C(p, k)) for k in range(NC0)), P5CW(p))
@table((nM) * (NC2) * (nPC) * (NC1))
def P5CF(tt: Nat) -> Nat:
    return P5CB(tt // (NC1) // (nPC) // (NC2), tt // (NC1) // (nPC) % (NC2), tt // (NC1) % (nPC), tt % (NC1))
def P5C(m: Nat, g2: Nat, p: Nat, g1: Nat) -> Nat:
    return P5CF((((m) * (NC2) + g2) * (nPC) + p) * (NC1) + g1)
assert all(0 < P5CF(tt) and P5CF(tt) < 2305843009213693952 for tt in range((nM) * (NC2) * (nPC) * (NC1)))  # P5C
@table(nOC)
def P6CW(o: Nat) -> Nat:
    return sum(magN(qw1C(o, k)) for k in range(NC1))
P6CX = flo(16 * P5CS * qw1CS / (bnd(6)) + 0.3, 1152921504606846976, 0)
P6CY = max(P6CX, 1)
P6CS = 16 * P5CS * qw1CS / P6CY
assert 0 < P6CY and 0 < P5CS and 0 < qw1CS and 0 < P5CE and 0 < qw1CE  # P6CP
P6CL = flo(1.02 * root32(sum((real(P6CW(o))) ** 32 for o in range(nOC))) + 0.3, 9223372036854775808, 0)
P6CE = show(mradN(P5CS, P5CE, qw1CS, qw1CE, NC1, real(NC1) * 72057594037927936, P6CL))
assert all(NC1 <= NC1 and P6CW(o) <= P6CL for o in range(nOC))  # P6CL
def P6CB(m: Nat, o: Nat, g2: Nat) -> Nat:
    return finN(P6CY, sum(trmN(P5C(m, g2, opC(o), k), qw1C(o, k)) for k in range(NC1)), P6CW(o))
@table((nM) * (nOC) * (NC2))
def P6CF(tt: Nat) -> Nat:
    return P6CB(tt // (NC2) // (nOC), tt // (NC2) % (nOC), tt % (NC2))
def P6C(m: Nat, o: Nat, g2: Nat) -> Nat:
    return P6CF(((m) * (nOC) + o) * (NC2) + g2)
assert all(0 < P6CF(tt) and P6CF(tt) < 2305843009213693952 for tt in range((nM) * (nOC) * (NC2)))  # P6C
@table(nTC)
def P7CW(t: Nat) -> Nat:
    return sum(magN(qw2C(t, k)) for k in range(NC2))
P7CX = flo(16 * P6CS * qw2CS / (bnd(6)) + 0.3, 1152921504606846976, 0)
P7CY = max(P7CX, 1)
P7CS = 16 * P6CS * qw2CS / P7CY
assert 0 < P7CY and 0 < P6CS and 0 < qw2CS and 0 < P6CE and 0 < qw2CE  # P7CP
P7CL = flo(1.02 * root32(sum((real(P7CW(t))) ** 32 for t in range(nTC))) + 0.3, 9223372036854775808, 0)
P7CE = show(mradN(P6CS, P6CE, qw2CS, qw2CE, NC2, real(NC2) * 72057594037927936, P7CL))
assert all(NC2 <= NC2 and P7CW(t) <= P7CL for t in range(nTC))  # P7CL
def P7CB(m: Nat, t: Nat) -> Nat:
    return finN(P7CY, sum(trmN(P6C(m, toC(t), k), qw2C(t, k)) for k in range(NC2)), P7CW(t))
@table((nM) * (nTC))
def P7CF(tt: Nat) -> Nat:
    return P7CB(tt // (nTC), tt % (nTC))
def P7C(m: Nat, t: Nat) -> Nat:
    return P7CF((m) * (nTC) + t)
assert all(0 < P7CF(tt) and P7CF(tt) < 2305843009213693952 for tt in range((nM) * (nTC)))  # P7C
@table(nPC)
def R5CW(p: Nat) -> Nat:
    return sum(magN(qw0C(p, k)) for k in range(NC0))
R5CX = flo(16 * R4CS * qw0CS / (bnd(8)) + 0.3, 1152921504606846976, 0)
R5CY = max(R5CX, 1)
R5CS = 16 * R4CS * qw0CS / R5CY
assert 0 < R5CY and 0 < R4CS and 0 < qw0CS and 0 < R4CE and 0 < qw0CE  # R5CP
R5CL = flo(1.02 * root32(sum((real(R5CW(p))) ** 32 for p in range(nPC))) + 0.3, 9223372036854775808, 0)
R5CE = show(mradN(R4CS, R4CE, qw0CS, qw0CE, NC0, real(NC0) * 72057594037927936, R5CL))
assert all(NC0 <= NC0 and R5CW(p) <= R5CL for p in range(nPC))  # R5CL
def R5CB(m: Nat, g2: Nat, p: Nat, g1: Nat) -> Nat:
    return finN(R5CY, sum(trmN(R4C(pcC(p), g2, g1, m, k), qw0C(p, k)) for k in range(NC0)), R5CW(p))
@table((nE) * (NC2) * (nPC) * (NC1))
def R5CF(tt: Nat) -> Nat:
    return R5CB(tt // (NC1) // (nPC) // (NC2), tt // (NC1) // (nPC) % (NC2), tt // (NC1) % (nPC), tt % (NC1))
def R5C(m: Nat, g2: Nat, p: Nat, g1: Nat) -> Nat:
    return R5CF((((m) * (NC2) + g2) * (nPC) + p) * (NC1) + g1)
assert all(0 < R5CF(tt) and R5CF(tt) < 2305843009213693952 for tt in range((nE) * (NC2) * (nPC) * (NC1)))  # R5C
@table(nOC)
def R6CW(o: Nat) -> Nat:
    return sum(magN(qw1C(o, k)) for k in range(NC1))
R6CX = flo(16 * R5CS * qw1CS / (bnd(8)) + 0.3, 1152921504606846976, 0)
R6CY = max(R6CX, 1)
R6CS = 16 * R5CS * qw1CS / R6CY
assert 0 < R6CY and 0 < R5CS and 0 < qw1CS and 0 < R5CE and 0 < qw1CE  # R6CP
R6CL = flo(1.02 * root32(sum((real(R6CW(o))) ** 32 for o in range(nOC))) + 0.3, 9223372036854775808, 0)
R6CE = show(mradN(R5CS, R5CE, qw1CS, qw1CE, NC1, real(NC1) * 72057594037927936, R6CL))
assert all(NC1 <= NC1 and R6CW(o) <= R6CL for o in range(nOC))  # R6CL
def R6CB(m: Nat, o: Nat, g2: Nat) -> Nat:
    return finN(R6CY, sum(trmN(R5C(m, g2, opC(o), k), qw1C(o, k)) for k in range(NC1)), R6CW(o))
@table((nE) * (nOC) * (NC2))
def R6CF(tt: Nat) -> Nat:
    return R6CB(tt // (NC2) // (nOC), tt // (NC2) % (nOC), tt % (NC2))
def R6C(m: Nat, o: Nat, g2: Nat) -> Nat:
    return R6CF(((m) * (nOC) + o) * (NC2) + g2)
assert all(0 < R6CF(tt) and R6CF(tt) < 2305843009213693952 for tt in range((nE) * (nOC) * (NC2)))  # R6C
@table(nTC)
def R7CW(t: Nat) -> Nat:
    return sum(magN(qw2C(t, k)) for k in range(NC2))
R7CX = flo(16 * R6CS * qw2CS / (bnd(8)) + 0.3, 1152921504606846976, 0)
R7CY = max(R7CX, 1)
R7CS = 16 * R6CS * qw2CS / R7CY
assert 0 < R7CY and 0 < R6CS and 0 < qw2CS and 0 < R6CE and 0 < qw2CE  # R7CP
R7CL = flo(1.02 * root32(sum((real(R7CW(t))) ** 32 for t in range(nTC))) + 0.3, 9223372036854775808, 0)
R7CE = show(mradN(R6CS, R6CE, qw2CS, qw2CE, NC2, real(NC2) * 72057594037927936, R7CL))
assert all(NC2 <= NC2 and R7CW(t) <= R7CL for t in range(nTC))  # R7CL
def R7CB(m: Nat, t: Nat) -> Nat:
    return finN(R7CY, sum(trmN(R6C(m, toC(t), k), qw2C(t, k)) for k in range(NC2)), R7CW(t))
@table((nE) * (nTC))
def R7CF(tt: Nat) -> Nat:
    return R7CB(tt // (nTC), tt % (nTC))
def R7C(m: Nat, t: Nat) -> Nat:
    return R7CF((m) * (nTC) + t)
assert all(0 < R7CF(tt) and R7CF(tt) < 2305843009213693952 for tt in range((nE) * (nTC)))  # R7C
assert all((not inst(a) == 0 or tix(a) < nTA and taA(tix(a)) == a) and (not inst(a) == 1 or tix(a) < nTB and taB(tix(a)) == a) and (inst(a) < 2 or tix(a) < nTC and taC(tix(a)) == a) for a in range(nB)) and 0 < nKA  # inst
def wG(i0: Nat, i1: Nat) -> Real: ...
def epG_() -> Real: ...
epG = epG_()
def mxG_() -> Real: ...
mxG = mxG_()
def dm(i0: Nat) -> Real: ...
@table(7)
def gpar(k: Nat) -> Real:
    return -(de(k) + de(k))
@table(3)
def gpc(d: Nat) -> Real:
    return (gpar(3) * gpar(3) / gpar(0) + gpar(4) * gpar(4) / gpar(1) + gpar(5) * gpar(5) / gpar(2) + gpar(6)) / 3 - gpar(d + 3) * gpar(d + 3) / gpar(d)
def qwGM(d: Nat, g: Nat) -> Real:
    return wG(d, g)
qwGS = 1.02 * root32(sum((qwGM(d, g)) ** 32 for d in range(3) for g in range(NAm)))
qwGI = 1152921504606846976 / qwGS
qwGE = show(qwGS / 288230376151711744)
def qwGB(d: Nat, g: Nat) -> Nat:
    return quantise(qwGM(d, g) * qwGI)
@table((3) * (NAm))
def qwGF(tt: Nat) -> Nat:
    return qwGB(tt // (NAm), tt % (NAm))
def qwG(d: Nat, g: Nat) -> Nat:
    return qwGF((d) * (NAm) + g)
assert 0 < qwGS and all(qwG(d, g) < 2305843009213693952 and abs(qwGM(d, g) - qwGS * qvN(qwG(d, g))) + 0 <= qwGE for d in range(3) for g in range(NAm))  # qwG
@table(3, n1M, n1M, NAm)
def vXX(d: Nat, u: Nat, v: Nat, g: Nat) -> Real:
    return vXA(0, d, g, u) * vXA(0, d, g, v) * wG(d, g)
@table(3, n1M, n1M, NAm)
def vZZ(d: Nat, u: Nat, v: Nat, g: Nat) -> Real:
    return vZA(0, d, g, u) * vZA(0, d, g, v)
assert all(okN(gpar(d) + (faX(d, u) + faX(d, x) + (faZ(d, v) + faZ(d, y))), gpar(d + 3) + (faX(d, u) * fcX(d, u) + faX(d, x) * fcX(d, x) + (faZ(d, v) * fcZ(d, v) + faZ(d, y) * fcZ(d, y))), gpc(d) + (-faX(d, u) * fcX(d, u) * fcX(d, u) + -faX(d, x) * fcX(d, x) * fcX(d, x) + (-faZ(d, v) * fcZ(d, v) * fcZ(d, v) + -faZ(d, y) * fcZ(d, y) * fcZ(d, y))), sum(vXX(d, u, x, g) * vZZ(d, v, y, g) for g in range(NAd(d))), epG, mxG) < 0 for d in range(3) for u in range(n1X(d)) for x in range(u + 1) for v in range(n1Z(d)) for y in range(v + 1))  # okG
def YPM(m: Nat, a: Nat) -> Real:
    return tsc(a) * (P7AS * qvN(P7A(m, tix(a)))) if inst(a) == 0 else tsc(a) * (P7BS * qvN(P7B(m, tix(a)))) if inst(a) == 1 else tsc(a) * (P7CS * qvN(P7C(m, tix(a))))
def YPR(m: Nat, a: Nat) -> Real:
    return abs(tsc(a)) * (l1P(m) * (3 * epA(tix(a)) * mxA(tix(a)) ** 2) + P7AE) if inst(a) == 0 else abs(tsc(a)) * (l1P(m) * (3 * epB(tix(a)) * mxB(tix(a)) ** 2) + P7BE) if inst(a) == 1 else abs(tsc(a)) * (l1P(m) * (3 * epC(tix(a)) * mxC(tix(a)) ** 2) + P7CE)
def qYPM(a: Nat, m: Nat) -> Real:
    return YPM(m, a)
qYPS = 1.02 * root32(sum((qYPM(a, m)) ** 32 for a in range(nB) for m in range(nM)))
qYPI = 1152921504606846976 / qYPS
qYPE = show(qYPS / 288230376151711744 + 1.02 * root32(sum((YPR(m, a)) ** 32 for a in range(nB) for m in range(nM))))
def qYPB(a: Nat, m: Nat) -> Nat:
    return quantise(qYPM(a, m) * qYPI)
@table((nB) * (nM))
def qYPF(tt: Nat) -> Nat:
    return qYPB(tt // (nM), tt % (nM))
def qYP(a: Nat, m: Nat) -> Nat:
    return qYPF((a) * (nM) + m)
assert 0 < qYPS and all(qYP(a, m) < 2305843009213693952 and abs(qYPM(a, m) - qYPS * qvN(qYP(a, m))) + YPR(m, a) <= qYPE for a in range(nB) for m in range(nM))  # qYP
def qWPM(m: Nat, k: Nat) -> Real:
    return wS(k) * YPM(m, k)
qWPS = 1.02 * root32(sum((qWPM(m, k)) ** 32 for m in range(nM) for k in range(nB)))
qWPI = 1152921504606846976 / qWPS
qWPE = show(qWPS / 288230376151711744 + 1.02 * root32(sum((abs(wS(k)) * YPR(m, k)) ** 32 for m in range(nM) for k in range(nB))))
def qWPB(m: Nat, k: Nat) -> Nat:
    return quantise(qWPM(m, k) * qWPI)
@table((nM) * (nB))
def qWPF(tt: Nat) -> Nat:
    return qWPB(tt // (nB), tt % (nB))
def qWP(m: Nat, k: Nat) -> Nat:
    return qWPF((m) * (nB) + k)
assert 0 < qWPS and all(qWP(m, k) < 2305843009213693952 and abs(qWPM(m, k) - qWPS * qvN(qWP(m, k))) + abs(wS(k)) * YPR(m, k) <= qWPE for m in range(nM) for k in range(nB))  # qWP
@table(nB)
def VPW(j: Nat) -> Nat:
    return sum(magN(qCS(j, k)) for k in range(j + 1))
@table(nM, nB)
def VPV(m: Nat, j: Nat) -> Nat:
    return sum(magN(qWP(m, k)) for k in range(j + 1))
@table(nM, nB)
def VPT(m: Nat, j: Nat) -> Nat:
    return sum(trmN(qWP(m, k), qCS(j, k)) for k in range(j + 1)) if 0 <= 0 else 0
def VPM(m: Nat, j: Nat) -> Real:
    return qWPS * qCSS * ((real(VPT(m, j)) - VPW(j)) / 72057594037927936)
def VPR(m: Nat, j: Nat) -> Real:
    return mradN(qWPS, qWPE, qCSS, qCSE, j + 1, VPV(m, j), VPW(j))
PG0X = flo(16 * P4AS * qwGS / (bnd(9)) + 0.3, 1152921504606846976, 0)
PG0Y = max(PG0X, 1)
PG0S = 16 * P4AS * qwGS / PG0Y
assert 0 < PG0Y and 0 < P4AS and 0 < qwGS and 0 < P4AE and 0 < qwGE  # PG0P
PG0E = show(mradN(P4AS, P4AE, qwGS, qwGE, 1, 72057594037927936, 72057594037927936))
def PG0C(x: Nat, y: Nat) -> Nat:
    return finN(PG0Y, trmN(x, y), magN(y)) if 0 < y and y < 2305843009213693952 else 0
def PG0B(m: Nat, g2: Nat, g1: Nat, g0: Nat) -> Nat:
    return PG0C(P4A(0, m, g2, g1, g0), qwG(0, g0))
def PG0F(tt: Nat) -> Nat:
    return PG0B(tt // (NA0) // (NA1) // (NA2), tt // (NA0) // (NA1) % (NA2), tt // (NA0) % (NA1), tt % (NA0))
def PG0(m: Nat, g2: Nat, g1: Nat, g0: Nat) -> Nat:
    return PG0F((((m) * (NA2) + g2) * (NA1) + g1) * (NA0) + g0)
assert all(0 < PG0F(tt) and PG0F(tt) < 2305843009213693952 for tt in range((nM) * (NA2) * (NA1) * (NA0)))  # PG0
@table(nM, NA2, NA1)
def PG1W(m: Nat, g2: Nat, g1: Nat) -> Nat:
    return sum(magN(P4A(0, m, g2, g1, k)) for k in range(NA0))
PG1X = flo(16 * PG0S * P4AS / (bnd(9)) + 0.3, 1152921504606846976, 0)
PG1Y = max(PG1X, 1)
PG1S = 16 * PG0S * P4AS / PG1Y
assert 0 < PG1Y and 0 < PG0S and 0 < P4AS and 0 < PG0E and 0 < P4AE  # PG1P
PG1L = flo(1.02 * root32(sum((real(PG1W(m, g2, g1))) ** 32 for m in range(nM) for g2 in range(NA2) for g1 in range(NA1))) + 0.3, 9223372036854775808, 0)
PG1E = show(mradN(PG0S, PG0E, P4AS, P4AE, NA0, real(NA0) * 72057594037927936, PG1L))
assert all(NA0 <= NA0 and PG1W(m, g2, g1) <= PG1L for m in range(nM) for g2 in range(NA2) for g1 in range(NA1))  # PG1L
def PG1B(m: Nat, g2: Nat, g1: Nat) -> Nat:
    return finN(PG1Y, sum(trmN(PG0(m, g2, g1, k), P4A(0, m, g2, g1, k)) for k in range(NA0)), PG1W(m, g2, g1))
@table((nM) * (NA2) * (NA1))
def PG1F(tt: Nat) -> Nat:
    return PG1B(tt // (NA1) // (NA2), tt // (NA1) % (NA2), tt % (NA1))
def PG1(m: Nat, g2: Nat, g1: Nat) -> Nat:
    return PG1F(((m) * (NA2) + g2) * (NA1) + g1)
assert all(0 < PG1F(tt) and PG1F(tt) < 2305843009213693952 for tt in range((nM) * (NA2) * (NA1)))  # PG1
def PG2W() -> Nat:
    return sum(magN(qwG(1, k)) for k in range(NA1))
PG2X = flo(16 * PG1S * qwGS / (bnd(9)) + 0.3, 1152921504606846976, 0)
PG2Y = max(PG2X, 1)
PG2S = 16 * PG1S * qwGS / PG2Y
assert 0 < PG2Y and 0 < PG1S and 0 < qwGS and 0 < PG1E and 0 < qwGE  # PG2P
PG2L = flo(1.02 * PG2W() + 0.3, 9223372036854775808, 0)
PG2E = show(mradN(PG1S, PG1E, qwGS, qwGE, NA1, real(NA1) * 72057594037927936, PG2L))
assert NA1 <= NA1 and PG2W() <= PG2L  # PG2L
def PG2B(m: Nat, g2: Nat) -> Nat:
    return finN(PG2Y, sum(trmN(PG1(m, g2, k), qwG(1, k)) for k in range(NA1)), PG2W())
@table((nM) * (NA2))
def PG2F(tt: Nat) -> Nat:
    return PG2B(tt // (NA2), tt % (NA2))
def PG2(m: Nat, g2: Nat) -> Nat:
    return PG2F((m) * (NA2) + g2)
assert all(0 < PG2F(tt) and PG2F(tt) < 2305843009213693952 for tt in range((nM) * (NA2)))  # PG2
def PG3W() -> Nat:
    return sum(magN(qwG(2, k)) for k in range(NA2))
PG3X = flo(16 * PG2S * qwGS / (bnd(9)) + 0.3, 1152921504606846976, 0)
PG3Y = max(PG3X, 1)
PG3S = 16 * PG2S * qwGS / PG3Y
assert 0 < PG3Y and 0 < PG2S and 0 < qwGS and 0 < PG2E and 0 < qwGE  # PG3P
PG3L = flo(1.02 * PG3W() + 0.3, 9223372036854775808, 0)
PG3E = show(mradN(PG2S, PG2E, qwGS, qwGE, NA2, real(NA2) * 72057594037927936, PG3L))
assert NA2 <= NA2 and PG3W() <= PG3L  # PG3L
def PG3B(m: Nat) -> Nat:
    return finN(PG3Y, sum(trmN(PG2(m, k), qwG(2, k)) for k in range(NA2)), PG3W())
@table((nM))
def PG3F(tt: Nat) -> Nat:
    return PG3B(tt)
def PG3(m: Nat) -> Nat:
    return PG3F(m)
assert all(0 < PG3F(tt) and PG3F(tt) < 2305843009213693952 for tt in range((nM)))  # PG3
def TPM(m: Nat) -> Real:
    return PG3S * qvN(PG3(m)) - sum(VPM(m, j) * VPM(m, j) for j in range(nB))
def TPR(m: Nat) -> Real:
    return l1P(m) * (l1P(m) * (3 * epG * mxG ** 2)) + PG3E + sum(abs(VPM(m, j)) * VPR(m, j) + abs(VPM(m, j)) * VPR(m, j) + VPR(m, j) * VPR(m, j) for j in range(nB))
def YRM(m: Nat, a: Nat) -> Real:
    return tsc(a) * (R7AS * qvN(R7A(m, tix(a)))) if inst(a) == 0 else tsc(a) * (R7BS * qvN(R7B(m, tix(a)))) if inst(a) == 1 else tsc(a) * (R7CS * qvN(R7C(m, tix(a))))
def YRR(m: Nat, a: Nat) -> Real:
    return abs(tsc(a)) * (l1R(m) * (3 * epA(tix(a)) * mxA(tix(a)) ** 2) + R7AE) if inst(a) == 0 else abs(tsc(a)) * (l1R(m) * (3 * epB(tix(a)) * mxB(tix(a)) ** 2) + R7BE) if inst(a) == 1 else abs(tsc(a)) * (l1R(m) * (3 * epC(tix(a)) * mxC(tix(a)) ** 2) + R7CE)
def qYRM(a: Nat, m: Nat) -> Real:
    return YRM(m, a)
qYRS = 1.02 * root32(sum((qYRM(a, m)) ** 32 for a in range(nB) for m in range(nE)))
qYRI = 1152921504606846976 / qYRS
qYRE = show(qYRS / 288230376151711744 + 1.02 * root32(sum((YRR(m, a)) ** 32 for a in range(nB) for m in range(nE))))
def qYRB(a: Nat, m: Nat) -> Nat:
    return quantise(qYRM(a, m) * qYRI)
@table((nB) * (nE))
def qYRF(tt: Nat) -> Nat:
    return qYRB(tt // (nE), tt % (nE))
def qYR(a: Nat, m: Nat) -> Nat:
    return qYRF((a) * (nE) + m)
assert 0 < qYRS and all(qYR(a, m) < 2305843009213693952 and abs(qYRM(a, m) - qYRS * qvN(qYR(a, m))) + YRR(m, a) <= qYRE for a in range(nB) for m in range(nE))  # qYR
def qWRM(m: Nat, k: Nat) -> Real:
    return wS(k) * YRM(m, k)
qWRS = 1.02 * root32(sum((qWRM(m, k)) ** 32 for m in range(nE) for k in range(nB)))
qWRI = 1152921504606846976 / qWRS
qWRE = show(qWRS / 288230376151711744 + 1.02 * root32(sum((abs(wS(k)) * YRR(m, k)) ** 32 for m in range(nE) for k in range(nB))))
def qWRB(m: Nat, k: Nat) -> Nat:
    return quantise(qWRM(m, k) * qWRI)
@table((nE) * (nB))
def qWRF(tt: Nat) -> Nat:
    return qWRB(tt // (nB), tt % (nB))
def qWR(m: Nat, k: Nat) -> Nat:
    return qWRF((m) * (nB) + k)
assert 0 < qWRS and all(qWR(m, k) < 2305843009213693952 and abs(qWRM(m, k) - qWRS * qvN(qWR(m, k))) + abs(wS(k)) * YRR(m, k) <= qWRE for m in range(nE) for k in range(nB))  # qWR
@table(nB)
def VRW(j: Nat) -> Nat:
    return sum(magN(qCS(j, k)) for k in range(j + 1))
@table(nE, nB)
def VRV(m: Nat, j: Nat) -> Nat:
    return sum(magN(qWR(m, k)) for k in range(j + 1))
@table(nE, nB)
def VRT(m: Nat, j: Nat) -> Nat:
    return sum(trmN(qWR(m, k), qCS(j, k)) for k in range(j + 1)) if 0 <= 0 else 0
def VRM(m: Nat, j: Nat) -> Real:
    return qWRS * qCSS * ((real(VRT(m, j)) - VRW(j)) / 72057594037927936)
def VRR(m: Nat, j: Nat) -> Real:
    return mradN(qWRS, qWRE, qCSS, qCSE, j + 1, VRV(m, j), VRW(j))
RG0X = flo(16 * R4AS * qwGS / (bnd(10)) + 0.3, 1152921504606846976, 0)
RG0Y = max(RG0X, 1)
RG0S = 16 * R4AS * qwGS / RG0Y
assert 0 < RG0Y and 0 < R4AS and 0 < qwGS and 0 < R4AE and 0 < qwGE  # RG0P
RG0E = show(mradN(R4AS, R4AE, qwGS, qwGE, 1, 72057594037927936, 72057594037927936))
def RG0C(x: Nat, y: Nat) -> Nat:
    return finN(RG0Y, trmN(x, y), magN(y)) if 0 < y and y < 2305843009213693952 else 0
def RG0B(m: Nat, g2: Nat, g1: Nat, g0: Nat) -> Nat:
    return RG0C(R4A(0, g2, g1, m, g0), qwG(0, g0))
@table((nE) * (NA2) * (NA1) * (NA0))
def RG0F(tt: Nat) -> Nat:
    return RG0B(tt // (NA0) // (NA1) // (NA2), tt // (NA0) // (NA1) % (NA2), tt // (NA0) % (NA1), tt % (NA0))
def RG0(m: Nat, g2: Nat, g1: Nat, g0: Nat) -> Nat:
    return RG0F((((m) * (NA2) + g2) * (NA1) + g1) * (NA0) + g0)
assert all(0 < RG0F(tt) and RG0F(tt) < 2305843009213693952 for tt in range((nE) * (NA2) * (NA1) * (NA0)))  # RG0
@table(nE, NA2, NA1)
def RG1W(m: Nat, g2: Nat, g1: Nat) -> Nat:
    return sum(magN(R4A(0, g2, g1, m, k)) for k in range(NA0))
RG1X = flo(16 * RG0S * R4AS / (bnd(10)) + 0.3, 1152921504606846976, 0)
RG1Y = max(RG1X, 1)
RG1S = 16 * RG0S * R4AS / RG1Y
assert 0 < RG1Y and 0 < RG0S and 0 < R4AS and 0 < RG0E and 0 < R4AE  # RG1P
RG1L = flo(1.02 * root32(sum((real(RG1W(m, g2, g1))) ** 32 for m in range(nE) for g2 in range(NA2) for g1 in range(NA1))) + 0.3, 9223372036854775808, 0)
RG1E = show(mradN(RG0S, RG0E, R4AS, R4AE, NA0, real(NA0) * 72057594037927936, RG1L))
assert all(NA0 <= NA0 and RG1W(m, g2, g1) <= RG1L for m in range(nE) for g2 in range(NA2) for g1 in range(NA1))  # RG1L
def RG1B(m: Nat, e: Nat, g2: Nat, g1: Nat) -> Nat:
    return finN(RG1Y, sum(trmN(RG0(e, g2, g1, k), R4A(0, g2, g1, m, k)) for k in range(NA0)), RG1W(m, g2, g1))
@table((nE) * (nE) * (NA2) * (NA1))
def RG1F(tt: Nat) -> Nat:
    return RG1B(tt // (NA1) // (NA2) // (nE), tt // (NA1) // (NA2) % (nE), tt // (NA1) % (NA2), tt % (NA1))
def RG1(m: Nat, e: Nat, g2: Nat, g1: Nat) -> Nat:
    return RG1F((((m) * (nE) + e) * (NA2) + g2) * (NA1) + g1)
assert all(0 < RG1F(tt) and RG1F(tt) < 2305843009213693952 for tt in range((nE) * (nE) * (NA2) * (NA1)))  # RG1
def RG2W() -> Nat:
    return sum(magN(qwG(1, k)) for k in range(NA1))
RG2X = flo(16 * RG1S * qwGS / (bnd(10)) + 0.3, 1152921504606846976, 0)
RG2Y = max(RG2X, 1)
RG2S = 16 * RG1S * qwGS / RG2Y
assert 0 < RG2Y and 0 < RG1S and 0 < qwGS and 0 < RG1E and 0 < qwGE  # RG2P
RG2L = flo(1.02 * RG2W() + 0.3, 9223372036854775808, 0)
RG2E = show(mradN(RG1S, RG1E, qwGS, qwGE, NA1, real(NA1) * 72057594037927936, RG2L))
assert NA1 <= NA1 and RG2W() <= RG2L  # RG2L
def RG2B(m: Nat, e: Nat, g2: Nat) -> Nat:
    return finN(RG2Y, sum(trmN(RG1(m, e, g2, k), qwG(1, k)) for k in range(NA1)), RG2W())
@table((nE) * (nE) * (NA2))
def RG2F(tt: Nat) -> Nat:
    return RG2B(tt // (NA2) // (nE), tt // (NA2) % (nE), tt % (NA2))
def RG2(m: Nat, e: Nat, g2: Nat) -> Nat:
    return RG2F(((m) * (nE) + e) * (NA2) + g2)
assert all(0 < RG2F(tt) and RG2F(tt) < 2305843009213693952 for tt in range((nE) * (nE) * (NA2)))  # RG2
def RG3W() -> Nat:
    return sum(magN(qwG(2, k)) for k in range(NA2))
RG3X = flo(16 * RG2S * qwGS / (bnd(10)) + 0.3, 1152921504606846976, 0)
RG3Y = max(RG3X, 1)
RG3S = 16 * RG2S * qwGS / RG3Y
assert 0 < RG3Y and 0 < RG2S and 0 < qwGS and 0 < RG2E and 0 < qwGE  # RG3P
RG3L = flo(1.02 * RG3W() + 0.3, 9223372036854775808, 0)
RG3E = show(mradN(RG2S, RG2E, qwGS, qwGE, NA2, real(NA2) * 72057594037927936, RG3L))
assert NA2 <= NA2 and RG3W() <= RG3L  # RG3L
def RG3B(m: Nat, e: Nat) -> Nat:
    return finN(RG3Y, sum(trmN(RG2(m, e, k), qwG(2, k)) for k in range(NA2)), RG3W())
@table((nE) * (nE))
def RG3F(tt: Nat) -> Nat:
    return RG3B(tt // (nE), tt % (nE))
def RG3(m: Nat, e: Nat) -> Nat:
    return RG3F((m) * (nE) + e)
assert all(0 < RG3F(tt) and RG3F(tt) < 2305843009213693952 for tt in range((nE) * (nE)))  # RG3
def TRM(m: Nat, e: Nat) -> Real:
    return RG3S * qvN(RG3(m, e)) - sum(VRM(m, j) * VRM(e, j) for j in range(nB))
def TRR(m: Nat, e: Nat) -> Real:
    return l1R(e) * (l1R(m) * (3 * epG * mxG ** 2)) + RG3E + sum(abs(VRM(m, j)) * VRR(e, j) + abs(VRM(e, j)) * VRR(m, j) + VRR(m, j) * VRR(e, j) for j in range(nB))
def sv(i0: Nat) -> Real: ...
def Mm(i0: Nat, i1: Nat) -> Real: ...
nW = nM + nM
def Cf(j: Nat, b: Nat) -> Real:
    return Hc(j, b) if j < nM else Zc(j - nM, b)
def qCfM(j: Nat, b: Nat) -> Real:
    return Cf(j, b)
qCfS = 1.02 * root32(sum((qCfM(j, b)) ** 32 for j in range(nW) for b in range(nZ)))
qCfI = 1152921504606846976 / qCfS
qCfE = show(qCfS / 288230376151711744)
def qCfB(j: Nat, b: Nat) -> Nat:
    return quantise(qCfM(j, b) * qCfI)
@table((nW) * (nZ))
def qCfF(tt: Nat) -> Nat:
    return qCfB(tt // (nZ), tt % (nZ))
def qCf(j: Nat, b: Nat) -> Nat:
    return qCfF((j) * (nZ) + b)
assert 0 < qCfS and all(qCf(j, b) < 2305843009213693952 and abs(qCfM(j, b) - qCfS * qvN(qCf(j, b))) + 0 <= qCfE for j in range(nW) for b in range(nZ))  # qCf
def qEcM(j: Nat, b: Nat) -> Real:
    return Ec(j, b)
qEcS = 1.02 * root32(sum((qEcM(j, b)) ** 32 for j in range(nE) for b in range(nZ)))
qEcI = 1152921504606846976 / qEcS
qEcE = show(qEcS / 288230376151711744)
def qEcB(j: Nat, b: Nat) -> Nat:
    return quantise(qEcM(j, b) * qEcI)
@table((nE) * (nZ))
def qEcF(tt: Nat) -> Nat:
    return qEcB(tt // (nZ), tt % (nZ))
def qEc(j: Nat, b: Nat) -> Nat:
    return qEcF((j) * (nZ) + b)
assert 0 < qEcS and all(qEc(j, b) < 2305843009213693952 and abs(qEcM(j, b) - qEcS * qvN(qEc(j, b))) + 0 <= qEcE for j in range(nE) for b in range(nZ))  # qEc
@table(nB, nZ)
def SZm(a: Nat, b: Nat) -> Real:
    return ov7(parZ(b, 0) + ch(a, 0), parZ(b, 1) + ch(a, 1), parZ(b, 2) + ch(a, 2), parZ(b, 3) + ch(a, 3), parZ(b, 4) + ch(a, 4), parZ(b, 5) + ch(a, 5), parZ(b, 6) + ch(a, 6))
@table(nZ, nZ)
def ZZm(a: Nat, b: Nat) -> Real:
    return ov7(parZ(b, 0) + parZ(a, 0), parZ(b, 1) + parZ(a, 1), parZ(b, 2) + parZ(a, 2), parZ(b, 3) + parZ(a, 3), parZ(b, 4) + parZ(a, 4), parZ(b, 5) + parZ(a, 5), parZ(b, 6) + parZ(a, 6))
def qSZM(a: Nat, b: Nat) -> Real:
    return SZm(a, b)
qSZS = 1.02 * root32(sum((qSZM(a, b)) ** 32 for a in range(nB) for b in range(nZ)))
qSZI = 1152921504606846976 / qSZS
qSZE = show(qSZS / 288230376151711744)
def qSZB(a: Nat, b: Nat) -> Nat:
    return quantise(qSZM(a, b) * qSZI)
@table((nB) * (nZ))
def qSZF(tt: Nat) -> Nat:
    return qSZB(tt // (nZ), tt % (nZ))
def qSZ(a: Nat, b: Nat) -> Nat:
    return qSZF((a) * (nZ) + b)
assert 0 < qSZS and all(qSZ(a, b) < 2305843009213693952 and abs(qSZM(a, b) - qSZS * qvN(qSZ(a, b))) + 0 <= qSZE for a in range(nB) for b in range(nZ))  # qSZ
def qZZM(a: Nat, b: Nat) -> Real:
    return ZZm(a, b)
qZZS = 1.02 * root32(sum((qZZM(a, b)) ** 32 for a in range(nZ) for b in range(nZ)))
qZZI = 1152921504606846976 / qZZS
qZZE = show(qZZS / 288230376151711744)
def qZZB(a: Nat, b: Nat) -> Nat:
    return quantise(qZZM(a, b) * qZZI)
@table((nZ) * (nZ))
def qZZF(tt: Nat) -> Nat:
    return qZZB(tt // (nZ), tt % (nZ))
def qZZ(a: Nat, b: Nat) -> Nat:
    return qZZF((a) * (nZ) + b)
assert 0 < qZZS and all(qZZ(a, b) < 2305843009213693952 and abs(qZZM(a, b) - qZZS * qvN(qZZ(a, b))) + 0 <= qZZE for a in range(nZ) for b in range(nZ))  # qZZ
@table(nW)
def LGW(j: Nat) -> Nat:
    return sum(magN(qCf(j, k)) for k in range(nZ))
LGX = flo(16 * qSZS * qCfS / (bnd(11)) + 0.3, 1152921504606846976, 0)
LGY = max(LGX, 1)
LGS = 16 * qSZS * qCfS / LGY
assert 0 < LGY and 0 < qSZS and 0 < qCfS and 0 < qSZE and 0 < qCfE  # LGP
LGL = flo(1.02 * root32(sum((real(LGW(j))) ** 32 for j in range(nW))) + 0.3, 9223372036854775808, 0)
LGE = show(mradN(qSZS, qSZE, qCfS, qCfE, nZ, real(nZ) * 72057594037927936, LGL))
assert all(nZ <= nZ and LGW(j) <= LGL for j in range(nW))  # LGL
def LGB(a: Nat, j: Nat) -> Nat:
    return finN(LGY, sum(trmN(qSZ(a, k), qCf(j, k)) for k in range(nZ)), LGW(j))
@table((nB) * (nW))
def LGF(tt: Nat) -> Nat:
    return LGB(tt // (nW), tt % (nW))
def LG(a: Nat, j: Nat) -> Nat:
    return LGF((a) * (nW) + j)
assert all(0 < LGF(tt) and LGF(tt) < 2305843009213693952 for tt in range((nB) * (nW)))  # LG
@table(nE)
def LEeW(j: Nat) -> Nat:
    return sum(magN(qEc(j, k)) for k in range(nZ))
LEeX = flo(16 * qSZS * qEcS / (bnd(11)) + 0.3, 1152921504606846976, 0)
LEeY = max(LEeX, 1)
LEeS = 16 * qSZS * qEcS / LEeY
assert 0 < LEeY and 0 < qSZS and 0 < qEcS and 0 < qSZE and 0 < qEcE  # LEeP
LEeL = flo(1.02 * root32(sum((real(LEeW(j))) ** 32 for j in range(nE))) + 0.3, 9223372036854775808, 0)
LEeE = show(mradN(qSZS, qSZE, qEcS, qEcE, nZ, real(nZ) * 72057594037927936, LEeL))
assert all(nZ <= nZ and LEeW(j) <= LEeL for j in range(nE))  # LEeL
def LEeB(a: Nat, j: Nat) -> Nat:
    return finN(LEeY, sum(trmN(qSZ(a, k), qEc(j, k)) for k in range(nZ)), LEeW(j))
@table((nB) * (nE))
def LEeF(tt: Nat) -> Nat:
    return LEeB(tt // (nE), tt % (nE))
def LEe(a: Nat, j: Nat) -> Nat:
    return LEeF((a) * (nE) + j)
assert all(0 < LEeF(tt) and LEeF(tt) < 2305843009213693952 for tt in range((nB) * (nE)))  # LEe
@table(nW)
def OG1W(j: Nat) -> Nat:
    return sum(magN(qCf(j, k)) for k in range(nZ))
OG1X = flo(16 * qZZS * qCfS / (bnd(12)) + 0.3, 1152921504606846976, 0)
OG1Y = max(OG1X, 1)
OG1S = 16 * qZZS * qCfS / OG1Y
assert 0 < OG1Y and 0 < qZZS and 0 < qCfS and 0 < qZZE and 0 < qCfE  # OG1P
OG1L = flo(1.02 * root32(sum((real(OG1W(j))) ** 32 for j in range(nW))) + 0.3, 9223372036854775808, 0)
OG1E = show(mradN(qZZS, qZZE, qCfS, qCfE, nZ, real(nZ) * 72057594037927936, OG1L))
assert all(nZ <= nZ and OG1W(j) <= OG1L for j in range(nW))  # OG1L
def OG1B(j: Nat, a: Nat) -> Nat:
    return finN(OG1Y, sum(trmN(qZZ(a, k), qCf(j, k)) for k in range(nZ)), OG1W(j))
@table((nW) * (nZ))
def OG1F(tt: Nat) -> Nat:
    return OG1B(tt // (nZ), tt % (nZ))
def OG1(j: Nat, a: Nat) -> Nat:
    return OG1F((j) * (nZ) + a)
assert all(0 < OG1F(tt) and OG1F(tt) < 2305843009213693952 for tt in range((nW) * (nZ)))  # OG1
@table(nW)
def OGW(j: Nat) -> Nat:
    return sum(magN(qCf(j, k)) for k in range(nZ))
@table(nW)
def OGV(i: Nat) -> Nat:
    return sum(magN(OG1(i, k)) for k in range(nZ))
@table(nW, nW)
def OGT(i: Nat, j: Nat) -> Nat:
    return sum(trmN(OG1(i, k), qCf(j, k)) for k in range(nZ)) if j <= i else 0
def OGM0(i: Nat, j: Nat) -> Real:
    return (OG1S * qCfS * ((real(OGT(i, j)) - OGW(j)) / 72057594037927936)) if j <= i else 0
def OGR0(i: Nat, j: Nat) -> Real:
    return mradN(OG1S, OG1E, qCfS, qCfE, nZ, OGV(i), OGW(j))
def OGM(i: Nat, j: Nat) -> Real:
    return OGM0(max(i, j), min(i, j))
def OGR(i: Nat, j: Nat) -> Real:
    return OGR0(max(i, j), min(i, j))
def gc1(i: Nat, j: Nat) -> Real:
    return sv(i) * Mm(i, j) - (1 - sv(i) + sv(i) * sv(i) if i == j else 0)
def gc2(i: Nat, j: Nat) -> Real:
    return sv(j) * Mm(j, i) - sv(i) * Mm(i, j) - (2 * (sv(i) * sv(i) - 1) if i == j else 0)
def gc3(i: Nat, j: Nat) -> Real:
    return -(sv(i) * Mm(i, j)) - (1 + sv(i) + sv(i) * sv(i) if i == j else 0)
@table(nW, nW)
def FGM(i: Nat, j: Nat) -> Real:
    return ((gc1(i, j)) * OGM(nM + (i), nM + (j)) if j < nM else (gc2(i, j - nM)) * OGM(j - nM, nM + (i))) if i < nM else (real(0) if j < nM else (gc3(i - nM, j - nM)) * OGM(i - nM, j - nM))
def FGR(i: Nat, j: Nat) -> Real:
    return (abs(gc1(i, j)) * OGR(nM + (i), nM + (j)) if j < nM else abs(gc2(i, j - nM)) * OGR(j - nM, nM + (i))) if i < nM else (real(0) if j < nM else abs(gc3(i - nM, j - nM)) * OGR(i - nM, j - nM))
@table(nW)
def FGH(i: Nat) -> Real:
    return sum(FGR(i, k) + FGR(k, i) for k in range(nW)) / 2
FGH0 = show(sum(FGH(i) for i in range(nW)) / (nW))
def FGLo(i: Nat, j: Nat) -> Real:
    return FGM(i, j) - (FGH(i) if i == j else 0)
@table(nM)
def tPu(m: Nat) -> Real:
    return (TPM(m) + TPR(m)) / dm(m) / 4
tPs = show(sum(TPM(m) for m in range(nM))) + show(sum(TPR(m) for m in range(nM)))
def FGx(i: Nat, j: Nat) -> Real:
    return FGLo(i, j) - ((0 if i < nM else tPu(i - nM)) if i == j else 0)
@table(nE, nE)
def FEM(i: Nat, j: Nat) -> Real:
    return -(1 / dR / 4) * TRM(i, j)
def FER(i: Nat, j: Nat) -> Real:
    return abs(-(1 / dR / 4)) * TRR(i, j)
@table(nE)
def FEH(i: Nat) -> Real:
    return sum(FER(i, k) + FER(k, i) for k in range(nE)) / 2
FEH0 = show(sum(FEH(i) for i in range(nE)) / (nE))
def FELo(i: Nat, j: Nat) -> Real:
    return FEM(i, j) - (FEH(i) if i == j else 0)
def qFgM(i: Nat, k: Nat) -> Real:
    return FGx(i, k)
qFgS = 1.02 * root32(sum((qFgM(i, k)) ** 32 for i in range(nW) for k in range(nW)))
qFgI = 1152921504606846976 / qFgS
qFgE = show(qFgS / 288230376151711744)
def qFgB(i: Nat, k: Nat) -> Nat:
    return quantise(qFgM(i, k) * qFgI)
@table((nW) * (nW))
def qFgF(tt: Nat) -> Nat:
    return qFgB(tt // (nW), tt % (nW))
def qFg(i: Nat, k: Nat) -> Nat:
    return qFgF((i) * (nW) + k)
assert 0 < qFgS and all(qFg(i, k) < 2305843009213693952 and abs(qFgM(i, k) - qFgS * qvN(qFg(i, k))) + 0 <= qFgE for i in range(nW) for k in range(nW))  # qFg
@table(nW)
def UFgW(i: Nat) -> Nat:
    return sum(magN(qFg(i, k)) for k in range(nW))
UFgX = flo(16 * LGS * qFgS / (bnd(13)) + 0.3, 1152921504606846976, 0)
UFgY = max(UFgX, 1)
UFgS = 16 * LGS * qFgS / UFgY
assert 0 < UFgY and 0 < LGS and 0 < qFgS and 0 < LGE and 0 < qFgE  # UFgP
UFgL = flo(1.02 * root32(sum((real(UFgW(i))) ** 32 for i in range(nW))) + 0.3, 9223372036854775808, 0)
UFgE = show(mradN(LGS, LGE, qFgS, qFgE, nW, real(nW) * 72057594037927936, UFgL))
assert all(nW <= nW and UFgW(i) <= UFgL for i in range(nW))  # UFgL
def UFgB(a: Nat, i: Nat) -> Nat:
    return finN(UFgY, sum(trmN(LG(a, k), qFg(i, k)) for k in range(nW)), UFgW(i))
@table((nB) * (nW))
def UFgF(tt: Nat) -> Nat:
    return UFgB(tt // (nW), tt % (nW))
def UFg(a: Nat, i: Nat) -> Nat:
    return UFgF((a) * (nW) + i)
assert all(0 < UFgF(tt) and UFgF(tt) < 2305843009213693952 for tt in range((nB) * (nW)))  # UFg
@table(nB)
def RKgW(b: Nat) -> Nat:
    return sum(magN(UFg(b, k)) for k in range(nW))
@table(nB)
def RKgV(a: Nat) -> Nat:
    return sum(magN(LG(a, k)) for k in range(nW))
@table(nB, nB)
def RKgT(a: Nat, b: Nat) -> Nat:
    return sum(trmN(LG(a, k), UFg(b, k)) for k in range(nW)) if 0 <= 0 else 0
def RKgM(a: Nat, b: Nat) -> Real:
    return LGS * UFgS * ((real(RKgT(a, b)) - RKgW(b)) / 72057594037927936)
def RKgR(a: Nat, b: Nat) -> Real:
    return mradN(LGS, LGE, UFgS, UFgE, nW, RKgV(a), RKgW(b))
def qFeM(i: Nat, k: Nat) -> Real:
    return FELo(i, k)
qFeS = 1.02 * root32(sum((qFeM(i, k)) ** 32 for i in range(nE) for k in range(nE)))
qFeI = 1152921504606846976 / qFeS
qFeE = show(qFeS / 288230376151711744)
def qFeB(i: Nat, k: Nat) -> Nat:
    return quantise(qFeM(i, k) * qFeI)
@table((nE) * (nE))
def qFeF(tt: Nat) -> Nat:
    return qFeB(tt // (nE), tt % (nE))
def qFe(i: Nat, k: Nat) -> Nat:
    return qFeF((i) * (nE) + k)
assert 0 < qFeS and all(qFe(i, k) < 2305843009213693952 and abs(qFeM(i, k) - qFeS * qvN(qFe(i, k))) + 0 <= qFeE for i in range(nE) for k in range(nE))  # qFe
@table(nE)
def UFeW(i: Nat) -> Nat:
    return sum(magN(qFe(i, k)) for k in range(nE))
UFeX = flo(16 * LEeS * qFeS / (bnd(13)) + 0.3, 1152921504606846976, 0)
UFeY = max(UFeX, 1)
UFeS = 16 * LEeS * qFeS / UFeY
assert 0 < UFeY and 0 < LEeS and 0 < qFeS and 0 < LEeE and 0 < qFeE  # UFeP
UFeL = flo(1.02 * root32(sum((real(UFeW(i))) ** 32 for i in range(nE))) + 0.3, 9223372036854775808, 0)
UFeE = show(mradN(LEeS, LEeE, qFeS, qFeE, nE, real(nE) * 72057594037927936, UFeL))
assert all(nE <= nE and UFeW(i) <= UFeL for i in range(nE))  # UFeL
def UFeB(a: Nat, i: Nat) -> Nat:
    return finN(UFeY, sum(trmN(LEe(a, k), qFe(i, k)) for k in range(nE)), UFeW(i))
@table((nB) * (nE))
def UFeF(tt: Nat) -> Nat:
    return UFeB(tt // (nE), tt % (nE))
def UFe(a: Nat, i: Nat) -> Nat:
    return UFeF((a) * (nE) + i)
assert all(0 < UFeF(tt) and UFeF(tt) < 2305843009213693952 for tt in range((nB) * (nE)))  # UFe
@table(nB)
def RKeW(b: Nat) -> Nat:
    return sum(magN(UFe(b, k)) for k in range(nE))
@table(nB)
def RKeV(a: Nat) -> Nat:
    return sum(magN(LEe(a, k)) for k in range(nE))
@table(nB, nB)
def RKeT(a: Nat, b: Nat) -> Nat:
    return sum(trmN(LEe(a, k), UFe(b, k)) for k in range(nE)) if 0 <= 0 else 0
def RKeM(a: Nat, b: Nat) -> Real:
    return LEeS * UFeS * ((real(RKeT(a, b)) - RKeW(b)) / 72057594037927936)
def RKeR(a: Nat, b: Nat) -> Real:
    return mradN(LEeS, LEeE, UFeS, UFeE, nE, RKeV(a), RKeW(b))
def qYPx(a: Nat, m: Nat) -> Nat:
    return qYP(a, m)
qYPxS = qYPS
qYPxE = real(0)
@table(nB)
def XTPW(b: Nat) -> Nat:
    return sum(magN(LG(b, nM + k)) for k in range(nM))
@table(nB)
def XTPV(a: Nat) -> Nat:
    return sum(magN(qYPx(a, k)) for k in range(nM))
@table(nB, nB)
def XTPT(a: Nat, b: Nat) -> Nat:
    return sum(trmN(qYPx(a, k), LG(b, nM + k)) for k in range(nM)) if 0 <= 0 else 0
def XTPM(a: Nat, b: Nat) -> Real:
    return qYPxS * LGS * ((real(XTPT(a, b)) - XTPW(b)) / 72057594037927936)
def XTPR(a: Nat, b: Nat) -> Real:
    return mradN(qYPxS, qYPxE, LGS, LGE, nM, XTPV(a), XTPW(b))
@table(nB)
def GZzW(b: Nat) -> Nat:
    return sum(magN(LG(b, nM + k)) for k in range(nM))
@table(nB)
def GZzV(a: Nat) -> Nat:
    return sum(magN(LG(a, nM + k)) for k in range(nM))
@table(nB, nB)
def GZzT(a: Nat, b: Nat) -> Nat:
    return sum(trmN(LG(a, nM + k), LG(b, nM + k)) for k in range(nM)) if b <= a else 0
def GZzM0(a: Nat, b: Nat) -> Real:
    return (LGS * LGS * ((real(GZzT(a, b)) - GZzW(b)) / 72057594037927936)) if b <= a else 0
def GZzR0(a: Nat, b: Nat) -> Real:
    return mradN(LGS, LGE, LGS, LGE, nM, GZzV(a), GZzW(b))
def GZzM(a: Nat, b: Nat) -> Real:
    return GZzM0(max(a, b), min(a, b))
def GZzR(a: Nat, b: Nat) -> Real:
    return GZzR0(max(a, b), min(a, b))
def qYRx(a: Nat, m: Nat) -> Nat:
    return qYR(a, m)
qYRxS = qYRS
qYRxE = real(0)
@table(nB)
def XTRW(b: Nat) -> Nat:
    return sum(magN(LEe(b, k)) for k in range(nE))
@table(nB)
def XTRV(a: Nat) -> Nat:
    return sum(magN(qYRx(a, k)) for k in range(nE))
@table(nB, nB)
def XTRT(a: Nat, b: Nat) -> Nat:
    return sum(trmN(qYRx(a, k), LEe(b, k)) for k in range(nE)) if 0 <= 0 else 0
def XTRM(a: Nat, b: Nat) -> Real:
    return qYRxS * LEeS * ((real(XTRT(a, b)) - XTRW(b)) / 72057594037927936)
def XTRR(a: Nat, b: Nat) -> Real:
    return mradN(qYRxS, qYRxE, LEeS, LEeE, nE, XTRV(a), XTRW(b))
@table(nB)
def GEeW(b: Nat) -> Nat:
    return sum(magN(LEe(b, k)) for k in range(nE))
@table(nB)
def GEeV(a: Nat) -> Nat:
    return sum(magN(LEe(a, k)) for k in range(nE))
@table(nB, nB)
def GEeT(a: Nat, b: Nat) -> Nat:
    return sum(trmN(LEe(a, k), LEe(b, k)) for k in range(nE)) if b <= a else 0
def GEeM0(a: Nat, b: Nat) -> Real:
    return (LEeS * LEeS * ((real(GEeT(a, b)) - GEeW(b)) / 72057594037927936)) if b <= a else 0
def GEeR0(a: Nat, b: Nat) -> Real:
    return mradN(LEeS, LEeE, LEeS, LEeE, nE, GEeV(a), GEeW(b))
def GEeM(a: Nat, b: Nat) -> Real:
    return GEeM0(max(a, b), min(a, b))
def GEeR(a: Nat, b: Nat) -> Real:
    return GEeR0(max(a, b), min(a, b))
def nL_() -> Nat: ...
nL = nL_()
def nA_() -> Nat: ...
nA = nA_()
def nGr_() -> Nat: ...
nGr = nGr_()
def nP_() -> Nat: ...
nP = nP_()
def nO_() -> Nat: ...
nO = nO_()
def zi(i0: Nat, i1: Nat) -> Nat: ...
def za(i0: Nat, i1: Nat) -> Nat: ...
def zb(i0: Nat, i1: Nat) -> Nat: ...
def ci(i0: Nat, i1: Nat, i2: Nat) -> Nat: ...
def Cp(i0: Nat, i1: Nat, i2: Nat) -> Real: ...
def zc(i0: Nat, i1: Nat, i2: Nat) -> Real: ...
def zf(i0: Nat, i1: Nat, i2: Nat) -> Real: ...
def ze1(i0: Nat, i1: Nat, i2: Nat) -> Real: ...
def ze2(i0: Nat, i1: Nat, i2: Nat) -> Real: ...
def zca(i0: Nat, i1: Nat) -> Real: ...
def zA(i0: Nat, i1: Nat, i2: Nat) -> Real: ...
def zB(i0: Nat, i1: Nat, i2: Nat) -> Real: ...
def zq(i0: Nat, i1: Nat, i2: Nat, i3: Nat, i4: Nat) -> Real: ...
def zg(i0: Nat, i1: Nat, i2: Nat, i3: Nat, i4: Nat) -> Real: ...
def zt(i0: Nat, i1: Nat, i2: Nat, i3: Nat, i4: Nat) -> Real: ...
def zr(i0: Nat, i1: Nat, i2: Nat) -> Real: ...
def zs(i0: Nat, i1: Nat) -> Real: ...
def oc(i0: Nat) -> Real: ...
def og(i0: Nat) -> Real: ...
def beta_() -> Real: ...
beta = beta_()
def nw(i0: Nat) -> Real: ...
def nuZ_() -> Real: ...
nuZ = nuZ_()
nb = nL + nA
nI = 6 * nP
nJ = 6 * nb
nGG = 6 * nGr
@table(nO)
def ob(k: Nat) -> Real:
    return og(k) - beta
assert 0 < beta and all(0 <= og(k) for k in range(nO)) and all(zi(z, p) < nB and all(beta < xi(zi(z, p), d) for d in range(3)) for z in range(6) for p in range(nL)) and all(za(z, p) < nL and zb(z, p) < nL for z in range(6) for p in range(nP)) and all(0 < zs(z, j) for z in range(6) for j in range(nb)) and all(0 < nw(i) for i in range(nI))  # zi
@table(6, nb, nB)
def tb(z: Nat, j: Nat, a: Nat) -> Real:
    return S2(zi(z, j), a) if j < nL else sum(Cp(z, j - nL, b) * S2(b, a) for b in range(nB))
@table(6, nb, nB)
def lb(z: Nat, j: Nat, a: Nat) -> Real:
    return Sm(zi(z, j), a) if j < nL else sum(Cp(z, j - nL, b) * Sm(b, a) for b in range(nB))
@table(6, nb, nb)
def Ob(z: Nat, j: Nat, k: Nat) -> Real:
    return tb(z, j, zi(z, k)) if k < nL else sum(Cp(z, k - nL, a) * tb(z, j, a) for a in range(nB))
def Cph(i: Nat, x: Nat) -> Real:
    return real(1) if x == nL + i else 0
def Cg(p: Nat, x: Nat) -> Real:
    return real(1) if x == p else 0
@table(6, nL, nb)
def Cz(z: Nat, p: Nat, x: Nat) -> Real:
    return Cg(p, x) - sum(zc(z, p, i) * Cph(i, x) for i in range(nA))
@table(6, nL, nb)
def Cw(z: Nat, p: Nat, x: Nat) -> Real:
    return 1 / 2 * (Cg(p, x) + sum(zc(z, p, i) * Cph(i, x) for i in range(nA)))
@table(6, nL, nb)
def OCw(z: Nat, p: Nat, x: Nat) -> Real:
    return sum(Cw(z, p, y) * Ob(z, x, y) for y in range(nb))
@table(6, nA, nb)
def OCp(z: Nat, p: Nat, x: Nat) -> Real:
    return sum(Cph(p, y) * Ob(z, x, y) for y in range(nb))
@table(6, nL, nL)
def Oww(z: Nat, p: Nat, q: Nat) -> Real:
    return sum(Cw(z, p, x) * OCw(z, q, x) for x in range(nb))
@table(6, nL, nA)
def Owp(z: Nat, p: Nat, q: Nat) -> Real:
    return sum(Cw(z, p, x) * OCp(z, q, x) for x in range(nb))
@table(6, nA, nA)
def Opp(z: Nat, p: Nat, q: Nat) -> Real:
    return sum(Cph(p, x) * OCp(z, q, x) for x in range(nb))
@table(6, nGr)
def zn1(z: Nat, g: Nat) -> Real:
    return sum(ze1(z, g, i) * Opp(z, i, j) * ze1(z, g, j) for i in range(nA) for j in range(nA))
@table(6, nGr, nL)
def zw1(z: Nat, g: Nat, q: Nat) -> Real:
    return sum(ze1(z, g, i) * Owp(z, q, i) for i in range(nA))
@table(6, nGr)
def zn2(z: Nat, g: Nat) -> Real:
    return sum(ze2(z, g, i) * Opp(z, i, j) * ze2(z, g, j) for i in range(nA) for j in range(nA))
@table(6, nGr, nL)
def zw2(z: Nat, g: Nat, q: Nat) -> Real:
    return sum(ze2(z, g, i) * Owp(z, q, i) for i in range(nA))
@table(6, nGr, nL, nL)
def zF(z: Nat, g: Nat, p: Nat, q: Nat) -> Real:
    return sum(zf(z, g, x) if za(z, x) == p and zb(z, x) == q else 0 for x in range(nP))
assert all(zca(z, g) == 1 or zca(z, g) == 1 / 2 and all(ze1(z, g, i) == ze2(z, g, i) for i in range(nA)) for z in range(6) for g in range(nGr))  # zca
assert all(psd(nL + nL, lambda i, j: (zA(ci(z, g, 0), i, j) if j < nL else zF(z, g, i, j - nL)) if i < nL else (zF(z, g, j, i - nL) if j < nL else zB(ci(z, g, 0), i - nL, j - nL))) and psd(nL + nL, lambda i, j: (zA(ci(z, g, 1), i, j) if j < nL else zF(z, g, j - nL, i)) if i < nL else (zF(z, g, i - nL, j) if j < nL else zB(ci(z, g, 1), i - nL, j - nL))) for z in range(6) for g in range(nGr))  # zh
@table(6, 7)
def zis(z: Nat, k: Nat) -> Real:
    return isoN(-2 * beta, Rn(z, 0), Rn(z, 1), Rn(z, 2), k)
soc = sum(abs(oc(k)) for k in range(nO))
@table(6, nL, 6, nL)
def zPO(z: Nat, p: Nat, y: Nat, q: Nat) -> Real:
    return ov7(xi(zi(z, p), 0) + xi(zi(y, q), 0), xi(zi(z, p), 1) + xi(zi(y, q), 1), xi(zi(z, p), 2) + xi(zi(y, q), 2), xi(zi(z, p), 3) + xi(zi(y, q), 3), xi(zi(z, p), 4) + xi(zi(y, q), 4), xi(zi(z, p), 5) + xi(zi(y, q), 5), xi(zi(z, p), 6) + xi(zi(y, q), 6))
@table(6, nL, 6, nL)
def zPB(z: Nat, p: Nat, y: Nat, q: Nat) -> Real:
    return ov7(xi(zi(z, p), 0) + xi(zi(y, q), 0) + zis(z, 0), xi(zi(z, p), 1) + xi(zi(y, q), 1) + zis(z, 1), xi(zi(z, p), 2) + xi(zi(y, q), 2) + zis(z, 2), xi(zi(z, p), 3) + xi(zi(y, q), 3) + zis(z, 3), xi(zi(z, p), 4) + xi(zi(y, q), 4) + zis(z, 4), xi(zi(z, p), 5) + xi(zi(y, q), 5) + zis(z, 5), xi(zi(z, p), 6) + xi(zi(y, q), 6) + zis(z, 6))
@table(6, nL, 6, nL)
def zPT(z: Nat, p: Nat, y: Nat, q: Nat) -> Real:
    return 1 / (xi(zi(z, p), 0) + xi(zi(y, q), 0))
@table(6, nL, 6, nL, 3)
def zPC(z: Nat, p: Nat, y: Nat, q: Nat, d: Nat) -> Real:
    return (xi(zi(z, p), d + 3) + xi(zi(y, q), d + 3)) / (xi(zi(z, p), 0) + xi(zi(y, q), 0))
def Nz(z: Nat, x: Nat, y: Nat, w: Nat, r: Real) -> Real:
    p = za(z, x)
    q = za(y, w)
    s = zb(z, x)
    t = zb(y, w)
    def f(u: Real, d: Real) -> Real:
        return zPO(z, p, y, q) * zPO(z, s, y, t) * sum(oc(k) * gmN(u, d, ob(k)) for k in range(nO))
    return 0 if soc * (zPB(z, p, y, q) * zPB(z, s, y, t)) < r else f(zPT(z, p, y, q) + zPT(z, s, y, t), ((zPC(z, p, y, q, 0) - zPC(z, s, y, t, 0)) ** 2 + (zPC(z, p, y, q, 1) - zPC(z, s, y, t, 1)) ** 2 + (zPC(z, p, y, q, 2) - zPC(z, s, y, t, 2)) ** 2))
@table(nI, nI)
def NIM0(i: Nat, j: Nat) -> Real:
    return (Nz(i // nP, i % nP, j // nP, j % nP, nw(i) * nw(j))) if j <= i else 0
def NIR0(i: Nat, j: Nat) -> Real:
    return nw(i) * nw(j)
def NIM(i: Nat, j: Nat) -> Real:
    return NIM0(max(i, j), min(i, j))
def NIR(i: Nat, j: Nat) -> Real:
    return NIR0(max(i, j), min(i, j))
@table(6, nGr)
def zfw(z: Nat, g: Nat) -> Real:
    return sum(abs(zf(z, g, x)) * nw(z * nP + x) for x in range(nP))
@table(6, nP, 6, nGr)
def NFM(z: Nat, x: Nat, y: Nat, g: Nat) -> Real:
    return sum(zf(y, g, w) * NIM(z * nP + x, y * nP + w) for w in range(nP))
def NFR(z: Nat, x: Nat, y: Nat, g: Nat) -> Real:
    return nw(z * nP + x) * zfw(y, g)
@table(6, nGr, 6, nGr)
def NHM(z: Nat, f: Nat, y: Nat, g: Nat) -> Real:
    return sum(zf(z, f, x) * NFM(z, x, y, g) for x in range(nP))
def NHR(z: Nat, f: Nat, y: Nat, g: Nat) -> Real:
    return sum(abs(zf(z, f, x)) * NFR(z, x, y, g) for x in range(nP))
@table(6, nGr, nGr)
def zN(z: Nat, f: Nat, g: Nat) -> Real:
    return NHM(z, f, z, g) + (nuZ if f == g else 0)
def INM(i: Nat, j: Nat) -> Real:
    return (zN(i // nGr, i % nGr, j % nGr) if i // nGr == j // nGr else 0) - NHM(i // nGr, i % nGr, j // nGr, j % nGr)
def INR(i: Nat, j: Nat) -> Real:
    return NHR(i // nGr, i % nGr, j // nGr, j % nGr)
@table(nGG)
def INH(i: Nat) -> Real:
    return sum(INR(i, k) + INR(k, i) for k in range(nGG)) / 2
INH0 = show(sum(INH(i) for i in range(nGG)) / (nGG))
def INLo(i: Nat, j: Nat) -> Real:
    return INM(i, j) - (INH(i) if i == j else 0)
assert psd(nGG, lambda i, j: INLo(i, j))  # IN
@table(6, nGr, nL, nA)
def zFc(z: Nat, g: Nat, p: Nat, j: Nat) -> Real:
    return sum(zF(z, g, p, q) * zc(z, q, j) for q in range(nL))
@table(6, nGr, nA, nA)
def zW1(z: Nat, g: Nat, i: Nat, j: Nat) -> Real:
    return sum(zFc(z, g, p, j) * zc(z, p, i) for p in range(nL)) - 1 / 2 * sum(zN(z, f, g) * (ze1(z, f, i) * ze2(z, f, j)) for f in range(nGr))
@table(6, nA, nA, nA, nA)
def zP(z: Nat, i: Nat, j: Nat, k: Nat, l: Nat) -> Real:
    return sum(zW1(z, g, i, j) * (ze1(z, g, k) * ze2(z, g, l)) for g in range(nGr)) - zq(z, i, j, k, l) - zg(z, k, i, j, l) + 2 * zt(z, l, i, j, k) + zt(z, k, i, j, l)
assert all(psd(nA * nA, lambda i, j: zq(z, i // nA, i % nA, j // nA, j % nA)) and psd(nA * nA, lambda i, j: zg(z, i // nA, i % nA, j // nA, j % nA)) and psd(nA * nA, lambda i, j: zt(z, i // nA, i % nA, j // nA, j % nA)) and psd(nA * nA, lambda i, j: zP(z, i // nA, i % nA, j // nA, j % nA) + zP(z, i % nA, i // nA, j % nA, j // nA)) for z in range(6))  # z4
@table(6, nA, nA)
def zFa(z: Nat, x: Nat, y: Nat) -> Real:
    return sum(Opp(z, u, v) * (2 * zq(z, u, x, v, y) + 2 * zq(z, x, u, y, v) - zq(z, u, x, y, v) - zq(z, x, u, v, y) - zg(z, u, x, v, y) - 3 * zt(z, u, x, v, y)) + zr(z, u, v) * (zg(z, x, y, u, v) + zg(z, u, v, x, y)) for u in range(nA) for v in range(nA))
@table(6, nL, nA)
def zY(z: Nat, p: Nat, i: Nat) -> Real:
    return sum(zF(z, g, p, q) * (2 * zw2(z, g, q) * ze1(z, g, i) - zw1(z, g, q) * ze2(z, g, i)) + zF(z, g, q, p) * (2 * zw1(z, g, q) * ze2(z, g, i) - zw2(z, g, q) * ze1(z, g, i)) for g in range(nGr) for q in range(nL))
@table(6, nL, nL)
def zBs(z: Nat, i: Nat, j: Nat) -> Real:
    return sum(zca(z, g) * zn2(z, g) * zB(ci(z, g, 0), i, j) + zca(z, g) * zn1(z, g) * zB(ci(z, g, 1), i, j) for g in range(nGr))
@table(6, nL, nL)
def zAs(z: Nat, i: Nat, j: Nat) -> Real:
    return sum(zca(z, g) * zn1(z, g) * zA(ci(z, g, 0), i, j) + zca(z, g) * zn2(z, g) * zA(ci(z, g, 1), i, j) for g in range(nGr))
@table(6)
def zC(z: Nat) -> Real:
    return sum(zq(z, i, j, k, l) * (2 * Opp(z, i, l) * Opp(z, j, k) - 4 * Opp(z, i, k) * Opp(z, j, l)) - zg(z, i, j, k, l) * (zr(z, i, j) * zr(z, k, l)) for i in range(nA) for j in range(nA) for k in range(nA) for l in range(nA)) - 2 * sum(zBs(z, i, j) * Oww(z, i, j) for i in range(nL) for j in range(nL))
@table(6, nA, nb)
def zT0(z: Nat, p: Nat, y: Nat) -> Real:
    return sum(zFa(z, p, i) * Cph(i, y) for i in range(nA))
@table(6, nL, nb)
def zT1(z: Nat, p: Nat, y: Nat) -> Real:
    return sum(zY(z, p, i) * Cph(i, y) for i in range(nA))
@table(6, nL, nb)
def zT2(z: Nat, p: Nat, y: Nat) -> Real:
    return sum(zBs(z, p, i) * Cw(z, i, y) for i in range(nL))
@table(6, nL, nb)
def zT3(z: Nat, p: Nat, y: Nat) -> Real:
    return sum(zAs(z, p, i) * Cz(z, i, y) for i in range(nL))
@table(6, nb, nb)
def FZ(z: Nat, x: Nat, y: Nat) -> Real:
    return sum(Cph(p, x) * zT0(z, p, y) for p in range(nA)) + sum(Cz(z, p, x) * zT1(z, p, y) for p in range(nL)) + sum(Cw(z, p, x) * zT2(z, p, y) for p in range(nL)) - sum(Cz(z, p, x) * zT3(z, p, y) for p in range(nL))
@table(nB, nJ)
def zU(a: Nat, j: Nat) -> Real:
    return sum(lb(j // nb, k, a) * FZ(j // nb, j % nb, k) for k in range(nb)) / zs(j // nb, j % nb)
@table(nB, nJ)
def zL(a: Nat, j: Nat) -> Real:
    return lb(j // nb, j % nb, a) * zs(j // nb, j % nb)
def qzUM(a: Nat, j: Nat) -> Real:
    return zU(a, j)
qzUS = 1.02 * root32(sum((qzUM(a, j)) ** 32 for a in range(nB) for j in range(nJ)))
qzUI = 1152921504606846976 / qzUS
qzUE = show(qzUS / 288230376151711744)
def qzUB(a: Nat, j: Nat) -> Nat:
    return quantise(qzUM(a, j) * qzUI)
@table((nB) * (nJ))
def qzUF(tt: Nat) -> Nat:
    return qzUB(tt // (nJ), tt % (nJ))
def qzU(a: Nat, j: Nat) -> Nat:
    return qzUF((a) * (nJ) + j)
assert 0 < qzUS and all(qzU(a, j) < 2305843009213693952 and abs(qzUM(a, j) - qzUS * qvN(qzU(a, j))) + 0 <= qzUE for a in range(nB) for j in range(nJ))  # qzU
def qzLM(a: Nat, j: Nat) -> Real:
    return zL(a, j)
qzLS = 1.02 * root32(sum((qzLM(a, j)) ** 32 for a in range(nB) for j in range(nJ)))
qzLI = 1152921504606846976 / qzLS
qzLE = show(qzLS / 288230376151711744)
def qzLB(a: Nat, j: Nat) -> Nat:
    return quantise(qzLM(a, j) * qzLI)
@table((nB) * (nJ))
def qzLF(tt: Nat) -> Nat:
    return qzLB(tt // (nJ), tt % (nJ))
def qzL(a: Nat, j: Nat) -> Nat:
    return qzLF((a) * (nJ) + j)
assert 0 < qzLS and all(qzL(a, j) < 2305843009213693952 and abs(qzLM(a, j) - qzLS * qvN(qzL(a, j))) + 0 <= qzLE for a in range(nB) for j in range(nJ))  # qzL
@table(nB)
def RKzW(b: Nat) -> Nat:
    return sum(magN(qzU(b, k)) for k in range(nJ))
@table(nB)
def RKzV(a: Nat) -> Nat:
    return sum(magN(qzL(a, k)) for k in range(nJ))
@table(nB, nB)
def RKzT(a: Nat, b: Nat) -> Nat:
    return sum(trmN(qzL(a, k), qzU(b, k)) for k in range(nJ)) if 0 <= 0 else 0
def RKzM(a: Nat, b: Nat) -> Real:
    return qzLS * qzUS * ((real(RKzT(a, b)) - RKzW(b)) / 72057594037927936)
def RKzR(a: Nat, b: Nat) -> Real:
    return mradN(qzLS, qzLE, qzUS, qzUE, nJ, RKzV(a), RKzW(b))
def kc(i0: Nat) -> Real: ...
def eps0_() -> Real: ...
eps0 = eps0_()
def eps1_() -> Real: ...
eps1 = eps1_()
def r0_() -> Real: ...
r0 = r0_()
def kA_() -> Real: ...
kA = kA_()
def kQ_() -> Real: ...
kQ = kQ_()
def kN_() -> Nat: ...
kN = kN_()
def xl(i0: Nat) -> Nat: ...
nKN = nK + nN
def majNA_() -> Real: ...
majNA = majNA_()
def majNQ_() -> Real: ...
majNQ = majNQ_()
def majNN_() -> Nat: ...
majNN = majNN_()
@table(majNN + 1)
def majNT(i: Nat) -> Real:
    return gridN(majNA, majNQ, i)
@table(majNN)
def majNV(i: Nat) -> Real:
    return sum(mc(k) * exp(-mb(k) * majNT(i)) for k in range(nKN)) + eps1
assert all(0 < mc(k) and 0 < mb(k) for k in range(nKN))  # majNP
assert 1 / sqrt(majNT(majNN) + r0 * r0) <= eps1 and all(1 / sqrt(majNT(i) + r0 * r0) <= majNV(i) and 1 / sqrt(majNT(i + 1) + r0 * r0) <= majNV(i) - sum(mc(k) * mb(k) * exp(-mb(k) * majNT(i)) for k in range(nKN)) * (majNT(i + 1) - majNT(i)) for i in range(majNN))  # majN
@table(kN + 1)
def kT(i: Nat) -> Real:
    return gridN(kA, kQ, i)
@table(kN + 1)
def kV(i: Nat) -> Real:
    return sum(kc(k) * exp(-mb(k) * kT(i)) for k in range(nK))
@table(kN + 1)
def kO(i: Nat) -> Real:
    return min(sum(oc(k) * exp(-og(k) * kT(i)) for k in range(nO)), sum(max(oc(k), 0) * (exp(-og(k) * kT(i)) * (1 - og(k) * (kT(i + 1) - kT(i)))) - max(-oc(k), 0) * exp(-og(k) * kT(i + 1)) for k in range(nO))) if i < kN else sum(oc(k) if og(k) == 0 else -abs(oc(k)) * exp(-og(k) * kT(i)) for k in range(nO))
assert kV(kN) + exp(-beta * kT(kN)) / kO(kN) <= eps0 and all(kV(i) <= 1 / sqrt(kT(i) + tiny) + eps0 - exp(-beta * kT(i)) / kO(i) and kV(i + 1) <= 1 / sqrt(kT(i) + tiny) + eps0 - exp(-beta * kT(i)) / kO(i) - (1 / sqrt(kT(i) + tiny)) ** 3 / 2 * (kT(i + 1) - kT(i)) for i in range(kN))  # ker
assert all(0 < kO(i) for i in range(kN + 1)) and all(0 < kc(k) and 0 < mb(k) for k in range(nK)) and 0 < r0 and all(0 < Zn(a) for a in range(16)) and tk + 4 * sum(Zn(a) * r0 for a in range(16)) <= 1 / 2  # kerP
assert all(sl(s) < nK and sj(s) < nU and 0 < ue(ul(sj(s))) and ue(ul(sj(s))) < 2 * mb(sl(s)) for s in range(nSr)) and all(xl(p) < nK and exX(p) == mb(xl(p)) for p in range(nX))  # src
def sgN(b: Real, c: Real, u: Real, v: Real, r: Real) -> Real:
    return sqrt(b / (u * v * (1 / u + 1 / v - 1 / b))) ** 3 * exp(-r / (1 / u + 1 / v - 1 / b)) / c
Enn = sum(Zn(b) * Zn(a) / sqrt((Rn(b, 0) - Rn(a, 0)) ** 2 + (Rn(b, 1) - Rn(a, 1)) ** 2 + (Rn(b, 2) - Rn(a, 2)) ** 2) for a in range(16) for b in range(a))
sNN = sum(Zn(a) * sum(mc(l) * (mc(l) / kc(l) * exp(-mb(l) * ((Rn(a, 0) - Rn(b, 0)) ** 2 + (Rn(a, 1) - Rn(b, 1)) ** 2 + (Rn(a, 2) - Rn(b, 2)) ** 2))) for l in range(nK)) * Zn(b) for a in range(16) for b in range(16))
sNX = sum(Zn(a) * (mc(sl(s)) / kc(sl(s)) * exp(-ue(ul(sj(s))) * ((Rn(a, 0) - ux(sj(s), 0)) ** 2 + (Rn(a, 1) - ux(sj(s), 1)) ** 2 + (Rn(a, 2) - ux(sj(s), 2)) ** 2))) * us(s) for a in range(16) for s in range(nSr))
sXX = sum(us(s) * (sgN(mb(sl(s)), kc(sl(s)), ue(ul(sj(s))), ue(ul(sj(t))), ((ux(sj(s), 0) - ux(sj(t), 0)) ** 2 + (ux(sj(s), 1) - ux(sj(t), 1)) ** 2 + (ux(sj(s), 2) - ux(sj(t), 2)) ** 2)) if sl(s) == sl(t) else 0) * us(t) for s in range(nSr) for t in range(nSr))
c00 = show(Enn - 23 * sum(kc(l) for l in range(nK)) - 1 / 2 * (sNN + 2 * sNX + sXX) - 1035 * eps0 - 46 * (sum(Zn(a) for a in range(16)) * eps1))
@table(nX, nX)
def XK(p: Nat, q: Nat) -> Real:
    return exp(-mb(xl(q)) * ((poX(p, 0) - poX(q, 0)) ** 2 + (poX(p, 1) - poX(q, 1)) ** 2 + (poX(p, 2) - poX(q, 2)) ** 2)) / kc(xl(p)) if xl(p) == xl(q) else 0
def qXKM(q: Nat, p: Nat) -> Real:
    return XK(p, q)
qXKS = 1.02 * root32(sum((qXKM(q, p)) ** 32 for q in range(nX) for p in range(nX)))
qXKI = 1152921504606846976 / qXKS
qXKE = show(qXKS / 288230376151711744)
def qXKB(q: Nat, p: Nat) -> Nat:
    return quantise(qXKM(q, p) * qXKI)
@table((nX) * (nX))
def qXKF(tt: Nat) -> Nat:
    return qXKB(tt // (nX), tt % (nX))
def qXK(q: Nat, p: Nat) -> Nat:
    return qXKF((q) * (nX) + p)
assert 0 < qXKS and all(qXK(q, p) < 2305843009213693952 and abs(qXKM(q, p) - qXKS * qvN(qXK(q, p))) + 0 <= qXKE for q in range(nX) for p in range(nX))  # qXK
def qMmM(i: Nat, k: Nat) -> Real:
    return Mm(k, i)
qMmS = 1.02 * root32(sum((qMmM(i, k)) ** 32 for i in range(nM) for k in range(nM)))
qMmI = 1152921504606846976 / qMmS
qMmE = show(qMmS / 288230376151711744)
def qMmB(i: Nat, k: Nat) -> Nat:
    return quantise(qMmM(i, k) * qMmI)
@table((nM) * (nM))
def qMmF(tt: Nat) -> Nat:
    return qMmB(tt // (nM), tt % (nM))
def qMm(i: Nat, k: Nat) -> Nat:
    return qMmF((i) * (nM) + k)
assert 0 < qMmS and all(qMm(i, k) < 2305843009213693952 and abs(qMmM(i, k) - qMmS * qvN(qMm(i, k))) + 0 <= qMmE for i in range(nM) for k in range(nM))  # qMm
@table(nM)
def XK1W(m: Nat) -> Nat:
    return sum(magN(qXc(m, k)) for k in range(nX))
XK1X = flo(16 * qXKS * qXcS / (bnd(14)) + 0.3, 1152921504606846976, 0)
XK1Y = max(XK1X, 1)
XK1S = 16 * qXKS * qXcS / XK1Y
assert 0 < XK1Y and 0 < qXKS and 0 < qXcS and 0 < qXKE and 0 < qXcE  # XK1P
XK1L = flo(1.02 * root32(sum((real(XK1W(m))) ** 32 for m in range(nM))) + 0.3, 9223372036854775808, 0)
XK1E = show(mradN(qXKS, qXKE, qXcS, qXcE, nX, real(nX) * 72057594037927936, XK1L))
assert all(nX <= nX and XK1W(m) <= XK1L for m in range(nM))  # XK1L
def XK1B(m: Nat, q: Nat) -> Nat:
    return finN(XK1Y, sum(trmN(qXK(q, k), qXc(m, k)) for k in range(nX)), XK1W(m))
@table((nM) * (nX))
def XK1F(tt: Nat) -> Nat:
    return XK1B(tt // (nX), tt % (nX))
def XK1(m: Nat, q: Nat) -> Nat:
    return XK1F((m) * (nX) + q)
assert all(0 < XK1F(tt) and XK1F(tt) < 2305843009213693952 for tt in range((nM) * (nX)))  # XK1
@table(nM)
def XGW(j: Nat) -> Nat:
    return sum(magN(qXc(j, k)) for k in range(nX))
@table(nM)
def XGV(i: Nat) -> Nat:
    return sum(magN(XK1(i, k)) for k in range(nX))
@table(nM, nM)
def XGT(i: Nat, j: Nat) -> Nat:
    return sum(trmN(XK1(i, k), qXc(j, k)) for k in range(nX)) if 0 <= 0 else 0
def XGM(i: Nat, j: Nat) -> Real:
    return XK1S * qXcS * ((real(XGT(i, j)) - XGW(j)) / 72057594037927936)
def XGR(i: Nat, j: Nat) -> Real:
    return mradN(XK1S, XK1E, qXcS, qXcE, nX, XGV(i), XGW(j))
@table(nM)
def MGW(j: Nat) -> Nat:
    return sum(magN(qMm(j, k)) for k in range(nM))
@table(nM)
def MGV(i: Nat) -> Nat:
    return sum(magN(qMm(i, k)) for k in range(nM))
@table(nM, nM)
def MGT(i: Nat, j: Nat) -> Nat:
    return sum(trmN(qMm(i, k), qMm(j, k)) for k in range(nM)) if 0 <= 0 else 0
def MGM(i: Nat, j: Nat) -> Real:
    return qMmS * qMmS * ((real(MGT(i, j)) - MGW(j)) / 72057594037927936)
def MGR(i: Nat, j: Nat) -> Real:
    return mradN(qMmS, qMmE, qMmS, qMmE, nM, MGV(i), MGW(j))
def IXM(i: Nat, j: Nat) -> Real:
    return (real(1) if i == j else 0) - (XGM(i, j) + MGM(i, j))
def IXR(i: Nat, j: Nat) -> Real:
    return XGR(i, j) + MGR(i, j)
@table(nM)
def IXH(i: Nat) -> Real:
    return sum(IXR(i, k) + IXR(k, i) for k in range(nM)) / 2
IXH0 = show(sum(IXH(i) for i in range(nM)) / (nM))
def IXLo(i: Nat, j: Nat) -> Real:
    return IXM(i, j) - (IXH(i) if i == j else 0)
assert psd(nM, lambda i, j: IXLo(i, j))  # IX
def nZe_() -> Nat: ...
nZe = nZe_()
def Pc(i0: Nat, i1: Nat) -> Real: ...
@table(nB, nZe)
def PS(a: Nat, i: Nat) -> Real:
    return sum(Pc(i, b) * Sm(b, a) for b in range(nB))
@table(nZe, nB)
def PS2(i: Nat, a: Nat) -> Real:
    return sum(Pc(i, b) * S2(a, b) for b in range(nB))
def qPSM(a: Nat, i: Nat) -> Real:
    return PS(a, i)
qPSS = 1.02 * root32(sum((qPSM(a, i)) ** 32 for a in range(nB) for i in range(nZe)))
qPSI = 1152921504606846976 / qPSS
qPSE = show(qPSS / 288230376151711744)
def qPSB(a: Nat, i: Nat) -> Nat:
    return quantise(qPSM(a, i) * qPSI)
@table((nB) * (nZe))
def qPSF(tt: Nat) -> Nat:
    return qPSB(tt // (nZe), tt % (nZe))
def qPS(a: Nat, i: Nat) -> Nat:
    return qPSF((a) * (nZe) + i)
assert 0 < qPSS and all(qPS(a, i) < 2305843009213693952 and abs(qPSM(a, i) - qPSS * qvN(qPS(a, i))) + 0 <= qPSE for a in range(nB) for i in range(nZe))  # qPS
@table(nB)
def GZeW(b: Nat) -> Nat:
    return sum(magN(qPS(b, k)) for k in range(nZe))
@table(nB)
def GZeV(a: Nat) -> Nat:
    return sum(magN(qPS(a, k)) for k in range(nZe))
@table(nB, nB)
def GZeT(a: Nat, b: Nat) -> Nat:
    return sum(trmN(qPS(a, k), qPS(b, k)) for k in range(nZe)) if b <= a else 0
def GZeM0(a: Nat, b: Nat) -> Real:
    return (qPSS * qPSS * ((real(GZeT(a, b)) - GZeW(b)) / 72057594037927936)) if b <= a else 0
def GZeR0(a: Nat, b: Nat) -> Real:
    return mradN(qPSS, qPSE, qPSS, qPSE, nZe, GZeV(a), GZeW(b))
def GZeM(a: Nat, b: Nat) -> Real:
    return GZeM0(max(a, b), min(a, b))
def GZeR(a: Nat, b: Nat) -> Real:
    return GZeR0(max(a, b), min(a, b))
def TnM(a: Nat, b: Nat) -> Real:
    return Tm(a, b)
def TnR(a: Nat, b: Nat) -> Real:
    return real(0)
def IdnM(a: Nat, b: Nat) -> Real:
    return real(1) if a == b else 0
def IdnR(a: Nat, b: Nat) -> Real:
    return real(0)
@table(nB, nB)
def MAM(a: Nat, b: Nat) -> Real:
    return real(0) + (real(1)) * TnM(a, b) + (-1) * PUM(a, b) + (-1) * PMM(a, b) + (real(1)) * GPM(a, b) + (-1 / dU) * UUM(a, b) + (1 / dU) * GUsM(a, b)
def MAR(a: Nat, b: Nat) -> Real:
    return real(0) + abs(real(1)) * TnR(a, b) + abs(-1) * PUR(a, b) + abs(-1) * PMR(a, b) + abs(real(1)) * GPR(a, b) + abs(-1 / dU) * UUR(a, b) + abs(1 / dU) * GUsR(a, b)
@table(nB, nB)
def MART(a: Nat, b: Nat) -> Real:
    return MAR(a, b)
@table(nB)
def MAH(i: Nat) -> Real:
    return sum(MART(i, k) + MART(k, i) for k in range(nB)) / 2
MAH0 = show(sum(MAH(i) for i in range(nB)) / nB)
def MALo(i: Nat, j: Nat) -> Real:
    return MAM(i, j) - (MAH(i) if i == j else 0)
@table(nB, nB)
def MBM(a: Nat, b: Nat) -> Real:
    return real(0) + (real(1)) * UsNM(a, b) + (real(1)) * RKgM(a, b) + (real(1)) * RKeM(a, b) + (real(1)) * RKzM(a, b) + (real(1)) * GZeM(a, b) + (real(1)) * XTRM(a, b) + (-1 / 40000) * GEeM(a, b) + (-(10000 * (nB * qYRE ** 2) * nE + 10000 * (nB * qYPE ** 2) * nM)) * IdnM(a, b) + (-1) * XTPM(a, b) + (-1 / 40000) * GZzM(a, b)
def MBR(a: Nat, b: Nat) -> Real:
    return real(0) + abs(real(1)) * UsNR(a, b) + abs(real(1)) * RKgR(a, b) + abs(real(1)) * RKeR(a, b) + abs(real(1)) * RKzR(a, b) + abs(real(1)) * GZeR(a, b) + abs(real(1)) * XTRR(a, b) + abs(-1 / 40000) * GEeR(a, b) + abs(-(10000 * (nB * qYRE ** 2) * nE + 10000 * (nB * qYPE ** 2) * nM)) * IdnR(a, b) + abs(-1) * XTPR(a, b) + abs(-1 / 40000) * GZzR(a, b)
@table(nB, nB)
def MBRT(a: Nat, b: Nat) -> Real:
    return MBR(a, b)
@table(nB)
def MBH(i: Nat) -> Real:
    return sum(MBRT(i, k) + MBRT(k, i) for k in range(nB)) / 2
MBH0 = show(sum(MBH(i) for i in range(nB)) / nB)
def MBLo(i: Nat, j: Nat) -> Real:
    return MBM(i, j) - (MBH(i) if i == j else 0)
@table(nB, nB)
def MCM(a: Nat, b: Nat) -> Real:
    return real(0) + (shK * (999 / 1000)) * KQM(a, b) + (-(shK * (1000 * (nB * BQE ** 2) * nB))) * IdnM(a, b) + (-1) * UsNM(a, b)
def MCR(a: Nat, b: Nat) -> Real:
    return real(0) + abs(shK * (999 / 1000)) * KQR(a, b) + abs(-(shK * (1000 * (nB * BQE ** 2) * nB))) * IdnR(a, b) + abs(-1) * UsNR(a, b)
@table(nB, nB)
def MCRT(a: Nat, b: Nat) -> Real:
    return MCR(a, b)
@table(nB)
def MCH(i: Nat) -> Real:
    return sum(MCRT(i, k) + MCRT(k, i) for k in range(nB)) / 2
MCH0 = show(sum(MCH(i) for i in range(nB)) / nB)
def MCLo(i: Nat, j: Nat) -> Real:
    return MCM(i, j) - (MCH(i) if i == j else 0)
nBB = nB + nB
low = show(c00 - 46 * kap + show(sum(zC(z) for z in range(6))) - 2 * sum(Pc(i, a) * PS2(i, a) for i in range(nZe) for a in range(nB)))
assert 0 < dR and all(0 < dm(m) for m in range(nM)) and dU + dR + sum(dm(m) for m in range(nM)) <= 1  # dsh
def IMM(i: Nat, j: Nat) -> Real:
    return (MALo(i, j) + MBLo(i, j) if j < nB else MBLo(i, j - nB) + -2 * XPM(i, j - nB)) if i < nB else (MBLo(i - nB, j) if j < nB else MBLo(i - nB, j - nB) + MCLo(i - nB, j - nB))
def IMR(i: Nat, j: Nat) -> Real:
    return (real(0) if j < nB else abs(-2) * XPR(i, j - nB)) if i < nB else (real(0) if j < nB else real(0))
@table(nBB)
def IMH(i: Nat) -> Real:
    return sum(IMR(i, k) + IMR(k, i) for k in range(nBB)) / 2
IMH0 = show(sum(IMH(i) for i in range(nBB)) / (nBB))
def IMLo(i: Nat, j: Nat) -> Real:
    return IMM(i, j) - (IMH(i) if i == j else 0)
assert psd(nBB, lambda i, j: IMLo(i, j))  # IM
def nV_() -> Nat: ...
nV = nV_()
def va(i0: Nat) -> Real: ...
def vr(i0: Nat, i1: Nat) -> Real: ...
def vC(i0: Nat, i1: Nat) -> Real: ...
def vd(i0: Nat) -> Real: ...
def thrV_() -> Real: ...
thrV = thrV_()
@table(nV, 7)
def vp(a: Nat, k: Nat) -> Real:
    return isoN(va(a), vr(a, 0), vr(a, 1), vr(a, 2), k)
@table(nV, nV)
def vS(a: Nat, b: Nat) -> Real:
    return ov7(vp(a, 0) + vp(b, 0), vp(a, 1) + vp(b, 1), vp(a, 2) + vp(b, 2), vp(a, 3) + vp(b, 3), vp(a, 4) + vp(b, 4), vp(a, 5) + vp(b, 5), vp(a, 6) + vp(b, 6))
@table(nV, nV)
def vT(a: Nat, b: Nat) -> Real:
    return 1 / (vp(a, 0) + vp(b, 0))
@table(nV, nV, 3)
def vP(a: Nat, b: Nat, d: Nat) -> Real:
    return (vp(a, d + 3) + vp(b, d + 3)) / (vp(a, 0) + vp(b, 0))
@table(23, nV)
def vSC(j: Nat, a: Nat) -> Real:
    return sum(vC(j, b) * vS(a, b) for b in range(nV))
@table(23, 23)
def vG(i: Nat, j: Nat) -> Real:
    return sum(vC(i, a) * vSC(j, a) for a in range(nV))
@table(24, 23, 23)
def vO(k: Nat, i: Nat, j: Nat) -> Real:
    return (real(1) if i == j else 0) if k == 0 else vO(k - 1, i, j) if i < k else vO(k - 1, i, j) - sum(vO(k - 1, i, x) * vG(x, y) * vO(k - 1, k - 1, y) for x in range(23) for y in range(23)) / sum(vO(k - 1, k - 1, x) * vG(x, y) * vO(k - 1, k - 1, y) for x in range(23) for y in range(23)) * vO(k - 1, k - 1, j)
@table(23)
def vN(i: Nat) -> Real:
    return sum(vO(23, i, x) * vG(x, y) * vO(23, i, y) for x in range(23) for y in range(23))
@table(23, nV)
def vCn(i: Nat, a: Nat) -> Real:
    return 1 / sqrt(vN(i)) * sum(vO(23, i, j) * vC(j, a) for j in range(23))
@table(nV, nV)
def vD(a: Nat, b: Nat) -> Real:
    return sum(vCn(i, a) * vCn(i, b) for i in range(23))
ccN = 2 / sqrt(pi)
def couN(u: Real, d: Real) -> Real:
    return erf(sqrt(d / u)) / sqrt(d) if 0.000000000000000123 < d else ccN / sqrt(u) * boys(0, d / u)
@table(nV, nV)
def vq(a: Nat, b: Nat) -> Real:
    return 1.0001 * sqrt(ccN / sqrt(2 * vT(a, b)))
@table(nV, nV)
def vQ1(a: Nat, b: Nat) -> Real:
    return vS(a, b) * vq(a, b)
@table(nV, nV)
def vQ2(a: Nat, b: Nat) -> Real:
    return 2.45 * (vd(a) * vd(b)) * vQ1(a, b)
assert all(0 < va(a) for a in range(nV)) and all(0 < vN(i) for i in range(23)) and all(abs(vD(a, b)) <= vd(a) * vd(b) and 0 < vq(a, b) and ccN ** 2 <= 2 * vT(a, b) * vq(a, b) ** 4 for a in range(nV) for b in range(nV))  # hf
def vterm(a: Nat, b: Nat, c: Nat, d: Nat) -> Real:
    w = 4 * vD(a, b) * vD(c, d) - vD(a, c) * vD(b, d) - vD(a, d) * vD(b, c)
    u = abs(w) * (vQ1(a, b) * vQ1(c, d))
    return u if u < thrV else w * (vS(a, b) * vS(c, d) * couN(vT(a, b) + vT(c, d), ((vP(a, b, 0) - vP(c, d, 0)) ** 2 + (vP(a, b, 1) - vP(c, d, 1)) ** 2 + (vP(a, b, 2) - vP(c, d, 2)) ** 2)))
def vter(a: Nat, b: Nat, c: Nat, d: Nat) -> Real:
    u = vQ2(a, b) * vQ2(c, d)
    return u if u < thrV else vterm(a, b, c, d)
def vs1(a: Nat, b: Nat, c: Nat) -> Real:
    return 2 * sum(vter(a, b, c, d) for d in range(c)) + vter(a, b, c, c)
@table(nV, nV)
def vs2(a: Nat, c: Nat) -> Real:
    return 2 * sum(vs1(a, b, c) for b in range(a)) + vs1(a, a, c) if c <= a else 0
high = show(Enn + sum(vD(a, b) * ((sum(kinN(vp(a, d), vp(a, d + 3), vp(b, d), vp(b, d + 3)) for d in range(3)) - 2 * sum(Zn(k) * couN(vT(a, b), ((vP(a, b, 0) - Rn(k, 0)) ** 2 + (vP(a, b, 1) - Rn(k, 1)) ** 2 + (vP(a, b, 2) - Rn(k, 2)) ** 2)) for k in range(16))) * vS(a, b)) for a in range(nV) for b in range(nV)) + 1 / 2 * sum(2 * sum(vs2(a, c) for c in range(a)) + vs2(a, a) for a in range(nV)))
assert -249.0703 <= low and high < -236.3321  # fin
```

## Proof

Comments that start with `-->` or `/->` are Lean's own output: what is new in the first goal and its hypotheses before the next tactic, apart from very long entries. In them, … is a subterm that hasn't changed since that goal or hypothesis was last shown.

```lean
/-! Bounds on the ground-state energy of C₄H₁₀BN.

Upper bound: a Slater determinant of Gaussians, cut off smoothly (`hf_bound`, `upper_bd`).

Lower bound: `1/r` is at least a positive definite sum of Gaussians plus `1/Ω`. Sums of squares of one- and
two-body operators bound both parts by one-body operators (`many_body`, `G_alg`, `Z_alg`). The one-body operator
is bounded in the continuum by a Gaussian basis with weighted residuals, and Poincaré inequalities on boxes
(`one_body`, `boxes`, `one_main`). Large matrix products are done in fixed point, with proved error bounds (`mmR`, `mmQ`). -/
open MeasureTheory Finset
open scoped RealInnerProductSpace
noncomputable section
namespace Sol

section BI
variable {α : Type} [MeasureSpace α]

structure Bd {α : Type} [MeasurableSpace α] (f : α → ℝ) : Prop where
  meas : Measurable f
  bd : ∃ C, ∀ x, |f x| ≤ C

section
variable {β γ : Type} [MeasurableSpace β] [MeasurableSpace γ] {f g : β → ℝ}
theorem Bd.const (c : ℝ) : Bd (fun _ : β => c) := ⟨measurable_const, |c|, fun _ => le_rfl⟩
theorem Bd.add (hf : Bd f) (hg : Bd g) : Bd (fun x => f x + g x) := …  -- left out, as it's much like another proof
theorem Bd.mul (hf : Bd f) (hg : Bd g) : Bd (fun x => f x * g x) := …  -- left out, as it's much like another proof
theorem Bd.sub (hf : Bd f) (hg : Bd g) : Bd (fun x => f x - g x) := by
  simpa [sub_eq_add_neg] using hf.add ((Bd.const (-1)).mul hg)
theorem Bd.sq (hf : Bd f) : Bd (fun x => f x ^ 2) := by simpa [pow_two] using hf.mul hf
theorem Bd.comp (hf : Bd f) {u : γ → β} (hu : Measurable u) : Bd (fun x => f (u x)) :=
  ⟨hf.1.comp hu, hf.2.imp fun _ h x => h _⟩
theorem Bd.sum {ι : Type} (s : Finset ι) {f : ι → β → ℝ} (h : ∀ i ∈ s, Bd (f i)) :
    Bd (fun x => ∑ i ∈ s, f i x) := by
  classical
  induction s using Finset.induction_on with
  | empty => simpa using Bd.const (β := β) 0
  | insert a s ha ih =>
    simp only [sum_insert ha]
    exact (h a (by simp)).add (ih fun i hi => h i (by simp [hi]))
theorem Bd.int_mul {μ : Measure β} (hf : Bd f) (hg : Integrable g μ) : Integrable (fun x => f x * g x) μ := by
  obtain ⟨m, C, h⟩ := hf
  exact hg.bdd_mul (c := C) m.aestronglyMeasurable (ae_of_all _ h)
theorem Bd.int {μ : Measure β} [IsFiniteMeasure μ] (hf : Bd f) : Integrable f μ := by
  simpa using hf.int_mul (integrable_const (μ := μ) (1 : ℝ))
end

def BI (α : Type) [MeasureSpace α] : NonUnitalSubalgebra ℝ (α → ℝ) where
  carrier := {f : α → ℝ | Bd f ∧ Integrable f volume}
  add_mem' hf hg := ⟨hf.1.add hg.1, hf.2.add hg.2⟩
  zero_mem' := ⟨Bd.const 0, integrable_zero _ _ _⟩
  mul_mem' hf hg := ⟨hf.1.mul hg.1, hf.1.int_mul hg.2⟩
  smul_mem' c _ hf := ⟨(Bd.const c).mul hf.1, hf.2.smul c⟩

def Fn (α : Type) [MeasureSpace α] : Type := BI α
instance : NonUnitalCommRing (Fn α) := inferInstanceAs (NonUnitalCommRing (BI α))
instance : Module ℝ (Fn α) := inferInstanceAs (Module ℝ (BI α))
def Fn.ev (f : Fn α) : α → ℝ := Subtype.val f
instance : CoeFun (Fn α) (fun _ => α → ℝ) := ⟨Fn.ev⟩
def Fn.mk (f : α → ℝ) (h : Bd f) (h' : Integrable f) : Fn α := ⟨f, h, h'⟩
@[ext] theorem Fn.ext {f g : Fn α} (h : ∀ x, f x = g x) : f = g := Subtype.ext (funext h)
theorem Fn.bd (f : Fn α) : Bd f.ev := (Subtype.property f).1
theorem Fn.int (f : Fn α) : Integrable f.ev := (Subtype.property f).2
@[simp] theorem Fn.mk_ev (f : α → ℝ) (h h') (x : α) : Fn.mk f h h' x = f x := rfl
@[simp] theorem Fn.add_ev (f g : Fn α) (x : α) : (f + g) x = f x + g x := rfl
@[simp] theorem Fn.sub_ev (f g : Fn α) (x : α) : (f - g) x = f x - g x := rfl
@[simp] theorem Fn.neg_ev (f : Fn α) (x : α) : (-f) x = -f x := rfl
@[simp] theorem Fn.mul_ev (f g : Fn α) (x : α) : (f * g) x = f x * g x := rfl
@[simp] theorem Fn.zero_ev (x : α) : (0 : Fn α) x = 0 := rfl
@[simp] theorem Fn.smul_ev (c : ℝ) (f : Fn α) (x : α) : (c • f) x = c * f x := rfl
@[simp] theorem Fn.sum_ev {ι : Type} (s : Finset ι) (f : ι → Fn α) (x : α) :
    (∑ i ∈ s, f i) x = ∑ i ∈ s, f i x := by
  classical
  induction s using Finset.induction_on <;> simp_all
instance : IsScalarTower ℝ (Fn α) (Fn α) := ⟨fun c f g => Fn.ext fun x => mul_assoc c (f x) (g x)⟩
instance : SMulCommClass ℝ (Fn α) (Fn α) := ⟨fun c f g => Fn.ext fun x => mul_left_comm c (f x) (g x)⟩

@[reducible] def Fn.core (α : Type) [MeasureSpace α] : PreInnerProductSpace.Core ℝ (Fn α) where
  inner f g := ∫ x, f x * g x
  conj_inner_symm f g := by simp [mul_comm]
  re_inner_nonneg f := integral_nonneg fun x => mul_self_nonneg (f x)
  add_left f g h := by
    --> ⊢ ∫ (x : α), (f + g).ev x * h.ev x = (∫ (x : α), f.ev x * h.ev x) + ∫ (x : α), g.ev x * h.ev x
    simp only [Fn.add_ev, add_mul]
    --> ⊢ ∫ (x : α), f.ev x * h.ev x + g.ev x * h.ev x = (∫ (x : α), f.ev x * h.ev x) + ∫ (x : α), g.ev x * h.ev x
    exact integral_add (f * h).int (g * h).int
  smul_left f g c := by simp [mul_assoc, integral_const_mul]
instance : SeminormedAddCommGroup (Fn α) :=
  InnerProductSpace.Core.toSeminormedAddCommGroup (𝕜 := ℝ) (c := Fn.core α)
instance : InnerProductSpace ℝ (Fn α) := InnerProductSpace.ofCore (Fn.core α)
theorem Fn.inner_eq (f g : Fn α) : ⟪f, g⟫ = ∫ x, f x * g x := rfl
theorem Fn.inner_congr {f g f' g' : Fn α} (h : ∀ x, f x * g x = f' x * g' x) : ⟪f, g⟫ = ⟪f', g'⟫ := by
  simp only [Fn.inner_eq, h]

/-- `f` is integrable, with integral `v`. -/
def HasInt (f : α → ℝ) (v : ℝ) : Prop := Integrable f ∧ ∫ x, f x = v
variable {f g : α → ℝ} {u v : ℝ}
theorem HasInt.of (h : Integrable f) : HasInt f (∫ x, f x) := ⟨h, rfl⟩
theorem Fn.has (f g : Fn α) : HasInt (fun x => f x * g x) ⟪f, g⟫ := ⟨(f * g).int, rfl⟩
theorem HasInt.add (h : HasInt f u) (k : HasInt g v) : HasInt (fun x => f x + g x) (u + v) :=
  ⟨h.1.add k.1, by rw [integral_add h.1 k.1, h.2, k.2]⟩
theorem HasInt.sub (h : HasInt f u) (k : HasInt g v) : HasInt (fun x => f x - g x) (u - v) :=
  ⟨h.1.sub k.1, by rw [integral_sub h.1 k.1, h.2, k.2]⟩
theorem HasInt.mul (h : HasInt f u) (c : ℝ) : HasInt (fun x => c * f x) (c * u) :=
  ⟨h.1.const_mul c, by rw [integral_const_mul, h.2]⟩
theorem HasInt.sum {ι : Type} (s : Finset ι) {f : ι → α → ℝ} {v : ι → ℝ} (h : ∀ i ∈ s, HasInt (f i) (v i)) :
    HasInt (fun x => ∑ i ∈ s, f i x) (∑ i ∈ s, v i) := …  -- left out, as it's much like another proof
theorem HasInt.congr (h : HasInt f u) (e : ∀ x, f x = g x) (e' : u = v) : HasInt g v := by
  rwa [← funext e, ← e']
theorem HasInt.le_ae (h : HasInt f u) (k : HasInt g v) (e : ∀ᵐ x, f x ≤ g x) : u ≤ v := by
  rw [← h.2, ← k.2]; exact integral_mono_ae h.1 k.1 e
theorem HasInt.le (h : HasInt f u) (k : HasInt g v) (e : ∀ x, f x ≤ g x) : u ≤ v := h.le_ae k (ae_of_all _ e)
theorem HasInt.nonneg (h : HasInt f u) (e : ∀ x, 0 ≤ f x) : 0 ≤ u := h.2 ▸ integral_nonneg e
theorem HasInt.eq (h : HasInt f u) (k : HasInt g v) (e : ∀ x, f x = g x) : u = v :=
  ((h.congr e rfl).2).symm.trans k.2
end BI

abbrev F1 := Fn Space

theorem int_sep (f : Fin 3 → ℝ → ℝ) : ∫ x : Space, ∏ d, f d (x d) = ∏ d, ∫ t, f d t := by
  rw [← integral_fintype_prod_volume_eq_prod,
    ← (PiLp.volume_preserving_toLp (Fin 3)).integral_comp (MeasurableEquiv.toLp 2 _).measurableEmbedding]

def g1 (a b t : ℝ) : ℝ := Real.exp (-a * t ^ 2 + 2 * b * t)
theorem g1_eq {a : ℝ} (h : 0 < a) (b t : ℝ) : g1 a b t = Real.exp (-a * (t - b / a) ^ 2) * Real.exp (b * b / a) := by
  rw [g1, ← Real.exp_add]; congr 1; field_simp; /-> ⊢ a * t * (-(a * t) + 2 * b) = -(a * t - b) ^ 2 + b ^ 2 -/ ring
theorem int_g1 {a : ℝ} (h : 0 < a) (b : ℝ) : ∫ t, g1 a b t = √(Real.pi / a) * Real.exp (b * b / a) := by
  simp only [g1_eq h]
  --> ⊢ ∫ (t : ℝ), Real.exp (-a * (t - b / a) ^ 2) * Real.exp (b * b / a) = √(Real.pi / a) * Real.exp (b * b / a)
  rw [integral_mul_const, integral_sub_right_eq_self (fun t => Real.exp (-a * t ^ 2)), integral_gaussian]

abbrev Par := ℕ → ℝ
def gs (p : Par) (x : Space) : ℝ :=
  Real.exp (-p 0 * x 0 ^ 2 + 2 * p 3 * x 0 + (-p 1 * x 1 ^ 2 + 2 * p 4 * x 1) + (-p 2 * x 2 ^ 2 + 2 * p 5 * x 2) + p 6)
def Pos (p : Par) : Prop := ∀ d < 3, 0 < p d
def ov (p : Par) : ℝ :=
  √(Real.pi ^ 3 / (p 0 * p 1 * p 2)) * Real.exp (p 3 * p 3 / p 0 + p 4 * p 4 / p 1 + p 5 * p 5 / p 2 + p 6)
variable {p q : Par}
theorem Pos.add (h : Pos p) (k : Pos q) : Pos (p + q) := fun d hd => add_pos (h d hd) (k d hd)
theorem Pos.all (h : Pos p) : 0 < p 0 ∧ 0 < p 1 ∧ 0 < p 2 := ⟨h 0 (by omega), h 1 (by omega), h 2 (by omega)⟩
theorem gs_pos (p : Par) (x : Space) : 0 < gs p x := Real.exp_pos _
theorem gs_add (p q : Par) (x : Space) : gs (p + q) x = gs p x * gs q x := by
  simp only [gs, ← Real.exp_add, Pi.add_apply]; congr 1; ring
theorem gs_sub (p q : Par) (x : Space) : gs (p - q) x = gs p x / gs q x := by
  rw [eq_div_iff (gs_pos _ _).ne', ← gs_add, sub_add_cancel]
theorem gs_prod (p : Par) (x : Space) : gs p x = Real.exp (p 6) * ∏ d : Fin 3, g1 (p d) (p (d + 3)) (x d) := by
  simp [gs, g1, Fin.prod_univ_three, ← Real.exp_add]; /-> ⊢ -(p 0 * x.ofLp 0 ^ 2) + 2 * p 3 * x.ofLp 0 + (-(p 1 * x.ofLp 1 ^ 2) + 2 * p 4 * x.ofLp 1) + (-(p 2 * x.ofLp 2 ^ 2) + 2 * p 5 * x.ofLp 2) + p 6 = p 6 + (-(p 0 * x.ofLp 0 ^ 2) + 2 * p 3 * x.ofLp 0 + (-(p 1 * x.ofLp 1 ^ 2) + 2 * p 4 * x.ofLp 1) + (-(p 2 * x.ofLp 2 ^ 2) + 2 * p 5 * x.ofLp 2)) -/ ring
theorem gs_smooth (p : Par) {n : WithTop ℕ∞} : ContDiff ℝ n (gs p) := by unfold gs; /-> ⊢ ContDiff ℝ n fun x => Real.exp (-p 0 * x.ofLp 0 ^ 2 + 2 * p 3 * x.ofLp 0 + (-p 1 * x.ofLp 1 ^ 2 + 2 * p 4 * x.ofLp 1) + (-p 2 * x.ofLp 2 ^ 2 + 2 * p 5 * x.ofLp 2) + p 6) -/ fun_prop
@[fun_prop] theorem gs_cont (p : Par) : Continuous (gs p) := (gs_smooth p (n := 0)).continuous
theorem ov_prod (h : Pos p) : ov p = Real.exp (p 6) * ∏ d : Fin 3, (√(Real.pi / p d) * Real.exp (p (d + 3) * p (d + 3) / p d)) := by
  obtain ⟨h0, h1, h2⟩ := h.all
  --> h0 : 0 < p 0;  h1 : 0 < p 1;  h2 : 0 < p 2
  have : Real.pi ^ 3 / (p 0 * p 1 * p 2) = Real.pi / p 0 * (Real.pi / p 1) * (Real.pi / p 2) := by field_simp
  rw [ov, this, Real.sqrt_mul (by positivity), Real.sqrt_mul (by positivity)]
  --> ⊢ √(Real.pi / p 0) * √(Real.pi / p 1) * √(Real.pi / p 2) * Real.exp (p 3 * p 3 / p 0 + p 4 * p 4 / p 1 + p 5 * p 5 / p 2 + p 6) = …
  simp [Fin.prod_univ_three, Real.exp_add]; /-> ⊢ … * (Real.exp (p 3 * p 3 / p 0) * Real.exp (p 4 * p 4 / p 1) * Real.exp (p 5 * p 5 / p 2) * Real.exp (p 6)) = Real.exp (p 6) * (√(Real.pi / p 0) * Real.exp (p 3 * p 3 / p 0) * (√(Real.pi / p 1) * Real.exp (p 4 * p 4 / p 1)) * (√(Real.pi / p 2) * Real.exp (p 5 * p 5 / p 2))) -/ ring
theorem ov_pos (h : Pos p) : 0 < ov p := by
  obtain ⟨h0, h1, h2⟩ := h.all; unfold ov; /-> h0 : 0 < p 0;  h1 : 0 < p 1;  h2 : 0 < p 2  ⊢ 0 < √(Real.pi ^ 3 / (p 0 * p 1 * p 2)) * Real.exp (p 3 * p 3 / p 0 + p 4 * p 4 / p 1 + p 5 * p 5 / p 2 + p 6) -/ positivity
theorem has_gs (h : Pos p) : HasInt (gs p) (ov p) := by
  have : ∫ x, gs p x = ov p := by
    simp only [gs_prod, integral_const_mul]
    --> ⊢ Real.exp (p 6) * ∫ (a : Space), ∏ x, g1 (p ↑x) (p (↑x + 3)) (a.ofLp x) = ov p
    rw [int_sep (fun d => g1 (p d) (p (d + 3))), ov_prod h]
    --> ⊢ Real.exp (p 6) * ∏ d, ∫ (t : ℝ), g1 (p ↑d) (p (↑d + 3)) t = Real.exp (p 6) * ∏ d, √(Real.pi / p ↑d) * Real.exp (p (↑d + 3) * p (↑d + 3) / p ↑d)
    congr 1; /-> ⊢ ∏ d, ∫ (t : ℝ), g1 (p ↑d) (p (↑d + 3)) t = ∏ d, √(Real.pi / p ↑d) * Real.exp (p (↑d + 3) * p (↑d + 3) / p ↑d) -/ exact prod_congr rfl fun d _ => int_g1 (h d d.2) _
  exact ⟨Integrable.of_integral_ne_zero (this ▸ (ov_pos h).ne'), this⟩
theorem quad_le {a : ℝ} (h : 0 < a) (b t : ℝ) : -a * t ^ 2 + 2 * b * t ≤ b * b / a := by
  rw [le_div_iff₀ h]; /-> ⊢ (-a * t ^ 2 + 2 * b * t) * a ≤ b * b -/ nlinarith [sq_nonneg (a * t - b)]
theorem gs_bd (h : Pos p) : Bd (gs p) := by
  obtain ⟨h0, h1, h2⟩ := h.all
  --> h0 : 0 < p 0;  h1 : 0 < p 1;  h2 : 0 < p 2
  refine ⟨(gs_cont p).measurable, Real.exp (p 3 * p 3 / p 0 + p 4 * p 4 / p 1 + p 5 * p 5 / p 2 + p 6), fun x => ?_⟩
  --> x : Space  ⊢ |gs p x| ≤ Real.exp (p 3 * p 3 / p 0 + p 4 * p 4 / p 1 + p 5 * p 5 / p 2 + p 6)
  rw [abs_of_pos (gs_pos _ _)]
  --> ⊢ gs p x ≤ Real.exp (p 3 * p 3 / p 0 + p 4 * p 4 / p 1 + p 5 * p 5 / p 2 + p 6)
  exact Real.exp_le_exp.2 (by linarith [quad_le h0 (p 3) (x 0), quad_le h1 (p 4) (x 1), quad_le h2 (p 5) (x 2)])
open Classical in
def gN (p : Par) : F1 := if h : Pos p then Fn.mk (gs p) (gs_bd h) (has_gs h).1 else 0
theorem gN_ev (h : Pos p) (x : Space) : gN p x = gs p x := by simp [gN, h]
theorem gN_mul (h : Pos p) (k : Pos q) : gN p * gN q = gN (p + q) := by
  ext x; /-> x : Space  ⊢ Fn.ev (gN p * gN q) x = Fn.ev (gN (p + q)) x -/ simp [gN_ev, h, k, h.add k, gs_add]
theorem gN_inner (h : Pos p) (k : Pos q) : ⟪gN p, gN q⟫ = ov (p + q) :=
  (Fn.has _ _).eq (has_gs (h.add k)) fun x => by simp [gN_ev, h, k, gs_add]

def pt (R : ℕ → ℝ) : Space := !₂[R 0, R 1, R 2]
def iso (a : ℝ) (R : ℕ → ℝ) : Par := fun k =>
  if k < 3 then a else if k = 3 then a * R 0 else if k = 4 then a * R 1 else if k = 5 then a * R 2
  else -a * (R 0 * R 0 + R 1 * R 1 + R 2 * R 2)
theorem nsq (x y : Space) : ‖x - y‖ ^ 2 = (x 0 - y 0) ^ 2 + (x 1 - y 1) ^ 2 + (x 2 - y 2) ^ 2 := by
  simp [EuclideanSpace.norm_sq_eq, Fin.sum_univ_three]
theorem nsq_pt (R S : ℕ → ℝ) : ‖pt R - pt S‖ ^ 2 = (R 0 - S 0) ^ 2 + (R 1 - S 1) ^ 2 + (R 2 - S 2) ^ 2 := nsq _ _
theorem gs_iso (a : ℝ) (R : ℕ → ℝ) (x : Space) : gs (iso a R) x = Real.exp (-a * ‖x - pt R‖ ^ 2) := by
  rw [nsq]; simp [gs, iso, pt]; /-> ⊢ -(a * x.ofLp 0 ^ 2) + 2 * (a * R 0) * x.ofLp 0 + (-(a * x.ofLp 1 ^ 2) + 2 * (a * R 1) * x.ofLp 1) + (-(a * x.ofLp 2 ^ 2) + 2 * (a * R 2) * x.ofLp 2) + -(a * (R 0 * R 0 + R 1 * R 1 + R 2 * R 2)) = -(a * ((x.ofLp 0 - R 0) ^ 2 + (x.ofLp 1 - R 1) ^ 2 + (x.ofLp 2 - R 2) ^ 2)) -/ ring
theorem iso_lt (a : ℝ) (R : ℕ → ℝ) {d : ℕ} (h : d < 3) : iso a R d = a := if_pos h
theorem iso_pos {a : ℝ} (h : 0 < a) (R : ℕ → ℝ) : Pos (iso a R) := fun d hd => by rwa [iso_lt _ _ hd]

theorem gem1 {a c t : ℝ} (ha : 0 < a) (hc : 0 < c) (ht : 0 < 1 + t * (1 / a + 1 / c)) (b d : ℝ) :
    ∫ x, ∫ y, g1 a b x * g1 c d y * Real.exp (-t * (x - y) ^ 2) =
    (√(Real.pi / a) * Real.exp (b * b / a)) * (√(Real.pi / c) * Real.exp (d * d / c)) *
      (Real.exp (-t * ((b / a - d / c) ^ 2 / (1 + t * (1 / a + 1 / c)))) / √(1 + t * (1 / a + 1 / c))) := by
  obtain ⟨D, hD⟩ : ∃ D, D = a * c + t * (a + c) := ⟨_, rfl⟩
  have e0 : 1 + t * (1 / a + 1 / c) = D / (a * c) := by rw [hD]; field_simp; /-> ⊢ a * c + t * (c + a) = a * c + t * (a + c) -/ ring
  rw [e0] at ht ⊢
  --> ht : 0 < D / (a * c)
  --> ⊢ … = … * (Real.exp (-t * ((b / a - d / c) ^ 2 / (D / (a * c)))) / √(D / (a * c)))
  have h1 : 0 < D := (div_pos_iff_of_pos_right (by positivity)).1 ht
  have h2 : 0 < c + t := by by_contra h; /-> h : ¬0 < c + t  ⊢ False -/ nlinarith [mul_pos hc hc]
  have e1 (x y : ℝ) : g1 a b x * g1 c d y * Real.exp (-t * (x - y) ^ 2) = g1 (a + t) b x * g1 (c + t) (d + t * x) y := by
    simp only [g1, ← Real.exp_add]; congr 1; /-> ⊢ -a * x ^ 2 + 2 * b * x + (-c * y ^ 2 + 2 * d * y) + -t * (x - y) ^ 2 = -(a + t) * x ^ 2 + 2 * b * x + (-(c + t) * y ^ 2 + 2 * (d + t * x) * y) -/ ring
  have e2 (x : ℝ) : g1 (a + t) b x * (√(Real.pi / (c + t)) * Real.exp ((d + t * x) * (d + t * x) / (c + t))) =
      √(Real.pi / (c + t)) * (Real.exp (d * d / (c + t)) * g1 (D / (c + t)) (b + d * t / (c + t)) x) := by
    rw [mul_left_comm]; simp only [g1, ← Real.exp_add]; congr 2; rw [hD]; field_simp; /-> ⊢ x * (-((a + t) * x) + 2 * b) * (c + t) + (d + t * x) ^ 2 = d ^ 2 + x * (-(x * (a * c + t * (a + c))) + 2 * (b * (c + t) + t * d)) -/ ring
  simp only [e1, integral_const_mul, int_g1 h2, e2, int_g1 (div_pos h1 h2)]
  --> ⊢ √(Real.pi / (c + t)) * (Real.exp (d * d / (c + t)) * (√(Real.pi / (D / (c + t))) * Real.exp ((b + d * t / (c + t)) * (b + d * t / (c + t)) / (D / (c + t))))) = …
  have s : √(Real.pi / (c + t)) * √(Real.pi / (D / (c + t))) = √(Real.pi / a) * √(Real.pi / c) / √(D / (a * c)) := by
    rw [← Real.sqrt_mul (by positivity), ← Real.sqrt_mul (by positivity), ← Real.sqrt_div (by positivity)]
    --> ⊢ √(Real.pi / (c + t) * (Real.pi / (D / (c + t)))) = √(Real.pi / a * (Real.pi / c) / (D / (a * c)))
    congr 1; /-> ⊢ Real.pi / (c + t) * (Real.pi / (D / (c + t))) = Real.pi / a * (Real.pi / c) / (D / (a * c)) -/ field_simp
  have e : Real.exp (d * d / (c + t)) * Real.exp ((b + d * t / (c + t)) * (b + d * t / (c + t)) / (D / (c + t))) =
      Real.exp (b * b / a) * Real.exp (d * d / c) * Real.exp (-t * ((b / a - d / c) ^ 2 / (D / (a * c)))) := by
    simp only [← Real.exp_add]; congr 1; field_simp; rw [hD]; /-> ⊢ c * (d ^ 2 * (a * c + t * (a + c)) + ((c + t) * b + d * t) ^ 2) * a = (c + t) * ((a * c + t * (a + c)) * (c * b ^ 2 + d ^ 2 * a) + -(t * (c * b - d * a) ^ 2)) -/ ring
  linear_combination congrArg₂ (· * ·) s e

def gemf (t t0 t1 t2 d0 d1 d2 : ℝ) : ℝ :=
  Real.exp (-t * (d0 / (1 + t * t0) + d1 / (1 + t * t1) + d2 / (1 + t * t2))) / √((1 + t * t0) * (1 + t * t1) * (1 + t * t2))
def gem (p q : Par) (t : ℝ) : ℝ :=
  gemf t (1 / p 0 + 1 / q 0) (1 / p 1 + 1 / q 1) (1 / p 2 + 1 / q 2)
    ((p 3 / p 0 - q 3 / q 0) ^ 2) ((p 4 / p 1 - q 4 / q 1) ^ 2) ((p 5 / p 2 - q 5 / q 2) ^ 2)

theorem has_gem {β t : ℝ} (hβ : 0 ≤ β) (hp : ∀ d < 3, 2 * β < p d) (hq : ∀ d < 3, 2 * β < q d) (ht : -β ≤ t) :
    HasInt (fun z : Space × Space => gs p z.1 * gs q z.2 * Real.exp (-t * ‖z.1 - z.2‖ ^ 2)) (ov p * ov q * gem p q t) := by
  have P : Pos p := fun d hd => by linarith [hp d hd]
  have Q : Pos q := fun d hd => by linarith [hq d hd]
  have T : ∀ d < 3, 0 < 1 + t * (1 / p d + 1 / q d) := fun d hd => by
    --> d : ℕ;  hd : d < 3  ⊢ 0 < 1 + t * (1 / p d + 1 / q d)
    have a := P d hd; have b := Q d hd
    --> a : 0 < p d;  b : 0 < q d
    have : β * (1 / p d) < 1 / 2 := by field_simp; /-> ⊢ β * 2 < p d -/ linarith [hp d hd]
    have : β * (1 / q d) < 1 / 2 := by field_simp; /-> ⊢ β * 2 < q d -/ linarith [hq d hd]
    have : 0 < 1 / p d + 1 / q d := by positivity
    nlinarith
  have I : Integrable (fun z : Space × Space => gs p z.1 * gs q z.2 * Real.exp (-t * ‖z.1 - z.2‖ ^ 2)) := by
    have P' : Pos (p + iso (-2 * β) 0) := fun d hd => by simp [iso_lt _ _ hd, hp d hd]
    have Q' : Pos (q + iso (-2 * β) 0) := fun d hd => by simp [iso_lt _ _ hd, hq d hd]
    refine ((has_gs P').1.mul_prod (has_gs Q').1).mono' (Continuous.aestronglyMeasurable (by fun_prop)) (ae_of_all _ fun z => ?_)
    --> z : Space × Space  ⊢ ‖…‖ ≤ gs (p + iso (-2 * β) 0) z.1 * gs (q + iso (-2 * β) 0) z.2
    have a := gs_pos p z.1; have b := gs_pos q z.2
    --> a : 0 < gs p z.1;  b : 0 < gs q z.2
    have z0 : pt 0 = 0 := by ext i; /-> i : Fin 3  ⊢ (pt 0).ofLp i = WithLp.ofLp 0 i -/ fin_cases i <;> rfl
    rw [Real.norm_of_nonneg (by positivity), gs_add, gs_add, gs_iso, gs_iso, mul_mul_mul_comm, ← Real.exp_add, z0, sub_zero, sub_zero]
    --> ⊢ … ≤ gs p z.1 * gs q z.2 * Real.exp (-(-2 * β) * ‖z.1‖ ^ 2 + -(-2 * β) * ‖z.2‖ ^ 2)
    gcongr
    --> ⊢ -t * ‖z.1 - z.2‖ ^ 2 ≤ -(-2 * β) * ‖z.1‖ ^ 2 + -(-2 * β) * ‖z.2‖ ^ 2
    have : ‖z.1 - z.2‖ ^ 2 ≤ 2 * ‖z.1‖ ^ 2 + 2 * ‖z.2‖ ^ 2 := by
      nlinarith [norm_sub_le z.1 z.2, norm_nonneg (z.1 - z.2), sq_nonneg (‖z.1‖ - ‖z.2‖)]
    nlinarith [sq_nonneg ‖z.1 - z.2‖]
  refine ⟨I, ?_⟩
  --> ⊢ ∫ (x : Space × Space), … x = ov p * ov q * gem p q t
  rw [Measure.volume_eq_prod, integral_prod _ I]
  --> ⊢ ∫ (x : Space) (y : Space), gs p (x, y).1 * gs q (x, y).2 * Real.exp (-t * ‖(x, y).1 - (x, y).2‖ ^ 2) = ov p * ov q * gem p q t
  have e (x y : Space) : gs p x * gs q y * Real.exp (-t * ‖x - y‖ ^ 2) = Real.exp (p 6) * Real.exp (q 6) *
      ∏ d : Fin 3, (g1 (p d) (p (d + 3)) (x d) * g1 (q d) (q (d + 3)) (y d) * Real.exp (-t * (x d - y d) ^ 2)) := by
    simp only [gs_prod, nsq, mul_add, Real.exp_add, Fin.prod_univ_three]; ring
  have e2 (x : Space) := int_sep fun d y => g1 (p d) (p (d + 3)) (x d) * g1 (q d) (q (d + 3)) y * Real.exp (-t * (x d - y) ^ 2)
  --> e2 : ∀ (x : Space), ∫ (x_1 : Space), ∏ d, g1 (p ↑d) (p (↑d + 3)) (x.ofLp d) * g1 (q ↑d) (q (↑d + 3)) (x_1.ofLp d) * Real.exp (-t * (x.ofLp d - x_1.ofLp d) ^ 2) = ∏ d, ∫ (t_1 : ℝ), g1 (p ↑d) (p (↑d + 3)) (x.ofLp d) * g1 (q ↑d) (q (↑d + 3)) t_1 * Real.exp (-t * (x.ofLp d - t_1) ^ 2)
  simp only [e, integral_const_mul (Real.exp (p 6) * Real.exp (q 6)), e2]
  --> ⊢ Real.exp (p 6) * Real.exp (q 6) * ∫ (a : Space), ∏ x, ∫ (t_1 : ℝ), g1 (p ↑x) (p (↑x + 3)) (a.ofLp x) * g1 (q ↑x) (q (↑x + 3)) t_1 * Real.exp (-t * (a.ofLp x - t_1) ^ 2) = ov p * ov q * gem p q t
  rw [int_sep fun d x => ∫ y, g1 (p d) (p (d + 3)) x * g1 (q d) (q (d + 3)) y * Real.exp (-t * (x - y) ^ 2),
    prod_congr rfl fun (d : Fin 3) _ => gem1 (P d d.2) (Q d d.2) (T d d.2) (p (d + 3)) (q (d + 3)), ov_prod P, ov_prod Q]
  rw [gem, gemf, Real.sqrt_mul' _ (T 2 (by omega)).le, Real.sqrt_mul' _ (T 1 (by omega)).le]
  simp only [Fin.prod_univ_three, mul_add (-t), Real.exp_add, Fin.val_zero, Fin.val_one, Fin.val_two]
  ring

/-! Derivatives -/
def ee (d : Fin 3) : Space := EuclideanSpace.single d 1
def Grad (f : F1) (g : Fin 3 → F1) : Prop := ContDiff ℝ 1 f.ev ∧ ∀ d x, fderiv ℝ f.ev x (ee d) = g d x
section
variable {f f' : F1} {g g' : Fin 3 → F1}
theorem Grad.diff (h : Grad f g) : Differentiable ℝ f.ev := h.1.differentiable one_ne_zero
theorem Grad.add (h : Grad f g) (k : Grad f' g') : Grad (f + f') (fun d => g d + g' d) :=
  ⟨h.1.add k.1, fun d x => by
    --> ⊢ (fderiv ℝ (Fn.ev (f + f')) x) (ee d) = Fn.ev ((fun d => g d + g' d) d) x
    rw [show (f + f').ev = f.ev + f'.ev from rfl, fderiv_add (h.diff x) (k.diff x)]; /-> ⊢ (fderiv ℝ (Fn.ev f) x + fderiv ℝ (Fn.ev f') x) (ee d) = Fn.ev ((fun d => g d + g' d) d) x -/ simp [h.2, k.2]⟩
theorem Grad.smul (h : Grad f g) (c : ℝ) : Grad (c • f) (fun d => c • g d) :=
  ⟨h.1.const_smul c, fun d x => by
    --> ⊢ (fderiv ℝ (Fn.ev (c • f)) x) (ee d) = Fn.ev ((fun d => c • g d) d) x
    rw [show (c • f).ev = c • f.ev from rfl, fderiv_const_smul (h.diff x)]; /-> ⊢ (c • fderiv ℝ (Fn.ev f) x) (ee d) = Fn.ev ((fun d => c • g d) d) x -/ simp [h.2]⟩
theorem Grad.mul (h : Grad f g) (k : Grad f' g') : Grad (f * f') (fun d => f * g' d + f' * g d) :=
  ⟨h.1.mul k.1, fun d x => by
    --> ⊢ (fderiv ℝ (Fn.ev (f * f')) x) (ee d) = Fn.ev ((fun d => f * g' d + f' * g d) d) x
    rw [show (f * f').ev = f.ev * f'.ev from rfl, fderiv_mul (h.diff x) (k.diff x)]; /-> ⊢ (Fn.ev f x • fderiv ℝ (Fn.ev f') x + Fn.ev f' x • fderiv ℝ (Fn.ev f) x) (ee d) = … -/ simp [h.2, k.2]⟩
theorem Grad.zero : Grad 0 (fun _ => 0) := ⟨contDiff_const (c := (0 : ℝ)), fun d x => by
  --> ⊢ (fderiv ℝ (Fn.ev 0) x) (ee d) = Fn.ev ((fun x => 0) d) x
  rw [show (0 : F1).ev = fun _ => 0 from rfl]; /-> ⊢ (fderiv ℝ (fun x => 0) x) (ee d) = (fun x => 0) x -/ simp⟩
end

theorem coord_gs (h : Pos p) (d : Fin 3) : ∃ f : F1, ∀ x, f x = x d * gs p x := by
  let s (c : ℝ) : Par := fun k => if k = d + 3 then c / 2 else 0
  have P (c : ℝ) : Pos (p + s c) := fun k hk => by simpa [s, show k ≠ d + 3 by omega] using h k hk
  have e (c : ℝ) (x : Space) : gs (s c) x = Real.exp (c * x d) := by
    unfold gs; congr 1; /-> ⊢ -s c 0 * x.ofLp 0 ^ 2 + 2 * s c 3 * x.ofLp 0 + (-s c 1 * x.ofLp 1 ^ 2 + 2 * s c 4 * x.ofLp 1) + (-s c 2 * x.ofLp 2 ^ 2 + 2 * s c 5 * x.ofLp 2) + s c 6 = c * x.ofLp d -/ fin_cases d <;> simp [s, -mul_eq_mul_right_iff] <;> ring
  have b (x : Space) : |x d * gs p x| ≤ (gN (p + s 1) + gN (p + s (-1))) x := by
    rw [Fn.add_ev, gN_ev (P _), gN_ev (P _), gs_add, gs_add, e, e, ← mul_add, abs_mul, abs_of_pos (gs_pos _ _), mul_comm]
    --> ⊢ gs p x * |x.ofLp d| ≤ gs p x * (Real.exp (1 * x.ofLp d) + Real.exp (-1 * x.ofLp d))
    refine mul_le_mul_of_nonneg_left (abs_le.2 ⟨?_, ?_⟩) (gs_pos _ _).le <;>
      linarith [Real.add_one_le_exp (1 * x d), Real.add_one_le_exp (-1 * x d), Real.exp_pos (1 * x d), Real.exp_pos (-1 * x d)]
  have c : Continuous fun x : Space => x d * gs p x := by fun_prop
  obtain ⟨C, hC⟩ := (gN (p + s 1) + gN (p + s (-1))).bd.2
  --> C : ℝ;  hC : ∀ (x : Space), |Fn.ev (gN (p + s 1) + gN (p + s (-1))) x| ≤ C
  exact ⟨Fn.mk _ ⟨c.measurable, C, fun x => (b x).trans ((le_abs_self _).trans (hC x))⟩
    ((Fn.int _).mono' c.aestronglyMeasurable (ae_of_all _ b)), fun _ => rfl⟩

theorem coord_der (d : Fin 3) (x : Space) : HasFDerivAt (fun x : Space => x d) (EuclideanSpace.proj d : Space →L[ℝ] ℝ) x :=
  (EuclideanSpace.proj d : Space →L[ℝ] ℝ).hasFDerivAt
theorem gs_der (p : Par) (d : Fin 3) (x : Space) : fderiv ℝ (gs p) x (ee d) = 2 * (p (d + 3) - p d * x d) * gs p x := by
  have q (k : Fin 3) (a b : ℝ) := (((coord_der k x).pow 2).const_mul (-a)).add ((coord_der k x).const_mul (2 * b))
  --> q : ∀ (k : Fin 3) (a b : ℝ), HasFDerivAt ((fun y => -a * y.ofLp k ^ 2) + fun y => 2 * b * y.ofLp k) (-a • (2 • x.ofLp k ^ (2 - 1)) • EuclideanSpace.proj k + (2 * b) • EuclideanSpace.proj k) x
  have : HasFDerivAt (gs p) _ x := ((((q 0 (p 0) (p 3)).add (q 1 (p 1) (p 4))).add (q 2 (p 2) (p 5))).add_const (p 6)).exp
  rw [this.fderiv]
  fin_cases d <;> simp [ee, gs] <;> ring

theorem ex_dN (p : Par) (d : Fin 3) : ∃ f : F1, Pos p → ∀ x, f x = 2 * (p (d + 3) - p d * x d) * gs p x := by
  by_cases h : Pos p
  --> h : Pos p
  · obtain ⟨f, hf⟩ := coord_gs h d
    --> f : F1;  hf : ∀ (x : Space), Fn.ev f x = x.ofLp d * gs p x
    exact ⟨(2 * p (d + 3)) • gN p - (2 * p d) • f, fun _ x => by simp [hf, gN_ev h]; /-> x : Space  ⊢ 2 * p (↑d + 3) * gs p x - 2 * p ↑d * (x.ofLp d * gs p x) = 2 * (p (↑d + 3) - p ↑d * x.ofLp d) * gs p x -/ ring⟩
  --> h : ¬Pos p
  · exact ⟨0, fun k => (h k).elim⟩
def dN (p : Par) (d : Fin 3) : F1 := (ex_dN p d).choose
theorem dN_ev (h : Pos p) (d : Fin 3) (x : Space) : dN p d x = 2 * (p (d + 3) - p d * x d) * gs p x :=
  (ex_dN p d).choose_spec h x
theorem grad_gN (h : Pos p) : Grad (gN p) (dN p) := by
  have : (gN p).ev = gs p := funext (gN_ev h)
  rw [Grad, this]
  --> ⊢ ContDiff ℝ 1 (gs p) ∧ ∀ (d : Fin 3) (x : Space), (fderiv ℝ (gs p) x) (ee d) = Fn.ev (dN p d) x
  exact ⟨gs_smooth p, fun d x => by rw [gs_der, dN_ev h]⟩

theorem has_der {f : Space → ℝ} {g : Space → ℝ} (d : Fin 3) (hd : Differentiable ℝ f) (hf : Integrable f) (hg : Integrable g)
    (e : ∀ x, fderiv ℝ f x (ee d) = g x) : HasInt g 0 := by
  refine ⟨hg, ?_⟩
  --> ⊢ ∫ (x : Space), g x = 0
  have := integral_mul_fderiv_eq_neg_fderiv_mul_of_integrable (μ := volume) (f := fun _ : Space => (1 : ℝ)) (g := f) (v := ee d)
    (by simp) (by simpa [e] using hg) (by simpa using hf) (fun _ _ => differentiableAt_const _) (fun x _ => hd x)
  --> this : ∫ (x : Space), 1 * (fderiv ℝ f x) (ee d) = -∫ (x : Space), (fderiv ℝ (fun x => 1) x) (ee d) * f x
  simpa [e] using this

def kin1 (a b c d : ℝ) : ℝ := 2 * a * c / (a + c) - 4 * ((b * c - a * d) / (a + c)) ^ 2
theorem dN_inner (h : Pos p) (k : Pos q) (d : Fin 3) :
    ⟪dN p d, dN q d⟫ = kin1 (p d) (p (d + 3)) (q d) (q (d + 3)) * ov (p + q) := by
  have P := h.add k
  --> P : Pos (p + q)
  have A : p d + q d ≠ 0 := (P d d.2).ne'
  have a := (h d d.2).ne'; have c := (k d d.2).ne'
  --> a : p ↑d ≠ 0;  c : q ↑d ≠ 0
  have m0 := has_gs P
  --> m0 : HasInt (gs (p + q)) (ov (p + q))
  have m1 := has_der d (grad_gN P).diff (Fn.int _) (Fn.int (dN (p + q) d)) ((grad_gN P).2 d)
  --> m1 : HasInt (Fn.ev (dN (p + q) d)) 0
  obtain ⟨f, hf⟩ := coord_gs P d
  --> f : F1;  hf : ∀ (x : Space), Fn.ev f x = x.ofLp d * gs (p + q) x
  have df := (gs_smooth (p + q) (n := 1)).differentiable one_ne_zero
  --> df : Differentiable ℝ (gs (p + q))
  let w : F1 := gN (p + q) + (2 * (p (d + 3) + q (d + 3))) • f - ((p d + q d) / (2 * p d * q d)) •
    (dN p d * dN q d - (4 * p (d + 3) * q (d + 3)) • gN (p + q) + (4 * (p d * q (d + 3) + q d * p (d + 3))) • f)
  have hw (x : Space) : w x = (1 + 2 * x d * (p (d + 3) + q (d + 3) - (p d + q d) * x d)) * gs (p + q) x := by
    simp [w, hf, gN_ev P, dN_ev h, dN_ev k, gs_add]; field_simp; /-> ⊢ gs p x * gs q x * (2 * (1 + 2 * (p (↑d + 3) + q (↑d + 3)) * x.ofLp d) * p ↑d * q ↑d - (p ↑d + q ↑d) * (2 ^ 2 * (p (↑d + 3) - x.ofLp d * p ↑d) * (q (↑d + 3) - x.ofLp d * q ↑d) - p (↑d + 3) * q (↑d + 3) * 4 + x.ofLp d * 4 * (q (↑d + 3) * p ↑d + p (↑d + 3) * q ↑d))) = gs p x * gs q x * 2 * p ↑d * q ↑d * (1 + 2 * x.ofLp d * (p (↑d + 3) + q (↑d + 3) - x.ofLp d * (p ↑d + q ↑d))) -/ ring
  have m2 := has_der (f := fun x => x d * gs (p + q) x) d (fun x => (coord_der d x).differentiableAt.mul (df x))
    (by simpa only [← hf] using f.int) w.int (fun x => by
      --> x : Space  ⊢ (fderiv ℝ (fun x => x.ofLp d * gs (p + q) x) x) (ee d) = Fn.ev w x
      rw [fderiv_fun_mul (coord_der d x).differentiableAt (df x), (coord_der d x).fderiv, hw]
      --> ⊢ (x.ofLp d • fderiv ℝ (gs (p + q)) x + gs (p + q) x • EuclideanSpace.proj d) (ee d) = (1 + 2 * x.ofLp d * (p (↑d + 3) + q (↑d + 3) - (p ↑d + q ↑d) * x.ofLp d)) * gs (p + q) x
      simp only [ContinuousLinearMap.add_apply, ContinuousLinearMap.smul_apply, gs_der]
      --> ⊢ x.ofLp d • (2 * ((p + q) (↑d + 3) - (p + q) ↑d * x.ofLp d) * gs (p + q) x) + gs (p + q) x • (EuclideanSpace.proj d) (ee d) = …
      simp [ee]; /-> ⊢ x.ofLp d * (2 * … * gs (p + q) x) + gs (p + q) x = (1 + 2 * x.ofLp d * (p (↑d + 3) + q (↑d + 3) - (p ↑d + q ↑d) * x.ofLp d)) * gs (p + q) x -/ ring)
  --> m2 : HasInt (Fn.ev w) 0
  have := (Fn.has (dN p d) (dN q d)).eq (((m0.mul (kin1 (p d) (p (d + 3)) (q d) (q (d + 3)))).add
    (m1.mul (2 * (p d ^ 2 * q (d + 3) + q d ^ 2 * p (d + 3)) / (p d + q d) ^ 2))).add (m2.mul (-2 * p d * q d / (p d + q d))))
    (fun x => by simp only [hw, dN_ev h, dN_ev k, dN_ev P, gs_add, kin1, Pi.add_apply]; field_simp; /-> x : Space  ⊢ (long) -/ ring)
  --> this : ⟪dN p d, dN q d⟫ = kin1 (p ↑d) (p (↑d + 3)) (q ↑d) (q (↑d + 3)) * ov (p + q) + 2 * (p ↑d ^ 2 * q (↑d + 3) + q ↑d ^ 2 * p (↑d + 3)) / (p ↑d + q ↑d) ^ 2 * 0 + -2 * p ↑d * q ↑d / (p ↑d + q ↑d) * 0
  simpa using this

end Sol
end

open MeasureTheory Finset
open scoped RealInnerProductSpace
noncomputable section
namespace Sol
open Function (update)

abbrev Cfg (n : ℕ) := Fin n → Space
section
variable {n : ℕ}

def exch (i : Fin n) : Cfg n × Space ≃ᵐ Cfg n × Space :=
  MeasurableEquiv.ofInvolutive (fun z => (update z.1 i z.2, z.1 i)) (fun z => by simp)
    (measurable_update'.prodMk ((measurable_pi_apply i).comp measurable_fst))

theorem exch_mp (i : Fin n) : MeasurePreserving (exch i) := by
  obtain _ | m := n
  --> i : Fin 0
  · exact i.elim0
  --> m : ℕ;  i : Fin (m + 1)
  have h1 := volume_preserving_piFinSuccAbove (fun _ : Fin (m + 1) => Space) i
  --> h1 : MeasurePreserving (⇑(MeasurableEquiv.piFinSuccAbove (fun x => Space) i)) volume volume
  have a := volume_preserving_prodAssoc (α₁ := Space) (β₁ := Cfg m) (γ₁ := Space)
  --> a : MeasurePreserving (⇑MeasurableEquiv.prodAssoc) volume volume
  have s1 := Measure.measurePreserving_swap (μ := (volume : Measure Space)) (ν := (volume : Measure (Cfg m × Space)))
  --> s1 : MeasurePreserving Prod.swap (volume.prod volume) (volume.prod volume)
  have s2 := Measure.measurePreserving_swap (μ := (volume : Measure (Cfg m))) (ν := (volume : Measure Space))
  --> s2 : MeasurePreserving Prod.swap (volume.prod volume) (volume.prod volume)
  have I := MeasurePreserving.id (volume : Measure Space)
  --> I : MeasurePreserving id volume volume
  have := ((h1.symm.comp s2).prod I).comp (s1.comp (a.comp (h1.prod I)))
  --> this : MeasurePreserving (Prod.map (⇑(MeasurableEquiv.piFinSuccAbove (fun x => Space) i).symm ∘ Prod.swap) id ∘ Prod.swap ∘ ⇑MeasurableEquiv.prodAssoc ∘ Prod.map (⇑(MeasurableEquiv.piFinSuccAbove (fun x => Space) i)) id) (volume.prod volume) (volume.prod volume)
  have e : ⇑(exch i) = Prod.map ((MeasurableEquiv.piFinSuccAbove (fun _ => Space) i).symm ∘ Prod.swap) id ∘
      Prod.swap ∘ MeasurableEquiv.prodAssoc ∘ Prod.map (MeasurableEquiv.piFinSuccAbove (fun _ => Space) i) id := by
    funext z
    --> z : Cfg (m + 1) × Space  ⊢ (exch i) z = (… ∘ …) z
    show (update z.1 i z.2, z.1 i) = (i.insertNth z.2 (i.removeNth z.1), z.1 i)
    rw [Fin.insertNth_removeNth]
  --> e : ⇑(exch i) = Prod.map (⇑(MeasurableEquiv.piFinSuccAbove (fun x => Space) i).symm ∘ Prod.swap) id ∘ Prod.swap ∘ ⇑MeasurableEquiv.prodAssoc ∘ Prod.map (⇑(MeasurableEquiv.piFinSuccAbove (fun x => Space) i)) id
  rw [e]; /-> ⊢ MeasurePreserving (Prod.map (⇑(MeasurableEquiv.piFinSuccAbove (fun x => Space) i).symm ∘ Prod.swap) id ∘ Prod.swap ∘ ⇑MeasurableEquiv.prodAssoc ∘ Prod.map (⇑(MeasurableEquiv.piFinSuccAbove (fun x => Space) i)) id) volume volume -/ exact this

theorem exch_int (i : Fin n) {F : Cfg n → Space → ℝ} (h : Integrable (fun z : Cfg n × Space => F z.1 z.2)) :
    Integrable (fun z : Cfg n × Space => F (update z.1 i z.2) (z.1 i)) :=
  ((exch_mp i).integrable_comp_emb (exch i).measurableEmbedding).2 h

theorem slot_has (i : Fin n) {F : Cfg n → ℝ} {w : Space → ℝ} {u v : ℝ} (hF : HasInt F u) (hw : HasInt w v) :
    HasInt (fun x : Cfg n => w (x i) * ∫ y, F (update x i y)) (u * v) := by
  have h := exch_int i (F := fun x y => F x * w y) (hF.1.mul_prod hw.1)
  --> h : Integrable (fun z => F (update z.1 i z.2) * w (z.1 i)) volume
  have e := (exch_mp i).integral_comp' (fun z => F z.1 * w z.2)
  --> e : ∫ (x : Cfg n × Space), F ((exch i) x).1 * w ((exch i) x).2 ∂volume = ∫ (y : Cfg n × Space), F y.1 * w y.2 ∂volume
  refine HasInt.congr ⟨h.integral_prod_left, (integral_prod _ h).symm.trans e⟩ (fun x => ?_) ?_
  --> x : Cfg n
  --> ⊢ ∫ (y : Space), F (update (x, y).1 i (x, y).2) * w ((x, y).1 i) = w (x i) * ∫ (y : Space), F (update x i y)
  · simp only [integral_mul_const]; /-> ⊢ (∫ (a : Space), F (update x i a)) * w (x i) = w (x i) * ∫ (a : Space), F (update x i a) -/ ring
  --> ⊢ ∫ (y : Cfg n × Space), F y.1 * w y.2 ∂volume = u * v
  · rw [Measure.volume_eq_prod, integral_prod_mul, hF.2, hw.2]

theorem slot_repl (i : Fin n) {F : Cfg n → Space → ℝ} {w : Space → ℝ} (hw : HasInt w 1)
    (hF : Integrable fun x => F x (x i)) (ind : ∀ x y, F (update x i y) = F x) :
    HasInt (fun x : Cfg n => w (x i) * ∫ y, F x y) (∫ x, F x (x i)) :=
  (slot_has i (.of hF) hw).congr (fun x => by simp [ind]) (mul_one _)

theorem slot_pair {i j : Fin n} (ij : i ≠ j) {W : Space → Space → ℝ} {R : Cfg n → ℝ} {w : Space → ℝ} {v r : ℝ} (hw : HasInt w 1)
    (hW : HasInt (fun z : Space × Space => W z.1 z.2) v)
    (hi : ∀ x y, R (update x i y) = R x) (hj : ∀ x y, R (update x j y) = R x)
    (hF : Integrable fun x : Cfg n => W (x i) (x j) * R x) (hR : HasInt (fun x : Cfg n => w (x i) * w (x j) * R x) r) :
    HasInt (fun x : Cfg n => W (x i) (x j) * R x) (v * r) := by
  refine ⟨hF, ?_⟩
  --> ⊢ ∫ (x : Cfg n), (fun x => W (x i) (x j) * R x) x = v * r
  have h1 := slot_repl j (F := fun x y => W (x i) y * R x) hw hF (fun x y => by simp [ij, hj])
  --> h1 : HasInt (fun x => w (x j) * ∫ (y : Space), W (x i) y * R x) (∫ (x : Cfg n), W (x i) (x j) * R x)
  have h2 := slot_repl i (F := fun x y' => w (x j) * ∫ y, W y' y * R x) hw h1.1 (fun x y => by simp [ij.symm, hi])
  --> h2 : HasInt (fun x => w (x i) * ∫ (y : Space), w (x j) * ∫ (y_1 : Space), W y y_1 * R x) (∫ (x : Cfg n), w (x j) * ∫ (y : Space), W (x i) y * R x)
  rw [← h1.2]
  --> ⊢ ∫ (x : Cfg n), (fun x => w (x j) * ∫ (y : Space), W (x i) y * R x) x = v * r
  refine h2.eq (hR.mul v) fun x => ?_
  --> x : Cfg n
  --> ⊢ w (x i) * ∫ (y : Space), w (x j) * ∫ (y_1 : Space), W y y_1 * R x = v * (w (x i) * w (x j) * R x)
  simp only [integral_const_mul, integral_mul_const]
  --> ⊢ w (x i) * (w (x j) * ((∫ (a : Space) (a_1 : Space), W a a_1) * R x)) = v * (w (x i) * w (x j) * R x)
  rw [← hW.2, Measure.volume_eq_prod, integral_prod _ hW.1]; /-> ⊢ … = (∫ (x : Space) (y : Space), W (x, y).1 (x, y).2) * (w (x i) * w (x j) * R x) -/ ring

theorem slice_int (i : Fin n) (g : F1) (Φ : Fn (Cfg n)) (x : Cfg n) : Integrable fun y => g y * Φ (update x i y) := by
  simpa [mul_comm] using (Φ.bd.comp (measurable_update x (a := i))).int_mul g.int

def ann (i : Fin n) (g : F1) (Φ : Fn (Cfg n)) (x : Cfg n) : ℝ := ∫ y, g y * Φ (update x i y)
@[simp] theorem ann_upd (i : Fin n) (g : F1) (Φ : Fn (Cfg n)) (x y) : ann i g Φ (update x i y) = ann i g Φ x := by simp [ann]
theorem ann_bd (i : Fin n) (g : F1) (Φ : Fn (Cfg n)) : Bd (ann i g Φ) := by
  obtain ⟨m, C, h⟩ := Φ.bd
  --> m : Measurable Φ.ev;  C : ℝ;  h : ∀ (x : Cfg n), |Φ.ev x| ≤ C
  refine ⟨(StronglyMeasurable.integral_prod_right' (f := fun z : Cfg n × Space => g z.2 * Φ (update z.1 i z.2))
    ((g.bd.1.comp measurable_snd).mul (m.comp measurable_update')).stronglyMeasurable).measurable, ∫ y, |g y| * C, fun x => ?_⟩
  --> x : Cfg n  ⊢ |ann i g Φ x| ≤ ∫ (y : Space), |Fn.ev g y| * C
  exact norm_integral_le_of_norm_le (f := fun y => g y * Φ (update x i y)) (g.int.abs.mul_const C) (ae_of_all _ fun y => by
    --> y : Space  ⊢ ‖Fn.ev g y * Φ.ev (update x i y)‖ ≤ |Fn.ev g y| * C
    rw [Real.norm_eq_abs, abs_mul]; gcongr; /-> ⊢ |Φ.ev (update x i y)| ≤ C -/ exact h _)
def Fn.bmul {α : Type} [MeasureSpace α] {f : α → ℝ} (h : Bd f) (Φ : Fn α) : Fn α := Fn.mk _ (h.mul Φ.bd) (h.int_mul Φ.int)
@[simp] theorem Fn.bmul_ev {α : Type} [MeasureSpace α] {f : α → ℝ} (h : Bd f) (Φ : Fn α) (x) : Fn.bmul h Φ x = f x * Φ x := rfl
theorem Bd.at {f : Space → ℝ} (h : Bd f) (i : Fin n) : Bd fun x : Cfg n => f (x i) := h.comp (measurable_pi_apply i)

def E0 (i : Fin n) (f g : F1) (Φ : Fn (Cfg n)) : Fn (Cfg n) :=
  Fn.mk (fun x => f (x i) * ann i g Φ x) ((f.bd.at i).mul (ann_bd i g Φ))
    (by simpa [ann] using (slot_has i (.of (Fn.bmul (g.bd.at i) Φ).int) (.of f.int)).1)

def E (i : Fin n) (f g : F1) : Fn (Cfg n) →ₗ[ℝ] Fn (Cfg n) where
  toFun := E0 i f g
  map_add' Φ Ψ := by ext x; /-> x : Cfg n  ⊢ (E0 i f g (Φ + Ψ)).ev x = (E0 i f g Φ + E0 i f g Ψ).ev x -/ simp [E0, ann, mul_add, integral_add (slice_int ..) (slice_int ..)]
  map_smul' c Φ := by ext x; /-> x : Cfg n  ⊢ (E0 i f g (c • Φ)).ev x = ((RingHom.id ℝ) c • E0 i f g Φ).ev x -/ simp [E0, ann, mul_left_comm _ c, integral_const_mul]
variable (i j : Fin n) (f g f' g' : F1) (Φ Ψ : Fn (Cfg n))
theorem E_ev (x) : E i f g Φ x = f (x i) * ann i g Φ x := rfl
theorem E_add1 : E i (f + f') g Φ = E i f g Φ + E i f' g Φ := by ext x; /-> x : Cfg n  ⊢ ((E i (f + f') g) Φ).ev x = ((E i f g) Φ + (E i f' g) Φ).ev x -/ simp [E_ev, add_mul]
theorem E_smul1 (c : ℝ) : E i (c • f) g Φ = c • E i f g Φ := by ext x; /-> x : Cfg n  ⊢ ((E i (c • f) g) Φ).ev x = (c • (E i f g) Φ).ev x -/ simp [E_ev, mul_assoc]
theorem E_E : E i f g (E i f' g' Φ) = ⟪g, f'⟫ • E i f g' Φ := by
  ext x; rw [E_ev, ann]; simp only [E_ev, Fn.smul_ev, ann_upd, Function.update_self, ← mul_assoc, integral_mul_const, Fn.inner_eq]; /-> x : Cfg n  ⊢ (Fn.ev f (x i) * ∫ (a : Space), Fn.ev g a * Fn.ev f' a) * ann i g' Φ x = (∫ (x : Space), Fn.ev g x * Fn.ev f' x) * Fn.ev f (x i) * ann i g' Φ x -/ ring

theorem ex_unit : ∃ e : F1, ⟪e, e⟫ = 1 := by
  have P := iso_pos one_pos 0
  --> P : Pos (iso 1 0)
  have := ov_pos (P.add P)
  --> this : 0 < ov (iso 1 0 + iso 1 0)
  refine ⟨(√(ov (iso 1 0 + iso 1 0)))⁻¹ • gN (iso 1 0), ?_⟩
  --> ⊢ ⟪(√(ov (iso 1 0 + iso 1 0)))⁻¹ • gN (iso 1 0), (√(ov (iso 1 0 + iso 1 0)))⁻¹ • gN (iso 1 0)⟫ = 1
  rw [real_inner_smul_left, real_inner_smul_right, gN_inner P P]; field_simp; /-> ⊢ ov (iso 1 0 + iso 1 0) = √(ov (iso 1 0 + iso 1 0)) ^ 2 -/ rw [Real.sq_sqrt this.le]
def un : F1 := ex_unit.choose
theorem un_un : ⟪un, un⟫ = 1 := ex_unit.choose_spec
theorem un_has : HasInt (fun x => un x * un x) 1 := un_un ▸ Fn.has un un

theorem E_has : HasInt (fun x : Cfg n => un (x i) * un (x i) * (ann i f Φ x * ann i g Ψ x)) ⟪Φ, E i f g Ψ⟫ :=
  (slot_has i (Fn.has Φ (E i f g Ψ)) un_has).congr (fun x => by
    --> ⊢ Fn.ev un (x i) * Fn.ev un (x i) * ∫ (y : Space), Φ.ev (update x i y) * ((E i f g) Ψ).ev (update x i y) = Fn.ev un (x i) * Fn.ev un (x i) * (ann i f Φ x * ann i g Ψ x)
    simp only [E_ev, ann_upd, Function.update_self]; rw [ann.eq_1 i f, ← integral_mul_const]
    --> ⊢ Fn.ev un (x i) * Fn.ev un (x i) * ∫ (y : Space), Φ.ev (update x i y) * (Fn.ev f y * ann i g Ψ x) = Fn.ev un (x i) * Fn.ev un (x i) * ∫ (a : Space), Fn.ev f a * Φ.ev (update x i a) * ann i g Ψ x
    congr 2; funext y; ring) (mul_one _)
theorem E_adj : ⟪E i f g Φ, Ψ⟫ = ⟪Φ, E i g f Ψ⟫ := by
  rw [real_inner_comm]; /-> ⊢ ⟪Ψ, (E i f g) Φ⟫ = ⟪Φ, (E i g f) Ψ⟫ -/ exact (E_has ..).eq (E_has ..) fun x => by ring
variable {i j} in
theorem E_comm (h : i ≠ j) : E i f g (E j f' g' Φ) = E j f' g' (E i f g Φ) := by
  ext x
  --> x : Cfg n  ⊢ ((E i f g) ((E j f' g') Φ)).ev x = ((E j f' g') ((E i f g) Φ)).ev x
  have I : Integrable (Function.uncurry fun y z => Φ (update (update x i y) j z) * (g y * g' z)) (volume.prod volume) :=
    (Φ.bd.comp (measurable_update'.comp (((measurable_update x).comp measurable_fst).prodMk measurable_snd))).int_mul (g.int.mul_prod g'.int)
  have := congrArg (f (x i) * f' (x j) * ·) (integral_integral_swap I)
  --> this : Fn.ev f (x i) * Fn.ev f' (x j) * ∫ (x_1 : Space) (y : Space), Φ.ev (update (update x i x_1) j y) * (Fn.ev g x_1 * Fn.ev g' y) = Fn.ev f (x i) * Fn.ev f' (x j) * ∫ (y : Space) (x_1 : Space), Φ.ev (update (update x i x_1) j y) * (Fn.ev g x_1 * Fn.ev g' y)
  simp only [E_ev, ann, Function.update_of_ne h, Function.update_of_ne h.symm, ← integral_const_mul, Function.update_comm h.symm] at this ⊢
  --> this : ∫ (a : Space) (a_1 : Space), Fn.ev f (x i) * Fn.ev f' (x j) * (Φ.ev (update (update x i a) j a_1) * (Fn.ev g a * Fn.ev g' a_1)) = ∫ (a : Space) (a_1 : Space), Fn.ev f (x i) * Fn.ev f' (x j) * (Φ.ev (update (update x i a_1) j a) * (Fn.ev g a_1 * Fn.ev g' a))
  --> ⊢ ∫ (a : Space) (a_1 : Space), Fn.ev f (x i) * (Fn.ev g a * (Fn.ev f' (x j) * (Fn.ev g' a_1 * Φ.ev (update (update x i a) j a_1)))) = ∫ (a : Space) (a_1 : Space), Fn.ev f' (x j) * (Fn.ev g' a * (Fn.ev f (x i) * (Fn.ev g a_1 * Φ.ev (update (update x i a_1) j a))))
  convert this using 5 <;> ring

theorem perm_mp (σ : Equiv.Perm (Fin n)) : ∃ e : Cfg n ≃ᵐ Cfg n, MeasurePreserving e ∧ ∀ x, e x = x ∘ σ :=
  ⟨(MeasurableEquiv.piCongrLeft (fun _ => Space) σ).symm, (volume_measurePreserving_piCongrLeft _ σ).symm, fun _ => rfl⟩
theorem HasInt.perm {F : Cfg n → ℝ} {v : ℝ} (h : HasInt F v) (σ : Equiv.Perm (Fin n)) : HasInt (fun x : Cfg n => F (x ∘ σ)) v := by
  obtain ⟨e, m, he⟩ := perm_mp σ
  simp only [← he]
  exact ⟨(m.integrable_comp_emb e.measurableEmbedding).2 h.1, (m.integral_comp' F).trans h.2⟩
def U : Fn (Cfg n) →ₗ[ℝ] Fn (Cfg n) where
  toFun Φ := Fn.mk (fun x => Φ (x ∘ Equiv.swap i j)) (Φ.bd.comp (measurable_pi_lambda _ fun _ => measurable_pi_apply _)) ((HasInt.of Φ.int).perm _).1
  map_add' _ _ := rfl
  map_smul' _ _ := rfl
theorem U_ev (x) : U i j Φ x = Φ (x ∘ Equiv.swap i j) := rfl
theorem U_comm : U i j Φ = U j i Φ := by ext x; /-> x : Cfg n  ⊢ ((U i j) Φ).ev x = ((U j i) Φ).ev x -/ simp [U_ev, Equiv.swap_comm]
theorem U_U : U i j (U i j Φ) = Φ := by ext x; /-> x : Cfg n  ⊢ ((U i j) ((U i j) Φ)).ev x = Φ.ev x -/ simp [U_ev, Function.comp_def]
theorem U_adj : ⟪U i j Φ, Ψ⟫ = ⟪Φ, U i j Ψ⟫ :=
  ((Fn.has _ _).perm (Equiv.swap i j)).eq (Fn.has _ _) fun x => by simp [U_ev, Function.comp_def]
theorem U_conj (k l : Fin n) : U i j (U k l Φ) = U (Equiv.swap i j k) (Equiv.swap i j l) (U i j Φ) := by
  ext x; /-> x : Cfg n  ⊢ ((U i j) ((U k l) Φ)).ev x = ((U ((Equiv.swap i j) k) ((Equiv.swap i j) l)) ((U i j) Φ)).ev x -/ simp [U_ev, Function.comp_def, Equiv.swap_apply_apply]
theorem U_E (k : Fin n) : U i j (E k f g Φ) = E (Equiv.swap i j k) f g (U i j Φ) := by
  ext x; /-> x : Cfg n  ⊢ ((U i j) ((E k f g) Φ)).ev x = ((E ((Equiv.swap i j) k) f g) ((U i j) Φ)).ev x -/ simp [U_ev, E_ev, ann, Function.update_comp_equiv]

def Anti (S : Finset (Fin n)) (Φ : Fn (Cfg n)) : Prop := ∀ i ∈ S, ∀ j ∈ S, i ≠ j → U i j Φ = -Φ
def JM (p : Fin n) (S : Finset (Fin n)) (Φ : Fn (Cfg n)) : Fn (Cfg n) := Φ - ∑ j ∈ S, U p j Φ
def ES (S : Finset (Fin n)) (f g : F1) (Φ : Fn (Cfg n)) : Fn (Cfg n) := ∑ j ∈ S, E j f g Φ
variable {S T : Finset (Fin n)} {p : Fin n}

variable {i j} in
theorem sum_swap {M : Type} [AddCommMonoid M] (h : i ∈ S ↔ j ∈ S) (F : Fin n → M) : ∑ k ∈ S, F (Equiv.swap i j k) = ∑ k ∈ S, F k :=
  sum_equiv (Equiv.swap i j) (fun k => by rw [Equiv.swap_apply_def]; split_ifs <;> simp_all) fun _ _ => rfl
variable {i j} in
theorem U_ES (h : i ∈ S ↔ j ∈ S) : U i j (ES S f g Φ) = ES S f g (U i j Φ) := by
  simp only [ES, map_sum, U_E]; /-> ⊢ ∑ x ∈ S, (E ((Equiv.swap i j) x) f g) ((U i j) Φ) = ∑ j_1 ∈ S, (E j_1 f g) ((U i j) Φ) -/ exact sum_swap h fun k => E k f g (U i j Φ)

variable {Φ} in
theorem JM_anti (h : Anti S Φ) (hp : p ∉ S) : Anti (insert p S) (JM p S Φ) := by
  have ne {j} (hj : j ∈ S) : p ≠ j := fun e => hp (e ▸ hj)
  have a (j) (hj : j ∈ S) : U p j (JM p S Φ) = -JM p S Φ := by
    rw [JM, ← add_sum_erase _ _ hj, map_sub, map_add, U_U, map_sum, sum_congr rfl (g := fun k => -U p k Φ), sum_neg_distrib]
    --> ⊢ (U p j) Φ - (Φ + -∑ x ∈ S.erase j, (U p x) Φ) = -(Φ - ((U p j) Φ + ∑ x ∈ S.erase j, (U p x) Φ))
    · abel
    --> ⊢ ∀ x ∈ S.erase j, (U p j) ((U p x) Φ) = -(U p x) Φ
    intro k hk
    --> k : Fin n;  hk : k ∈ S.erase j  ⊢ (U p j) ((U p k) Φ) = -(U p k) Φ
    obtain ⟨kj, hk⟩ := mem_erase.1 hk
    --> kj : k ≠ j;  hk : k ∈ S
    have := U_conj p k Φ k j
    --> this : (U p k) ((U k j) Φ) = (U ((Equiv.swap p k) k) ((Equiv.swap p k) j)) ((U p k) Φ)
    rw [h k hk j hj kj, Equiv.swap_apply_right, Equiv.swap_apply_of_ne_of_ne (ne hj).symm kj.symm, map_neg] at this
    --> this : -(U p k) Φ = (U p j) ((U p k) Φ)
    exact this.symm
  intro i hi j hj ij
  --> i : Fin n;  hi : i ∈ insert p S;  j : Fin n;  hj : j ∈ insert p S;  ij : i ≠ j
  --> ⊢ (U i j) (JM p S Φ) = -JM p S Φ
  rw [mem_insert] at hi hj
  --> hi : i = p ∨ i ∈ S;  hj : j = p ∨ j ∈ S
  rcases hi with hi | hi <;> rcases hj with hj | hj
  --> hi : i = p;  hj : j = p
  · exact (ij (hi.trans hj.symm)).elim
  --> hi : i = p;  hj : j ∈ S
  · rw [hi]; /-> ⊢ (U p j) (JM p S Φ) = -JM p S Φ -/ exact a j hj
  --> hi : i ∈ S;  hj : j = p
  · rw [U_comm, hj]; /-> ⊢ (U p i) (JM p S Φ) = -JM p S Φ -/ exact a i hi
  --> hi : i ∈ S;  hj : j ∈ S
  · simp only [JM, map_sub, map_sum, U_conj i j Φ, h i hi j hj ij, Equiv.swap_apply_of_ne_of_ne (ne hi) (ne hj), map_neg, sum_neg_distrib]
    --> ⊢ -Φ - -∑ x ∈ S, (U p ((Equiv.swap i j) x)) Φ = -(Φ - ∑ j ∈ S, (U p j) Φ)
    rw [sum_swap (iff_of_true hi hj) fun k => U p k Φ]; /-> ⊢ -Φ - -∑ k ∈ S, (U p k) Φ = -(Φ - ∑ j ∈ S, (U p j) Φ) -/ abel

variable {Ψ} in
theorem JM_inner (h : Anti S Ψ) (hp : p ∉ S) : ⟪JM p S Φ, JM p S Ψ⟫ = (S.card + 1) * ⟪Φ, JM p S Ψ⟫ := by
  rw [JM.eq_1 p S Φ, inner_sub_left, sum_inner, sum_congr rfl (g := fun _ => -⟪Φ, JM p S Ψ⟫)]
  --> ⊢ ⟪Φ, JM p S Ψ⟫ - ∑ x ∈ S, -⟪Φ, JM p S Ψ⟫ = (↑(#S) + 1) * ⟪Φ, JM p S Ψ⟫
  · simp; /-> ⊢ ⟪Φ, JM p S Ψ⟫ + ↑(#S) * ⟪Φ, JM p S Ψ⟫ = (↑(#S) + 1) * ⟪Φ, JM p S Ψ⟫ -/ ring
  --> ⊢ ∀ x ∈ S, ⟪(U p x) Φ, JM p S Ψ⟫ = -⟪Φ, JM p S Ψ⟫
  intro j hj
  --> j : Fin n;  hj : j ∈ S  ⊢ ⟪(U p j) Φ, JM p S Ψ⟫ = -⟪Φ, JM p S Ψ⟫
  rw [U_adj, JM_anti h hp p (by simp) j (by simp [hj]) fun e => hp (e ▸ hj), inner_neg_right]

variable {Φ} in
theorem Anti.E (h : Anti S Φ) (hp : p ∉ S) : Anti S (E p f g Φ) := fun i hi j hj ij => by
  --> ⊢ (U i j) ((Sol.E p f g) Φ) = -(Sol.E p f g) Φ
  rw [U_E, h i hi j hj ij, Equiv.swap_apply_of_ne_of_ne (ne_of_mem_of_not_mem hi hp).symm (ne_of_mem_of_not_mem hj hp).symm, map_neg]

variable {i j} in
theorem EUE (h : i ≠ j) : E i f g (U i j (E i g' f' Φ)) = E j g' g (E i f f' Φ) := by
  ext x
  --> x : Cfg n  ⊢ ((E i f g) ((U i j) ((E i g' f') Φ))).ev x = ((E j g' g) ((E i f f') Φ)).ev x
  have e (y z) : update (update x i y ∘ Equiv.swap i j) i z = update (update x j y) i z := by
    funext k; simp only [Function.update_apply, Function.comp, Equiv.swap_apply_def]; /-> k : Fin n  ⊢ (if k = i then z else if (if k = i then j else if k = j then i else k) = i then y else x (if k = i then j else if k = j then i else k)) = if k = i then z else if k = j then y else x k -/ split_ifs <;> simp_all
  simp only [E_ev, U_ev, ann, e, Function.comp_apply, Equiv.swap_apply_left, Function.update_of_ne h, Function.update_of_ne h.symm]
  --> ⊢ Fn.ev f (x i) * ∫ (y : Space), Fn.ev g y * (Fn.ev g' (x j) * ∫ (y_1 : Space), Fn.ev f' y_1 * Φ.ev (update (update x j y) i y_1)) = Fn.ev g' (x j) * ∫ (y : Space), Fn.ev g y * (Fn.ev f (x i) * ∫ (y_1 : Space), Fn.ev f' y_1 * Φ.ev (update (update x j y) i y_1))
  simp only [mul_left_comm (g _), integral_const_mul]; /-> ⊢ Fn.ev f (x i) * (Fn.ev g' (x j) * ∫ (a : Space), Fn.ev g a * ∫ (y : Space), Fn.ev f' y * Φ.ev (update (update x j a) i y)) = Fn.ev g' (x j) * (Fn.ev f (x i) * ∫ (a : Space), Fn.ev g a * ∫ (y : Space), Fn.ev f' y * Φ.ev (update (update x j a) i y)) -/ ring

def cre (p : Fin n) (S : Finset (Fin n)) (f : F1) (Φ : Fn (Cfg n)) := JM p S (E p f un Φ)
def Free (p : Fin n) (Φ : Fn (Cfg n)) : Prop := E p un un Φ = Φ

variable {Ψ} in
theorem cre_inner (h : Anti S Ψ) (hp : p ∉ S) (fr : Free p Ψ) :
    ⟪cre p S f Φ, cre p S g Ψ⟫ = (S.card + 1) * (⟪f, g⟫ * ⟪Φ, Ψ⟫ - ⟪Φ, ES S g f Ψ⟫) := by
  rw [cre, cre, JM_inner _ (h.E _ _ hp) hp, E_adj, JM, map_sub, E_E, fr, map_sum, inner_sub_right, real_inner_smul_right, ES]
  --> ⊢ (↑(#S) + 1) * (⟪f, g⟫ * ⟪Φ, Ψ⟫ - ⟪Φ, ∑ x ∈ S, (E p un f) ((U p x) ((E p g un) Ψ))⟫) = (↑(#S) + 1) * (⟪f, g⟫ * ⟪Φ, Ψ⟫ - ⟪Φ, ∑ j ∈ S, (E j g f) Ψ⟫)
  congr 3; /-> ⊢ ∑ x ∈ S, (E p un f) ((U p x) ((E p g un) Ψ)) = ∑ j ∈ S, (E j g f) Ψ -/ exact sum_congr rfl fun j hj => by rw [EUE _ _ _ _ _ (ne_of_mem_of_not_mem hj hp).symm, fr]

variable {Φ} in
theorem cre_free {q : Fin n} (fr : Free q Φ) (hq : q ∉ S) (pq : q ≠ p) : Free q (cre p S f Φ) := by
  have a : E q un un (E p f un Φ) = E p f un Φ := by rw [E_comm _ _ _ _ _ pq, fr]
  rw [Free, cre, JM, map_sub, a, map_sum]
  --> ⊢ (E p f un) Φ - ∑ x ∈ S, (E q un un) ((U p x) ((E p f un) Φ)) = (E p f un) Φ - ∑ j ∈ S, (U p j) ((E p f un) Φ)
  congr 1; refine sum_congr rfl fun j hj => ?_
  --> j : Fin n;  hj : j ∈ S  ⊢ (E q un un) ((U p j) ((E p f un) Φ)) = (U p j) ((E p f un) Φ)
  conv_rhs => rw [← a, U_E, Equiv.swap_apply_of_ne_of_ne pq fun e => hq (e ▸ hj)]

theorem ES_JM (h : ∀ j ∈ S, (p ∈ T ↔ j ∈ T)) : ES T f g (JM p S Φ) = JM p S (ES T f g Φ) := by
  rw [JM, JM, sum_congr rfl fun j hj => U_ES f g Φ (h j hj)]
  --> ⊢ ES T f g (Φ - ∑ j ∈ S, (U p j) Φ) = ES T f g Φ - ∑ j ∈ S, ES T f g ((U p j) Φ)
  simp only [ES, map_sub, map_sum, sum_sub_distrib]; /-> ⊢ ∑ x ∈ T, (E x f g) Φ - ∑ x ∈ T, ∑ x_1 ∈ S, (E x f g) ((U p x_1) Φ) = ∑ x ∈ T, (E x f g) Φ - ∑ j ∈ S, ∑ j_1 ∈ T, (E j_1 f g) ((U p j) Φ) -/ rw [sum_comm]
theorem ES_E (h : p ∉ T) : ES T f g (E p f' g' Φ) = E p f' g' (ES T f g Φ) := by
  simp only [ES, map_sum]; /-> ⊢ ∑ j ∈ T, (E j f g) ((E p f' g') Φ) = ∑ x ∈ T, (E p f' g') ((E x f g) Φ) -/ exact sum_congr rfl fun j hj => E_comm _ _ _ _ _ fun e => h (e ▸ hj)

variable {Φ} in
theorem Q_same {q : Fin n} (h : Anti S Φ) (hp : p ∉ S) (hq : q ∉ S) (pq : q ≠ p) (fp : Free p Φ) (fq : Free q Φ) :
    ⟪cre q (insert p S) g (cre p S f Φ), cre q (insert p S) g' (cre p S f' Φ)⟫ = (S.card + 2) * (S.card + 1) *
      (⟪g, g'⟫ * (⟪f, f'⟫ * ⟪Φ, Φ⟫ - ⟪Φ, ES S f' f Φ⟫) - (⟪f, f'⟫ * ⟪Φ, ES S g' g Φ⟫ - ⟪Φ, ES S f' f (ES S g' g Φ)⟫)
        - ⟪g, f'⟫ * (⟪f, g'⟫ * ⟪Φ, Φ⟫ - ⟪Φ, ES S g' f Φ⟫)) := by
  have e : ES (insert p S) g' g (cre p S f' Φ) = ⟪g, f'⟫ • cre p S g' Φ + cre p S f' (ES S g' g Φ) := by
    rw [cre, ES_JM _ _ _ (fun j hj => by simp [hj]), ES, sum_insert hp, E_E, ← ES, ES_E _ _ _ _ _ hp]
    --> ⊢ JM p S (⟪g, f'⟫ • (E p g' un) Φ + (E p f' un) (ES S g' g Φ)) = …
    simp only [cre, JM, map_add, map_smul, sum_add_distrib, ← smul_sum, smul_sub]; /-> ⊢ ⟪g, f'⟫ • (E p g' un) Φ + (E p f' un) (ES S g' g Φ) - (⟪g, f'⟫ • ∑ x ∈ S, (U p x) ((E p g' un) Φ) + ∑ x ∈ S, (U p x) ((E p f' un) (ES S g' g Φ))) = ⟪g, f'⟫ • (E p g' un) Φ - ⟪g, f'⟫ • ∑ j ∈ S, (U p j) ((E p g' un) Φ) + ((E p f' un) (ES S g' g Φ) - ∑ j ∈ S, (U p j) ((E p f' un) (ES S g' g Φ))) -/ abel
  have a : Anti S (ES S g' g Φ) := fun i hi j hj ij => by
    --> i : Fin n;  hi : i ∈ S;  j : Fin n;  hj : j ∈ S;  ij : i ≠ j  ⊢ (U i j) (ES S g' g Φ) = -ES S g' g Φ
    rw [U_ES _ _ _ (iff_of_true hi hj), h i hi j hj ij]; /-> ⊢ ES S g' g (-Φ) = -ES S g' g Φ -/ simp [ES]
  have fr : Free p (ES S g' g Φ) := by rw [Free, ← ES_E _ _ _ _ _ hp, fp]
  rw [cre_inner (Ψ := cre p S f' Φ) _ _ _ (JM_anti (h.E _ _ hp) hp) (by simp [hq, pq]) (cre_free _ fq hq pq), e, inner_add_right, real_inner_smul_right,
    cre_inner _ _ _ h hp fp, cre_inner _ _ _ h hp fp, cre_inner _ _ _ a hp fr, card_insert_of_notMem hp]
  --> ⊢ (↑(#S + 1) + 1) * (⟪g, g'⟫ * ((↑(#S) + 1) * …) - (⟪g, f'⟫ * ((↑(#S) + 1) * …) + (↑(#S) + 1) * (⟪f, f'⟫ * ⟪Φ, ES S g' g Φ⟫ - ⟪Φ, ES S f' f (ES S g' g Φ)⟫))) = (↑(#S) + 2) * (↑(#S) + 1) * (⟪g, g'⟫ * (⟪f, f'⟫ * ⟪Φ, Φ⟫ - ⟪Φ, ES S f' f Φ⟫) - (⟪f, f'⟫ * ⟪Φ, ES S g' g Φ⟫ - ⟪Φ, ES S f' f (ES S g' g Φ)⟫) - ⟪g, f'⟫ * (⟪f, g'⟫ * ⟪Φ, Φ⟫ - ⟪Φ, ES S g' f Φ⟫))
  push_cast; /-> ⊢ (↑(#S) + 1 + 1) * … = … -/ ring

variable {Φ} in
theorem Q_diff {q : Fin n} (h : Anti S Φ) (k : Anti T Φ) (hp : p ∉ S) (hq : q ∉ S) (kp : p ∉ T) (kq : q ∉ T) (st : ∀ j ∈ S, j ∉ T)
    (pq : q ≠ p) (fp : Free p Φ) (fq : Free q Φ) :
    ⟪cre q T g (cre p S f Φ), cre q T g' (cre p S f' Φ)⟫ = (T.card + 1) * (S.card + 1) *
      (⟪g, g'⟫ * (⟪f, f'⟫ * ⟪Φ, Φ⟫ - ⟪Φ, ES S f' f Φ⟫) - (⟪f, f'⟫ * ⟪Φ, ES T g' g Φ⟫ - ⟪Φ, ES S f' f (ES T g' g Φ)⟫)) := by
  have e : ES T g' g (cre p S f' Φ) = cre p S f' (ES T g' g Φ) := by
    rw [cre, ES_JM _ _ _ (fun j hj => iff_of_false kp (st j hj)), ES_E _ _ _ _ _ kp, cre]
  have a : Anti S (ES T g' g Φ) := fun i hi j hj ij => by
    --> i : Fin n;  hi : i ∈ S;  j : Fin n;  hj : j ∈ S;  ij : i ≠ j  ⊢ (U i j) (ES T g' g Φ) = -ES T g' g Φ
    rw [U_ES _ _ _ (iff_of_false (st i hi) (st j hj)), h i hi j hj ij]; /-> ⊢ ES T g' g (-Φ) = -ES T g' g Φ -/ simp [ES]
  have fr : Free p (ES T g' g Φ) := by rw [Free, ← ES_E _ _ _ _ _ kp, fp]
  have b : Anti T (cre p S f' Φ) := fun i hi j hj ij => by
    --> i : Fin n;  hi : i ∈ T;  j : Fin n;  hj : j ∈ T;  ij : i ≠ j
    --> ⊢ (U i j) (cre p S f' Φ) = -cre p S f' Φ
    have c := k.E f' un kp i hi j hj ij
    --> c : (U i j) ((E p f' un) Φ) = -(E p f' un) Φ
    have s {l} (hl : l ∉ T) : Equiv.swap i j l = l := Equiv.swap_apply_of_ne_of_ne (fun e => hl (e ▸ hi)) (fun e => hl (e ▸ hj))
    rw [cre, JM, map_sub, map_sum, c, sum_congr rfl (g := fun l => -U p l (E p f' un Φ)), sum_neg_distrib]
    --> ⊢ -(E p f' un) Φ - -∑ x ∈ S, (U p x) ((E p f' un) Φ) = -((E p f' un) Φ - ∑ j ∈ S, (U p j) ((E p f' un) Φ))
    · abel
    --> ⊢ ∀ x ∈ S, (U i j) ((U p x) ((E p f' un) Φ)) = -(U p x) ((E p f' un) Φ)
    intro l hl; /-> l : Fin n;  hl : l ∈ S  ⊢ (U i j) ((U p l) ((E p f' un) Φ)) = -(U p l) ((E p f' un) Φ) -/ rw [U_conj, c, s kp, s (st l hl), map_neg]
  rw [cre_inner _ _ _ b kq (cre_free _ fq hq pq), e, cre_inner _ _ _ h hp fp, cre_inner _ _ _ a hp fr]; /-> ⊢ (↑(#T) + 1) * (⟪g, g'⟫ * ((↑(#S) + 1) * …) - (↑(#S) + 1) * …) = (↑(#T) + 1) * (↑(#S) + 1) * (⟪g, g'⟫ * (⟪f, f'⟫ * ⟪Φ, Φ⟫ - ⟪Φ, ES S f' f Φ⟫) - (⟪f, f'⟫ * ⟪Φ, ES T g' g Φ⟫ - ⟪Φ, ES S f' f (ES T g' g Φ)⟫)) -/ ring
end

end Sol
end

open MeasureTheory Finset
open scoped RealInnerProductSpace
noncomputable section
namespace Sol

/-- A positive semidefinite kernel. -/
def PK {X : Type} (K : X → X → ℝ) : Prop :=
  ∀ (ι : Type) (s : Finset ι) (x : ι → X) (c : ι → ℝ), 0 ≤ ∑ i ∈ s, ∑ j ∈ s, c i * K (x i) (x j) * c j
section
variable {X : Type} {K L : X → X → ℝ}
theorem PK.inner {H : Type} [SeminormedAddCommGroup H] [InnerProductSpace ℝ H] (v : X → H) : PK fun a b => ⟪v a, v b⟫ := by
  intro ι s x c
  --> ι : Type;  s : Finset ι;  x : ι → X;  c : ι → ℝ
  --> ⊢ 0 ≤ ∑ i ∈ s, ∑ j ∈ s, c i * (fun a b => ⟪v a, v b⟫) (x i) (x j) * c j
  refine (real_inner_self_nonneg (x := ∑ i ∈ s, c i • v (x i))).trans_eq ?_
  --> ⊢ ⟪∑ i ∈ s, c i • v (x i), ∑ i ∈ s, c i • v (x i)⟫ = …
  rw [sum_inner]; refine sum_congr rfl fun i _ => ?_
  --> i : ι;  x✝ : i ∈ s
  --> ⊢ ⟪c i • v (x i), ∑ i ∈ s, c i • v (x i)⟫ = ∑ j ∈ s, c i * (fun a b => ⟪v a, v b⟫) (x i) (x j) * c j
  rw [inner_sum]; refine sum_congr rfl fun j _ => ?_
  --> j : ι;  x✝ : j ∈ s
  --> ⊢ ⟪c i • v (x i), c j • v (x j)⟫ = c i * (fun a b => ⟪v a, v b⟫) (x i) (x j) * c j
  rw [real_inner_smul_left, real_inner_smul_right]; /-> ⊢ c i * (c j * ⟪v (x i), v (x j)⟫) = c i * (fun a b => ⟪v a, v b⟫) (x i) (x j) * c j -/ ring
theorem PK.congr (h : PK K) (e : ∀ a b, K a b = L a b) : PK L := by rwa [← funext₂ e]
theorem PK.add (h : PK K) (k : PK L) : PK fun a b => K a b + L a b := fun ι s x c => by
  simpa only [mul_add, add_mul, sum_add_distrib] using add_nonneg (h ι s x c) (k ι s x c)
theorem PK.div {r : ℝ} (h : PK K) (hr : 0 < r) (e : ∀ a b, K a b = r * L a b) : PK L := fun ι s x c => by
  --> ⊢ 0 ≤ ∑ i ∈ s, ∑ j ∈ s, c i * L (x i) (x j) * c j
  have := h ι s x c
  --> this : 0 ≤ ∑ i ∈ s, ∑ j ∈ s, c i * K (x i) (x j) * c j
  simp only [e, mul_left_comm _ r, mul_assoc r, ← mul_sum] at this
  --> this : 0 ≤ r * ∑ i ∈ s, ∑ i_1 ∈ s, c i * L (x i) (x i_1) * c i_1
  exact nonneg_of_mul_nonneg_right this hr
theorem PK.sum {J : Type} (t : Finset J) {K : J → X → X → ℝ} (h : ∀ i ∈ t, PK (K i)) : PK fun a b => ∑ i ∈ t, K i a b := by
  classical
  induction t using Finset.induction_on with
  | empty => intro _ _ _ _; simp
  | insert a s ha ih =>
    simp only [sum_insert ha]
    exact (h a (by simp)).add (ih fun i hi => h i (by simp [hi]))
theorem PK.one (h : PK K) (a : X) : 0 ≤ K a a := by simpa using h Unit univ (fun _ => a) 1
theorem PK.two (h : PK K) (a b : X) (s t : ℝ) : 0 ≤ s * s * K a a + s * t * (K a b + K b a) + t * t * K b b := by
  have := h (Fin 2) univ ![a, b] ![s, t]
  simp at this; linarith
end

structure RDM where
  ρ : F1 → F1 → ℝ
  Γ : F1 → F1 → F1 → F1 → ℝ
  ρs : ∀ f g, ρ f g = ρ g f
  ρl : ∀ g, IsLinearMap ℝ fun f => ρ f g
  Γs : ∀ f g f' g', Γ f g f' g' = Γ g f g' f'
  Γh : ∀ f g f' g', Γ f g f' g' = Γ f' g' f g
  Γl : ∀ g f' g', IsLinearMap ℝ fun f => Γ f g f' g'
  pauli : ∀ f, ρ f f ≤ 2 * ⟪f, f⟫
  P : PK fun a b : F1 × F1 => Γ a.1 a.2 b.1 b.2
  Q : PK fun a b : F1 × F1 => Γ a.1 a.2 b.1 b.2 - 2 * ⟪a.1, b.1⟫ * ρ a.2 b.2 - 2 * ⟪a.2, b.2⟫ * ρ a.1 b.1
    + ⟪a.1, b.2⟫ * ρ a.2 b.1 + ⟪a.2, b.1⟫ * ρ a.1 b.2 + 4 * ⟪a.1, b.1⟫ * ⟪a.2, b.2⟫ - 2 * ⟪a.1, b.2⟫ * ⟪a.2, b.1⟫
  G : PK fun a b : F1 × F1 => Γ a.2 b.1 a.1 b.2 + ⟪a.1, b.1⟫ * ρ a.2 b.2 - ρ a.1 a.2 * ρ b.1 b.2
  T : PK fun a b : F1 × F1 => 3 * ⟪a.1, b.1⟫ * ρ a.2 b.2 - 2 * Γ a.2 b.1 b.2 a.1 - Γ a.2 b.1 a.1 b.2

section
variable {n : ℕ} (Φ : Fn (Cfg n)) (S T : Finset (Fin n)) (f g f' g' : F1)
def r1 := ⟪Φ, ES S f g Φ⟫
def r2 := ∑ i ∈ S, ∑ j ∈ T.erase i, ⟪Φ, E i f f' (E j g g' Φ)⟫
theorem ES_adj (Ψ) : ⟪ES S f g Φ, Ψ⟫ = ⟪Φ, ES S g f Ψ⟫ := by simp only [ES, sum_inner, inner_sum, E_adj]
theorem r1_symm : r1 Φ S f g = r1 Φ S g f := by rw [r1, real_inner_comm, ES_adj, r1]
theorem r2_swap : r2 Φ S T f g f' g' = r2 Φ T S g f g' f' := by
  rw [r2, sum_comm' (t' := T) (s' := S.erase) (by intro i j; simp only [mem_erase]; /-> i j : Fin n  ⊢ i ∈ S ∧ j ≠ i ∧ j ∈ T ↔ (i ≠ j ∧ i ∈ S) ∧ j ∈ T -/ tauto)]
  --> ⊢ ∑ y ∈ T, ∑ x ∈ S.erase y, ⟪Φ, (E x f f') ((E y g g') Φ)⟫ = r2 Φ T S g f g' f'
  exact sum_congr rfl fun j _ => sum_congr rfl fun i hi => by rw [E_comm _ _ _ _ _ (ne_of_mem_erase hi)]
theorem r2_herm : r2 Φ S T f g f' g' = r2 Φ S T f' g' f g :=
  sum_congr rfl fun i _ => sum_congr rfl fun j hj => by rw [real_inner_comm, E_adj, E_adj, E_comm _ _ _ _ _ (ne_of_mem_erase hj)]
theorem ESES : ⟪Φ, ES S f f' (ES S g g' Φ)⟫ = r2 Φ S S f g f' g' + ⟪f', g⟫ * r1 Φ S f g' := by
  simp only [r1, r2, ES, map_sum, inner_sum, mul_sum, ← sum_add_distrib]
  --> ⊢ ∑ x ∈ S, ∑ i ∈ S, ⟪Φ, (E x f f') ((E i g g') Φ)⟫ = ∑ x ∈ S, (∑ j ∈ S.erase x, ⟪Φ, (E x f f') ((E j g g') Φ)⟫ + ⟪f', g⟫ * ⟪Φ, (E x f g') Φ⟫)
  refine sum_congr rfl fun i hi => ?_
  --> i : Fin n;  hi : i ∈ S
  --> ⊢ ∑ i_1 ∈ S, ⟪Φ, (E i f f') ((E i_1 g g') Φ)⟫ = ∑ j ∈ S.erase i, ⟪Φ, (E i f f') ((E j g g') Φ)⟫ + ⟪f', g⟫ * ⟪Φ, (E i f g') Φ⟫
  rw [← sum_erase_add _ _ hi, E_E, real_inner_smul_right]
variable {Φ S T}
theorem ESET (st : Disjoint S T) : ⟪Φ, ES S f f' (ES T g g' Φ)⟫ = r2 Φ S T f g f' g' := by
  simp only [r2, ES, map_sum, inner_sum]
  --> ⊢ ∑ x ∈ S, ∑ i ∈ T, ⟪Φ, (E x f f') ((E i g g') Φ)⟫ = ∑ i ∈ S, ∑ j ∈ T.erase i, ⟪Φ, (E i f f') ((E j g g') Φ)⟫
  exact sum_congr rfl fun i hi => by rw [erase_eq_of_notMem (disjoint_left.1 st hi)]
theorem r1_union (st : Disjoint S T) : r1 Φ (S ∪ T) f g = r1 Φ S f g + r1 Φ T f g := by
  simp only [r1, ES, sum_union st, inner_add_right]
theorem r2_union' (A) (st : Disjoint S T) : r2 Φ A (S ∪ T) f g f' g' = r2 Φ A S f g f' g' + r2 Φ A T f g f' g' := by
  simp only [r2, erase_union_distrib, sum_union (st.mono (erase_subset _ _) (erase_subset _ _)), sum_add_distrib]
theorem r2_union (st : Disjoint S T) : r2 Φ (S ∪ T) (S ∪ T) f g f' g' =
    r2 Φ S S f g f' g' + r2 Φ S T f g f' g' + (r2 Φ T S f g f' g' + r2 Φ T T f g f' g') := by
  rw [← r2_union' _ _ _ _ _ st, ← r2_union' _ _ _ _ _ st]; /-> ⊢ r2 Φ (S ∪ T) (S ∪ T) f g f' g' = r2 Φ S (S ∪ T) f g f' g' + r2 Φ T (S ∪ T) f g f' g' -/ exact sum_union st
theorem r2_anti (h : Anti S Φ) : r2 Φ S S f g f' g' = -r2 Φ S S f g g' f' := by
  simp only [r2, ← sum_neg_distrib]
  --> ⊢ ∑ i ∈ S, ∑ j ∈ S.erase i, ⟪Φ, (E i f f') ((E j g g') Φ)⟫ = ∑ x ∈ S, ∑ x_1 ∈ S.erase x, -⟪Φ, (E x f g') ((E x_1 g f') Φ)⟫
  refine sum_congr rfl fun i hi => sum_congr rfl fun j hj => ?_
  --> i : Fin n;  hi : i ∈ S;  j : Fin n;  hj : j ∈ S.erase i
  --> ⊢ ⟪Φ, (E i f f') ((E j g g') Φ)⟫ = -⟪Φ, (E i f g') ((E j g f') Φ)⟫
  obtain ⟨ji, hj⟩ := mem_erase.1 hj
  --> ji : j ≠ i;  hj : j ∈ S
  have := EUE f un f' g (E j un g' Φ) ji.symm
  --> this : (E i f un) ((U i j) ((E i g f') ((E j un g') Φ))) = (E j g un) ((E i f f') ((E j un g') Φ))
  rw [U_E, U_E, h i hi j hj ji.symm, Equiv.swap_apply_left, Equiv.swap_apply_right, E_comm _ _ _ _ _ ji, E_E,
    E_comm _ _ _ _ _ ji, E_E, un_un, one_smul, one_smul] at this
  --> this : (E i f g') ((E j g f') (-Φ)) = (E i f f') ((E j g g') Φ)
  rw [← this, map_neg, map_neg, inner_neg_right]

theorem ex_rdm {p q : Fin n} (hS : Anti S Φ) (hT : Anti T Φ) (st : Disjoint S T) (hp : p ∉ S) (hq : q ∉ S) (kp : p ∉ T) (kq : q ∉ T)
    (pq : q ≠ p) (fp : Free p Φ) (fq : Free q Φ) (nm : ⟪Φ, Φ⟫ = 1) :
    ∃ R : RDM, R.ρ = r1 Φ (S ∪ T) ∧ R.Γ = r2 Φ (S ∪ T) (S ∪ T) := by
  have e1 (A f g) : ⟪Φ, ES A g f Φ⟫ = r1 Φ A f g := r1_symm ..
  refine ⟨⟨r1 Φ (S ∪ T), r2 Φ (S ∪ T) (S ∪ T), r1_symm _ _, ?_, r2_swap _ _ _, r2_herm _ _ _, ?_, ?_, ?_, ?_, ?_, ?_⟩, rfl, rfl⟩
  --> ⊢ ∀ (g : F1), IsLinearMap ℝ fun f => r1 Φ (S ∪ T) f g
  · intro g; constructor <;> intros <;>
      simp only [r1, ES, E_add1, E_smul1, inner_sum, inner_add_right, real_inner_smul_right, sum_add_distrib, smul_eq_mul, mul_sum]
  --> ⊢ ∀ (g f' g' : F1), IsLinearMap ℝ fun f => r2 Φ (S ∪ T) (S ∪ T) f g f' g'
  · intro g f' g'; constructor <;> intros <;>
      simp only [r2, E_add1, E_smul1, inner_add_right, real_inner_smul_right, sum_add_distrib, smul_eq_mul, mul_sum]
  --> ⊢ ∀ (f : F1), r1 Φ (S ∪ T) f f ≤ 2 * ⟪f, f⟫
  · intro f
    --> f : F1
    have k {A} (h : Anti A Φ) (hp : p ∉ A) : r1 Φ A f f ≤ ⟪f, f⟫ := by
      have := nonneg_of_mul_nonneg_right (real_inner_self_nonneg.trans_eq (cre_inner f f Φ h hp fp)) (by positivity)
      --> this : 0 ≤ ⟪f, f⟫ * ⟪Φ, Φ⟫ - ⟪Φ, ES A f f Φ⟫
      rw [nm, e1] at this; /-> this : 0 ≤ ⟪f, f⟫ * 1 - r1 Φ A f f -/ linarith
    rw [r1_union _ _ st]; /-> ⊢ r1 Φ S f f + r1 Φ T f f ≤ 2 * ⟪f, f⟫ -/ linarith [k hS hp, k hT kp]
  --> ⊢ PK fun a b => r2 Φ (S ∪ T) (S ∪ T) a.1 a.2 b.1 b.2
  · refine PK.sum _ fun i _ => PK.sum _ fun j hj => (PK.inner fun a : F1 × F1 => E j un a.2 (E i un a.1 Φ)).congr fun a b => ?_
    --> i : Fin n;  x✝ : i ∈ S ∪ T;  j : Fin n;  hj : j ∈ (S ∪ T).erase i;  a b : F1 × F1
    --> ⊢ ⟪(E j un a.2) ((E i un a.1) Φ), (E j un b.2) ((E i un b.1) Φ)⟫ = ⟪Φ, (E i a.1 b.1) ((E j a.2 b.2) Φ)⟫
    rw [E_adj, E_E, E_adj, un_un, one_smul, E_comm _ _ _ _ _ (ne_of_mem_erase hj), E_E, un_un, one_smul]
  --> ⊢ PK fun a b => r2 Φ (S ∪ T) (S ∪ T) a.1 a.2 b.1 b.2 - 2 * ⟪a.1, b.1⟫ * r1 Φ (S ∪ T) a.2 b.2 - 2 * ⟪a.2, b.2⟫ * r1 Φ (S ∪ T) a.1 b.1 + ⟪a.1, b.2⟫ * r1 Φ (S ∪ T) a.2 b.1 + ⟪a.2, b.1⟫ * r1 Φ (S ∪ T) a.1 b.2 + 4 * ⟪a.1, b.1⟫ * ⟪a.2, b.2⟫ - 2 * ⟪a.1, b.2⟫ * ⟪a.2, b.1⟫
  · have k1 {A} (h : Anti A Φ) (hp : p ∉ A) (hq : q ∉ A) := (PK.inner fun a : F1 × F1 => cre q (insert p A) a.2 (cre p A a.1 Φ)).div
      (r := (A.card + 2) * (A.card + 1)) (by positivity) fun a b => Q_same a.1 a.2 b.1 b.2 h hp hq pq fp fq
    --> k1 : ∀ {A : Finset (Fin n)}, Anti A Φ → p ∉ A → q ∉ A → PK fun a b => ⟪a.2, b.2⟫ * (⟪a.1, b.1⟫ * ⟪Φ, Φ⟫ - ⟪Φ, ES A b.1 a.1 Φ⟫) - (⟪a.1, b.1⟫ * ⟪Φ, ES A b.2 a.2 Φ⟫ - ⟪Φ, ES A b.1 a.1 (ES A b.2 a.2 Φ)⟫) - ⟪a.2, b.1⟫ * (⟪a.1, b.2⟫ * ⟪Φ, Φ⟫ - ⟪Φ, ES A b.2 a.1 Φ⟫)
    have k2 := (PK.inner fun a : F1 × F1 => cre q T a.2 (cre p S a.1 Φ)).div
      (r := (T.card + 1) * (S.card + 1)) (by positivity) fun a b => Q_diff a.1 a.2 b.1 b.2 hS hT hp hq kp kq (disjoint_left.1 st) pq fp fq
    --> k2 : PK fun a b => ⟪a.2, b.2⟫ * (⟪a.1, b.1⟫ * ⟪Φ, Φ⟫ - ⟪Φ, ES S b.1 a.1 Φ⟫) - (⟪a.1, b.1⟫ * ⟪Φ, ES T b.2 a.2 Φ⟫ - ⟪Φ, ES S b.1 a.1 (ES T b.2 a.2 Φ)⟫)
    have k3 := (PK.inner fun a : F1 × F1 => cre q S a.2 (cre p T a.1 Φ)).div
      (r := (S.card + 1) * (T.card + 1)) (by positivity) fun a b => Q_diff a.1 a.2 b.1 b.2 hT hS kp kq hp hq (disjoint_right.1 st) pq fp fq
    --> k3 : PK fun a b => ⟪a.2, b.2⟫ * (⟪a.1, b.1⟫ * ⟪Φ, Φ⟫ - ⟪Φ, ES T b.1 a.1 Φ⟫) - (⟪a.1, b.1⟫ * ⟪Φ, ES S b.2 a.2 Φ⟫ - ⟪Φ, ES T b.1 a.1 (ES S b.2 a.2 Φ)⟫)
    refine ((((k1 hS hp hq).add (k1 hT kp kq)).add k2).add k3).congr fun a b => ?_
    --> a b : F1 × F1  ⊢ (long)
    simp only [ESES, ESET _ _ _ _ st, ESET _ _ _ _ st.symm, nm, e1, r1_union _ _ st, r2_union _ _ _ _ st, r2_herm Φ _ _ b.1 b.2,
      r1_symm Φ _ b.1 a.2]
    ring
  --> ⊢ PK fun a b => r2 Φ (S ∪ T) (S ∪ T) a.2 b.1 a.1 b.2 + ⟪a.1, b.1⟫ * r1 Φ (S ∪ T) a.2 b.2 - r1 Φ (S ∪ T) a.1 a.2 * r1 Φ (S ∪ T) b.1 b.2
  · refine (PK.inner fun a : F1 × F1 => ES (S ∪ T) a.1 a.2 Φ - r1 Φ (S ∪ T) a.1 a.2 • Φ).congr fun a b => ?_
    --> a b : F1 × F1
    --> ⊢ ⟪ES (S ∪ T) a.1 a.2 Φ - r1 Φ (S ∪ T) a.1 a.2 • Φ, ES (S ∪ T) b.1 b.2 Φ - r1 Φ (S ∪ T) b.1 b.2 • Φ⟫ = …
    simp only [inner_sub_left, inner_sub_right, real_inner_smul_left, real_inner_smul_right]
    --> ⊢ ⟪ES (S ∪ T) a.1 a.2 Φ, ES (S ∪ T) b.1 b.2 Φ⟫ - r1 Φ (S ∪ T) a.1 a.2 * ⟪Φ, ES (S ∪ T) b.1 b.2 Φ⟫ - (r1 Φ (S ∪ T) b.1 b.2 * ⟪ES (S ∪ T) a.1 a.2 Φ, Φ⟫ - r1 Φ (S ∪ T) b.1 b.2 * (r1 Φ (S ∪ T) a.1 a.2 * ⟪Φ, Φ⟫)) = …
    simp only [ES_adj, ESES, nm, e1, r1_symm Φ _ b.2 b.1]; /-> ⊢ … - (r1 Φ (S ∪ T) b.1 b.2 * r1 Φ (S ∪ T) a.1 a.2 - r1 Φ (S ∪ T) b.1 b.2 * (r1 Φ (S ∪ T) a.1 a.2 * 1)) = r2 Φ (S ∪ T) (S ∪ T) a.2 b.1 a.1 b.2 + ⟪a.1, b.1⟫ * r1 Φ (S ∪ T) a.2 b.2 - r1 Φ (S ∪ T) a.1 a.2 * r1 Φ (S ∪ T) b.1 b.2 -/ ring
  --> ⊢ PK fun a b => 3 * ⟪a.1, b.1⟫ * r1 Φ (S ∪ T) a.2 b.2 - 2 * r2 Φ (S ∪ T) (S ∪ T) a.2 b.1 b.2 a.1 - r2 Φ (S ∪ T) (S ∪ T) a.2 b.1 a.1 b.2
  · have k1 {A} (h : Anti A Φ) (B) : PK fun a b : F1 × F1 => ⟪a.1, b.1⟫ * r1 Φ B a.2 b.2 - r2 Φ B A a.2 b.1 b.2 a.1 := by
      simp only [r1, r2, ES, inner_sum, mul_sum, ← sum_sub_distrib]
      --> ⊢ PK fun a b => ∑ x ∈ B, (⟪a.1, b.1⟫ * ⟪Φ, (E x a.2 b.2) Φ⟫ - ∑ j ∈ A.erase x, ⟪Φ, (E x a.2 b.2) ((E j b.1 a.1) Φ)⟫)
      refine PK.sum _ fun i _ => (PK.inner fun a : F1 × F1 => JM i (A.erase i) (E i a.1 a.2 Φ)).div
        (r := (A.erase i).card + 1) (by positivity) fun a b => ?_
      --> i : Fin n;  x✝ : i ∈ B;  a b : F1 × F1
      --> ⊢ ⟪JM i (A.erase i) ((E i a.1 a.2) Φ), JM i (A.erase i) ((E i b.1 b.2) Φ)⟫ = (↑(#(A.erase i)) + 1) * (⟪a.1, b.1⟫ * ⟪Φ, (E i a.2 b.2) Φ⟫ - ∑ j ∈ A.erase i, ⟪Φ, (E i a.2 b.2) ((E j b.1 a.1) Φ)⟫)
      have h' : Anti (A.erase i) Φ := fun k hk l hl => h k (mem_of_mem_erase hk) l (mem_of_mem_erase hl)
      rw [JM_inner _ (h'.E _ _ (by simp)) (by simp), E_adj, JM, map_sub, E_E, map_sum, inner_sub_right, real_inner_smul_right, inner_sum]
      --> ⊢ (↑(#(A.erase i)) + 1) * (⟪a.1, b.1⟫ * ⟪Φ, (E i a.2 b.2) Φ⟫ - ∑ i_1 ∈ A.erase i, ⟪Φ, (E i a.2 a.1) ((U i i_1) ((E i b.1 b.2) Φ))⟫) = …
      congr 2; refine sum_congr rfl fun j hj => ?_
      --> j : Fin n;  hj : j ∈ A.erase i
      --> ⊢ ⟪Φ, (E i a.2 a.1) ((U i j) ((E i b.1 b.2) Φ))⟫ = ⟪Φ, (E i a.2 b.2) ((E j b.1 a.1) Φ)⟫
      rw [EUE _ _ _ _ _ (ne_of_mem_erase hj).symm, E_comm _ _ _ _ _ (ne_of_mem_erase hj)]
    have k2 := (k1 hS T).add (k1 hT S)
    --> k2 : PK fun a b => ⟪a.1, b.1⟫ * r1 Φ T a.2 b.2 - r2 Φ T S a.2 b.1 b.2 a.1 + (⟪a.1, b.1⟫ * r1 Φ S a.2 b.2 - r2 Φ S T a.2 b.1 b.2 a.1)
    refine ((k2.add k2).add (PK.inner fun a : F1 × F1 => ES S a.1 a.2 Φ - ES T a.1 a.2 Φ)).congr fun a b => ?_
    --> a b : F1 × F1
    --> ⊢ ⟪a.1, b.1⟫ * r1 Φ T a.2 b.2 - r2 Φ T S a.2 b.1 b.2 a.1 + (⟪a.1, b.1⟫ * r1 Φ S a.2 b.2 - r2 Φ S T a.2 b.1 b.2 a.1) + (⟪a.1, b.1⟫ * r1 Φ T a.2 b.2 - r2 Φ T S a.2 b.1 b.2 a.1 + (⟪a.1, b.1⟫ * r1 Φ S a.2 b.2 - r2 Φ S T a.2 b.1 b.2 a.1)) + ⟪ES S a.1 a.2 Φ - ES T a.1 a.2 Φ, ES S b.1 b.2 Φ - ES T b.1 b.2 Φ⟫ = …
    simp only [inner_sub_left, inner_sub_right]
    --> ⊢ … + (⟪ES S a.1 a.2 Φ, ES S b.1 b.2 Φ⟫ - ⟪ES T a.1 a.2 Φ, ES S b.1 b.2 Φ⟫ - (⟪ES S a.1 a.2 Φ, ES T b.1 b.2 Φ⟫ - ⟪ES T a.1 a.2 Φ, ES T b.1 b.2 Φ⟫)) = …
    simp only [ES_adj, ESES, ESET _ _ _ _ st, ESET _ _ _ _ st.symm, r1_union _ _ st, r2_union _ _ _ _ st,
      r2_anti a.2 b.1 b.2 a.1 hS, r2_anti a.2 b.1 b.2 a.1 hT]
    ring
end

/-! Finite quadratic forms -/
def qf (n : ℕ) (A : ℕ → ℕ → ℝ) (x : ℕ → ℝ) : ℝ := ∑ i ∈ range n, ∑ j ∈ range n, x i * A i j * x j
def dt (n : ℕ) (x y : ℕ → ℝ) : ℝ := ∑ i ∈ range n, x i * y i
def tr (n : ℕ) (A B : ℕ → ℕ → ℝ) : ℝ := ∑ i ∈ range n, ∑ j ∈ range n, A i j * B i j
def lc {V : Type} [AddCommMonoid V] [Module ℝ V] (n : ℕ) (c : ℕ → ℝ) (f : ℕ → V) : V := ∑ i ∈ range n, c i • f i

open scoped MatrixOrder in
theorem tr_nonneg {n : ℕ} {A B : ℕ → ℕ → ℝ} (hA : Numerics.psd n A) (hB : Numerics.psd n B) (s : ∀ i j, B i j = B j i) : 0 ≤ tr n A B := …  -- left out, as it's proved elsewhere

theorem PK.tr {X : Type} {K : X → X → ℝ} (h : PK K) (s : ∀ a b, K a b = K b a) {n : ℕ} {A : ℕ → ℕ → ℝ} (hA : Numerics.psd n A) (x : ℕ → X) :
    0 ≤ tr n A fun i j => K (x i) (x j) := tr_nonneg hA (fun c => h ℕ _ x c) fun _ _ => s _ _

theorem lin_lc {V : Type} [AddCommMonoid V] [Module ℝ V] {L : V → ℝ} (h : IsLinearMap ℝ L) (n c f) : L (lc n c f) = ∑ i ∈ range n, c i * L (f i) := by
  exact (map_sum (IsLinearMap.mk' L h) (fun i => c i • f i) (range n)).trans (sum_congr rfl fun i _ => h.map_smul _ _)

structure Bil {V : Type} [AddCommMonoid V] [Module ℝ V] (B : V → V → ℝ) : Prop where
  l : ∀ g, IsLinearMap ℝ fun f => B f g
  r : ∀ f, IsLinearMap ℝ (B f)
theorem Bil.lc {V : Type} [AddCommMonoid V] [Module ℝ V] {B : V → V → ℝ} (h : Bil B) (n m c d f g) :
    B (lc n c f) (lc m d g) = ∑ i ∈ range n, ∑ j ∈ range m, c i * B (f i) (g j) * d j := by
  rw [lin_lc (h.l _)]; refine sum_congr rfl fun i _ => ?_
  --> i : ℕ;  x✝ : i ∈ range n  ⊢ c i * B (f i) (Sol.lc m d g) = ∑ j ∈ range m, c i * B (f i) (g j) * d j
  rw [lin_lc (h.r _), mul_sum]; /-> ⊢ ∑ i_1 ∈ range m, c i * (d i_1 * B (f i) (g i_1)) = ∑ j ∈ range m, c i * B (f i) (g j) * d j -/ exact sum_congr rfl fun j _ => by ring
section
variable {H : Type} [SeminormedAddCommGroup H] [InnerProductSpace ℝ H]
theorem bil_inner : Bil fun f g : H => ⟪f, g⟫ :=
  ⟨fun _ => ⟨fun _ _ => inner_add_left .., fun _ _ => real_inner_smul_left ..⟩, fun _ => ⟨fun _ _ => inner_add_right .., fun _ _ => real_inner_smul_right ..⟩⟩
theorem lc_inner (n c) (f : ℕ → H) (g : H) : ⟪lc n c f, g⟫ = ∑ i ∈ range n, c i * ⟪f i, g⟫ := lin_lc (bil_inner.l g) ..
theorem inner_lc (n c) (f : ℕ → H) (g : H) : ⟪g, lc n c f⟫ = ∑ i ∈ range n, c i * ⟪g, f i⟫ := lin_lc (bil_inner.r g) ..
theorem lc_lc (n m c d) (f g : ℕ → H) : ⟪lc n c f, lc m d g⟫ = ∑ i ∈ range n, ∑ j ∈ range m, c i * ⟪f i, g j⟫ * d j := bil_inner.lc ..
end

namespace RDM
variable (R : RDM) (f g f' g' h : F1) (c : ℝ)
theorem ρa1 : R.ρ (f + h) g = R.ρ f g + R.ρ h g := (R.ρl g).1 ..
theorem ρm1 : R.ρ (c • f) g = c * R.ρ f g := (R.ρl g).2 ..
theorem ρa2 : R.ρ g (f + h) = R.ρ g f + R.ρ g h := by simp only [R.ρs g, ρa1]
theorem ρm2 : R.ρ g (c • f) = c * R.ρ g f := by simp only [R.ρs g, ρm1]
theorem Γa1 : R.Γ (f + h) g f' g' = R.Γ f g f' g' + R.Γ h g f' g' := (R.Γl ..).1 ..
theorem Γm1 : R.Γ (c • f) g f' g' = c * R.Γ f g f' g' := (R.Γl ..).2 ..
theorem Γa2 : R.Γ g (f + h) f' g' = R.Γ g f f' g' + R.Γ g h f' g' := by simp only [R.Γs g, Γa1]
theorem Γm2 : R.Γ g (c • f) f' g' = c * R.Γ g f f' g' := by simp only [R.Γs g, Γm1]
theorem bil : Bil R.ρ := ⟨R.ρl, fun _ => ⟨fun _ _ => R.ρa2 .., fun _ _ => R.ρm2 ..⟩⟩
theorem bilΓ : Bil fun f g => R.Γ f g f' g' := ⟨fun _ => R.Γl .., fun _ => ⟨fun _ _ => R.Γa2 .., fun _ _ => R.Γm2 ..⟩⟩

/-- `⟨E(f,g)ψ, E(f',g')ψ⟩` -/
def EE := R.Γ g f' f g' + ⟪f, f'⟫ * R.ρ g g'
/-- `⟨(E(f,g) + s E(g,f))ψ, (E(f',g') + t E(g',f'))ψ⟩` -/
def KK (s t : ℝ) (f g f' g' : F1) := R.EE f g f' g' + s * R.EE g f f' g' + t * R.EE f g g' f' + s * t * R.EE g f g' f'

theorem EE_pk : PK fun a b : F1 × F1 => R.EE a.1 a.2 b.1 b.2 :=
  (R.G.add (PK.inner fun a : F1 × F1 => R.ρ a.1 a.2)).congr fun a b => by simp [EE]; /-> ⊢ R.Γ a.2 b.1 a.1 b.2 + ⟪a.1, b.1⟫ * R.ρ a.2 b.2 - R.ρ a.1 a.2 * R.ρ b.1 b.2 + R.ρ b.1 b.2 * R.ρ a.1 a.2 = R.Γ a.2 b.1 a.1 b.2 + ⟪a.1, b.1⟫ * R.ρ a.2 b.2 -/ ring
theorem KK_pk : PK fun a b : ℝ × F1 × F1 => R.KK a.1 b.1 a.2.1 a.2.2 b.2.1 b.2.2 := fun ι s x c => by
  --> ⊢ 0 ≤ ∑ i ∈ s, ∑ j ∈ s, c i * (fun a b => R.KK a.1 b.1 a.2.1 a.2.2 b.2.1 b.2.2) (x i) (x j) * c j
  have := R.EE_pk (ι × Bool) (s ×ˢ univ) (fun i => if i.2 then (x i.1).2 else (x i.1).2.swap) (fun i => if i.2 then c i.1 else c i.1 * (x i.1).1)
  --> this : 0 ≤ ∑ i ∈ s ×ˢ univ, ∑ j ∈ s ×ˢ univ, (if i.2 = true then c i.1 else c i.1 * (x i.1).1) * (fun a b => R.EE a.1 a.2 b.1 b.2) (if i.2 = true then (x i.1).2 else (x i.1).2.swap) (if j.2 = true then (x j.1).2 else (x j.1).2.swap) * if j.2 = true then c j.1 else c j.1 * (x j.1).1
  simp only [sum_product, Fintype.sum_bool, ← sum_add_distrib] at this
  refine this.trans_eq (sum_congr rfl fun i _ => sum_congr rfl fun j _ => ?_)
  --> i : ι;  x✝¹ : i ∈ s;  j : ι;  x✝ : j ∈ s  ⊢ (long)
  simp [KK]; ring
theorem EE_symm : R.EE f g f' g' = R.EE f' g' f g := by rw [EE, EE, R.ρs, real_inner_comm, R.Γs, R.Γh]
theorem KK_symm (s t) : R.KK s t f g f' g' = R.KK t s f' g' f g := by simp only [KK, R.EE_symm f', R.EE_symm g']; /-> ⊢ R.EE f g f' g' + s * R.EE g f f' g' + t * R.EE f g g' f' + s * t * R.EE g f g' f' = R.EE f g f' g' + t * R.EE f g g' f' + s * R.EE g f f' g' + t * s * R.EE g f g' f' -/ ring

theorem mode (η z : F1) (s : ℝ) : R.KK (-1) (-1) η z η z + s * s * R.KK 1 1 η z η z ≤
    2 * ((1 + s + s * s) * ⟪η, η⟫ * R.ρ z z + (1 - s + s * s) * ⟪z, z⟫ * R.ρ η η + 2 * (s * s - 1) * ⟪η, z⟫ * R.ρ η z) := by
  have t := R.T.two (η, z) (z, η) (s + 1) (s - 1)
  have p := mul_nonneg (show 0 ≤ 1 + s * s by nlinarith) (R.P.two (η, z) (z, η) 1 (-1))
  --> p : 0 ≤ (1 + s * s) * (1 * 1 * R.Γ (η, z).1 (η, z).2 (η, z).1 (η, z).2 + 1 * -1 * (R.Γ (η, z).1 (η, z).2 (z, η).1 (z, η).2 + R.Γ (z, η).1 (z, η).2 (η, z).1 (η, z).2) + -1 * -1 * R.Γ (z, η).1 (z, η).2 (z, η).1 (z, η).2)
  simp only [KK, EE, R.Γs z η, R.Γh z z, R.ρs z η, real_inner_comm η z] at t p ⊢
  --> t : 0 ≤ (s + 1) * (s + 1) * (3 * ⟪η, η⟫ * R.ρ z z - 2 * R.Γ η z η z - R.Γ η z z η) + (s + 1) * (s - 1) * (3 * ⟪η, z⟫ * R.ρ η z - 2 * R.Γ η η z z - R.Γ η η z z + (3 * ⟪η, z⟫ * R.ρ η z - 2 * R.Γ η η z z - R.Γ η η z z)) + (s - 1) * (s - 1) * (3 * ⟪z, z⟫ * R.ρ η η - 2 * R.Γ η z η z - R.Γ η z z η)
  --> p : 0 ≤ (1 + s * s) * (1 * 1 * R.Γ η z η z + 1 * -1 * (R.Γ η z z η + R.Γ η z z η) + -1 * -1 * R.Γ η z η z)
  --> ⊢ R.Γ η z z η + ⟪η, η⟫ * R.ρ z z + -1 * (R.Γ η η z z + ⟪η, z⟫ * R.ρ η z) + -1 * (R.Γ η η z z + ⟪η, z⟫ * R.ρ η z) + -1 * -1 * (R.Γ η z z η + ⟪z, z⟫ * R.ρ η η) + s * s * (R.Γ η z z η + ⟪η, η⟫ * R.ρ z z + 1 * (R.Γ η η z z + ⟪η, z⟫ * R.ρ η z) + 1 * (R.Γ η η z z + ⟪η, z⟫ * R.ρ η z) + 1 * 1 * (R.Γ η z z η + ⟪z, z⟫ * R.ρ η η)) ≤ …
  linarith

theorem half2 (z w η η' : F1) : 0 ≤ ⟪η, η⟫ * R.ρ z z + ⟪η', η'⟫ * (2 * ⟪w, w⟫ - R.ρ w w) +
    (R.Γ z w η η' - 2 * ⟪w, η'⟫ * R.ρ z η + ⟪w, η⟫ * R.ρ z η') := by
  have g := R.G.two (η, z) (w, η') 1 1
  have t1 := R.T.one (η, z)
  --> t1 : 0 ≤ 3 * ⟪(η, z).1, (η, z).1⟫ * R.ρ (η, z).2 (η, z).2 - 2 * R.Γ (η, z).2 (η, z).1 (η, z).2 (η, z).1 - R.Γ (η, z).2 (η, z).1 (η, z).1 (η, z).2
  have t2 := R.T.one (w, η')
  --> t2 : 0 ≤ 3 * ⟪(w, η').1, (w, η').1⟫ * R.ρ (w, η').2 (w, η').2 - 2 * R.Γ (w, η').2 (w, η').1 (w, η').2 (w, η').1 - R.Γ (w, η').2 (w, η').1 (w, η').1 (w, η').2
  have p := R.P.two (η, z) (z, η) 1 (-1)
  --> p : 0 ≤ 1 * 1 * R.Γ (η, z).1 (η, z).2 (η, z).1 (η, z).2 + 1 * -1 * (R.Γ (η, z).1 (η, z).2 (z, η).1 (z, η).2 + R.Γ (z, η).1 (z, η).2 (η, z).1 (η, z).2) + -1 * -1 * R.Γ (z, η).1 (z, η).2 (z, η).1 (z, η).2
  have q := R.Q.two (η', w) (w, η') 1 (-1)
  have s := sq_nonneg (R.ρ z η + R.ρ w η' - 2 * ⟪w, η'⟫)
  --> s : 0 ≤ (R.ρ z η + R.ρ w η' - 2 * ⟪w, η'⟫) ^ 2
  have e : R.Γ η' η w z = R.Γ z w η η' := by rw [R.Γs, R.Γh]
  simp only [e, R.Γs η z, R.Γs η' w, R.ρs η z, R.ρs η' w, R.ρs η' z, real_inner_comm w η, real_inner_comm w η'] at g t1 t2 p q
  --> t1 : 0 ≤ 3 * ⟪η, η⟫ * R.ρ z z - 2 * R.Γ z η z η - R.Γ z η η z
  --> g : 0 ≤ 1 * 1 * (R.Γ z η η z + ⟪η, η⟫ * R.ρ z z - R.ρ z η * R.ρ z η) + 1 * 1 * (R.Γ z w η η' + ⟪w, η⟫ * R.ρ z η' - R.ρ z η * R.ρ w η' + (R.Γ z w η η' + ⟪w, η⟫ * R.ρ z η' - R.ρ w η' * R.ρ z η)) + 1 * 1 * (R.Γ w η' η' w + ⟪w, w⟫ * R.ρ η' η' - R.ρ w η' * R.ρ w η')
  --> t2 : 0 ≤ 3 * ⟪w, w⟫ * R.ρ η' η' - 2 * R.Γ w η' w η' - R.Γ w η' η' w
  --> p : 0 ≤ 1 * 1 * R.Γ z η z η + 1 * -1 * (R.Γ z η η z + R.Γ z η η z) + -1 * -1 * R.Γ z η z η
  linarith
end RDM

end Sol
end

open MeasureTheory Finset
open scoped RealInnerProductSpace
noncomputable section
namespace Sol
open Function (update)

def cc : ℝ := 2 / √Real.pi
theorem cc_pos : 0 < cc := by unfold cc; positivity
theorem inv_gauss {r : ℝ} (h : 0 ≤ r) : cc * ∫ t in Set.Ioi (0 : ℝ), Real.exp (-t ^ 2 * r ^ 2) = 1 / r := by
  simp only [show ∀ t : ℝ, -t ^ 2 * r ^ 2 = -r ^ 2 * t ^ 2 from fun t => by ring]
  rw [integral_gaussian_Ioi, Real.sqrt_div Real.pi_pos.le, Real.sqrt_sq h, cc]; field_simp

theorem coul_has {α : Type} [MeasureSpace α] [SigmaFinite (volume : Measure α)] {F r : α → ℝ} {e : ℝ → ℝ} (mF : Measurable F) (mr : Measurable r)
    (F0 : ∀ x, 0 ≤ F x) (r0 : ∀ x, 0 ≤ r x) (h : ∀ t, HasInt (fun x => Real.exp (-t ^ 2 * r x ^ 2) * F x) (e t))
    (he : IntegrableOn e (Set.Ioi 0)) : HasInt (fun x => 1 / r x * F x) (cc * ∫ t in Set.Ioi 0, e t) := by
  have I : Integrable (Function.uncurry fun t x => Real.exp (-t ^ 2 * r x ^ 2) * F x) ((volume.restrict (Set.Ioi (0 : ℝ))).prod volume) := by
    refine (integrable_prod_iff (Measurable.aestronglyMeasurable (by fun_prop))).2 ⟨ae_of_all _ fun t => (h t).1, he.congr (ae_of_all _ fun t => ?_)⟩
    --> t : ℝ
    --> ⊢ e t = (fun x => ∫ (y : α), ‖Function.uncurry (fun t x => Real.exp (-t ^ 2 * r x ^ 2) * F x) (x, y)‖) t
    rw [← (h t).2]; congr 1; funext x; /-> x : α  ⊢ (fun x => Real.exp (-t ^ 2 * r x ^ 2) * F x) x = ‖Function.uncurry … (t, x)‖ -/ exact (Real.norm_of_nonneg (mul_nonneg (Real.exp_pos _).le (F0 x))).symm
  refine ((HasInt.of I.integral_prod_right).mul cc).congr (fun x => ?_) ?_
  --> x : α
  --> ⊢ cc * ∫ (x_1 : ℝ) in Set.Ioi 0, Function.uncurry (fun t x => Real.exp (-t ^ 2 * r x ^ 2) * F x) (x_1, x) = 1 / r x * F x
  · simp only [Function.uncurry, integral_mul_const, ← mul_assoc, inv_gauss (r0 x)]
  --> ⊢ cc * ∫ (x : α), ∫ (x_1 : ℝ) in Set.Ioi 0, Function.uncurry (fun t x => Real.exp (-t ^ 2 * r x ^ 2) * F x) (x_1, x) = cc * ∫ (t : ℝ) in Set.Ioi 0, e t
  · simp only [← (h _).2]; rw [integral_integral_swap I]; /-> ⊢ … = cc * ∫ (y : α), ∫ (x : ℝ) in Set.Ioi 0, Real.exp (-x ^ 2 * r y ^ 2) * F y -/ rfl

def gm1 (τ d t : ℝ) : ℝ := Real.exp (-t * (d / (1 + t * τ))) / ((1 + t * τ) * √(1 + t * τ))
def cou (τ d : ℝ) : ℝ := cc / √τ * Numerics.boys 0 (d / τ)
theorem gm1_int {τ : ℝ} (h : 0 < τ) (d : ℝ) : IntegrableOn (fun t => gm1 τ d (t ^ 2)) (Set.Ioi 0) ∧
    cc * ∫ t in Set.Ioi 0, gm1 τ d (t ^ 2) = cou τ d := by
  let G (u : ℝ) := ∫ v in (0 : ℝ)..u, Real.exp (-(d / τ) * v ^ 2)
  have hG (u) : HasDerivAt G (Real.exp (-(d / τ) * u ^ 2)) u := (Continuous.integral_hasStrictDerivAt (f := fun v => Real.exp (-(d / τ) * v ^ 2)) (by fun_prop) 0 u).hasDerivAt
  have st := Real.sqrt_pos.2 h
  --> st : 0 < √τ
  have D (t : ℝ) (_ : t ∈ Set.Ici 0) : HasDerivAt (fun t => G (√τ * t / √(1 + t ^ 2 * τ)) / √τ) (gm1 τ d (t ^ 2)) t := by
    have p : 0 < 1 + t ^ 2 * τ := by positivity
    have sp := Real.sqrt_pos.2 p
    --> sp : 0 < √(1 + t ^ 2 * τ)
    refine (((hG _).comp t (((hasDerivAt_id' t).const_mul √τ).fun_div ((((hasDerivAt_pow 2 t).mul_const τ).const_add 1).sqrt p.ne') sp.ne')).div_const √τ).congr_deriv ?_
    --> ⊢ Real.exp (-(d / τ) * (√τ * t / √(1 + t ^ 2 * τ)) ^ 2) * ((√τ * 1 * √(1 + t ^ 2 * τ) - √τ * t * (↑2 * t ^ (2 - 1) * τ / (2 * √(1 + t ^ 2 * τ)))) / √(1 + t ^ 2 * τ) ^ 2) / √τ = gm1 τ d (t ^ 2)
    rw [gm1, div_pow, mul_pow, Real.sq_sqrt p.le, Real.sq_sqrt h.le, show -(d / τ) * (τ * t ^ 2 / (1 + t ^ 2 * τ)) = -t ^ 2 * (d / (1 + t ^ 2 * τ)) by field_simp]
    --> ⊢ Real.exp (-t ^ 2 * (d / (1 + t ^ 2 * τ))) * (… / (1 + t ^ 2 * τ)) / √τ = Real.exp (-t ^ 2 * (d / (1 + t ^ 2 * τ))) / ((1 + t ^ 2 * τ) * √(1 + t ^ 2 * τ))
    have := Real.sq_sqrt p.le
    --> this : √(1 + t ^ 2 * τ) ^ 2 = 1 + t ^ 2 * τ
    generalize √(1 + t ^ 2 * τ) = s at *
    --> s : ℝ;  sp : 0 < s;  this : s ^ 2 = 1 + t ^ 2 * τ
    --> ⊢ … * ((√τ * 1 * s - √τ * t * (↑2 * t ^ (2 - 1) * τ / (2 * s))) / (1 + t ^ 2 * τ)) / √τ = … / ((1 + t ^ 2 * τ) * s)
    generalize Real.exp _ = ex
    --> ex : ℝ  ⊢ ex * … / √τ = ex / ((1 + t ^ 2 * τ) * s)
    field_simp; rw [this]; /-> ⊢ ex * ((1 + t ^ 2 * τ) * 2 - t * ↑2 * t ^ (2 - 1) * τ) = ex * 2 -/ ring
  have N (t : ℝ) (_ : t ∈ Set.Ioi 0) : 0 ≤ gm1 τ d (t ^ 2) := by unfold gm1; /-> ⊢ 0 ≤ Real.exp (-t ^ 2 * (d / (1 + t ^ 2 * τ))) / ((1 + t ^ 2 * τ) * √(1 + t ^ 2 * τ)) -/ positivity
  have L : Filter.Tendsto (fun t => G (√τ * t / √(1 + t ^ 2 * τ)) / √τ) Filter.atTop (nhds (G 1 / √τ)) := by
    refine ((hG 1).continuousAt.tendsto.comp ?_).div_const _
    --> ⊢ Filter.Tendsto (fun t => √τ * t / √(1 + t ^ 2 * τ)) Filter.atTop (nhds 1)
    have := (tendsto_const_nhds (x := √τ)).div (((tendsto_inv_atTop_zero (𝕜 := ℝ)).pow 2).add_const τ).sqrt (by simpa using st.ne')
    --> this : Filter.Tendsto ((fun x => √τ) / fun x => √(x⁻¹ ^ 2 + τ)) Filter.atTop (nhds (√τ / √(0 ^ 2 + τ)))
    rw [zero_pow two_ne_zero, zero_add, div_self st.ne'] at this
    --> this : Filter.Tendsto ((fun x => √τ) / fun x => √(x⁻¹ ^ 2 + τ)) Filter.atTop (nhds 1)
    refine this.congr' ((Filter.eventually_gt_atTop 0).mono fun t ht => ?_)
    --> t : ℝ;  ht : 0 < t
    --> ⊢ ((fun x => √τ) / fun x => √(x⁻¹ ^ 2 + τ)) t = (fun t => √τ * t / √(1 + t ^ 2 * τ)) t
    simp only [Pi.div_apply]
    --> ⊢ √τ / √(t⁻¹ ^ 2 + τ) = √τ * t / √(1 + t ^ 2 * τ)
    rw [show t⁻¹ ^ 2 + τ = (1 + t ^ 2 * τ) / t ^ 2 by field_simp, Real.sqrt_div' _ (sq_nonneg t), Real.sqrt_sq ht.le, div_div_eq_mul_div]
  refine ⟨integrableOn_Ioi_deriv_of_nonneg' D N L, ?_⟩
  --> ⊢ cc * ∫ (t : ℝ) in Set.Ioi 0, gm1 τ d (t ^ 2) = cou τ d
  rw [integral_Ioi_of_hasDerivAt_of_nonneg' D N L]; simp [G, cou, Numerics.boys]; /-> ⊢ cc * ((∫ (v : ℝ) in 0..1, Real.exp (-(d / τ * v ^ 2))) / √τ) = cc / √τ * ∫ (v : ℝ) in 0..1, Real.exp (-(d / τ * v ^ 2)) -/ ring

theorem cou_erf {τ d : ℝ} (h : 0 < τ) (k : 0 < d) : cou τ d = Numerics.erf √(d / τ) / √d := by
  have s := Real.sqrt_pos.2 (div_pos k h)
  --> s : 0 < √(d / τ)
  have := intervalIntegral.integral_comp_mul_left (a := 0) (b := 1) (fun t => Real.exp (-t ^ 2)) s.ne'
  --> this : ∫ (x : ℝ) in 0..1, Real.exp (-(√(d / τ) * x) ^ 2) = (√(d / τ))⁻¹ • ∫ (x : ℝ) in √(d / τ) * 0..√(d / τ) * 1, Real.exp (-x ^ 2)
  simp only [mul_pow, Real.sq_sqrt (div_pos k h).le, mul_zero, mul_one, smul_eq_mul] at this
  --> this : ∫ (x : ℝ) in 0..1, Real.exp (-(d / τ * x ^ 2)) = (√(d / τ))⁻¹ * ∫ (x : ℝ) in 0..√(d / τ), Real.exp (-x ^ 2)
  simp only [cou, Numerics.boys, Numerics.erf, mul_zero, pow_zero, one_mul, neg_mul, this, cc]
  rw [Real.sqrt_div k.le]; field_simp
theorem cou_le {τ d : ℝ} (h : 0 < τ) (k : 0 ≤ d) : |cou τ d| ≤ cc / √τ := by
  have := cc_pos
  --> this : 0 < cc
  rw [cou, abs_mul, abs_of_pos (by positivity)]
  --> ⊢ cc / √τ * |Numerics.boys 0 (d / τ)| ≤ cc / √τ
  refine mul_le_of_le_one_right (by positivity) ?_
  --> ⊢ |Numerics.boys 0 (d / τ)| ≤ 1
  refine (intervalIntegral.norm_integral_le_of_norm_le_const (E := ℝ) (C := 1) fun t _ => ?_).trans (by simp)
  --> t : ℝ;  x✝ : t ∈ Set.uIoc 0 1  ⊢ ‖t ^ (2 * 0) * Real.exp (-(d / τ) * t ^ 2)‖ ≤ 1
  simp; /-> ⊢ 0 ≤ d / τ * t ^ 2 -/ positivity

def IsoP (p : Par) : Prop := 0 < p 0 ∧ p 1 = p 0 ∧ p 2 = p 0
def dd (p q : Par) : ℝ := (p 3 / p 0 - q 3 / q 0) ^ 2 + (p 4 / p 0 - q 4 / q 0) ^ 2 + (p 5 / p 0 - q 5 / q 0) ^ 2
def dr (p : Par) (R : ℕ → ℝ) : ℝ := (p 3 / p 0 - R 0) ^ 2 + (p 4 / p 0 - R 1) ^ 2 + (p 5 / p 0 - R 2) ^ 2
variable {p q : Par}
theorem IsoP.pos (h : IsoP p) : Pos p := fun d hd => by interval_cases d <;> linarith [h.1, h.2.1, h.2.2]
theorem IsoP.add (h : IsoP p) (k : IsoP q) : IsoP (p + q) := ⟨add_pos h.1 k.1, by simp [h.2, k.2]⟩
theorem gem_iso (h : IsoP p) (k : IsoP q) {t : ℝ} (ht : 0 ≤ t) : gem p q t = gm1 (1 / p 0 + 1 / q 0) (dd p q) t := by
  have := h.1; have := k.1
  --> this✝ : 0 < p 0;  this : 0 < q 0
  simp only [gem, gemf, gm1, dd, h.2, k.2, add_div]
  rw [Real.sqrt_mul (mul_self_nonneg _), Real.sqrt_mul_self (by positivity)]
theorem ov_iso (h : IsoP p) {t : ℝ} (ht : 0 ≤ t) (R : ℕ → ℝ) : ov (iso t R + p) = ov p * gm1 (1 / p 0) (dr p R) t := by
  have := h.1
  --> this : 0 < p 0
  have s : 0 < 1 + t * (1 / p 0) := by positivity
  rw [gm1, eq_comm, ← mul_div_assoc, div_eq_iff (by positivity), ov, ov, mul_assoc _ (Real.exp _) (Real.exp _), ← Real.exp_add, mul_right_comm (√_)]
  simp only [Pi.add_apply, h.2]
  congr 1
  --> ⊢ √(Real.pi ^ 3 / (p 0 * p 0 * p 0)) = √(Real.pi ^ 3 / ((iso t R 0 + p 0) * (iso t R 1 + p 0) * (iso t R 2 + p 0))) * ((1 + t * (1 / p 0)) * √(1 + t * (1 / p 0)))
  · nth_rw 1 [← Real.sqrt_sq s.le]
    --> ⊢ √(Real.pi ^ 3 / (p 0 * p 0 * p 0)) = … * (√((1 + t * (1 / p 0)) ^ 2) * √(1 + t * (1 / p 0)))
    rw [← Real.sqrt_mul' _ s.le, ← Real.sqrt_mul' _ (by positivity)]
    --> ⊢ √(Real.pi ^ 3 / (p 0 * p 0 * p 0)) = √(Real.pi ^ 3 / … * ((1 + t * (1 / p 0)) ^ 2 * (1 + t * (1 / p 0))))
    congr 1; simp [iso]; field_simp; /-> ⊢ (t + p 0) ^ 3 = (p 0 + t) ^ 3 -/ ring
  --> ⊢ Real.exp (p 3 * p 3 / p 0 + p 4 * p 4 / p 0 + p 5 * p 5 / p 0 + p 6 + -t * (dr p R / (1 + t * (1 / p 0)))) = Real.exp ((iso t R 3 + p 3) * (iso t R 3 + p 3) / (iso t R 0 + p 0) + (iso t R 4 + p 4) * (iso t R 4 + p 4) / (iso t R 1 + p 0) + (iso t R 5 + p 5) * (iso t R 5 + p 5) / (iso t R 2 + p 0) + (iso t R 6 + p 6))
  · congr 1; simp [iso, dr]; field_simp; /-> ⊢ ((p 3 ^ 2 + p 4 ^ 2 + p 5 ^ 2 + p 0 * p 6) * (p 0 + t) + -(t * ((p 3 - p 0 * R 0) ^ 2 + (p 4 - p 0 * R 1) ^ 2 + (p 5 - p 0 * R 2) ^ 2))) * (t + p 0) = p 0 * (p 0 + t) * ((t * R 0 + p 3) ^ 2 + (t * R 1 + p 4) ^ 2 + (t * R 2 + p 5) ^ 2 + (t + p 0) * (-(t * (R 0 ^ 2 + R 1 ^ 2 + R 2 ^ 2)) + p 6)) -/ ring

section
variable {n : ℕ}
theorem has_prod {h : Fin n → Space → ℝ} {v : Fin n → ℝ} (H : ∀ k, HasInt (h k) (v k)) : HasInt (fun x : Cfg n => ∏ k, h k (x k)) (∏ k, v k) :=
  ⟨Integrable.fintype_prod fun k => (H k).1, by rw [integral_fintype_prod_volume_eq_prod]; exact prod_congr rfl fun k _ => (H k).2⟩
theorem has_prod1 {h : Fin n → Space → ℝ} {v : Fin n → ℝ} (H : ∀ k, HasInt (h k) (v k)) (i : Fin n) {w : Space → ℝ} {u : ℝ} (hw : HasInt w u) :
    HasInt (fun x : Cfg n => w (x i) * ∏ k ∈ univ.erase i, h k (x k)) (u * ∏ k ∈ univ.erase i, v k) := by
  refine (has_prod (h := fun k => if k = i then w else h k) (v := fun k => if k = i then u else v k) fun k => by split_ifs; exacts [hw, H k]).congr (fun x => ?_) ?_ <;>
  · rw [← mul_prod_erase _ _ (mem_univ i), if_pos rfl]
    exact congrArg _ (prod_congr rfl fun k hk => by rw [if_neg (ne_of_mem_erase hk)])
theorem has_prod2 {h : Fin n → Space → ℝ} {v : Fin n → ℝ} (H : ∀ k, HasInt (h k) (v k)) {i j : Fin n} (ij : i ≠ j) {W : Space × Space → ℝ} (bW : Bd W) {u : ℝ}
    (hW : HasInt (fun z : Space × Space => h i z.1 * h j z.2 * W z) u) :
    HasInt (fun x : Cfg n => W (x i, x j) * ∏ k, h k (x k)) (u * ∏ k ∈ (univ.erase i).erase j, v k) := by
  have mj : j ∈ univ.erase i := by simp [ij.symm]
  have e (x : Cfg n) : h i (x i) * h j (x j) * W (x i, x j) * ∏ k ∈ (univ.erase i).erase j, h k (x k) = W (x i, x j) * ∏ k, h k (x k) := by
    rw [← mul_prod_erase _ _ (mem_univ i), ← mul_prod_erase _ _ mj]; /-> ⊢ … = W (x i, x j) * (h i (x i) * (h j (x j) * ∏ x_1 ∈ (univ.erase i).erase j, h x_1 (x x_1))) -/ ring
  refine (slot_pair ij (W := fun a b => h i a * h j b * W (a, b)) (R := fun x => ∏ k ∈ (univ.erase i).erase j, h k (x k)) un_has hW ?_ ?_ ?_ ?_).congr e rfl
  --> ⊢ ∀ (x : Fin n → Space) (y : Space), ∏ k ∈ (univ.erase i).erase j, h k (update x i y k) = ∏ k ∈ (univ.erase i).erase j, h k (x k)
  · exact fun x y => prod_congr rfl fun k hk => by rw [Function.update_of_ne (ne_of_mem_erase (mem_of_mem_erase hk))]
  --> ⊢ ∀ (x : Fin n → Space) (y : Space), ∏ k ∈ (univ.erase i).erase j, h k (update x j y k) = ∏ k ∈ (univ.erase i).erase j, h k (x k)
  · exact fun x y => prod_congr rfl fun k hk => by rw [Function.update_of_ne (ne_of_mem_erase hk)]
  --> ⊢ Integrable (fun x => h i (x i) * h j (x j) * W (x i, x j) * ∏ k ∈ (univ.erase i).erase j, h k (x k)) volume
  · simp only [e]; /-> ⊢ Integrable (fun x => W (x i, x j) * ∏ k, h k (x k)) volume -/ exact (bW.comp (u := fun x : Cfg n => (x i, x j)) (by fun_prop)).int_mul (has_prod H).1
  --> ⊢ HasInt (fun x => Fn.ev un (x i) * Fn.ev un (x i) * (Fn.ev un (x j) * Fn.ev un (x j)) * ∏ k ∈ (univ.erase i).erase j, h k (x k)) (∏ k ∈ (univ.erase i).erase j, v k)
  · refine (has_prod1 (h := fun k => if k = j then fun y => un y * un y else h k) (v := fun k => if k = j then 1 else v k)
      (fun k => by split_ifs; exacts [un_has, H k]) i un_has).congr (fun x => ?_) ?_
    --> x : Cfg n
    --> ⊢ Fn.ev un (x i) * Fn.ev un (x i) * ∏ k ∈ univ.erase i, (if k = j then fun y => Fn.ev un y * Fn.ev un y else h k) (x k) = …
    · rw [← mul_prod_erase _ _ mj, if_pos rfl, ← mul_assoc]
      --> ⊢ … * ∏ x_1 ∈ (univ.erase i).erase j, (if x_1 = j then fun y => Fn.ev un y * Fn.ev un y else h x_1) (x x_1) = Fn.ev un (x i) * Fn.ev un (x i) * (Fn.ev un (x j) * Fn.ev un (x j)) * …
      exact congrArg _ (prod_congr rfl fun k hk => by rw [if_neg (ne_of_mem_erase hk)])
    --> ⊢ (1 * ∏ k ∈ univ.erase i, if k = j then 1 else v k) = ∏ k ∈ (univ.erase i).erase j, v k
    · rw [← mul_prod_erase _ _ mj, if_pos rfl, one_mul, one_mul]
      --> ⊢ (∏ x ∈ (univ.erase i).erase j, if x = j then 1 else v x) = ∏ k ∈ (univ.erase i).erase j, v k
      exact prod_congr rfl fun k hk => by rw [if_neg (ne_of_mem_erase hk)]

theorem slice_der {ψ : Cfg n → ℝ} (h : Differentiable ℝ ψ) (x : Cfg n) (i : Fin n) (y v : Space) :
    fderiv ℝ (fun y => ψ (update x i y)) y v = fderiv ℝ ψ (update x i y) (Pi.single i v) := by
  rw [show fderiv ℝ (fun y => ψ (update x i y)) y = _ from ((h _).hasFDerivAt.comp y (hasFDerivAt_update x y)).fderiv]
  rw [ContinuousLinearMap.comp_apply]; congr 1; funext k
  by_cases e : k = i <;> simp [e]

abbrev Pm (n : ℕ) := Equiv.Perm (Fin n)
theorem perm_two {σ τ : Pm n} {i j : Fin n} (h : ∀ k, k ≠ i → k ≠ j → σ k = τ k) : τ = σ ∨ τ = σ * Equiv.swap i j := …  -- left out, as it's proved elsewhere

variable (s : Fin n → Bool) (φ : Fin n → F1)
def Stab : Finset (Pm n) := univ.filter fun σ => ∀ k, s (σ k) = s k
def sg (σ : Pm n) : ℝ := ((Equiv.Perm.sign σ : ℤ) : ℝ)
theorem sg_sq (σ : Pm n) : sg σ * sg σ = 1 := by rcases Int.units_eq_one_or (Equiv.Perm.sign σ) with h | h <;> simp [sg, h]
theorem sg_swap (σ : Pm n) {i j} (h : i ≠ j) : sg (σ * Equiv.swap i j) = -sg σ := by simp [sg, h]
def slater (x : Cfg n) : ℝ := ∑ σ ∈ Stab s, sg σ * ∏ k, φ (σ k) (x k)
variable {s φ}
theorem mem_stab {σ : Pm n} : σ ∈ Stab s ↔ ∀ k, s (σ k) = s k := by simp [Stab]
theorem stab_swap {σ : Pm n} (h : σ ∈ Stab s) (i j) : σ * Equiv.swap i j ∈ Stab s ↔ s i = s j := by
  simp only [mem_stab, Equiv.Perm.mul_apply, mem_stab.1 h]
  --> ⊢ (∀ (k : Fin n), s ((Equiv.swap i j) k) = s k) ↔ s i = s j
  exact ⟨fun k => by simpa using k j, fun e k => by rw [Equiv.swap_apply_def]; /-> e : s i = s j;  k : Fin n  ⊢ s (if k = i then j else if k = j then i else k) = s k -/ split_ifs <;> simp [*]⟩
theorem slater_anti {i j} (ij : i ≠ j) (h : s i = s j) (x : Cfg n) : slater s φ (x ∘ Equiv.swap i j) = -slater s φ x := by
  rw [slater, slater, ← sum_neg_distrib]
  --> ⊢ ∑ σ ∈ Stab s, sg σ * ∏ k, Fn.ev (φ (σ k)) ((x ∘ ⇑(Equiv.swap i j)) k) = ∑ x_1 ∈ Stab s, -(sg x_1 * ∏ k, Fn.ev (φ (x_1 k)) (x k))
  refine sum_equiv (Equiv.mulRight (Equiv.swap i j)) (fun σ => ⟨fun k => (stab_swap k i j).2 h, fun k => by simpa using (stab_swap k i j).2 h⟩) fun σ _ => ?_
  --> σ : Pm n;  x✝ : σ ∈ Stab s
  --> ⊢ … = -(sg ((Equiv.mulRight (Equiv.swap i j)) σ) * ∏ k, Fn.ev (φ (((Equiv.mulRight (Equiv.swap i j)) σ) k)) (x k))
  rw [Equiv.coe_mulRight, sg_swap _ ij, ← Equiv.prod_comp (Equiv.swap i j)]; /-> ⊢ sg σ * ∏ i_1, Fn.ev (φ (σ ((Equiv.swap i j) i_1))) ((x ∘ ⇑(Equiv.swap i j)) ((Equiv.swap i j) i_1)) = -(-sg σ * ∏ k, Fn.ev (φ (((fun x => x * Equiv.swap i j) σ) k)) (x k)) -/ simp

variable (on : ∀ k l, s k = s l → ⟪φ k, φ l⟫ = if k = l then 1 else 0)
include on
theorem on_prod {σ τ : Pm n} (a : σ ∈ Stab s) (b : τ ∈ Stab s) (A : Finset (Fin n)) :
    ∏ k ∈ A, ⟪φ (σ k), φ (τ k)⟫ = if ∀ k ∈ A, σ k = τ k then 1 else 0 := by
  rw [prod_congr rfl fun k _ => on _ _ ((mem_stab.1 a k).trans (mem_stab.1 b k).symm), prod_boole]
  --> ⊢ (if ∀ i ∈ A, σ i = τ i then 1 else 0) = if ∀ k ∈ A, σ k = τ k then 1 else 0
  congr

theorem sl_one (i : Fin n) (g h : Fin n → F1) :
    HasInt (fun x : Cfg n => (∑ σ ∈ Stab s, sg σ * (g (σ i) (x i) * ∏ k ∈ univ.erase i, φ (σ k) (x k))) *
      ∑ σ ∈ Stab s, sg σ * (h (σ i) (x i) * ∏ k ∈ univ.erase i, φ (σ k) (x k))) (∑ σ ∈ Stab s, ⟪g (σ i), h (σ i)⟫) := by
  refine (HasInt.sum (Stab s) fun σ _ => HasInt.sum (Stab s) fun τ _ =>
    (has_prod1 (fun k => Fn.has (φ (σ k)) (φ (τ k))) i (Fn.has (g (σ i)) (h (τ i)))).mul (sg σ * sg τ)).congr (fun x => ?_) ?_
  --> x : Cfg n
  --> ⊢ ∑ i_1 ∈ Stab s, ∑ i_2 ∈ Stab s, sg i_1 * sg i_2 * (Fn.ev (g (i_1 i)) (x i) * Fn.ev (h (i_2 i)) (x i) * ∏ k ∈ univ.erase i, Fn.ev (φ (i_1 k)) (x k) * Fn.ev (φ (i_2 k)) (x k)) = …
  · rw [sum_mul_sum]; /-> ⊢ … = ∑ i_1 ∈ Stab s, ∑ j ∈ Stab s, sg i_1 * (Fn.ev (g (i_1 i)) (x i) * ∏ k ∈ univ.erase i, Fn.ev (φ (i_1 k)) (x k)) * (sg j * (Fn.ev (h (j i)) (x i) * ∏ k ∈ univ.erase i, Fn.ev (φ (j k)) (x k))) -/ exact sum_congr rfl fun σ _ => sum_congr rfl fun τ _ => by rw [prod_mul_distrib]; /-> σ : Pm n;  x✝¹ : σ ∈ Stab s;  τ : Pm n;  x✝ : τ ∈ Stab s  ⊢ sg σ * sg τ * (Fn.ev (g (σ i)) (x i) * Fn.ev (h (τ i)) (x i) * ((∏ x_1 ∈ univ.erase i, Fn.ev (φ (σ x_1)) (x x_1)) * ∏ x_1 ∈ univ.erase i, Fn.ev (φ (τ x_1)) (x x_1))) = sg σ * (Fn.ev (g (σ i)) (x i) * ∏ k ∈ univ.erase i, Fn.ev (φ (σ k)) (x k)) * (sg τ * (Fn.ev (h (τ i)) (x i) * ∏ k ∈ univ.erase i, Fn.ev (φ (τ k)) (x k))) -/ ring
  --> ⊢ ∑ i_1 ∈ Stab s, ∑ i_2 ∈ Stab s, sg i_1 * sg i_2 * (⟪g (i_1 i), h (i_2 i)⟫ * ∏ k ∈ univ.erase i, ⟪φ (i_1 k), φ (i_2 k)⟫) = ∑ σ ∈ Stab s, ⟪g (σ i), h (σ i)⟫
  · refine sum_congr rfl fun σ a => ?_
    --> σ : Pm n;  a : σ ∈ Stab s
    --> ⊢ ∑ i_1 ∈ Stab s, sg σ * sg i_1 * (⟪g (σ i), h (i_1 i)⟫ * ∏ k ∈ univ.erase i, ⟪φ (σ k), φ (i_1 k)⟫) = ⟪g (σ i), h (σ i)⟫
    rw [sum_eq_single_of_mem σ a, on_prod on a a, sg_sq, if_pos fun _ _ => rfl, one_mul, mul_one]
    --> ⊢ ∀ b ∈ Stab s, b ≠ σ → sg σ * sg b * (⟪g (σ i), h (b i)⟫ * ∏ k ∈ univ.erase i, ⟪φ (σ k), φ (b k)⟫) = 0
    intro τ b ne
    --> τ : Pm n;  b : τ ∈ Stab s;  ne : τ ≠ σ
    --> ⊢ sg σ * sg τ * (⟪g (σ i), h (τ i)⟫ * ∏ k ∈ univ.erase i, ⟪φ (σ k), φ (τ k)⟫) = 0
    rw [on_prod on a b, if_neg, mul_zero, mul_zero]
    --> ⊢ ¬∀ k ∈ univ.erase i, σ k = τ k
    intro H; rcases perm_two (i := i) (j := i) fun k e _ => H k (by simp [e]) with e | e
    --> H : ∀ k ∈ univ.erase i, σ k = τ k;  e : τ = σ  ⊢ False
    · exact ne e
    --> H : ∀ k ∈ univ.erase i, σ k = τ k;  e : τ = σ * Equiv.swap i i  ⊢ False
    · exact ne (by rw [e, Equiv.swap_self]; /-> ⊢ σ * Equiv.refl (Fin n) = σ -/ rfl)

theorem sl_two {i j : Fin n} (ij : i ≠ j) {W : Space × Space → ℝ} (bW : Bd W) (I : Fin n → Fin n → Fin n → Fin n → ℝ)
    (hI : ∀ a b c d, HasInt (fun z : Space × Space => φ a z.1 * φ b z.1 * (φ c z.2 * φ d z.2) * W z) (I a b c d)) :
    HasInt (fun x : Cfg n => W (x i, x j) * slater s φ x ^ 2)
      (∑ σ ∈ Stab s, (I (σ i) (σ i) (σ j) (σ j) - (if s (σ i) = s (σ j) then 1 else 0) * I (σ i) (σ j) (σ j) (σ i))) := by
  refine (HasInt.sum (Stab s) fun σ _ => HasInt.sum (Stab s) fun τ _ =>
    (has_prod2 (fun k => Fn.has (φ (σ k)) (φ (τ k))) ij bW (hI ..)).mul (sg σ * sg τ)).congr (fun x => ?_) ?_
  --> x : Cfg n
  --> ⊢ ∑ i_1 ∈ Stab s, ∑ i_2 ∈ Stab s, sg i_1 * sg i_2 * (W (x i, x j) * ∏ k, Fn.ev (φ (i_1 k)) (x k) * Fn.ev (φ (i_2 k)) (x k)) = W (x i, x j) * slater s φ x ^ 2
  · rw [pow_two, slater, sum_mul_sum]; simp only [mul_sum]
    --> ⊢ … = ∑ x_1 ∈ Stab s, ∑ i_1 ∈ Stab s, W (x i, x j) * ((sg x_1 * ∏ k, Fn.ev (φ (x_1 k)) (x k)) * (sg i_1 * ∏ k, Fn.ev (φ (i_1 k)) (x k)))
    exact sum_congr rfl fun σ _ => sum_congr rfl fun τ _ => by rw [prod_mul_distrib]; /-> σ : Pm n;  x✝¹ : σ ∈ Stab s;  τ : Pm n;  x✝ : τ ∈ Stab s  ⊢ sg σ * sg τ * (W (x i, x j) * ((∏ x_1, Fn.ev (φ (σ x_1)) (x x_1)) * ∏ x_1, Fn.ev (φ (τ x_1)) (x x_1))) = W (x i, x j) * ((sg σ * ∏ k, Fn.ev (φ (σ k)) (x k)) * (sg τ * ∏ k, Fn.ev (φ (τ k)) (x k))) -/ ring
  --> ⊢ ∑ i_1 ∈ Stab s, ∑ i_2 ∈ Stab s, sg i_1 * sg i_2 * (I (i_1 i) (i_2 i) (i_1 j) (i_2 j) * ∏ k ∈ (univ.erase i).erase j, ⟪φ (i_1 k), φ (i_2 k)⟫) = ∑ σ ∈ Stab s, …
  · refine sum_congr rfl fun σ a => ?_
    --> σ : Pm n;  a : σ ∈ Stab s
    --> ⊢ ∑ i_1 ∈ Stab s, sg σ * sg i_1 * (I (σ i) (i_1 i) (σ j) (i_1 j) * ∏ k ∈ (univ.erase i).erase j, ⟪φ (σ k), φ (i_1 k)⟫) = I (σ i) (σ i) (σ j) (σ j) - …
    have ne : σ * Equiv.swap i j ≠ σ := by simp [ij]
    rw [sum_congr rfl (g := fun τ => (if τ = σ then I (σ i) (σ i) (σ j) (σ j) else 0) - if τ = σ * Equiv.swap i j then I (σ i) (σ j) (σ j) (σ i) else 0)]
    --> ⊢ ∑ τ ∈ Stab s, ((if τ = σ then I (σ i) (σ i) (σ j) (σ j) else 0) - if τ = σ * Equiv.swap i j then I (σ i) (σ j) (σ j) (σ i) else 0) = …
    · simp [a, stab_swap a, mem_stab.1 a]
    --> ⊢ ∀ x ∈ Stab s, sg σ * sg x * (I (σ i) (x i) (σ j) (x j) * ∏ k ∈ (univ.erase i).erase j, ⟪φ (σ k), φ (x k)⟫) = (if x = σ then I (σ i) (σ i) (σ j) (σ j) else 0) - if x = σ * Equiv.swap i j then I (σ i) (σ j) (σ j) (σ i) else 0
    intro τ b
    --> τ : Pm n;  b : τ ∈ Stab s
    --> ⊢ sg σ * sg τ * (I (σ i) (τ i) (σ j) (τ j) * ∏ k ∈ (univ.erase i).erase j, ⟪φ (σ k), φ (τ k)⟫) = (if τ = σ then I (σ i) (σ i) (σ j) (σ j) else 0) - if τ = σ * Equiv.swap i j then I (σ i) (σ j) (σ j) (σ i) else 0
    rw [on_prod on a b]
    --> ⊢ sg σ * sg τ * (I (σ i) (τ i) (σ j) (τ j) * if ∀ k ∈ (univ.erase i).erase j, σ k = τ k then 1 else 0) = …
    by_cases e : τ = σ
    --> e : τ = σ
    · rw [e, sg_sq, if_pos fun _ _ => rfl, if_pos rfl, if_neg ne.symm]; /-> ⊢ 1 * (I (σ i) (σ i) (σ j) (σ j) * 1) = I (σ i) (σ i) (σ j) (σ j) - 0 -/ ring
    --> e : ¬τ = σ
    by_cases e' : τ = σ * Equiv.swap i j
    --> e' : τ = σ * Equiv.swap i j
    · rw [if_neg e, if_pos e', e', sg_swap _ ij, mul_neg, sg_sq, if_pos]
      --> ⊢ -1 * (I (σ i) ((σ * Equiv.swap i j) i) (σ j) ((σ * Equiv.swap i j) j) * 1) = 0 - I (σ i) (σ j) (σ j) (σ i)
      · simp
      --> ⊢ ∀ k ∈ (univ.erase i).erase j, σ k = (σ * Equiv.swap i j) k
      · intro k hk; /-> k : Fin n;  hk : k ∈ (univ.erase i).erase j -/ simp [Equiv.swap_apply_of_ne_of_ne (ne_of_mem_erase (mem_of_mem_erase hk)) (ne_of_mem_erase hk)]
    --> e' : ¬τ = σ * Equiv.swap i j
    rw [if_neg e, if_neg e', if_neg fun H => (perm_two fun k x y => H k (by simp [x, y])).elim e e']; /-> ⊢ sg σ * sg τ * (I (σ i) (τ i) (σ j) (τ j) * 0) = 0 - 0 -/ ring
omit on

theorem sum_stab (F : Fin n → ℝ) : ∑ i, ∑ σ ∈ Stab s, F (σ i) = (Stab s).card * ∑ i, F i := by
  rw [sum_comm]; /-> ⊢ ∑ y ∈ Stab s, ∑ x, F (y x) = ↑(#(Stab s)) * ∑ i, F i -/ simp [Equiv.sum_comp]
theorem sum_Iio (F : Fin n → Fin n → ℝ) (h : ∀ i j, F i j = F j i) : ∑ i, ∑ j ∈ Iio i, F i j = 1 / 2 * ∑ i, ∑ j ∈ univ.erase i, F i j := …  -- left out, as it's proved elsewhere

/-- The Coulomb transform of `e` is `v`. -/
def CT (e : ℝ → ℝ) (v : ℝ) : Prop := IntegrableOn e (Set.Ioi 0) ∧ cc * ∫ t in Set.Ioi 0, e t = v
theorem CT.mul {e v} (h : CT e v) (c : ℝ) : CT (fun t => c * e t) (c * v) := ⟨h.1.const_mul c, by rw [integral_const_mul, ← h.2]; /-> ⊢ cc * (c * ∫ (a : ℝ) in Set.Ioi 0, e a) = c * (cc * ∫ (t : ℝ) in Set.Ioi 0, e t) -/ ring⟩
theorem CT.sub {e v e' v'} (h : CT e v) (k : CT e' v') : CT (fun t => e t - e' t) (v - v') := ⟨h.1.sub k.1, by rw [integral_sub h.1 k.1, mul_sub, h.2, k.2]⟩
theorem CT.sum {ι : Type} (s : Finset ι) {e : ι → ℝ → ℝ} {v : ι → ℝ} (h : ∀ i ∈ s, CT (e i) (v i)) : CT (fun t => ∑ i ∈ s, e i t) (∑ i ∈ s, v i) :=
  ⟨integrable_finset_sum _ fun i hi => (h i hi).1, by
    --> ⊢ cc * ∫ (t : ℝ) in Set.Ioi 0, (fun t => ∑ i ∈ s, e i t) t = ∑ i ∈ s, v i
    rw [integral_finset_sum _ fun i hi => (h i hi).1, mul_sum]; /-> ⊢ ∑ i ∈ s, cc * ∫ (a : ℝ) in Set.Ioi 0, e i a = ∑ i ∈ s, v i -/ exact sum_congr rfl fun i hi => (h i hi).2⟩
theorem exp_bd {α : Type} [MeasurableSpace α] {r : α → ℝ} (h : Measurable r) {t : ℝ} (ht : 0 ≤ t) : Bd fun x => Real.exp (-t * r x ^ 2) :=
  ⟨by fun_prop, 1, fun x => by simp; positivity⟩

include on in
theorem sl_energy (i0 : Fin n) {g : Fin n → Fin 3 → F1} (hg : ∀ k, Grad (φ k) (g k)) (nA : ℕ) (Z : ℕ → ℝ) (R : ℕ → Space)
    (J : Fin n → ℕ → ℝ) (I : Fin n → Fin n → Fin n → Fin n → ℝ)
    (hJ : ∀ a A, ∃ e, (∀ t, HasInt (fun y => Real.exp (-t ^ 2 * ‖y - R A‖ ^ 2) * φ a y * φ a y) (e t)) ∧ CT e (J a A))
    (hI : ∀ a b c d, ∃ e, (∀ t, HasInt (fun z : Space × Space => φ a z.1 * φ b z.1 * (φ c z.2 * φ d z.2) * Real.exp (-t ^ 2 * ‖z.1 - z.2‖ ^ 2)) (e t)) ∧ CT e (I a b c d)) :
    HasInt (fun x => slater s φ x ^ 2) (Stab s).card ∧
    (∀ i d, HasInt (fun x => fderiv ℝ (slater s φ) x (Pi.single i (ee d)) ^ 2) (∑ σ ∈ Stab s, ⟪g (σ i) d, g (σ i) d⟫)) ∧
    HasInt (fun x : Cfg n => (∑ i, (∑ j ∈ Iio i, 1 / ‖x i - x j‖ - ∑ A ∈ range nA, Z A / ‖x i - R A‖)) * slater s φ x ^ 2)
      ((Stab s).card * (1 / 2 * ∑ a, ∑ b, (I a a b b - (if s a = s b then 1 else 0) * I a b b a) - ∑ A ∈ range nA, Z A * ∑ a, J a A)) := by
  have sp (i x) : slater s φ x = ∑ σ ∈ Stab s, sg σ * (φ (σ i) (x i) * ∏ k ∈ univ.erase i, φ (σ k) (x k)) :=
    sum_congr rfl fun σ _ => by rw [← mul_prod_erase _ _ (mem_univ i)]
  have sm : ContDiff ℝ 1 (slater s φ) := ContDiff.sum fun σ _ => contDiff_const.mul (contDiff_prod fun k _ => (hg _).1.comp (contDiff_apply ℝ Space k))
  have ms : Measurable fun x => slater s φ x ^ 2 := (sm.continuous.pow 2).measurable
  refine ⟨(sl_one on i0 φ φ).congr (fun x => by rw [← sp, pow_two]) (by simp only [on _ _ rfl]; simp), fun i d => ?_, ?_⟩
  --> i : Fin n;  d : Fin 3
  --> ⊢ HasInt (fun x => (fderiv ℝ (slater s φ) x) (Pi.single i (ee d)) ^ 2) (∑ σ ∈ Stab s, ⟪g (σ i) d, g (σ i) d⟫)
  · refine (sl_one on i (g · d) (g · d)).congr (fun x => ?_) rfl
    --> x : Cfg n
    --> ⊢ (∑ σ ∈ Stab s, sg σ * (Fn.ev (g (σ i) d) (x i) * ∏ k ∈ univ.erase i, Fn.ev (φ (σ k)) (x k))) * ∑ σ ∈ Stab s, sg σ * (Fn.ev (g (σ i) d) (x i) * ∏ k ∈ univ.erase i, Fn.ev (φ (σ k)) (x k)) = …
    have := slice_der (sm.differentiable one_ne_zero) x i (x i) (ee d)
    --> this : (fderiv ℝ (fun y => slater s φ (update x i y)) (x i)) (ee d) = (fderiv ℝ (slater s φ) (update x i (x i))) (Pi.single i (ee d))
    rw [Function.update_eq_self] at this
    --> this : (fderiv ℝ (fun y => slater s φ (update x i y)) (x i)) (ee d) = (fderiv ℝ (slater s φ) x) (Pi.single i (ee d))
    have e (y) : slater s φ (update x i y) = ∑ σ ∈ Stab s, sg σ * (φ (σ i) y * ∏ k ∈ univ.erase i, φ (σ k) (x k)) := by
      rw [sp i]; refine sum_congr rfl fun σ _ => ?_
      --> σ : Pm n;  x✝ : σ ∈ Stab s
      --> ⊢ sg σ * (Fn.ev (φ (σ i)) (update x i y i) * ∏ k ∈ univ.erase i, Fn.ev (φ (σ k)) (update x i y k)) = …
      rw [Function.update_self]; congr 2; /-> ⊢ ∏ k ∈ univ.erase i, Fn.ev (φ (σ k)) (update x i y k) = ∏ k ∈ univ.erase i, Fn.ev (φ (σ k)) (x k) -/ exact prod_congr rfl fun k hk => by rw [Function.update_of_ne (ne_of_mem_erase hk)]
    rw [← pow_two, ← this, funext e, (HasFDerivAt.fun_sum fun σ _ => ((((hg (σ i)).diff (x i)).hasFDerivAt).mul_const _).const_mul (sg σ)).fderiv]
    --> ⊢ … ^ 2 = (∑ i_1 ∈ Stab s, sg i_1 • (∏ k ∈ univ.erase i, Fn.ev (φ (i_1 k)) (x k)) • fderiv ℝ (Fn.ev (φ (i_1 i))) (x i)) (ee d) ^ 2
    simp [(hg _).2, mul_comm]
  --> ⊢ HasInt (fun x => (∑ i, (∑ j < i, 1 / ‖x i - x j‖ - ∑ A ∈ range nA, Z A / ‖x i - R A‖)) * slater s φ x ^ 2) (↑(#(Stab s)) * (1 / 2 * ∑ a, ∑ b, (I a a b b - (if s a = s b then 1 else 0) * I a b b a) - ∑ A ∈ range nA, Z A * ∑ a, J a A))
  choose eJ hJ cJ using hJ
  --> eJ : Fin n → ℕ → ℝ → ℝ;  hJ : ∀ (a : Fin n) (A : ℕ) (t : ℝ), HasInt … (eJ a A t)
  --> cJ : ∀ (a : Fin n) (A : ℕ), CT (eJ a A) (J a A)
  choose eI hI cI using hI
  --> eI : Fin n → Fin n → Fin n → Fin n → ℝ → ℝ;  hI : ∀ (a b c d : Fin n) (t : ℝ), HasInt … (eI a b c d t)
  --> cI : ∀ (a b c d : Fin n), CT (eI a b c d) (I a b c d)
  have h1 (i A) : HasInt (fun x : Cfg n => 1 / ‖x i - R A‖ * slater s φ x ^ 2) (∑ σ ∈ Stab s, J (σ i) A) := by
    have c := CT.sum (Stab s) fun σ _ => cJ (σ i) A
    --> c : CT (fun t => ∑ i_1 ∈ Stab s, eJ (i_1 i) A t) (∑ i_1 ∈ Stab s, J (i_1 i) A)
    rw [← c.2]
    --> ⊢ HasInt … (cc * ∫ (t : ℝ) in Set.Ioi 0, (fun t => ∑ i_1 ∈ Stab s, eJ (i_1 i) A t) t)
    refine coul_has ms (by fun_prop) (fun _ => sq_nonneg _) (fun _ => norm_nonneg _) (fun t => ?_) c.1
    --> t : ℝ
    --> ⊢ HasInt (fun x => Real.exp (-t ^ 2 * ‖x i - R A‖ ^ 2) * slater s φ x ^ 2) (∑ i_1 ∈ Stab s, eJ (i_1 i) A t)
    refine (sl_one on i (fun a => Fn.bmul (exp_bd (r := fun y => ‖y - R A‖) (by fun_prop) (sq_nonneg t)) (φ a)) φ).congr (fun x => ?_)
      (sum_congr rfl fun σ _ => (hJ _ _ _).2)
    --> x : Cfg n
    --> ⊢ (∑ σ ∈ Stab s, sg σ * ((Fn.bmul ⋯ (φ (σ i))).ev (x i) * ∏ k ∈ univ.erase i, Fn.ev (φ (σ k)) (x k))) * ∑ σ ∈ Stab s, sg σ * (Fn.ev (φ (σ i)) (x i) * ∏ k ∈ univ.erase i, Fn.ev (φ (σ k)) (x k)) = …
    rw [pow_two (slater s φ x), sp i, ← mul_assoc]; congr 1; rw [mul_sum]
    --> ⊢ ∑ σ ∈ Stab s, … = ∑ i_1 ∈ Stab s, Real.exp (-t ^ 2 * ‖x i - R A‖ ^ 2) * (sg i_1 * (Fn.ev (φ (i_1 i)) (x i) * ∏ k ∈ univ.erase i, Fn.ev (φ (i_1 k)) (x k)))
    exact sum_congr rfl fun σ _ => by rw [Fn.bmul_ev]; /-> σ : Pm n;  x✝ : σ ∈ Stab s  ⊢ sg σ * (Real.exp (-t ^ 2 * ‖x i - R A‖ ^ 2) * Fn.ev (φ (σ i)) (x i) * …) = Real.exp (-t ^ 2 * ‖x i - R A‖ ^ 2) * (sg σ * (Fn.ev (φ (σ i)) (x i) * ∏ k ∈ univ.erase i, Fn.ev (φ (σ k)) (x k))) -/ ring
  have h2 (i j) (ij : i ≠ j) : HasInt (fun x : Cfg n => 1 / ‖x i - x j‖ * slater s φ x ^ 2)
      (∑ σ ∈ Stab s, (I (σ i) (σ i) (σ j) (σ j) - (if s (σ i) = s (σ j) then 1 else 0) * I (σ i) (σ j) (σ j) (σ i))) := by
    have c := CT.sum (Stab s) fun σ _ => (cI (σ i) (σ i) (σ j) (σ j)).sub ((cI (σ i) (σ j) (σ j) (σ i)).mul (if s (σ i) = s (σ j) then 1 else 0))
    --> c : CT (fun t => ∑ i_1 ∈ Stab s, (eI (i_1 i) (i_1 i) (i_1 j) (i_1 j) t - (if s (i_1 i) = s (i_1 j) then 1 else 0) * eI (i_1 i) (i_1 j) (i_1 j) (i_1 i) t)) (∑ i_1 ∈ Stab s, (I (i_1 i) (i_1 i) (i_1 j) (i_1 j) - (if s (i_1 i) = s (i_1 j) then 1 else 0) * I (i_1 i) (i_1 j) (i_1 j) (i_1 i)))
    rw [← c.2]
    --> ⊢ HasInt … (cc * ∫ (t : ℝ) in Set.Ioi 0, (fun t => ∑ i_1 ∈ Stab s, (eI (i_1 i) (i_1 i) (i_1 j) (i_1 j) t - (if s (i_1 i) = s (i_1 j) then 1 else 0) * eI (i_1 i) (i_1 j) (i_1 j) (i_1 i) t)) t)
    exact coul_has ms (by fun_prop) (fun _ => sq_nonneg _) (fun _ => norm_nonneg _)
      (fun t => sl_two on ij (exp_bd (r := fun z : Space × Space => ‖z.1 - z.2‖) (by fun_prop) (sq_nonneg t)) (fun a b c d => eI a b c d t) fun a b c d => hI a b c d t) c.1
  refine (((HasInt.sum univ fun i _ => HasInt.sum (univ.erase i) fun j hj => h2 i j (ne_of_mem_erase hj).symm).mul (1 / 2)).sub
    (HasInt.sum (range nA) fun A _ => (HasInt.sum univ fun i _ => h1 i A).mul (Z A))).congr (fun x => ?_) ?_
  --> x : Cfg n
  --> ⊢ 1 / 2 * ∑ i, ∑ i_1 ∈ univ.erase i, 1 / ‖x i - x i_1‖ * slater s φ x ^ 2 - ∑ i ∈ range nA, Z i * ∑ i_1, 1 / ‖x i_1 - R i‖ * slater s φ x ^ 2 = …
  · rw [sum_sub_distrib, sum_Iio _ fun i j => by rw [norm_sub_rev], sum_comm (t := range nA)]
    --> ⊢ … = (1 / 2 * ∑ i, ∑ j ∈ univ.erase i, 1 / ‖x i - x j‖ - ∑ y ∈ range nA, ∑ x_1, Z y / ‖x x_1 - R y‖) * slater s φ x ^ 2
    simp only [← sum_mul, div_eq_mul_inv (Z _), ← mul_sum, one_div, ← mul_assoc]; /-> ⊢ (2⁻¹ * ∑ i, ∑ i_1 ∈ univ.erase i, ‖x i - x i_1‖⁻¹) * slater s φ x ^ 2 - (∑ i ∈ range nA, Z i * ∑ i_1, ‖x i_1 - R i‖⁻¹) * slater s φ x ^ 2 = (2⁻¹ * ∑ x_1, ∑ x_2 ∈ univ.erase x_1, ‖x x_1 - x x_2‖⁻¹ - ∑ x_1 ∈ range nA, Z x_1 * ∑ i, ‖x i - R x_1‖⁻¹) * slater s φ x ^ 2 -/ ring
  --> ⊢ 1 / 2 * ∑ i, ∑ i_1 ∈ univ.erase i, ∑ σ ∈ Stab s, (I (σ i) (σ i) (σ i_1) (σ i_1) - (if s (σ i) = s (σ i_1) then 1 else 0) * I (σ i) (σ i_1) (σ i_1) (σ i)) - ∑ i ∈ range nA, Z i * ∑ i_1, ∑ σ ∈ Stab s, J (σ i_1) i = ↑(#(Stab s)) * …
  · rw [mul_sub, mul_left_comm]; congr 1
    --> ⊢ … = 1 / 2 * (↑(#(Stab s)) * …)
    · congr 1
      --> ⊢ … = ↑(#(Stab s)) * …
      rw [sum_congr rfl fun i _ => (sum_erase univ (by simp)).trans sum_comm, ← sum_stab]
      --> ⊢ ∑ i, ∑ y ∈ Stab s, ∑ x, (I (y i) (y i) (y x) (y x) - (if s (y i) = s (y x) then 1 else 0) * I (y i) (y x) (y x) (y i)) = ∑ i, ∑ σ ∈ Stab s, ∑ b, (I (σ i) (σ i) b b - (if s (σ i) = s b then 1 else 0) * I (σ i) b b (σ i))
      exact sum_congr rfl fun i _ => sum_congr rfl fun σ _ =>
        Equiv.sum_comp σ fun b => I (σ i) (σ i) b b - (if s (σ i) = s b then 1 else 0) * I (σ i) b b (σ i)
    --> ⊢ ∑ i ∈ range nA, Z i * ∑ i_1, ∑ σ ∈ Stab s, J (σ i_1) i = ↑(#(Stab s)) * ∑ A ∈ range nA, Z A * ∑ a, J a A
    · rw [mul_sum]; /-> ⊢ ∑ i ∈ range nA, Z i * ∑ i_1, ∑ σ ∈ Stab s, J (σ i_1) i = ∑ i ∈ range nA, ↑(#(Stab s)) * (Z i * ∑ a, J a i) -/ exact sum_congr rfl fun A _ => by rw [sum_stab (J · A)]; /-> A : ℕ;  x✝ : A ∈ range nA  ⊢ Z A * (↑(#(Stab s)) * ∑ i, J i A) = ↑(#(Stab s)) * (Z A * ∑ a, J a A) -/ ring

end

end Sol
end

open MeasureTheory Finset
open scoped RealInnerProductSpace
noncomputable section
namespace Sol
section
variable {n : ℕ}
theorem ex_cut (n : ℕ) : ∃ c : Cfg n → ℝ, ContDiff ℝ (⊤ : ℕ∞) c ∧ HasCompactSupport c ∧ c 0 = 1 ∧ (∀ x, |c x| ≤ 1) ∧ ∀ (x : Cfg n) (σ : Pm n), c (x ∘ σ) = c x := by
  obtain ⟨b, bs, bc, b0, b1⟩ : ∃ b : Space → ℝ, ContDiff ℝ (⊤ : ℕ∞) b ∧ HasCompactSupport b ∧ b 0 = 1 ∧ ∀ x, 0 ≤ b x ∧ b x ≤ 1 := by
    let b : ContDiffBump (0 : Space) := ⟨1, 2, one_pos, one_lt_two⟩
    exact ⟨b, b.contDiff, b.hasCompactSupport, b.one_of_mem_closedBall (by simp [b]), fun _ => ⟨b.nonneg, b.le_one⟩⟩
  refine ⟨fun x => ∏ k, b (x k), contDiff_prod fun k _ => bs.comp (contDiff_apply ℝ Space k), ?_, by simp [b0], fun x => ?_, fun x σ => Equiv.prod_comp σ fun k => b (x k)⟩
  --> ⊢ HasCompactSupport fun x => ∏ k, b (x k)
  · refine HasCompactSupport.intro (isCompact_univ_pi (s := fun _ : Fin n => tsupport b) fun _ => bc) fun x hx => ?_
    --> x : Cfg n;  hx : x ∉ Set.univ.pi fun x => tsupport b  ⊢ ∏ k, b (x k) = 0
    obtain ⟨k, hk⟩ : ∃ k, x k ∉ tsupport b := by simpa using hx
    exact prod_eq_zero (mem_univ k) (image_eq_zero_of_notMem_tsupport hk)
  --> x : Cfg n  ⊢ |(fun x => ∏ k, b (x k)) x| ≤ 1
  · rw [abs_of_nonneg (prod_nonneg fun _ _ => (b1 _).1)]; /-> ⊢ ∏ i, b (x i) ≤ 1 -/ exact prod_le_one (fun _ _ => (b1 _).1) fun _ _ => (b1 _).2

theorem cut_lim {c F : Cfg n → ℝ} (cc : Continuous c) (c0 : c 0 = 1) (c1 : ∀ x, |c x| ≤ 1) {v} (h : HasInt F v) :
    ∃ u : ℝ → ℝ, Filter.Tendsto u (nhds 0) (nhds v) ∧ ∀ ε : ℝ, HasInt (fun x => c (ε • x) ^ 2 * F x) (u ε) := by
  have cb (ε : ℝ) : Bd fun x : Cfg n => c (ε • x) ^ 2 := Bd.sq ⟨Continuous.measurable (by fun_prop), 1, fun _ => c1 _⟩
  refine ⟨_, ?_, fun ε => .of ((cb ε).int_mul h.1)⟩
  --> ⊢ Filter.Tendsto (fun ε => ∫ (x : Cfg n), c (ε • x) ^ 2 * F x) (nhds 0) (nhds v)
  refine (continuous_of_dominated (F := fun (ε : ℝ) x => c (ε • x) ^ 2 * F x) (fun ε => ((cb ε).int_mul h.1).1) (fun ε => ae_of_all _ fun x => ?_) h.1.norm
    (ae_of_all _ fun x => by fun_prop)).tendsto' 0 v (by simp [c0, h.2])
  --> ε : ℝ;  x : Cfg n  ⊢ ‖c (ε • x) ^ 2 * F x‖ ≤ ‖F x‖
  rw [norm_mul, norm_pow]; /-> ⊢ ‖c (ε • x)‖ ^ 2 * ‖F x‖ ≤ ‖F x‖ -/ exact mul_le_of_le_one_left (norm_nonneg _) (pow_le_one₀ (norm_nonneg _) (c1 _))

theorem cut_der {V : Type} [NormedAddCommGroup V] [NormedSpace ℝ V] {c ψ : V → ℝ} (cs : Differentiable ℝ c) (sm : Differentiable ℝ ψ) {ε M : ℝ} (e0 : 0 < ε) (a : ℝ) (x v : V)
    (c1 : |c (ε • x)| ≤ 1) (hM : ‖fderiv ℝ c (ε • x) v‖ ≤ M) :
    fderiv ℝ (fun x => a * c (ε • x) * ψ x) x v ^ 2 ≤ a ^ 2 * ((1 + ε) * fderiv ℝ ψ x v ^ 2 + (ε + ε ^ 2) * M ^ 2 * ψ x ^ 2) := by
  have := (((cs _).hasFDerivAt.comp x ((hasFDerivAt_id (𝕜 := ℝ) x).const_smul ε)).const_mul a).fun_mul (sm x).hasFDerivAt
  --> this : HasFDerivAt (fun i => a * (c ∘ (ε • id)) i * ψ i) ((a * (c ∘ (ε • id)) x) • fderiv ℝ ψ x + ψ x • a • fderiv ℝ c ((ε • id) x) ∘SL (ε • ContinuousLinearMap.id ℝ V)) x
  have m := sq_le_sq' (abs_le.1 hM).1 (abs_le.1 hM).2
  --> m : (fderiv ℝ c (ε • x)) v ^ 2 ≤ M ^ 2
  have o := (sq_le_one_iff_abs_le_one _).2 c1
  --> o : c (ε • x) ^ 2 ≤ 1
  simp only [Function.comp_apply, Pi.smul_apply, id] at this
  --> this : HasFDerivAt (fun i => a * c (ε • i) * ψ i) ((a * c (ε • x)) • fderiv ℝ ψ x + ψ x • a • fderiv ℝ c (ε • x) ∘SL (ε • ContinuousLinearMap.id ℝ V)) x
  have e : fderiv ℝ (fun x => a * c (ε • x) * ψ x) x v = a * (c (ε • x) * fderiv ℝ ψ x v + ε * fderiv ℝ c (ε • x) v * ψ x) := by
    rw [this.fderiv]; simp; /-> ⊢ a * c (ε • x) * (fderiv ℝ ψ x) v + ψ x * (a * (ε * (fderiv ℝ c (ε • x)) v)) = … -/ ring
  rw [e, mul_pow]; refine mul_le_mul_of_nonneg_left ?_ (sq_nonneg a)
  --> ⊢ (c (ε • x) * (fderiv ℝ ψ x) v + ε * (fderiv ℝ c (ε • x)) v * ψ x) ^ 2 ≤ (1 + ε) * (fderiv ℝ ψ x) v ^ 2 + (ε + ε ^ 2) * M ^ 2 * ψ x ^ 2
  linarith [mul_nonneg e0.le (sq_nonneg (c (ε • x) * fderiv ℝ ψ x v - fderiv ℝ c (ε • x) v * ψ x)), mul_le_mul_of_nonneg_left o (show 0 ≤ (1 + ε) * fderiv ℝ ψ x v ^ 2 by positivity),
    mul_le_mul_of_nonneg_left m (show 0 ≤ (ε + ε ^ 2) * ψ x ^ 2 by positivity)]

theorem cs_der {f : Cfg n → ℝ} (fs : ContDiff ℝ (⊤ : ℕ∞) f) (fp : HasCompactSupport f) (v : Cfg n) :
    (∃ M, ∀ x, ‖fderiv ℝ f x v‖ ≤ M) ∧ ∃ t, HasInt (fun x => fderiv ℝ f x v ^ 2) t := by
  have c : Continuous fun x => fderiv ℝ f x v := (fs.continuous_fderiv (by simp)).clm_apply continuous_const
  refine ⟨(fp.fderiv_apply ℝ v).exists_bound_of_continuous c, _, .of ?_⟩
  --> ⊢ Integrable (fun x => (fderiv ℝ f x) v ^ 2) volume
  exact Continuous.integrable_of_hasCompactSupport (by fun_prop) ((fp.fderiv_apply ℝ v).mono fun x hx => by simpa using hx)

theorem cutoff_le {up : ℕ} {nuc : List (ℝ × Space)} {ψ : Cfg n → ℝ} {N V : ℝ} {T : Fin n → Fin 3 → ℝ}
    (bdd : BddBelow ((molecule n up nuc).energy '' {ψ | (molecule n up nuc).IsState ψ}))
    (sm : ContDiff ℝ (⊤ : ℕ∞) ψ) (pa : Pauli up ψ) (N0 : 0 < N) (hN : HasInt (fun x => ψ x ^ 2) N)
    (hT : ∀ i d, HasInt (fun x => fderiv ℝ ψ x (Pi.single i (ee d)) ^ 2) (T i d))
    (hV : HasInt (fun x => (molecule n up nuc).potential x * ψ x ^ 2) V) :
    (molecule n up nuc).groundEnergy ≤ (1 / 2 * ∑ i, ∑ d, T i d + V) / N := by
  obtain ⟨c, cs, cp, c0, c1, cπ⟩ := ex_cut n
  --> c : Cfg n → ℝ;  cs : ContDiff ℝ (↑⊤) c;  cp : HasCompactSupport c;  c0 : c 0 = 1
  --> c1 : ∀ (x : Cfg n), |c x| ≤ 1;  cπ : ∀ (x : Cfg n) (σ : Pm n), c (x ∘ ⇑σ) = c x
  obtain ⟨uN, lN, iN⟩ := cut_lim cs.continuous c0 c1 hN
  --> uN : ℝ → ℝ;  lN : Filter.Tendsto uN (nhds 0) (nhds N)
  --> iN : ∀ (ε : ℝ), HasInt (fun x => c (ε • x) ^ 2 * ψ x ^ 2) (uN ε)
  obtain ⟨uV, lV, iV⟩ := cut_lim cs.continuous c0 c1 hV
  --> uV : ℝ → ℝ;  lV : Filter.Tendsto uV (nhds 0) (nhds V)
  --> iV : ∀ (ε : ℝ), HasInt (fun x => c (ε • x) ^ 2 * ((molecule n up nuc).potential x * ψ x ^ 2)) (uV ε)
  choose M hM using fun (i : Fin n) (d : Fin 3) => (cs_der cs cp (Pi.single i (ee d))).1
  --> M : Fin n → Fin 3 → ℝ
  --> hM : ∀ (i : Fin n) (d : Fin 3) (x : Cfg n), ‖(fderiv ℝ c x) (Pi.single i (ee d))‖ ≤ M i d
  have L1 : Filter.Tendsto (fun ε : ℝ => 1 / 2 * ∑ i, ∑ d, ((1 + ε) * T i d + (ε + ε ^ 2) * M i d ^ 2 * N)) (nhds 0) (nhds (1 / 2 * ∑ i, ∑ d, T i d)) :=
    Continuous.tendsto' (by fun_prop) _ _ (by simp)
  refine ge_of_tendsto (((L1.add lV).div lN N0.ne').mono_left (nhdsWithin_le_nhds (s := Set.Ioi 0))) ?_
  --> ⊢ ∀ᶠ (c : ℝ) in nhdsWithin 0 (Set.Ioi 0), (molecule n up nuc).groundEnergy ≤ ((fun x => 1 / 2 * ∑ i, ∑ d, ((1 + x) * T i d + (x + x ^ 2) * M i d ^ 2 * N) + uV x) / uN) c
  filter_upwards [self_mem_nhdsWithin, nhdsWithin_le_nhds (lN.eventually (lt_mem_nhds N0))] with ε (e0 : 0 < ε) (n0 : 0 < uN ε)
  --> ε : ℝ;  e0 : 0 < ε;  n0 : 0 < uN ε  ⊢ (molecule n up nuc).groundEnergy ≤ … ε
  simp only [Pi.div_apply]
  --> ⊢ (molecule n up nuc).groundEnergy ≤ (1 / 2 * ∑ i, ∑ d, ((1 + ε) * T i d + (ε + ε ^ 2) * M i d ^ 2 * N) + uV ε) / uN ε
  obtain ⟨a, ha⟩ : ∃ a : ℝ, a ^ 2 = (uN ε)⁻¹ := ⟨_, Real.sq_sqrt (inv_nonneg.2 n0.le)⟩
  obtain ⟨f, hf⟩ : ∃ f : Cfg n → ℝ, ∀ x, f x = a * c (ε • x) * ψ x := ⟨_, fun _ => rfl⟩
  have fs : ContDiff ℝ (⊤ : ℕ∞) f := by rw [funext hf]; /-> ⊢ ContDiff ℝ ↑⊤ fun x => a * c (ε • x) * ψ x -/ fun_prop
  have fp : HasCompactSupport f := by
    refine (cp.comp_smul e0.ne').mono fun x hx h => hx ?_
    --> x : Cfg n;  hx : x ∈ Function.support f;  h : (fun x => c (ε • x)) x = 0  ⊢ f x = 0
    simp only at h; /-> h : c (ε • x) = 0 -/ simp [hf, h]
  have st : (molecule n up nuc).IsState f := by
    refine ⟨fs, fp, fun i j ij h x => ?_, ?_⟩
    --> i j : Fin n;  ij : i ≠ j;  h : ↑i < up ↔ ↑j < up;  x : Fin n → Space
    --> ⊢ f (x ∘ ⇑(Equiv.swap i j)) = -f x
    · simp only [hf, pa i j ij h x]; rw [show ε • x ∘ Equiv.swap i j = (ε • x) ∘ Equiv.swap i j from rfl, cπ]; /-> ⊢ a * c (ε • x) * -ψ x = -(a * c (ε • x) * ψ x) -/ ring
    --> ⊢ ∫ (x : Fin n → Space), f x ^ 2 = 1
    · simp only [hf, mul_pow, mul_assoc, integral_const_mul, ha, (iN ε).2, inv_mul_cancel₀ n0.ne']
  refine le_trans (b := (molecule n up nuc).energy f) (csInf_le bdd (Set.mem_image_of_mem _ st)) ?_
  --> ⊢ (molecule n up nuc).energy f ≤ …
  choose t k using fun (i : Fin n) (d : Fin 3) => (cs_der fs fp (Pi.single i (ee d))).2
  --> t : Fin n → Fin 3 → ℝ
  --> k : ∀ (i : Fin n) (d : Fin 3), HasInt (fun x => (fderiv ℝ f x) (Pi.single i (ee d)) ^ 2) (t i d)
  have en := ((((HasInt.sum univ fun i _ => HasInt.sum univ fun d _ => k i d).mul (1 / 2)).add ((iV ε).mul (a ^ 2))).congr
    (g := fun x => kinetic (molecule n up nuc).mass f x + (molecule n up nuc).potential x * f x ^ 2) (fun x => by
    --> x : Fin n → Space
    --> ⊢ 1 / 2 * ∑ i, ∑ i_1, (fderiv ℝ f x) (Pi.single i (ee i_1)) ^ 2 + a ^ 2 * (c (ε • x) ^ 2 * ((molecule n up nuc).potential x * ψ x ^ 2)) = kinetic (molecule n up nuc).mass f x + (molecule n up nuc).potential x * f x ^ 2
    simp only [kinetic, molecule, ee, ← sum_div, hf x]; ring) rfl).2
  --> en : ∫ (x : Fin n → Space), (fun x => kinetic (molecule n up nuc).mass f x + (molecule n up nuc).potential x * f x ^ 2) x = 1 / 2 * ∑ i, ∑ i_1, t i i_1 + a ^ 2 * uV ε
  have kb (i d) := (k i d).le ((((hT i d).mul (1 + ε)).add (hN.mul ((ε + ε ^ 2) * M i d ^ 2))).mul (a ^ 2)) fun x => by
    --> i : Fin n;  d : Fin 3;  x : Cfg n
    --> ⊢ (fderiv ℝ f x) (Pi.single i (ee d)) ^ 2 ≤ a ^ 2 * ((1 + ε) * (fderiv ℝ ψ x) (Pi.single i (ee d)) ^ 2 + (ε + ε ^ 2) * M i d ^ 2 * ψ x ^ 2)
    rw [funext hf]; /-> ⊢ (fderiv ℝ (fun x => a * c (ε • x) * ψ x) x) (Pi.single i (ee d)) ^ 2 ≤ … -/ exact cut_der (cs.differentiable (by simp)) (sm.differentiable (by simp)) e0 a x _ (c1 _) (hM i d _)
  --> kb : ∀ (i : Fin n) (d : Fin 3), t i d ≤ a ^ 2 * ((1 + ε) * T i d + (ε + ε ^ 2) * M i d ^ 2 * N)
  have := sum_le_sum (s := univ) fun i _ => sum_le_sum (s := univ) fun d _ => kb i d
  --> this : ∑ i, ∑ i_1, t i i_1 ≤ ∑ i, ∑ i_1, a ^ 2 * ((1 + ε) * T i i_1 + (ε + ε ^ 2) * M i i_1 ^ 2 * N)
  simp only [← mul_sum] at this
  --> this : ∑ i, ∑ i_1, t i i_1 ≤ a ^ 2 * ∑ i, ∑ i_1, ((1 + ε) * T i i_1 + (ε + ε ^ 2) * M i i_1 ^ 2 * N)
  rw [Particles.energy, en, div_eq_mul_inv (_ + _), ← ha]; /-> ⊢ 1 / 2 * ∑ i, ∑ i_1, t i i_1 + a ^ 2 * uV ε ≤ … * a ^ 2 -/ linarith
end

end Sol
end

open MeasureTheory Finset
open scoped RealInnerProductSpace
noncomputable section
namespace Sol

section
open scoped FourierTransform
def cx (f : F1) (x : Space) : ℂ := f x
theorem cx_int (f : F1) : Integrable (cx f) volume := f.int.ofReal
theorem cx_L2 (f : F1) : MemLp (cx f) 2 volume :=
  (memLp_two_iff_integrable_sq_norm (cx_int f).1).2 ((f * f).int.congr (ae_of_all _ fun x => by simp [cx, pow_two]))
def FT (f : F1) : Space → ℂ := 𝓕 (cx f)
theorem FT_ae (f : F1) : ∀ᵐ x, (𝓕 (cx_L2 f).toLp : Lp ℂ 2 (volume : Measure Space)) x = FT f x := by
  have c : Continuous (FT f) := VectorFourier.fourierIntegral_continuous Real.continuous_fourierChar continuous_inner (cx_int f)
  refine ae_eq_of_integral_contDiff_smul_eq (μ := volume) ((Lp.memLp _).locallyIntegrable one_le_two) c.locallyIntegrable fun g gs gc => ?_
  --> g : Space → ℝ;  gs : ContDiff ℝ (↑⊤) g;  gc : HasCompactSupport g
  --> ⊢ ∫ (x : Space), g x • ↑↑(𝓕 (MemLp.toLp (cx f) ⋯)) x = ∫ (x : Space), g x • FT f x
  let G : SchwartzMap Space ℂ := (gc.comp_left Complex.ofReal_zero).toSchwartzMap (Complex.ofRealCLM.contDiff.comp gs)
  have h := congrArg (fun T : TemperedDistribution Space ℂ => T G) (Lp.fourier_toTemperedDistribution_eq (cx_L2 f).toLp)
  --> h : (𝓕 (Lp.toTemperedDistribution (MemLp.toLp (cx f) ⋯))) G = (Lp.toTemperedDistribution (𝓕 (MemLp.toLp (cx f) ⋯))) G
  simp only [TemperedDistribution.fourier_apply, Lp.toTemperedDistribution_apply] at h
  --> h : ∫ (x : Space), (𝓕 G) x • ↑↑(MemLp.toLp (cx f) ⋯) x = ∫ (x : Space), G x • ↑↑(𝓕 (MemLp.toLp (cx f) ⋯)) x
  have k := VectorFourier.integral_fourierIntegral_smul_eq_flip (L := innerₗ Space) Real.continuous_fourierChar continuous_inner (G.integrable (μ := volume)) (cx_int f)
  --> k : ∫ (ξ : Space), VectorFourier.fourierIntegral 𝐞 volume (innerₗ Space) (⇑G) ξ • cx f ξ ∂volume = ∫ (x : Space), G x • VectorFourier.fourierIntegral 𝐞 volume (innerₗ Space).flip (cx f) x ∂volume
  rw [flip_innerₗ] at k
  --> k : … = ∫ (x : Space), G x • VectorFourier.fourierIntegral 𝐞 volume (innerₗ Space) (cx f) x ∂volume
  refine h.symm.trans (Eq.trans (integral_congr_ae ?_) k)
  --> ⊢ (fun x => (𝓕 G) x • ↑↑(MemLp.toLp (cx f) ⋯) x) =ᵐ[volume] fun a => VectorFourier.fourierIntegral 𝐞 volume (innerₗ Space) (⇑G) a • cx f a
  filter_upwards [(cx_L2 f).coeFn_toLp] with x hx
  --> x : Space;  hx : ↑↑(MemLp.toLp (cx f) ⋯) x = cx f x
  --> ⊢ (𝓕 G) x • ↑↑(MemLp.toLp (cx f) ⋯) x = VectorFourier.fourierIntegral 𝐞 volume (innerₗ Space) (⇑G) x • cx f x
  rw [hx]; /-> ⊢ (𝓕 G) x • cx f x = VectorFourier.fourierIntegral 𝐞 volume (innerₗ Space) (⇑G) x • cx f x -/ rfl
theorem plancherel (f g : F1) : HasInt (fun x => (FT f x).re * (FT g x).re + (FT f x).im * (FT g x).im) ⟪f, g⟫ := by
  have k {a b : Lp ℂ 2 (volume : Measure Space)} {u v : Space → ℂ} (ha : ∀ᵐ x, a x = u x) (hb : ∀ᵐ x, b x = v x) :
      HasInt (fun x => (u x).re * (v x).re + (u x).im * (v x).im) (inner ℂ a b).re := by
    have e : (fun x => RCLike.re (inner ℂ (a x) (b x))) =ᵐ[volume] fun x => (u x).re * (v x).re + (u x).im * (v x).im := by
      filter_upwards [ha, hb] with x h1 h2; /-> x : Space;  h1 : ↑↑a x = u x;  h2 : ↑↑b x = v x  ⊢ RCLike.re (inner ℂ (↑↑a x) (↑↑b x)) = (u x).re * (v x).re + (u x).im * (v x).im -/ simp [h1, h2, mul_comm]
    exact ⟨(L2.integrable_inner (𝕜 := ℂ) a b).re.congr e, (integral_congr_ae e).symm.trans (integral_re (L2.integrable_inner (𝕜 := ℂ) a b))⟩
  refine (k (FT_ae f) (FT_ae g)).congr (fun _ => rfl) ?_
  --> ⊢ (inner ℂ (𝓕 (MemLp.toLp (cx f) ⋯)) (𝓕 (MemLp.toLp (cx g) ⋯))).re = ⟪f, g⟫
  rw [Lp.inner_fourier_eq]
  --> ⊢ (inner ℂ (MemLp.toLp (cx f) ⋯) (MemLp.toLp (cx g) ⋯)).re = ⟪f, g⟫
  exact (k (cx_L2 f).coeFn_toLp (cx_L2 g).coeFn_toLp).eq (Fn.has f g) fun x => by simp [cx]

theorem clm_eq (L : Space →L[ℝ] ℝ) (v : Space) : L v = ∑ d, L (ee d) * v d := by
  have : v = ∑ d, v d • ee d := by ext i; fin_cases i <;> simp [ee, Fin.sum_univ_three]
  conv_lhs => rw [this]
  simp [mul_comm]
theorem sm_int {V : Type} [NormedAddCommGroup V] [NormedSpace ℝ V] (g : Fin 3 → F1) (v : Fin 3 → V) : Integrable (fun x => ∑ d, g d x • v d) volume :=
  integrable_finset_sum _ fun d _ => (g d).int.smul_const _
theorem FT_der {e : F1} {g} (h : Grad e g) (d : Fin 3) (x : Space) : FT (g d) x = (2 * Real.pi * x d : ℝ) * Complex.I * FT e x := by
  have D (x) : HasFDerivAt (cx e) (∑ d, g d x • Complex.ofRealCLM.comp (EuclideanSpace.proj d : Space →L[ℝ] ℝ)) x := by
    refine (Complex.ofRealCLM.hasFDerivAt.comp x (h.diff x).hasFDerivAt).congr_fderiv ?_
    --> ⊢ Complex.ofRealCLM ∘SL fderiv ℝ (Fn.ev e) x = ∑ d, Fn.ev (g d) x • Complex.ofRealCLM ∘SL EuclideanSpace.proj d
    ext v; rw [ContinuousLinearMap.comp_apply, clm_eq]; /-> v : Space  ⊢ Complex.ofRealCLM (∑ d, (fderiv ℝ (Fn.ev e) x) (ee d) * v.ofLp d) = (∑ d, …) v -/ simp [h.2]
  have I : Integrable (fderiv ℝ (cx e)) volume := by
    rw [show fderiv ℝ (cx e) = _ from funext fun x => (D x).fderiv]
    --> ⊢ Integrable (fun x => ∑ d, Fn.ev (g d) x • Complex.ofRealCLM ∘SL EuclideanSpace.proj d) volume
    exact sm_int g fun d => Complex.ofRealCLM.comp (EuclideanSpace.proj d : Space →L[ℝ] ℝ)
  have := congrArg (fun F => F x (ee d)) (Real.fourier_fderiv (cx_int e) (fun x => (D x).differentiableAt) I)
  --> this : (𝓕 (fderiv ℝ (cx e)) x) (ee d) = (VectorFourier.fourierSMulRight (-innerSL ℝ) (𝓕 (cx e)) x) (ee d)
  have e1 : (fun x => fderiv ℝ (cx e) x (ee d)) = cx (g d) := by funext x; rw [(D x).fderiv]; /-> this : (𝓕 (fderiv ℝ (cx e)) x✝) (ee d) = (VectorFourier.fourierSMulRight (-innerSL ℝ) (𝓕 (cx e)) x✝) (ee d)  ⊢ (∑ d, Fn.ev (g d) x • Complex.ofRealCLM ∘SL EuclideanSpace.proj d) (ee d) = cx (g d) x -/ fin_cases d <;> simp [ee, cx, Fin.sum_univ_three]
  simp only [Real.fourier_continuousLinearMap_apply I, e1] at this
  --> this : 𝓕 (cx (g d)) x = (VectorFourier.fourierSMulRight (-innerSL ℝ) (𝓕 (cx e)) x) (ee d)
  rw [FT, this, VectorFourier.fourierSMulRight_apply, show (-innerSL ℝ) x (ee d) = -⟪x, ee d⟫ from rfl]
  --> ⊢ -(2 * ↑Real.pi * Complex.I) • -⟪x, ee d⟫ • 𝓕 (cx e) x = ↑(2 * Real.pi * x.ofLp d) * Complex.I * FT e x
  simp [ee, EuclideanSpace.inner_single_right, FT]; /-> ⊢ 2 * ↑Real.pi * Complex.I * (↑(x.ofLp d) * 𝓕 (cx e) x) = 2 * ↑Real.pi * ↑(x.ofLp d) * Complex.I * 𝓕 (cx e) x -/ ring

def Hk (b : ℝ) (f g : F1) : ℝ := ∫ z : Space × Space, f z.1 * g z.2 * Real.exp (-b * ‖z.1 - z.2‖ ^ 2)
theorem Hk_has {b : ℝ} (hb : 0 < b) (f g : F1) : HasInt (fun z : Space × Space => f z.1 * g z.2 * Real.exp (-b * ‖z.1 - z.2‖ ^ 2)) (Hk b f g) := by
  have : Bd fun z : Space × Space => Real.exp (-b * ‖z.1 - z.2‖ ^ 2) := ⟨by fun_prop, 1, fun x => by simp; /-> x : Space × Space  ⊢ 0 ≤ b * ‖x.1 - x.2‖ ^ 2 -/ positivity⟩
  exact ⟨(this.int_mul (f.int.mul_prod g.int)).congr (ae_of_all _ fun _ => mul_comm _ _), rfl⟩
theorem Hk_bil {b : ℝ} (hb : 0 < b) : Bil (Hk b) := by
  have H := Hk_has hb
  --> H : ∀ (f g : F1), HasInt (fun z => Fn.ev f z.1 * Fn.ev g z.2 * Real.exp (-b * ‖z.1 - z.2‖ ^ 2)) (Hk b f g)
  refine ⟨fun g => ⟨fun f f' => (H _ _).eq ((H _ _).add (H _ _)) ?_, fun c f => (H _ _).eq ((H _ _).mul c) ?_⟩,
    fun g => ⟨fun f f' => (H _ _).eq ((H _ _).add (H _ _)) ?_, fun c f => (H _ _).eq ((H _ _).mul c) ?_⟩⟩ <;>
  · intro z; simp only [Fn.add_ev, Fn.smul_ev]; ring
theorem Hk_FT {b : ℝ} (hb : 0 < b) (f : F1) :
    HasInt (fun x => Real.exp (-Real.pi ^ 2 * ‖x‖ ^ 2 / b) * ((FT f x).re ^ 2 + (FT f x).im ^ 2)) (√(b / Real.pi) ^ 3 * Hk b f f) := by
  have z0 : pt 0 = 0 := by ext i; fin_cases i <;> rfl
  obtain ⟨k, hk⟩ : ∃ k : F1, ∀ x, k x = Real.exp (-b * ‖x‖ ^ 2) := ⟨gN (iso b 0), fun x => by rw [gN_ev (iso_pos hb _), gs_iso, z0, sub_zero]⟩
  have ci : Integrable fun x => ∫ y, f y * k (x - y) := f.int.integrable_convolution (ContinuousLinearMap.mul ℝ ℝ) k.int
  have cb : Bd fun x => ∫ y, f y * k (x - y) := by
    refine ⟨(StronglyMeasurable.integral_prod_right' (f := fun z : Space × Space => f z.2 * k (z.1 - z.2))
      ((f.bd.1.comp measurable_snd).mul (k.bd.1.comp measurable_sub)).stronglyMeasurable).measurable, ∫ y, |f y|, fun x => ?_⟩
    --> x : Space  ⊢ |∫ (y : Space), Fn.ev f y * Fn.ev k (x - y)| ≤ ∫ (y : Space), |Fn.ev f y|
    exact norm_integral_le_of_norm_le (f := fun y => f y * k (x - y)) f.int.abs (ae_of_all _ fun y => by
      --> y : Space  ⊢ ‖Fn.ev f y * Fn.ev k (x - y)‖ ≤ |Fn.ev f y|
      rw [Real.norm_eq_abs, abs_mul]; /-> ⊢ |Fn.ev f y| * |Fn.ev k (x - y)| ≤ |Fn.ev f y| -/ exact mul_le_of_le_one_right (abs_nonneg _) (by simp [hk]; /-> ⊢ 0 ≤ b * ‖x - y‖ ^ 2 -/ positivity))
  have e1 : cx (Fn.mk _ cb ci) = MeasureTheory.convolution (cx f) (cx k) (ContinuousLinearMap.mul ℂ ℂ) volume := by
    funext x; /-> x : Space  ⊢ cx … x = MeasureTheory.convolution (cx f) (cx k) (ContinuousLinearMap.mul ℂ ℂ) volume x -/ simp [cx, MeasureTheory.convolution, ← integral_complex_ofReal]
  --> e1 : cx (Fn.mk (fun x => ∫ (y : Space), Fn.ev f y * Fn.ev k (x - y)) cb ci) = MeasureTheory.convolution (cx f) (cx k) (ContinuousLinearMap.mul ℂ ℂ) volume
  have e2 (x : Space) : 𝓕 (cx k) x = (√(Real.pi / b) ^ 3 * Real.exp (-Real.pi ^ 2 * ‖x‖ ^ 2 / b) : ℝ) := by
    have : cx k = fun v => Complex.exp (-(b : ℂ) * ‖v‖ ^ 2) := by funext x; /-> ⊢ cx k x = Complex.exp (-↑b * ↑‖x‖ ^ 2) -/ simp [cx, hk]
    rw [this, fourier_gaussian_innerProductSpace (by simpa), Real.sqrt_eq_rpow, ← Real.rpow_natCast, ← Real.rpow_mul (by positivity),
      Complex.ofReal_mul, Complex.ofReal_cpow (by positivity)]
    --> ⊢ (↑Real.pi / ↑b) ^ (↑(Module.finrank ℝ Space) / 2) * Complex.exp (-↑Real.pi ^ 2 * ↑‖x‖ ^ 2 / ↑b) = ↑(Real.pi / b) ^ ↑(1 / 2 * ↑3) * ↑(Real.exp (-Real.pi ^ 2 * ‖x‖ ^ 2 / b))
    norm_num
  have one : √(b / Real.pi) ^ 3 * √(Real.pi / b) ^ 3 = 1 := by
    rw [← mul_pow, ← Real.sqrt_mul (by positivity), show b / Real.pi * (Real.pi / b) = 1 by field_simp]; /-> ⊢ √1 ^ 3 = 1 -/ simp
  refine ((plancherel f (Fn.mk _ cb ci)).mul (√(b / Real.pi) ^ 3)).congr (fun x => ?_) ?_
  --> x : Space
  --> ⊢ √(b / Real.pi) ^ 3 * ((FT f x).re * (FT (Fn.mk (fun x => ∫ (y : Space), Fn.ev f y * Fn.ev k (x - y)) cb ci) x).re + (FT f x).im * (FT (Fn.mk (fun x => ∫ (y : Space), Fn.ev f y * Fn.ev k (x - y)) cb ci) x).im) = …
  · simp only [FT, e1, Real.fourier_mul_convolution_eq (cx_int f) (cx_int k), e2, Complex.re_mul_ofReal, Complex.im_mul_ofReal]
    --> ⊢ √(b / Real.pi) ^ 3 * ((𝓕 (cx f) x).re * ((𝓕 (cx f) x).re * (√(Real.pi / b) ^ 3 * …)) + (𝓕 (cx f) x).im * ((𝓕 (cx f) x).im * (√(Real.pi / b) ^ 3 * Real.exp (-Real.pi ^ 2 * ‖x‖ ^ 2 / b)))) = Real.exp (-Real.pi ^ 2 * ‖x‖ ^ 2 / b) * ((𝓕 (cx f) x).re ^ 2 + (𝓕 (cx f) x).im ^ 2)
    linear_combination (Real.exp (-Real.pi ^ 2 * ‖x‖ ^ 2 / b) * ((𝓕 (cx f) x).re ^ 2 + (𝓕 (cx f) x).im ^ 2)) * one
  --> ⊢ √(b / Real.pi) ^ 3 * ⟪f, Fn.mk (fun x => ∫ (y : Space), Fn.ev f y * Fn.ev k (x - y)) cb ci⟫ = √(b / Real.pi) ^ 3 * Hk b f f
  · rw [Hk, Measure.volume_eq_prod, integral_prod _ (Hk_has hb f f).1, Fn.inner_eq]
    --> ⊢ √(b / Real.pi) ^ 3 * ∫ (x : Space), Fn.ev f x * (Fn.mk … cb ci).ev x = √(b / Real.pi) ^ 3 * ∫ (x : Space) (y : Space), Fn.ev f (x, y).1 * Fn.ev f (x, y).2 * Real.exp (-b * ‖(x, y).1 - (x, y).2‖ ^ 2)
    simp only [Fn.mk_ev, hk, mul_assoc, integral_const_mul]

def TT (tk κ : ℝ) (e : F1) (g : Fin 3 → F1) (e' : F1) (g' : Fin 3 → F1) : ℝ := tk * ∑ d, ⟪g d, g' d⟫ + κ * ⟪e, e'⟫
def es (n : ℕ) (c b : ℕ → ℝ) (t : ℝ) : ℝ := ∑ k ∈ range n, c k * Real.exp (-b k * t)
def GG (n : ℕ) (c s : ℕ → ℝ) (ε tk : ℝ) (f g : F1) : ℝ :=
  ∑ l ∈ range n, c l * (√(1 / (4 * tk * s l) / Real.pi) ^ 3 * Hk (1 / (4 * tk * s l)) f g) + ε * ⟪f, g⟫
theorem GG_bil {n c s ε tk} (ht : 0 < tk) (hs : ∀ l < n, 0 < s l) : Bil (GG n c s ε tk) := by
  have B (l) (hl : l ∈ range n) := Hk_bil (b := 1 / (4 * tk * s l)) (by have := hs l (mem_range.1 hl); /-> l : ℕ;  hl : l ∈ range n;  this : 0 < s l  ⊢ 0 < 1 / (4 * tk * s l) -/ positivity)
  --> B : ∀ l ∈ range n, Bil (Hk (1 / (4 * tk * s l)))
  refine ⟨fun g => ⟨fun f f' => ?_, fun a f => ?_⟩, fun g => ⟨fun f f' => ?_, fun a f => ?_⟩⟩ <;> simp only [GG]
  --> g f f' : F1
  --> ⊢ ∑ l ∈ range n, c l * (√(1 / (4 * tk * s l) / Real.pi) ^ 3 * Hk (1 / (4 * tk * s l)) (f + f') g) + ε * ⟪f + f', g⟫ = ∑ l ∈ range n, c l * (√(1 / (4 * tk * s l) / Real.pi) ^ 3 * Hk (1 / (4 * tk * s l)) f g) + ε * ⟪f, g⟫ + (∑ l ∈ range n, c l * (√(1 / (4 * tk * s l) / Real.pi) ^ 3 * Hk (1 / (4 * tk * s l)) f' g) + ε * ⟪f', g⟫)
  · rw [sum_congr rfl fun l hl => by rw [((B l hl).l g).1]]; simp only [mul_add, sum_add_distrib, inner_add_left]; /-> ⊢ ∑ x ∈ range n, c x * (√(1 / (4 * tk * s x) / Real.pi) ^ 3 * Hk (1 / (4 * tk * s x)) f g) + ∑ x ∈ range n, c x * (√(1 / (4 * tk * s x) / Real.pi) ^ 3 * Hk (1 / (4 * tk * s x)) f' g) + (ε * ⟪f, g⟫ + ε * ⟪f', g⟫) = … -/ ring
  --> g : F1;  a : ℝ;  f : F1
  --> ⊢ ∑ l ∈ range n, c l * (√(1 / (4 * tk * s l) / Real.pi) ^ 3 * Hk (1 / (4 * tk * s l)) (a • f) g) + ε * ⟪a • f, g⟫ = a • (∑ l ∈ range n, c l * (√(1 / (4 * tk * s l) / Real.pi) ^ 3 * Hk (1 / (4 * tk * s l)) f g) + ε * ⟪f, g⟫)
  · rw [sum_congr rfl fun l hl => by rw [((B l hl).l g).2]]; simp only [smul_eq_mul, mul_left_comm _ a, ← mul_sum, real_inner_smul_left]; /-> ⊢ a * ∑ i ∈ range n, c i * (√(1 / (4 * tk * s i) / Real.pi) ^ 3 * Hk (1 / (4 * tk * s i)) f g) + a * (ε * ⟪f, g⟫) = a * … -/ ring
  --> g f f' : F1
  --> ⊢ ∑ l ∈ range n, c l * (√(1 / (4 * tk * s l) / Real.pi) ^ 3 * Hk (1 / (4 * tk * s l)) g (f + f')) + ε * ⟪g, f + f'⟫ = ∑ l ∈ range n, c l * (√(1 / (4 * tk * s l) / Real.pi) ^ 3 * Hk (1 / (4 * tk * s l)) g f) + ε * ⟪g, f⟫ + (∑ l ∈ range n, c l * (√(1 / (4 * tk * s l) / Real.pi) ^ 3 * Hk (1 / (4 * tk * s l)) g f') + ε * ⟪g, f'⟫)
  · rw [sum_congr rfl fun l hl => by rw [((B l hl).r g).1]]; simp only [mul_add, sum_add_distrib, inner_add_right]; /-> ⊢ ∑ x ∈ range n, c x * (√(1 / (4 * tk * s x) / Real.pi) ^ 3 * Hk (1 / (4 * tk * s x)) g f) + ∑ x ∈ range n, c x * (√(1 / (4 * tk * s x) / Real.pi) ^ 3 * Hk (1 / (4 * tk * s x)) g f') + (ε * ⟪g, f⟫ + ε * ⟪g, f'⟫) = … -/ ring
  --> g : F1;  a : ℝ;  f : F1
  --> ⊢ ∑ l ∈ range n, c l * (√(1 / (4 * tk * s l) / Real.pi) ^ 3 * Hk (1 / (4 * tk * s l)) g (a • f)) + ε * ⟪g, a • f⟫ = a • (∑ l ∈ range n, c l * (√(1 / (4 * tk * s l) / Real.pi) ^ 3 * Hk (1 / (4 * tk * s l)) g f) + ε * ⟪g, f⟫)
  · rw [sum_congr rfl fun l hl => by rw [((B l hl).r g).2]]; simp only [smul_eq_mul, mul_left_comm _ a, ← mul_sum, real_inner_smul_right]; /-> ⊢ a * ∑ i ∈ range n, c i * (√(1 / (4 * tk * s i) / Real.pi) ^ 3 * Hk (1 / (4 * tk * s i)) g f) + a * (ε * ⟪g, f⟫) = a * … -/ ring

theorem GG_bound {n c s ε tk κ} (ht : 0 < tk) (hκ : 0 < κ) (hs : ∀ l < n, 0 < s l) (maj : ∀ t, 0 ≤ t → 1 / (t + κ) ≤ es n c s t + ε)
    (f : F1) {e : F1} {g} (h : Grad e g) : 2 * ⟪f, e⟫ ≤ TT tk κ e g e g + GG n c s ε tk f f := by
  refine ((plancherel f e).mul 2).le ((((HasInt.sum univ fun d _ => plancherel (g d) (g d)).mul tk).add ((plancherel e e).mul κ)).add
    ((HasInt.sum (range n) fun l hl => (Hk_FT (b := 1 / (4 * tk * s l)) (by have := hs l (mem_range.1 hl); positivity) f).mul (c l)).add ((plancherel f f).mul ε))) fun x => ?_
  --> x : Space
  --> ⊢ 2 * ((FT f x).re * (FT e x).re + (FT f x).im * (FT e x).im) ≤ tk * ∑ i, ((FT (g i) x).re * (FT (g i) x).re + (FT (g i) x).im * (FT (g i) x).im) + κ * ((FT e x).re * (FT e x).re + (FT e x).im * (FT e x).im) + (∑ i ∈ range n, c i * (Real.exp (-Real.pi ^ 2 * ‖x‖ ^ 2 / (1 / (4 * tk * s i))) * ((FT f x).re ^ 2 + (FT f x).im ^ 2)) + ε * ((FT f x).re * (FT f x).re + (FT f x).im * (FT f x).im))
  obtain ⟨t, e1⟩ : ∃ t, t = 4 * tk * Real.pi ^ 2 * ‖x‖ ^ 2 := ⟨_, rfl⟩
  have t0 : 0 ≤ t := by rw [e1]; /-> ⊢ 0 ≤ 4 * tk * Real.pi ^ 2 * ‖x‖ ^ 2 -/ positivity
  have e2 (l) : -Real.pi ^ 2 * ‖x‖ ^ 2 / (1 / (4 * tk * s l)) = -s l * t := by rw [e1, div_div_eq_mul_div]; /-> ⊢ -Real.pi ^ 2 * ‖x‖ ^ 2 * (4 * tk * s l) / 1 = -s l * (4 * tk * Real.pi ^ 2 * ‖x‖ ^ 2) -/ ring
  have m := mul_le_mul_of_nonneg_right (maj t t0) (show 0 ≤ (FT f x).re ^ 2 + (FT f x).im ^ 2 by positivity)
  --> m : 1 / (t + κ) * ((FT f x).re ^ 2 + (FT f x).im ^ 2) ≤ (es n c s t + ε) * ((FT f x).re ^ 2 + (FT f x).im ^ 2)
  have am (a b : ℝ) : 2 * (a * b) ≤ 1 / (t + κ) * a ^ 2 + (t + κ) * b ^ 2 := by field_simp; /-> ⊢ 2 * a * b * (t + κ) ≤ a ^ 2 + b ^ 2 * (t + κ) ^ 2 -/ nlinarith [sq_nonneg (a - (t + κ) * b)]
  have e3 : tk * ∑ d, ((FT (g d) x).re * (FT (g d) x).re + (FT (g d) x).im * (FT (g d) x).im) = t * ((FT e x).re ^ 2 + (FT e x).im ^ 2) := by
    simp [FT_der h, e1, EuclideanSpace.norm_sq_eq, Fin.sum_univ_three]; ring
  simp only [e2, e3, ← mul_assoc (c _), ← sum_mul]
  --> ⊢ … ≤ t * ((FT e x).re ^ 2 + (FT e x).im ^ 2) + … + ((∑ i ∈ range n, c i * Real.exp (-s i * t)) * ((FT f x).re ^ 2 + (FT f x).im ^ 2) + …)
  rw [es] at m
  --> m : … ≤ (∑ k ∈ range n, c k * Real.exp (-s k * t) + ε) * ((FT f x).re ^ 2 + (FT f x).im ^ 2)
  linarith [am (FT f x).re (FT e x).re, am (FT f x).im (FT e x).im]
end

/-! Radial vector fields -/
theorem radial {e : F1} {g} (h : Grad e g) (R : Space) {φ φ' : ℝ → ℝ} (m : Measurable φ) (m' : Measurable φ') (D : ∀ t, 0 ≤ t → HasDerivAt φ (φ' t) t) (C C' C'' : ℝ)
    (b : ∀ t, 0 ≤ t → |φ t| ≤ C ∧ t * |φ' t| ≤ C' ∧ t * φ t ^ 2 ≤ C'') :
    HasInt (fun x => (3 * φ (‖x - R‖ ^ 2) + 2 * ‖x - R‖ ^ 2 * φ' (‖x - R‖ ^ 2)) * e x ^ 2 + ∑ d, 2 * ((x d - R d) * φ (‖x - R‖ ^ 2) * e x) * g d x) 0 := by
  have le (x : Space) (d : Fin 3) : (x d - R d) ^ 2 ≤ ‖x - R‖ ^ 2 := by
    simpa using pow_le_pow_left₀ (norm_nonneg _) (PiLp.norm_apply_le (x - R) d) 2
  have b0 : Bd fun x : Space => φ (‖x - R‖ ^ 2) := ⟨by fun_prop, C, fun x => (b _ (sq_nonneg _)).1⟩
  have b1 (d : Fin 3) : Bd fun x : Space => (x d - R d) * φ (‖x - R‖ ^ 2) := ⟨by fun_prop, √C'', fun x => Real.abs_le_sqrt (by
    --> d : Fin 3;  x : Space  ⊢ ((x.ofLp d - R.ofLp d) * φ (‖x - R‖ ^ 2)) ^ 2 ≤ C''
    rw [mul_pow]; /-> ⊢ (x.ofLp d - R.ofLp d) ^ 2 * φ (‖x - R‖ ^ 2) ^ 2 ≤ C'' -/ exact (mul_le_mul_of_nonneg_right (le x d) (sq_nonneg _)).trans (b _ (sq_nonneg _)).2.2)⟩
  have b2 (d : Fin 3) : Bd fun x : Space => (x d - R d) ^ 2 * φ' (‖x - R‖ ^ 2) := ⟨by fun_prop, C', fun x => by
    --> d : Fin 3;  x : Space  ⊢ |(x.ofLp d - R.ofLp d) ^ 2 * φ' (‖x - R‖ ^ 2)| ≤ C'
    rw [abs_mul, abs_sq]; /-> ⊢ (x.ofLp d - R.ofLp d) ^ 2 * |φ' (‖x - R‖ ^ 2)| ≤ C' -/ exact (mul_le_mul_of_nonneg_right (le x d) (abs_nonneg _)).trans (b _ (sq_nonneg _)).2.1⟩
  have DD (d : Fin 3) (x : Space) := (((coord_der d x).sub_const (R d)).fun_mul ((D (‖x - R‖ ^ 2) (sq_nonneg _)).comp_hasFDerivAt x
    ((hasFDerivAt_id x).sub_const R).norm_sq)).fun_mul ((h.mul h).diff x).hasFDerivAt
  --> DD : ∀ (d : Fin 3) (x : Space), HasFDerivAt (fun i => (i.ofLp d - R.ofLp d) * (φ ∘ fun x => ‖id x - R‖ ^ 2) i * Fn.ev (e * e) i) (((x.ofLp d - R.ofLp d) * (φ ∘ fun x => ‖id x - R‖ ^ 2) x) • fderiv ℝ (Fn.ev (e * e)) x + Fn.ev (e * e) x • ((x.ofLp d - R.ofLp d) • φ' (‖x - R‖ ^ 2) • 2 • (innerSL ℝ) (id x - R) ∘SL ContinuousLinearMap.id ℝ Space + (φ ∘ fun x => ‖id x - R‖ ^ 2) x • EuclideanSpace.proj d)) x
  refine (HasInt.sum univ fun d _ => has_der d (fun x => (DD d x).differentiableAt) ((b1 d).int_mul (e * e).int)
    (Fn.bmul (b0.add ((b2 d).add (b2 d))) (e * e) + Fn.bmul (b1 d) (e * g d + e * g d)).int fun x => ?_).congr (fun x => ?_) sum_const_zero
  --> d : Fin 3;  x✝ : d ∈ univ;  x : Space
  --> ⊢ (fderiv ℝ (fun i => (i.ofLp d - R.ofLp d) * (φ ∘ fun x => ‖id x - R‖ ^ 2) i * Fn.ev (e * e) i) x) (ee d) = (Fn.bmul ⋯ (e * e) + Fn.bmul ⋯ (e * g d + e * g d)).ev x
  · rw [(DD d x).fderiv]
    --> ⊢ (((x.ofLp d - R.ofLp d) * (φ ∘ fun x => ‖id x - R‖ ^ 2) x) • fderiv ℝ (Fn.ev (e * e)) x + Fn.ev (e * e) x • ((x.ofLp d - R.ofLp d) • φ' (‖x - R‖ ^ 2) • 2 • (innerSL ℝ) (id x - R) ∘SL ContinuousLinearMap.id ℝ Space + (φ ∘ fun x => ‖id x - R‖ ^ 2) x • EuclideanSpace.proj d)) (ee d) = …
    simp only [ContinuousLinearMap.add_apply, ContinuousLinearMap.smul_apply, (h.mul h).2]
    --> ⊢ … • Fn.ev (e * g d + e * g d) x + Fn.ev (e * e) x • ((x.ofLp d - R.ofLp d) • φ' (‖x - R‖ ^ 2) • 2 • ((innerSL ℝ) (id x - R) ∘SL ContinuousLinearMap.id ℝ Space) (ee d) + (φ ∘ fun x => ‖id x - R‖ ^ 2) x • (EuclideanSpace.proj d) (ee d)) = …
    simp [ee, EuclideanSpace.inner_single_right]; ring
  --> x : Space  ⊢ ∑ i, (Fn.bmul ⋯ (e * e) + Fn.bmul ⋯ (e * g i + e * g i)).ev x = …
  · simp only [Fin.sum_univ_three, Fn.add_ev, Fn.bmul_ev, Fn.mul_ev]
    generalize φ _ = a; generalize φ' _ = b; rw [nsq]; /-> a b : ℝ  ⊢ (long) -/ ring

theorem rad_am (x R : Space) (u w m : ℝ) (g : Fin 3 → ℝ) (hm : 0 < m) :
    0 ≤ ∑ d, 2 * ((x d - R d) * u * w) * g d + m * ∑ d, g d * g d + ‖x - R‖ ^ 2 * u ^ 2 / m * w ^ 2 := by
  refine (show 0 ≤ ∑ d, ((x d - R d) * u * w + m * g d) ^ 2 / m by positivity).trans_eq ?_
  --> ⊢ ∑ d, ((x.ofLp d - R.ofLp d) * u * w + m * g d) ^ 2 / m = …
  simp only [Fin.sum_univ_three, nsq]; field_simp; /-> ⊢ ((x.ofLp 0 - R.ofLp 0) * u * w + m * g 0) ^ 2 + (u * w * (x.ofLp 1 - R.ofLp 1) + m * g 1) ^ 2 + (u * w * (x.ofLp 2 - R.ofLp 2) + m * g 2) ^ 2 = m * (u * w * 2 * ((x.ofLp 0 - R.ofLp 0) * g 0 + (x.ofLp 1 - R.ofLp 1) * g 1 + (x.ofLp 2 - R.ofLp 2) * g 2) + m * (g 0 ^ 2 + g 1 ^ 2 + g 2 ^ 2)) + u ^ 2 * w ^ 2 * ((x.ofLp 0 - R.ofLp 0) ^ 2 + (x.ofLp 1 - R.ofLp 1) ^ 2 + (x.ofLp 2 - R.ofLp 2) ^ 2) -/ ring

theorem hardy_bd (R : Space) {ε : ℝ} (h : 0 < ε) : Bd fun x : Space => (‖x - R‖ ^ 2 + ε)⁻¹ :=
  ⟨by fun_prop, ε⁻¹, fun x => by rw [abs_of_pos (by positivity)]; /-> ⊢ (‖x - R‖ ^ 2 + ε)⁻¹ ≤ ε⁻¹ -/ exact inv_anti₀ h (by simp)⟩
theorem hardy {e : F1} {g} (h : Grad e g) (R : Space) {ε : ℝ} (hε : 0 < ε) :
    ⟪Fn.bmul (hardy_bd R hε) e, e⟫ ≤ 4 * ∑ d, ⟪g d, g d⟫ := by
  have r := radial h R (φ := fun t => (t + ε)⁻¹) (φ' := fun t => -1 / (t + ε) ^ 2) (by fun_prop) (by fun_prop)
    (fun t ht => ((hasDerivAt_id' t).add_const ε).inv (by positivity)) ε⁻¹ ε⁻¹ ε⁻¹ fun t ht => by
      --> t : ℝ;  ht : 0 ≤ t  ⊢ |(t + ε)⁻¹| ≤ ε⁻¹ ∧ t * |-1 / (t + ε) ^ 2| ≤ ε⁻¹ ∧ t * (t + ε)⁻¹ ^ 2 ≤ ε⁻¹
      rw [neg_div, abs_neg, abs_of_pos (by positivity), abs_of_pos (by positivity)]
      --> ⊢ (t + ε)⁻¹ ≤ ε⁻¹ ∧ t * (1 / (t + ε) ^ 2) ≤ ε⁻¹ ∧ t * (t + ε)⁻¹ ^ 2 ≤ ε⁻¹
      refine ⟨?_, ?_, ?_⟩ <;> field_simp <;> nlinarith
  --> r : HasInt (fun x => (3 * (‖x - R‖ ^ 2 + ε)⁻¹ + 2 * ‖x - R‖ ^ 2 * (-1 / (‖x - R‖ ^ 2 + ε) ^ 2)) * Fn.ev e x ^ 2 + ∑ d, 2 * ((x.ofLp d - R.ofLp d) * (‖x - R‖ ^ 2 + ε)⁻¹ * Fn.ev e x) * Fn.ev (g d) x) 0
  refine ((Fn.has _ _).le (((HasInt.sum univ fun d _ => Fn.has (g d) (g d)).mul 4).add (r.mul 2)) fun x => ?_).trans (by simp)
  --> x : Space
  --> ⊢ (Fn.bmul ⋯ e).ev x * Fn.ev e x ≤ 4 * ∑ i, Fn.ev (g i) x * Fn.ev (g i) x + 2 * ((3 * (‖x - R‖ ^ 2 + ε)⁻¹ + 2 * ‖x - R‖ ^ 2 * (-1 / (‖x - R‖ ^ 2 + ε) ^ 2)) * Fn.ev e x ^ 2 + ∑ d, 2 * ((x.ofLp d - R.ofLp d) * (‖x - R‖ ^ 2 + ε)⁻¹ * Fn.ev e x) * Fn.ev (g d) x)
  have a := rad_am x R (‖x - R‖ ^ 2 + ε)⁻¹ (e x) 2 (g · x) two_pos
  --> a : 0 ≤ ∑ d, 2 * ((x.ofLp d - R.ofLp d) * (‖x - R‖ ^ 2 + ε)⁻¹ * Fn.ev e x) * Fn.ev (g d) x + 2 * ∑ d, Fn.ev (g d) x * Fn.ev (g d) x + ‖x - R‖ ^ 2 * (‖x - R‖ ^ 2 + ε)⁻¹ ^ 2 / 2 * Fn.ev e x ^ 2
  have t0 := sq_nonneg ‖x - R‖
  --> t0 : 0 ≤ ‖x - R‖ ^ 2
  simp only [Fn.bmul_ev]
  --> ⊢ (‖x - R‖ ^ 2 + ε)⁻¹ * Fn.ev e x * Fn.ev e x ≤ … + 2 * (… + ∑ x_1, 2 * ((x.ofLp x_1 - R.ofLp x_1) * (‖x - R‖ ^ 2 + ε)⁻¹ * Fn.ev e x) * Fn.ev (g x_1) x)
  generalize ‖x - R‖ ^ 2 = t at *
  --> t : ℝ
  --> a : 0 ≤ ∑ d, 2 * ((x.ofLp d - R.ofLp d) * (t + ε)⁻¹ * Fn.ev e x) * Fn.ev (g d) x + … + t * (t + ε)⁻¹ ^ 2 / 2 * Fn.ev e x ^ 2
  --> t0 : 0 ≤ t
  --> ⊢ (t + ε)⁻¹ * Fn.ev e x * Fn.ev e x ≤ … + 2 * ((3 * (t + ε)⁻¹ + 2 * t * (-1 / (t + ε) ^ 2)) * Fn.ev e x ^ 2 + ∑ x_1, 2 * ((x.ofLp x_1 - R.ofLp x_1) * (t + ε)⁻¹ * Fn.ev e x) * Fn.ev (g x_1) x)
  have : (t + ε)⁻¹ + t * (t + ε)⁻¹ ^ 2 ≤ 2 * (3 * (t + ε)⁻¹ + 2 * t * (-1 / (t + ε) ^ 2)) := by field_simp; /-> ⊢ t + ε + t ≤ 2 * ((t + ε) * 3 + -(t * 2)) -/ linarith
  linarith [mul_le_mul_of_nonneg_right this (sq_nonneg (e x))]

theorem hydrogen {e : F1} {g} (h : Grad e g) (R : Space) {ε β m Z : ℝ} (hε : 0 < ε) (hβ : 0 < β) (hm : 0 < m) (hZ : 0 ≤ Z) :
    ∃ F : Space → ℝ, HasInt F 0 ∧ ∀ x, Z * (Real.exp (-β * ‖x - R‖ ^ 2) / √(‖x - R‖ ^ 2 + ε)) * e x ^ 2 ≤
      F x + m * Real.exp (-β * ‖x - R‖ ^ 2) * ∑ d, g d x * g d x +
      (Z ^ 2 / (4 * m) * Real.exp (-β * ‖x - R‖ ^ 2) + Z * √(β / 2) * Real.exp (-(β / 2) * ‖x - R‖ ^ 2)) * e x ^ 2 := by
  have r := radial h R (φ := fun t => Real.exp (-β * t) / √(t + ε)) (φ' := fun t => -(Real.exp (-β * t) / √(t + ε) * (β + 1 / (2 * (t + ε))))) (by fun_prop) (by fun_prop)
    (fun t ht => (((hasDerivAt_id' t).const_mul (-β)).exp.fun_div (((hasDerivAt_id' t).add_const ε).sqrt (by positivity)) (by positivity)).congr_deriv (by
      --> t : ℝ;  ht : 0 ≤ t
      --> ⊢ (Real.exp (-β * t) * (-β * 1) * √(t + ε) - Real.exp (-β * t) * (1 / (2 * √(t + ε)))) / √(t + ε) ^ 2 = -(Real.exp (-β * t) / √(t + ε) * (β + 1 / (2 * (t + ε))))
      have := Real.sq_sqrt (show 0 ≤ t + ε by positivity)
      --> this : √(t + ε) ^ 2 = t + ε
      have p := Real.sqrt_pos.2 (show 0 < t + ε by positivity)
      --> p : 0 < √(t + ε)
      generalize √(t + ε) = s at *
      --> s : ℝ;  this : s ^ 2 = t + ε;  p : 0 < s
      --> ⊢ (Real.exp (-β * t) * (-β * 1) * s - Real.exp (-β * t) * (1 / (2 * s))) / s ^ 2 = -(Real.exp (-β * t) / s * (β + 1 / (2 * (t + ε))))
      rw [← this]; generalize Real.exp _ = E; field_simp; ring)) (1 / √ε) (2 / √ε) 1 fun t ht => by
      --> t : ℝ;  ht : 0 ≤ t
      --> ⊢ |Real.exp (-β * t) / √(t + ε)| ≤ 1 / √ε ∧ t * |(-(Real.exp (-β * t) / √(t + ε) * (β + 1 / (2 * (t + ε)))))| ≤ 2 / √ε ∧ t * (Real.exp (-β * t) / √(t + ε)) ^ 2 ≤ 1
      have e1 : Real.exp (-β * t) ≤ 1 := by simp; /-> ⊢ 0 ≤ β * t -/ positivity
      have e2 : β * t * Real.exp (-β * t) ≤ 1 := by rw [neg_mul, Real.exp_neg]; field_simp; /-> ⊢ β * t ≤ Real.exp (β * t) -/ linarith [Real.add_one_le_exp (β * t)]
      have e0 := Real.exp_pos (-β * t)
      --> e0 : 0 < Real.exp (-β * t)
      have s : √ε ≤ √(t + ε) := Real.sqrt_le_sqrt (by linarith)
      rw [abs_neg, abs_of_pos (by positivity), abs_of_pos (by positivity)]
      --> ⊢ Real.exp (-β * t) / √(t + ε) ≤ 1 / √ε ∧ t * … ≤ 2 / √ε ∧ …
      generalize Real.exp _ = E at *
      --> E : ℝ;  e1 : E ≤ 1;  e2 : β * t * E ≤ 1;  e0 : 0 < E
      --> ⊢ E / √(t + ε) ≤ 1 / √ε ∧ t * (E / √(t + ε) * (β + 1 / (2 * (t + ε)))) ≤ 2 / √ε ∧ t * (E / √(t + ε)) ^ 2 ≤ 1
      refine ⟨by gcongr, ?_, ?_⟩
      --> ⊢ t * (E / √(t + ε) * (β + 1 / (2 * (t + ε)))) ≤ 2 / √ε
      · rw [div_mul_eq_mul_div, ← mul_div_assoc]; gcongr; field_simp; /-> ⊢ t * E * (β * 2 * (t + ε) + 1) ≤ 2 ^ 2 * (t + ε) -/ nlinarith
      --> ⊢ t * (E / √(t + ε)) ^ 2 ≤ 1
      · rw [div_pow, Real.sq_sqrt (by positivity)]; field_simp; /-> ⊢ t * E ^ 2 ≤ t + ε -/ nlinarith [mul_le_one₀ e1 e0.le e1]
  --> r : HasInt (fun x => (3 * (Real.exp (-β * ‖x - R‖ ^ 2) / √(‖x - R‖ ^ 2 + ε)) + 2 * ‖x - R‖ ^ 2 * -(Real.exp (-β * ‖x - R‖ ^ 2) / √(‖x - R‖ ^ 2 + ε) * (β + 1 / (2 * (‖x - R‖ ^ 2 + ε))))) * Fn.ev e x ^ 2 + ∑ d, 2 * ((x.ofLp d - R.ofLp d) * (Real.exp (-β * ‖x - R‖ ^ 2) / √(‖x - R‖ ^ 2 + ε)) * Fn.ev e x) * Fn.ev (g d) x) 0
  refine ⟨_, (r.mul (Z / 2)).congr (fun _ => rfl) (mul_zero _), fun x => ?_⟩
  --> x : Space
  --> ⊢ … ≤ Z / 2 * ((3 * (Real.exp (-β * ‖x - R‖ ^ 2) / √(‖x - R‖ ^ 2 + ε)) + 2 * ‖x - R‖ ^ 2 * -(Real.exp (-β * ‖x - R‖ ^ 2) / √(‖x - R‖ ^ 2 + ε) * (β + 1 / (2 * (‖x - R‖ ^ 2 + ε))))) * Fn.ev e x ^ 2 + ∑ d, 2 * ((x.ofLp d - R.ofLp d) * (Real.exp (-β * ‖x - R‖ ^ 2) / √(‖x - R‖ ^ 2 + ε)) * Fn.ev e x) * Fn.ev (g d) x) + … + …
  have a := rad_am x R (Z / 2 * (Real.exp (-β * ‖x - R‖ ^ 2) / √(‖x - R‖ ^ 2 + ε))) (e x) (m * Real.exp (-β * ‖x - R‖ ^ 2)) (g · x) (by positivity)
  --> a : 0 ≤ ∑ d, 2 * ((x.ofLp d - R.ofLp d) * (Z / 2 * (Real.exp (-β * ‖x - R‖ ^ 2) / √(‖x - R‖ ^ 2 + ε))) * Fn.ev e x) * Fn.ev (g d) x + m * Real.exp (-β * ‖x - R‖ ^ 2) * ∑ d, Fn.ev (g d) x * Fn.ev (g d) x + ‖x - R‖ ^ 2 * (Z / 2 * (Real.exp (-β * ‖x - R‖ ^ 2) / √(‖x - R‖ ^ 2 + ε))) ^ 2 / (m * Real.exp (-β * ‖x - R‖ ^ 2)) * Fn.ev e x ^ 2
  have t0 := sq_nonneg ‖x - R‖
  --> t0 : 0 ≤ ‖x - R‖ ^ 2
  simp only [Fin.sum_univ_three] at a ⊢
  clear r
  generalize ‖x - R‖ ^ 2 = t at *
  --> t : ℝ;  t0 : 0 ≤ t  ⊢ (long)
  have s2 := Real.sq_sqrt (show 0 ≤ t + ε by positivity)
  --> s2 : √(t + ε) ^ 2 = t + ε  ⊢ (long)
  have p := Real.sqrt_pos.2 (show 0 < t + ε by positivity)
  --> p : 0 < √(t + ε)  ⊢ (long)
  have k2 := Real.sq_sqrt (show 0 ≤ β / 2 by positivity)
  --> k2 : √(β / 2) ^ 2 = β / 2  ⊢ (long)
  have kp := Real.sqrt_pos.2 (show 0 < β / 2 by positivity)
  --> kp : 0 < √(β / 2)  ⊢ (long)
  have e0 := Real.exp_pos (-β * t)
  --> e0 : 0 < Real.exp (-β * t)  ⊢ (long)
  have e3 : Real.exp (-β * t) * (β / 2 * t + 1) ≤ Real.exp (-(β / 2) * t) := by
    rw [show -(β / 2) * t = -β * t + β / 2 * t by ring, Real.exp_add]; gcongr; /-> ⊢ β / 2 * t + 1 ≤ Real.exp (β / 2 * t) -/ exact Real.add_one_le_exp _
  have rs : √t ≤ √(t + ε) := Real.sqrt_le_sqrt (by linarith)
  generalize Real.exp (-β * t) = E at *
  --> E : ℝ;  e0 : 0 < E;  e3 : E * (β / 2 * t + 1) ≤ Real.exp (-(β / 2) * t)  ⊢ (long)
  generalize √(t + ε) = s at *
  --> s : ℝ;  s2 : s ^ 2 = t + ε;  p : 0 < s;  rs : √t ≤ s
  --> a : 0 ≤ 2 * ((x.ofLp 0 - R.ofLp 0) * (Z / 2 * (E / s)) * Fn.ev e x) * Fn.ev (g 0) x + 2 * ((x.ofLp 1 - R.ofLp 1) * (Z / 2 * (E / s)) * Fn.ev e x) * Fn.ev (g 1) x + 2 * ((x.ofLp 2 - R.ofLp 2) * (Z / 2 * (E / s)) * Fn.ev e x) * Fn.ev (g 2) x + m * E * (Fn.ev (g 0) x * Fn.ev (g 0) x + Fn.ev (g 1) x * Fn.ev (g 1) x + Fn.ev (g 2) x * Fn.ev (g 2) x) + t * (Z / 2 * (E / s)) ^ 2 / (m * E) * Fn.ev e x ^ 2
  --> ⊢ (long)
  generalize √(β / 2) = k at *
  --> k : ℝ;  k2 : k ^ 2 = β / 2;  kp : 0 < k  ⊢ (long)
  have i1 : t * (Z / 2 * (E / s)) ^ 2 / (m * E) ≤ Z ^ 2 / (4 * m) * E := by field_simp; rw [s2]; /-> ⊢ t * Z ^ 2 * 4 ≤ Z ^ 2 * 2 ^ 2 * (t + ε) -/ nlinarith [sq_nonneg Z]
  have i2 : t * (1 / (2 * (t + ε))) ≤ 1 / 2 := by field_simp; /-> ⊢ t ≤ t + ε -/ linarith
  have i3 : β * (t / s) ≤ k * (β / 2 * t + 1) := by
    have r2 := Real.sq_sqrt t0
    --> r2 : √t ^ 2 = t
    have : t / s ≤ √t := by rw [div_le_iff₀ p]; /-> ⊢ t ≤ √t * s -/ nlinarith [Real.sqrt_nonneg t]
    refine (mul_le_mul_of_nonneg_left this hβ.le).trans ?_
    --> ⊢ β * √t ≤ k * (β / 2 * t + 1)
    generalize √t = r at *
    --> r : ℝ;  rs : r ≤ s;  r2 : r ^ 2 = t;  this : t / s ≤ r  ⊢ β * r ≤ k * (β / 2 * t + 1)
    rw [show β = 2 * k ^ 2 by linarith, ← r2]; /-> ⊢ 2 * k ^ 2 * r ≤ k * (2 * k ^ 2 / 2 * r ^ 2 + 1) -/ linarith [mul_nonneg kp.le (sq_nonneg (k * r - 1))]
  have j1 := mul_le_mul_of_nonneg_right i1 (sq_nonneg (e x))
  --> j1 : t * (Z / 2 * (E / s)) ^ 2 / (m * E) * Fn.ev e x ^ 2 ≤ Z ^ 2 / (4 * m) * E * Fn.ev e x ^ 2
  --> ⊢ (long)
  have j2 := mul_le_mul_of_nonneg_right i2 (show 0 ≤ Z * (E / s) * e x ^ 2 by positivity)
  --> j2 : t * (1 / (2 * (t + ε))) * (Z * (E / s) * Fn.ev e x ^ 2) ≤ 1 / 2 * (Z * (E / s) * Fn.ev e x ^ 2)
  --> ⊢ (long)
  have j3 := mul_le_mul_of_nonneg_right i3 (show 0 ≤ Z * E * e x ^ 2 by positivity)
  --> j3 : β * (t / s) * (Z * E * Fn.ev e x ^ 2) ≤ k * (β / 2 * t + 1) * (Z * E * Fn.ev e x ^ 2)  ⊢ (long)
  have j4 := mul_le_mul_of_nonneg_right e3 (show 0 ≤ Z * k * e x ^ 2 by positivity)
  --> j4 : E * (β / 2 * t + 1) * (Z * k * Fn.ev e x ^ 2) ≤ Real.exp (-(β / 2) * t) * (Z * k * Fn.ev e x ^ 2)
  --> ⊢ (long)
  linear_combination a + j1 + j2 + j3 + j4

end Sol
end

open MeasureTheory Finset
open scoped RealInnerProductSpace
noncomputable section
namespace Sol

def var {X : Type} [MeasurableSpace X] (μ : Measure X) (u : X → ℝ) : ℝ := ∫ x, u x ^ 2 ∂μ - (∫ x, u x ∂μ) ^ 2 / μ.real Set.univ
section
variable {X Y : Type} [MeasurableSpace X] [MeasurableSpace Y] {μ : Measure X} {ν : Measure Y} [IsFiniteMeasure μ] [IsFiniteMeasure ν]
theorem var_eq {u : X → ℝ} (h : Bd u) (m0 : 0 < μ.real Set.univ) (c : ℝ) :
    ∫ x, (u x - c) ^ 2 ∂μ = var μ u + (∫ x, u x ∂μ - c * μ.real Set.univ) ^ 2 / μ.real Set.univ := by
  simp only [sub_sq]
  --> ⊢ ∫ (x : X), u x ^ 2 - 2 * u x * c + c ^ 2 ∂μ = var μ u + ((∫ (x : X), u x ∂μ) ^ 2 - (2 * ∫ (x : X), u x ∂μ) * (c * μ.real Set.univ) + (c * μ.real Set.univ) ^ 2) / μ.real Set.univ
  rw [integral_add (h.sq.sub (((Bd.const 2).mul h).mul (Bd.const c))).int (integrable_const _), integral_sub h.sq.int (((Bd.const 2).mul h).mul (Bd.const c)).int,
    integral_mul_const, integral_const_mul, integral_const, var, smul_eq_mul]
  --> ⊢ ∫ (a : X), u a ^ 2 ∂μ - (2 * ∫ (a : X), u a ∂μ) * c + μ.real Set.univ * c ^ 2 = ∫ (x : X), u x ^ 2 ∂μ - (∫ (x : X), u x ∂μ) ^ 2 / μ.real Set.univ + …
  field_simp; /-> ⊢ μ.real Set.univ * (… + c ^ 2 * μ.real Set.univ) = (∫ (a : X), u a ^ 2 ∂μ) * μ.real Set.univ - (∫ (a : X), u a ∂μ) ^ 2 + ((∫ (a : X), u a ∂μ) * (∫ (a : X), u a ∂μ - 2 * c * μ.real Set.univ) + c ^ 2 * μ.real Set.univ ^ 2) -/ ring
theorem Bd.avg {u : X × Y → ℝ} (h : Bd u) (ν : Measure Y) [IsFiniteMeasure ν] : Bd fun x => ∫ y, u (x, y) ∂ν := by
  obtain ⟨m, C, hC⟩ := h
  --> m : Measurable u;  C : ℝ;  hC : ∀ (x : X × Y), |u x| ≤ C
  exact ⟨m.stronglyMeasurable.integral_prod_right'.measurable, _, fun x => norm_integral_le_of_norm_le_const (f := fun y => u (x, y)) (C := C) (ae_of_all _ fun y => hC _)⟩
theorem var_prod {u g1 g2 : X × Y → ℝ} (hu : Bd u) (b1 : Bd g1) (b2 : Bd g2) (m0 : 0 < μ.real Set.univ) (n0 : 0 < ν.real Set.univ)
    (h1 : ∀ y, var μ (fun x => u (x, y)) ≤ ∫ x, g1 (x, y) ∂μ) (h2 : ∀ x, var ν (fun y => u (x, y)) ≤ ∫ y, g2 (x, y) ∂ν) :
    var (μ.prod ν) u ≤ ∫ z, g1 z + g2 z ∂μ.prod ν := by
  have A : Bd fun x => ∫ y, u (x, y) ∂ν := hu.avg ν
  have B : Bd fun y => (μ.real Set.univ)⁻¹ * ∫ x, u (x, y) ∂μ := (Bd.const _).mul ((hu.comp measurable_swap).avg μ)
  have w : Bd fun z : X × Y => (u z - (μ.real Set.univ)⁻¹ * ∫ x, u (x, z.2) ∂μ) ^ 2 := (hu.sub (B.comp measurable_snd)).sq
  have k2 := integral_mono (μ := μ) ((hu.sq.avg ν).int.sub (A.sq.int.div_const (ν.real Set.univ))) (b2.avg ν).int h2
  --> k2 : ∫ (x : X), ((fun x => ∫ (y : Y), u (x, y) ^ 2 ∂ν) - fun x => (∫ (y : Y), u (x, y) ∂ν) ^ 2 / ν.real Set.univ) x ∂μ ≤ ∫ (x : X), ∫ (y : Y), g2 (x, y) ∂ν ∂μ
  simp only [Pi.sub_apply] at k2
  --> k2 : ∫ (x : X), ∫ (y : Y), u (x, y) ^ 2 ∂ν - … ∂μ ≤ …
  rw [integral_sub (hu.sq.avg ν).int (A.sq.int.div_const _), integral_div, ← integral_prod _ hu.sq.int, ← integral_prod _ b2.int] at k2
  --> k2 : ∫ (z : X × Y), u z ^ 2 ∂μ.prod ν - (∫ (a : X), (∫ (y : Y), u (a, y) ∂ν) ^ 2 ∂μ) / ν.real Set.univ ≤ ∫ (z : X × Y), g2 z ∂μ.prod ν
  have k1 : ∫ z, (u z - (μ.real Set.univ)⁻¹ * ∫ x, u (x, z.2) ∂μ) ^ 2 ∂μ.prod ν ≤ ∫ z, g1 z ∂μ.prod ν := by
    rw [integral_prod_symm _ w.int, integral_prod_symm _ b1.int]
    --> ⊢ ∫ (y : Y), ∫ (x : X), (u (x, y) - (μ.real Set.univ)⁻¹ * ∫ (x_1 : X), u (x_1, (x, y).2) ∂μ) ^ 2 ∂μ ∂ν ≤ ∫ (y : Y), ∫ (x : X), g1 (x, y) ∂μ ∂ν
    refine integral_mono ((w.comp measurable_swap).avg μ).int ((b1.comp measurable_swap).avg μ).int fun y => le_trans (le_of_eq ?_) (h1 y)
    --> y : Y  ⊢ … = var μ fun x => u (x, y)
    simp only
    --> ⊢ ∫ (x : X), (u (x, y) - (μ.real Set.univ)⁻¹ * ∫ (x : X), u (x, y) ∂μ) ^ 2 ∂μ = var μ fun x => u (x, y)
    rw [var_eq (hu.comp measurable_prodMk_right) m0]; field_simp; /-> ⊢ (var μ fun x => u (x, y)) * μ.real Set.univ + (∫ (x : X), u (x, y) ∂μ) ^ 2 * (1 - 1) ^ 2 = (var μ fun x => u (x, y)) * μ.real Set.univ -/ ring
  have k0 : (∫ x, (∫ y, u (x, y) ∂ν - ∫ y, (μ.real Set.univ)⁻¹ * ∫ x, u (x, y) ∂μ ∂ν) ^ 2 ∂μ) / ν.real Set.univ ≤
      ∫ z, (u z - (μ.real Set.univ)⁻¹ * ∫ x, u (x, z.2) ∂μ) ^ 2 ∂μ.prod ν := by
    rw [integral_prod _ w.int, ← integral_div]
    --> ⊢ ∫ (a : X), (∫ (y : Y), u (a, y) ∂ν - …) ^ 2 / ν.real Set.univ ∂μ ≤ ∫ (x : X), ∫ (y : Y), (u (x, y) - (μ.real Set.univ)⁻¹ * ∫ (x_1 : X), u (x_1, (x, y).2) ∂μ) ^ 2 ∂ν ∂μ
    refine integral_mono ((A.sub (Bd.const _)).sq.int.div_const _) (w.avg ν).int fun x => ?_
    --> x : X  ⊢ (∫ (y : Y), u (x, y) ∂ν - …) ^ 2 / ν.real Set.univ ≤ …
    have ux : Bd fun y => u (x, y) := hu.comp measurable_prodMk_left
    have := (integral_nonneg fun y => sq_nonneg _).trans_eq (var_eq (ux.sub B) n0 ((∫ y, u (x, y) - (μ.real Set.univ)⁻¹ * ∫ x, u (x, y) ∂μ ∂ν) / ν.real Set.univ))
    --> this : 0 ≤ (var ν fun x_1 => u (x, x_1) - (μ.real Set.univ)⁻¹ * ∫ (x : X), u (x, x_1) ∂μ) + (∫ (x_1 : Y), u (x, x_1) - (μ.real Set.univ)⁻¹ * ∫ (x : X), u (x, x_1) ∂μ ∂ν - (∫ (y : Y), u (x, y) - (μ.real Set.univ)⁻¹ * ∫ (x : X), u (x, y) ∂μ ∂ν) / ν.real Set.univ * ν.real Set.univ) ^ 2 / ν.real Set.univ
    rw [div_mul_cancel₀ _ n0.ne', sub_self, var, integral_sub ux.int B.int] at this
    --> this : 0 ≤ ∫ (x_1 : Y), (u (x, x_1) - …) ^ 2 ∂ν - (∫ (a : Y), u (x, a) ∂ν - ∫ (a : Y), (μ.real Set.univ)⁻¹ * ∫ (x : X), u (x, a) ∂μ ∂ν) ^ 2 / ν.real Set.univ + 0 ^ 2 / ν.real Set.univ
    simpa using this
  rw [var_eq A m0, var, ← integral_prod _ hu.int, add_div] at k0
  --> k0 : (∫ (x : X), (∫ (y : Y), u (x, y) ∂ν) ^ 2 ∂μ - (∫ (z : X × Y), u z ∂μ.prod ν) ^ 2 / μ.real Set.univ) / ν.real Set.univ + (∫ (z : X × Y), u z ∂μ.prod ν - (∫ (y : Y), … ∂ν) * μ.real Set.univ) ^ 2 / μ.real Set.univ / ν.real Set.univ ≤ …
  have p := le_trans (le_add_of_nonneg_right (by positivity)) k0
  --> p : (∫ (x : X), (∫ (y : Y), u (x, y) ∂ν) ^ 2 ∂μ - (∫ (z : X × Y), u z ∂μ.prod ν) ^ 2 / μ.real Set.univ) / ν.real Set.univ ≤ ∫ (z : X × Y), (u z - (μ.real Set.univ)⁻¹ * ∫ (x : X), u (x, z.2) ∂μ) ^ 2 ∂μ.prod ν
  rw [integral_add b1.int b2.int, var, ← Set.univ_prod_univ, measureReal_prod_prod]
  --> ⊢ ∫ (x : X × Y), u x ^ 2 ∂μ.prod ν - (∫ (x : X × Y), u x ∂μ.prod ν) ^ 2 / (μ.real Set.univ * ν.real Set.univ) ≤ ∫ (a : X × Y), g1 a ∂μ.prod ν + ∫ (a : X × Y), g2 a ∂μ.prod ν
  linear_combination p + k1 + k2
end

theorem poinc1 {u u' : ℝ → ℝ} (bu : Bd u) (D : ∀ t, HasDerivAt u (u' t) t) (c' : Continuous u') {a b h : ℝ} (ab : a < b) (hh : b - a ≤ h) :
    var (volume.restrict (Set.Ioc a b)) u ≤ ∫ t in Set.Ioc a b, (h / 3.14) ^ 2 * u' t ^ 2 := by
  have c : Continuous u := continuous_iff_continuousAt.2 fun t => (D t).continuousAt
  have vol : (volume.restrict (Set.Ioc a b)).real Set.univ = b - a := by simp [ab.le]
  have h0 : 0 < h := by linarith
  obtain ⟨m, hm⟩ : ∃ m, ∫ t in Set.Ioc a b, u t = m * (b - a) := ⟨_, (div_mul_cancel₀ _ (sub_pos.2 ab).ne').symm⟩
  have v := var_eq (μ := volume.restrict (Set.Ioc a b)) bu (by linarith) m
  --> v : ∫ (x : ℝ) in Set.Ioc a b, (u x - m) ^ 2 = var (volume.restrict (Set.Ioc a b)) u + ((∫ (x : ℝ) in Set.Ioc a b, u x) - m * (volume.restrict (Set.Ioc a b)).real Set.univ) ^ 2 / (volume.restrict (Set.Ioc a b)).real Set.univ
  rw [vol, hm, sub_self, zero_pow two_ne_zero, zero_div, add_zero] at v
  --> v : ∫ (x : ℝ) in Set.Ioc a b, (u x - m) ^ 2 = var (volume.restrict (Set.Ioc a b)) u
  obtain ⟨k, k0, hk⟩ : ∃ k : ℝ, 0 < k ∧ h = 3.14 / k := ⟨3.14 / h, by positivity, by field_simp⟩
  obtain ⟨U, dU, Ua, Ub⟩ : ∃ U : ℝ → ℝ, (∀ t, HasDerivAt U (u t - m) t) ∧ U a = 0 ∧ U b = 0 := by
    refine ⟨fun t => ∫ s in a..t, u s - m, fun t => ((c.sub continuous_const).integral_hasStrictDerivAt a t).hasDerivAt, by simp, ?_⟩
    --> ⊢ (fun t => ∫ (s : ℝ) in a..t, u s - m) b = 0
    simp only
    --> ⊢ ∫ (s : ℝ) in a..b, u s - m = 0
    rw [intervalIntegral.integral_sub (c.intervalIntegrable _ _) (by simp), intervalIntegral.integral_of_le ab.le, hm]; simp; /-> ⊢ m * (b - a) - (b - a) * m = 0 -/ ring
  have cs (t) (ht : t ∈ Set.Icc a b) : Real.cos (k * (t - (a + b) / 2)) ≠ 0 := by
    rw [hk, le_div_iff₀ k0] at hh
    --> hh : (b - a) * k ≤ 3.14
    exact (Real.cos_pos_of_mem_Ioo ⟨by nlinarith [ht.1, Real.pi_gt_d2], by nlinarith [ht.2, Real.pi_gt_d2]⟩).ne'
  have dF (t) (ht : t ∈ Set.Icc a b) := (((dU t).fun_mul ((D t).sub_const m)).const_mul (-2)).fun_sub
    ((((Real.hasDerivAt_tan (cs t ht)).comp t (((hasDerivAt_id' t).sub_const ((a + b) / 2)).const_mul k)).const_mul k).fun_mul ((dU t).fun_mul (dU t)))
  --> dF : ∀ t ∈ Set.Icc a b, HasDerivAt (fun i => -2 * (U i * (u i - m)) - k * (Real.tan ∘ fun y => k * (y - (a + b) / 2)) i * (U i * U i)) (-2 * ((u t - m) * (u t - m) + U t * u' t) - (k * (1 / Real.cos (k * (t - (a + b) / 2)) ^ 2 * (k * 1)) * (U t * U t) + k * (Real.tan ∘ fun y => k * (y - (a + b) / 2)) t * ((u t - m) * U t + U t * (u t - m)))) t
  have := intervalIntegral.sub_le_integral_of_hasDeriv_right_of_le (φ := fun t => (h / 3.14) ^ 2 * u' t ^ 2 - (u t - m) ^ 2) ab.le
    (fun t ht => (dF t ht).continuousAt.continuousWithinAt) (fun t ht => (dF t (Set.Ioo_subset_Icc_self ht)).hasDerivWithinAt)
    (Continuous.integrableOn_Icc (by fun_prop)) fun t ht => by
      --> t : ℝ;  ht : t ∈ Set.Ioo a b
      --> ⊢ -2 * ((u t - m) * (u t - m) + U t * u' t) - (k * (1 / Real.cos (k * (t - (a + b) / 2)) ^ 2 * (k * 1)) * (U t * U t) + k * (Real.tan ∘ fun y => k * (y - (a + b) / 2)) t * ((u t - m) * U t + U t * (u t - m))) ≤ (h / 3.14) ^ 2 * u' t ^ 2 - (u t - m) ^ 2
      rw [← Real.inv_one_add_tan_sq (cs t (Set.Ioo_subset_Icc_self ht)), one_div, inv_inv, Function.comp_apply]
      --> ⊢ … - (k * ((1 + Real.tan (k * (t - (a + b) / 2)) ^ 2) * (k * 1)) * (U t * U t) + k * Real.tan (k * (t - (a + b) / 2)) * ((u t - m) * U t + U t * (u t - m))) ≤ …
      generalize Real.tan _ = τ
      --> τ : ℝ
      --> ⊢ … - (k * ((1 + τ ^ 2) * (k * 1)) * (U t * U t) + k * τ * ((u t - m) * U t + U t * (u t - m))) ≤ …
      refine sub_nonneg.1 ((show 0 ≤ (u' t / k + k * U t) ^ 2 + (u t - m + k * τ * U t) ^ 2 by positivity).trans_eq ?_)
      --> ⊢ (u' t / k + k * U t) ^ 2 + (u t - m + k * τ * U t) ^ 2 = … - (-2 * ((u t - m) * (u t - m) + U t * u' t) - (k * ((1 + τ ^ 2) * (k * 1)) * (U t * U t) + k * τ * ((u t - m) * U t + U t * (u t - m))))
      rw [hk]; field_simp; /-> ⊢ (u' t + k ^ 2 * U t) ^ 2 + k ^ 2 * (u t - m + k * U t * τ) ^ 2 = u' t ^ 2 - k ^ 2 * (u t - m) ^ 2 - k ^ 2 * (-(2 * ((u t - m) ^ 2 + u' t * U t)) - k * U t * (k * U t * (1 + τ ^ 2) + (u t - m) * τ * (1 + 1))) -/ ring
  --> this : -2 * (U b * (u b - m)) - k * (Real.tan ∘ fun y => k * (y - (a + b) / 2)) b * (U b * U b) - (-2 * (U a * (u a - m)) - k * (Real.tan ∘ fun y => k * (y - (a + b) / 2)) a * (U a * U a)) ≤ ∫ (y : ℝ) in a..b, (h / 3.14) ^ 2 * u' y ^ 2 - (u y - m) ^ 2
  rw [intervalIntegral.integral_of_le ab.le, integral_sub (Continuous.integrableOn_Ioc (by fun_prop)) (Continuous.integrableOn_Ioc (by fun_prop)), Ua, Ub, v] at this
  --> this : -2 * (0 * (u b - m)) - … * (0 * 0) - (-2 * (0 * (u a - m)) - … * (0 * 0)) ≤ ∫ (a : ℝ) in Set.Ioc a b, (h / 3.14) ^ 2 * u' a ^ 2 ∂volume - var (volume.restrict (Set.Ioc a b)) u
  linarith

def box (l h : ℕ → ℝ) : Set Space := {x | ∀ d : Fin 3, x d ∈ Set.Ioc (l d) (h d)}
def vol (l h : ℕ → ℝ) : ℝ := ∏ d ∈ range 3, (h d - l d)
def mk3 (z : ℝ × ℝ × ℝ) : Space := z.1 • ee 0 + z.2.1 • ee 1 + z.2.2 • ee 2
theorem mk3_mp : ∃ e : ℝ × ℝ × ℝ ≃ᵐ Space, MeasurePreserving e ∧ ⇑e = mk3 := by
  refine ⟨((MeasurableEquiv.refl ℝ).prodCongr MeasurableEquiv.finTwoArrow.symm).trans ((MeasurableEquiv.piFinSuccAbove (fun _ => ℝ) 0).symm.trans (MeasurableEquiv.toLp 2 (Fin 3 → ℝ))), ?_, ?_⟩
  --> ⊢ MeasurePreserving (⇑(((MeasurableEquiv.refl ℝ).prodCongr MeasurableEquiv.finTwoArrow.symm).trans ((MeasurableEquiv.piFinSuccAbove (fun x => ℝ) 0).symm.trans (MeasurableEquiv.toLp 2 (Fin 3 → ℝ))))) volume volume
  · exact ((PiLp.volume_preserving_toLp (Fin 3)).comp (volume_preserving_piFinSuccAbove (fun _ => ℝ) 0).symm).comp
      ((MeasurePreserving.id volume).prod (volume_preserving_finTwoArrow ℝ).symm)
  --> ⊢ ⇑(((MeasurableEquiv.refl ℝ).prodCongr MeasurableEquiv.finTwoArrow.symm).trans ((MeasurableEquiv.piFinSuccAbove (fun x => ℝ) 0).symm.trans (MeasurableEquiv.toLp 2 (Fin 3 → ℝ)))) = mk3
  · funext z; ext i; /-> z : ℝ × ℝ × ℝ;  i : Fin 3  ⊢ (… z).ofLp i = (mk3 z).ofLp i -/ fin_cases i <;> simp [mk3, ee] <;> rfl
theorem box_meas (l h) : MeasurableSet (box l h) := by
  rw [box, Set.setOf_forall]; exact MeasurableSet.iInter fun d => measurableSet_Ioc.preimage (f := fun x : Space => x d) (by fun_prop)
theorem box_pre (l h) : mk3 ⁻¹' box l h = Set.Ioc (l 0) (h 0) ×ˢ Set.Ioc (l 1) (h 1) ×ˢ Set.Ioc (l 2) (h 2) := by
  ext z; /-> z : ℝ × ℝ × ℝ  ⊢ z ∈ mk3 ⁻¹' box l h ↔ z ∈ Set.Ioc (l 0) (h 0) ×ˢ Set.Ioc (l 1) (h 1) ×ˢ Set.Ioc (l 2) (h 2) -/ simp [box, mk3, ee, Fin.forall_fin_succ]
def ind (l h : ℕ → ℝ) : F1 := Fn.mk ((box l h).indicator fun _ => 1)
  ⟨measurable_const.indicator (box_meas l h), 1, fun x => by by_cases k : x ∈ box l h <;> simp [k]⟩
  ((integrable_indicator_iff (box_meas l h)).2 (integrableOn_const (by
    --> ⊢ volume (box l h) ≠ ⊤
    obtain ⟨e, m, he⟩ := mk3_mp
    --> e : ℝ × ℝ × ℝ ≃ᵐ Space;  m : MeasurePreserving (⇑e) volume volume;  he : ⇑e = mk3
    rw [← m.measure_preimage_equiv, he, box_pre, Measure.volume_eq_prod, Measure.prod_prod, Measure.volume_eq_prod, Measure.prod_prod]
    --> ⊢ volume (Set.Ioc (l 0) (h 0)) * (volume (Set.Ioc (l 1) (h 1)) * volume (Set.Ioc (l 2) (h 2))) ≠ ⊤
    simp only [Real.volume_Ioc]; /-> ⊢ ENNReal.ofReal (h 0 - l 0) * (ENNReal.ofReal (h 1 - l 1) * ENNReal.ofReal (h 2 - l 2)) ≠ ⊤ -/ finiteness)))
theorem ind_in {l h x} (k : x ∈ box l h) : ind l h x = 1 := by simp [ind, k]
theorem ind_out {l h x} (k : x ∉ box l h) : ind l h x = 0 := by simp [ind, k]
def i1 (a b t : ℝ) : ℝ := if t ∈ Set.Ioc a b then 1 else 0
theorem ind_prod (l h x) : ind l h x = ∏ d : Fin 3, i1 (l d) (h d) (x d) := by
  simp only [i1, prod_boole]; /-> ⊢ Fn.ev (ind l h) x = if ∀ i ∈ univ, x.ofLp i ∈ Set.Ioc (l ↑i) (h ↑i) then 1 else 0 -/ simp [ind, Set.indicator_apply, box]
theorem i1_int {a b : ℝ} (ab : a ≤ b) (f : ℝ → ℝ) : ∫ t, i1 a b t * f t = ∫ t in a..b, f t := by
  rw [intervalIntegral.integral_of_le ab, ← integral_indicator measurableSet_Ioc]; /-> ⊢ ∫ (t : ℝ), i1 a b t * f t = ∫ (x : ℝ), (Set.Ioc a b).indicator f x ∂volume -/ simp [i1, Set.indicator_apply]

variable {l h l' h' : ℕ → ℝ}
theorem ind_has (lh : ∀ d < 3, l d < h d) : HasInt (ind l h).ev (vol l h) := by
  refine ⟨Fn.int _, ?_⟩
  --> ⊢ ∫ (x : Space), Fn.ev (ind l h) x = vol l h
  simp only [ind_prod]; rw [int_sep fun d => i1 (l d) (h d), vol, prod_range]
  --> ⊢ ∏ d, ∫ (t : ℝ), i1 (l ↑d) (h ↑d) t = ∏ i, (h ↑i - l ↑i)
  exact prod_congr rfl fun d _ => by simpa using i1_int (lh d d.2).le fun _ => 1

theorem poinc {e : F1} {g} (G : Grad e g) (lh : ∀ d < 3, l d < h d) {H : ℝ} (hH : ∀ d < 3, h d - l d ≤ H) :
    ⟪ind l h, e * e⟫ - ⟪ind l h, e⟫ ^ 2 / vol l h ≤ (H / 3.14) ^ 2 * ⟪ind l h, ∑ d, g d * g d⟫ := by
  let μ (d : ℕ) := volume.restrict (Set.Ioc (l d) (h d))
  have tr (f : F1) : ⟪ind l h, f⟫ = ∫ z, f (mk3 z) ∂(μ 0).prod ((μ 1).prod (μ 2)) := by
    obtain ⟨E, m, he⟩ := mk3_mp
    --> E : ℝ × ℝ × ℝ ≃ᵐ Space;  m : MeasurePreserving (⇑E) volume volume;  he : ⇑E = mk3
    simp only [μ, Measure.prod_restrict]
    --> ⊢ ⟪ind l h, f⟫ = ∫ (z : ℝ × ℝ × ℝ) in Set.Ioc (l 0) (h 0) ×ˢ Set.Ioc (l 1) (h 1) ×ˢ Set.Ioc (l 2) (h 2), Fn.ev f (mk3 z) ∂volume.prod (volume.prod volume)
    rw [← box_pre, ← he]
    --> ⊢ ⟪ind l h, f⟫ = ∫ (z : ℝ × ℝ × ℝ) in ⇑E ⁻¹' box l h, Fn.ev f (E z) ∂volume.prod (volume.prod volume)
    refine Eq.trans ?_ (m.setIntegral_preimage_emb E.measurableEmbedding _ _).symm
    --> ⊢ ⟪ind l h, f⟫ = ∫ (y : Space) in box l h, Fn.ev f y ∂volume
    rw [← integral_indicator (box_meas l h), Fn.inner_eq]; congr 1; funext x
    --> x : Space  ⊢ Fn.ev (ind l h) x * Fn.ev f x = (box l h).indicator (Fn.ev f) x
    by_cases k : x ∈ box l h <;> simp [ind, k]
  have v (d) (hd : d < 3) : (μ d).real Set.univ = h d - l d := by simp [μ, (lh d hd).le]
  have v0 (d) (hd : d < 3) : 0 < (μ d).real Set.univ := by rw [v d hd]; /-> ⊢ 0 < h d - l d -/ linarith [lh d hd]
  have v2 : ((μ 1).prod (μ 2)).real Set.univ = (μ 1).real Set.univ * (μ 2).real Set.univ := by rw [← Set.univ_prod_univ, measureReal_prod_prod]
  have m3 : Measurable mk3 := Continuous.measurable (by unfold mk3; /-> ⊢ Continuous fun z => z.1 • ee 0 + z.2.1 • ee 1 + z.2.2 • ee 2 -/ fun_prop)
  have bg (d) : Bd fun z => (H / 3.14) ^ 2 * g d (mk3 z) ^ 2 := (Bd.const _).mul ((g d).bd.comp m3).sq
  have line (d : Fin 3) (γ : ℝ → Space) (hγ : ∀ t, γ t = γ 0 + t • ee d) : var (μ d) (fun t => e (γ t)) ≤ ∫ t, (H / 3.14) ^ 2 * g d (γ t) ^ 2 ∂μ d := by
    have D (t) : HasDerivAt γ (ee d) t := by rw [funext hγ]; /-> ⊢ HasDerivAt (fun x => γ 0 + x • ee d) (ee d) t -/ simpa using ((hasDerivAt_id' t).smul_const (ee d)).const_add (γ 0)
    have c : Continuous γ := continuous_iff_continuousAt.2 fun t => (D t).continuousAt
    refine poinc1 (e.bd.comp c.measurable) (fun t => ?_) ?_ (lh d d.2) (hH d d.2)
    --> t : ℝ  ⊢ HasDerivAt (fun x => Fn.ev e (γ x)) (Fn.ev (g d) (γ t)) t
    · rw [← G.2]; /-> ⊢ HasDerivAt (fun x => Fn.ev e (γ x)) ((fderiv ℝ (Fn.ev e) (γ t)) (ee d)) t -/ exact (G.diff _).hasFDerivAt.comp_hasDerivAt t (D t)
    --> ⊢ Continuous fun t => Fn.ev (g d) (γ t)
    · simp only [← G.2]; /-> ⊢ Continuous fun t => (fderiv ℝ (Fn.ev e) (γ t)) (ee d) -/ exact ((G.1.continuous_fderiv one_ne_zero).comp c).clm_apply continuous_const
  have := var_prod (μ := μ 0) (ν := (μ 1).prod (μ 2)) (e.bd.comp m3) (bg 0) ((bg 1).add (bg 2)) (v0 0 (by omega))
    (by rw [v2]; /-> ⊢ 0 < (μ 1).real Set.univ * (μ 2).real Set.univ -/ exact mul_pos (v0 1 (by omega)) (v0 2 (by omega)))
    (fun y => line 0 (fun t => mk3 (t, y)) fun t => by simp only [mk3]; module) fun x =>
      var_prod (μ := μ 1) (ν := μ 2) ((e.bd.comp m3).comp (measurable_prodMk_left (x := x))) ((bg 1).comp (measurable_prodMk_left (x := x)))
      ((bg 2).comp (measurable_prodMk_left (x := x))) (v0 1 (by omega)) (v0 2 (by omega))
      (fun z => line 1 (fun t => mk3 (x, t, z)) fun t => by simp only [mk3]; module) (fun y => line 2 (fun t => mk3 (x, y, t)) fun t => by simp only [mk3]; /-> x y t : ℝ  ⊢ x • ee 0 + y • ee 1 + t • ee 2 = x • ee 0 + y • ee 1 + 0 • ee 2 + t • ee 2 -/ module)
  --> this : (var ((μ 0).prod ((μ 1).prod (μ 2))) fun x => Fn.ev e (mk3 x)) ≤ ∫ (z : ℝ × ℝ × ℝ), (H / 3.14) ^ 2 * Fn.ev (g 0) (mk3 z) ^ 2 + ((H / 3.14) ^ 2 * Fn.ev (g 1) (mk3 z) ^ 2 + (H / 3.14) ^ 2 * Fn.ev (g 2) (mk3 z) ^ 2) ∂(μ 0).prod ((μ 1).prod (μ 2))
  rw [var, ← Set.univ_prod_univ, measureReal_prod_prod, v2, v 0 (by omega), v 1 (by omega), v 2 (by omega)] at this
  --> this : ∫ (x : ℝ × ℝ × ℝ), Fn.ev e (mk3 x) ^ 2 ∂(μ 0).prod ((μ 1).prod (μ 2)) - (∫ (x : ℝ × ℝ × ℝ), Fn.ev e (mk3 x) ∂(μ 0).prod ((μ 1).prod (μ 2))) ^ 2 / ((h 0 - l 0) * ((h 1 - l 1) * (h 2 - l 2))) ≤ …
  simpa only [tr, vol, prod_range_succ, prod_range_zero, one_mul, mul_assoc, Fn.mul_ev, Fin.sum_univ_three, Fn.add_ev, ← integral_const_mul, ← pow_two, mul_add, add_assoc] using this

theorem erf_der (x : ℝ) : HasDerivAt Numerics.erf (2 / √Real.pi * Real.exp (-x ^ 2)) x := …  -- left out, as it's much like another proof
theorem erf_int {s : ℝ} (hs : 0 < s) (c a b : ℝ) :
    ∫ t in a..b, Real.exp (-s ^ 2 * (t - c) ^ 2) = √Real.pi / s * ((Numerics.erf (s * (b - c)) - Numerics.erf (s * (a - c))) / 2) := by
  rw [intervalIntegral.integral_eq_sub_of_hasDerivAt (f := fun t => √Real.pi / s / 2 * Numerics.erf (s * (t - c))) (fun t _ =>
    (((erf_der _).comp t (((hasDerivAt_id' t).sub_const c).const_mul s)).const_mul _).congr_deriv (by
      --> t : ℝ;  x✝ : t ∈ Set.uIcc a b
      --> ⊢ √Real.pi / s / 2 * (2 / √Real.pi * Real.exp (-(s * (t - c)) ^ 2) * (s * 1)) = Real.exp (-s ^ 2 * (t - c) ^ 2)
      rw [mul_pow, neg_mul]; field_simp)) (Continuous.intervalIntegrable (by fun_prop) _ _)]
  --> ⊢ √Real.pi / s / 2 * Numerics.erf (s * (b - c)) - √Real.pi / s / 2 * Numerics.erf (s * (a - c)) = …
  ring
def ef (a b l h : ℝ) : ℝ := (Numerics.erf (√a * (h - b / a)) - Numerics.erf (√a * (l - b / a))) / 2
theorem gN_ind {p : Par} (P : Pos p) (lh : ∀ d < 3, l d < h d) : ⟪gN p, ind l h⟫ = ov p * ∏ d ∈ range 3, ef (p d) (p (d + 3)) (l d) (h d) := by
  rw [real_inner_comm, Fn.inner_eq]
  --> ⊢ ∫ (x : Space), Fn.ev (ind l h) x * Fn.ev (gN p) x = ov p * ∏ d ∈ range 3, ef (p d) (p (d + 3)) (l d) (h d)
  simp only [gN_ev P, gs_prod, ind_prod, mul_left_comm _ (Real.exp (p 6)), ← prod_mul_distrib, integral_const_mul]
  --> ⊢ Real.exp (p 6) * ∫ (a : Space), ∏ x, i1 (l ↑x) (h ↑x) (a.ofLp x) * g1 (p ↑x) (p (↑x + 3)) (a.ofLp x) = …
  rw [int_sep fun d t => i1 (l d) (h d) t * g1 (p d) (p (d + 3)) t, ov_prod P, prod_range, mul_assoc, ← prod_mul_distrib]
  --> ⊢ Real.exp (p 6) * ∏ d, ∫ (t : ℝ), i1 (l ↑d) (h ↑d) t * g1 (p ↑d) (p (↑d + 3)) t = Real.exp (p 6) * ∏ x, √(Real.pi / p ↑x) * Real.exp (p (↑x + 3) * p (↑x + 3) / p ↑x) * ef (p ↑x) (p (↑x + 3)) (l ↑x) (h ↑x)
  congr 1; refine prod_congr rfl fun d _ => ?_
  --> d : Fin 3;  x✝ : d ∈ univ
  --> ⊢ … = √(Real.pi / p ↑d) * Real.exp (p (↑d + 3) * p (↑d + 3) / p ↑d) * ef (p ↑d) (p (↑d + 3)) (l ↑d) (h ↑d)
  have := erf_int (Real.sqrt_pos.2 (P d d.2)) (p (d + 3) / p d) (l d) (h d)
  --> this : ∫ (t : ℝ) in l ↑d..h ↑d, Real.exp (-√(p ↑d) ^ 2 * (t - p (↑d + 3) / p ↑d) ^ 2) = √Real.pi / √(p ↑d) * ((Numerics.erf (√(p ↑d) * (h ↑d - p (↑d + 3) / p ↑d)) - Numerics.erf (√(p ↑d) * (l ↑d - p (↑d + 3) / p ↑d))) / 2)
  rw [Real.sq_sqrt (P d d.2).le] at this
  --> this : ∫ (t : ℝ) in l ↑d..h ↑d, Real.exp (-p ↑d * (t - p (↑d + 3) / p ↑d) ^ 2) = …
  simp only [i1_int (lh d d.2).le, g1_eq (P d d.2), intervalIntegral.integral_mul_const, this, ef, Real.sqrt_div Real.pi_pos.le]; /-> ⊢ √Real.pi / √(p ↑d) * ((Numerics.erf (√(p ↑d) * (h ↑d - p (↑d + 3) / p ↑d)) - Numerics.erf (√(p ↑d) * (l ↑d - p (↑d + 3) / p ↑d))) / 2) * … = √Real.pi / √(p ↑d) * Real.exp (p (↑d + 3) * p (↑d + 3) / p ↑d) * ((Numerics.erf (√(p ↑d) * (h ↑d - p (↑d + 3) / p ↑d)) - Numerics.erf (√(p ↑d) * (l ↑d - p (↑d + 3) / p ↑d))) / 2) -/ ring

def e2 (s x : ℝ) : ℝ := (x * Numerics.erf (s * x) + Real.exp (-(s * x) ^ 2) / (s * √Real.pi)) / 2
def ef2 (s l h l' h' : ℝ) : ℝ := e2 s (h' - l) - e2 s (h' - h) - e2 s (l' - l) + e2 s (l' - h)
theorem Hk_ind {b : ℝ} (hb : 0 < b) (lh : ∀ d < 3, l d < h d) (lh' : ∀ d < 3, l' d < h' d) :
    √(b / Real.pi) ^ 3 * Hk b (ind l h) (ind l' h') = ∏ d ∈ range 3, ef2 √b (l d) (h d) (l' d) (h' d) := by
  rw [Hk, Measure.volume_eq_prod, integral_prod _ (Hk_has hb _ _).1]
  --> ⊢ √(b / Real.pi) ^ 3 * ∫ (x : Space) (y : Space), Fn.ev (ind l h) (x, y).1 * Fn.ev (ind l' h') (x, y).2 * Real.exp (-b * ‖(x, y).1 - (x, y).2‖ ^ 2) = …
  have e (x y : Space) : ind l h x * ind l' h' y * Real.exp (-b * ‖x - y‖ ^ 2) =
      ∏ d : Fin 3, i1 (l d) (h d) (x d) * (i1 (l' d) (h' d) (y d) * Real.exp (-b * (y d - x d) ^ 2)) := by
    rw [norm_sub_rev]; simp only [ind_prod, nsq, mul_add, Real.exp_add, Fin.prod_univ_three]; ring
  have e' (x : Space) := int_sep fun d y => i1 (l d) (h d) (x d) * (i1 (l' d) (h' d) y * Real.exp (-b * (y - x d) ^ 2))
  --> e' : ∀ (x : Space), ∫ (x_1 : Space), ∏ d, i1 (l ↑d) (h ↑d) (x.ofLp d) * (i1 (l' ↑d) (h' ↑d) (x_1.ofLp d) * Real.exp (-b * (x_1.ofLp d - x.ofLp d) ^ 2)) = ∏ d, ∫ (t : ℝ), i1 (l ↑d) (h ↑d) (x.ofLp d) * (i1 (l' ↑d) (h' ↑d) t * Real.exp (-b * (t - x.ofLp d) ^ 2))
  simp only [e, e']
  --> ⊢ √(b / Real.pi) ^ 3 * ∫ (x : Space), ∏ x_1, ∫ (t : ℝ), i1 (l ↑x_1) (h ↑x_1) (x.ofLp x_1) * (i1 (l' ↑x_1) (h' ↑x_1) t * Real.exp (-b * (t - x.ofLp x_1) ^ 2)) = …
  rw [int_sep fun d x => ∫ y, i1 (l d) (h d) x * (i1 (l' d) (h' d) y * Real.exp (-b * (y - x) ^ 2)), ← Fin.prod_const, ← prod_mul_distrib, prod_range]
  --> ⊢ ∏ x, √(b / Real.pi) * ∫ (t : ℝ) (y : ℝ), i1 (l ↑x) (h ↑x) t * (i1 (l' ↑x) (h' ↑x) y * Real.exp (-b * (y - t) ^ 2)) = ∏ i, ef2 (√b) (l ↑i) (h ↑i) (l' ↑i) (h' ↑i)
  refine prod_congr rfl fun d _ => ?_
  --> d : Fin 3;  x✝ : d ∈ univ
  --> ⊢ √(b / Real.pi) * ∫ (t : ℝ) (y : ℝ), i1 (l ↑d) (h ↑d) t * (i1 (l' ↑d) (h' ↑d) y * Real.exp (-b * (y - t) ^ 2)) = ef2 (√b) (l ↑d) (h ↑d) (l' ↑d) (h' ↑d)
  obtain ⟨s, s0, rfl⟩ : ∃ s, 0 < s ∧ s ^ 2 = b := ⟨_, Real.sqrt_pos.2 hb, Real.sq_sqrt hb.le⟩
  --> ⊢ √(s ^ 2 / Real.pi) * ∫ (t : ℝ) (y : ℝ), i1 (l ↑d) (h ↑d) t * (i1 (l' ↑d) (h' ↑d) y * Real.exp (-s ^ 2 * (y - t) ^ 2)) = ef2 (√(s ^ 2)) (l ↑d) (h ↑d) (l' ↑d) (h' ↑d)
  have D (x : ℝ) : HasDerivAt (e2 s) (Numerics.erf (s * x) / 2) x := by
    have a := (hasDerivAt_id' x).const_mul s
    --> a : HasDerivAt (fun y => s * y) (s * 1) x
    refine ((((hasDerivAt_id' x).fun_mul ((erf_der _).comp x a)).fun_add ((a.fun_pow 2).fun_neg.exp.div_const (s * √Real.pi))).div_const 2).congr_deriv ?_
    --> ⊢ (1 * (Numerics.erf ∘ fun y => s * y) x + x * (2 / √Real.pi * Real.exp (-(s * x) ^ 2) * (s * 1)) + Real.exp (-(s * x) ^ 2) * -(↑2 * (s * x) ^ (2 - 1) * (s * 1)) / (s * √Real.pi)) / 2 = Numerics.erf (s * x) / 2
    generalize Real.exp _ = E; simp; field_simp; /-> E : ℝ  ⊢ Numerics.erf (s * x) * √Real.pi + s * x * 2 * E + -(s * x * 2 * E) = Numerics.erf (s * x) * √Real.pi -/ ring
  have D' (c x : ℝ) := (D (c - x)).comp x ((hasDerivAt_id' x).const_sub c)
  --> D' : ∀ (c x : ℝ), HasDerivAt (e2 s ∘ HSub.hSub c) (Numerics.erf (s * (c - x)) / 2 * -1) x
  have ce : Continuous Numerics.erf := continuous_iff_continuousAt.2 fun t => (erf_der t).continuousAt
  simp only [integral_const_mul, i1_int (lh' d d.2).le, i1_int (lh d d.2).le, erf_int s0, intervalIntegral.integral_const_mul]
  --> ⊢ √(s ^ 2 / Real.pi) * (√Real.pi / s * ∫ (x : ℝ) in l ↑d..h ↑d, (Numerics.erf (s * (h' ↑d - x)) - Numerics.erf (s * (l' ↑d - x))) / 2) = …
  rw [intervalIntegral.integral_eq_sub_of_hasDerivAt (fun x _ => ((D' (l' d) x).fun_sub (D' (h' d) x)).congr_deriv (by ring))
    (Continuous.intervalIntegrable (by fun_prop) _ _), Real.sqrt_div hb.le, Real.sqrt_sq s0.le, ef2]
  --> ⊢ s / √Real.pi * (√Real.pi / s * ((e2 s ∘ HSub.hSub (l' ↑d)) (h ↑d) - (e2 s ∘ HSub.hSub (h' ↑d)) (h ↑d) - ((e2 s ∘ HSub.hSub (l' ↑d)) (l ↑d) - (e2 s ∘ HSub.hSub (h' ↑d)) (l ↑d)))) = e2 s (h' ↑d - l ↑d) - e2 s (h' ↑d - h ↑d) - e2 s (l' ↑d - l ↑d) + e2 s (l' ↑d - h ↑d)
  simp only [Function.comp_apply]; field_simp; /-> ⊢ e2 s (l' ↑d - h ↑d) - e2 s (h' ↑d - h ↑d) - (e2 s (l' ↑d - l ↑d) - e2 s (h' ↑d - l ↑d)) = … -/ ring

def Apart (l h l' h' : ℕ → ℝ) : Prop := h 0 ≤ l' 0 ∨ h' 0 ≤ l 0 ∨ h 1 ≤ l' 1 ∨ h' 1 ≤ l 1 ∨ h 2 ≤ l' 2 ∨ h' 2 ≤ l 2
theorem Apart.out (a : Apart l h l' h') {x} (k : x ∈ box l h) : x ∉ box l' h' := fun k' => by
  --> ⊢ False
  have k0 := k 0; have k1 := k 1; have k2 := k 2; have j0 := k' 0; have j1 := k' 1; have j2 := k' 2
  --> k0 : x.ofLp 0 ∈ Set.Ioc (l ↑0) (h ↑0);  k1 : x.ofLp 1 ∈ Set.Ioc (l ↑1) (h ↑1)
  --> k2 : x.ofLp 2 ∈ Set.Ioc (l ↑2) (h ↑2);  j0 : x.ofLp 0 ∈ Set.Ioc (l' ↑0) (h' ↑0)
  --> j1 : x.ofLp 1 ∈ Set.Ioc (l' ↑1) (h' ↑1);  j2 : x.ofLp 2 ∈ Set.Ioc (l' ↑2) (h' ↑2)
  simp at k0 k1 k2 j0 j1 j2
  --> k0 : l 0 < x.ofLp 0 ∧ x.ofLp 0 ≤ h 0;  k1 : l 1 < x.ofLp 1 ∧ x.ofLp 1 ≤ h 1
  --> k2 : l 2 < x.ofLp 2 ∧ x.ofLp 2 ≤ h 2;  j0 : l' 0 < x.ofLp 0 ∧ x.ofLp 0 ≤ h' 0
  --> j1 : l' 1 < x.ofLp 1 ∧ x.ofLp 1 ≤ h' 1;  j2 : l' 2 < x.ofLp 2 ∧ x.ofLp 2 ≤ h' 2
  rcases a with a | a | a | a | a | a <;> linarith

theorem boxes {n : ℕ} {lo hi : ℕ → ℕ → ℝ} {w H : ℕ → ℝ} {k t : ℝ} {W m : Space → ℝ}
    (lh : ∀ d < 3, l d < h d) (ins : ∀ c < n, ∀ d < 3, l d ≤ lo c d ∧ lo c d < hi c d ∧ hi c d ≤ h d ∧ hi c d - lo c d ≤ H c)
    (ap : ∀ c < n, ∀ c' < n, c = c' ∨ Apart (lo c) (hi c) (lo c') (hi c')) (tot : ∑ c ∈ range n, vol (lo c) (hi c) = vol l h)
    (w0 : ∀ c < n, 0 ≤ w c)
    (inn : ∀ c < n, ∀ x ∈ box (lo c) (hi c), W x ≤ w c + k ∧ w c * (H c / 3.14) ^ 2 + m x ≤ t)
    (out : ∀ x ∉ box l h, W x ≤ k ∧ m x ≤ t) {e : F1} {g} (G : Grad e g) {F : Space → ℝ} {v : ℝ} (hF : HasInt F v)
    (le : ∀ x, F x ≤ W x * e x ^ 2 + m x * ∑ d, g d x * g d x) :
    v ≤ TT t k e g e g + ∑ c ∈ range n, w c * (⟪ind (lo c) (hi c), e⟫ ^ 2 / vol (lo c) (hi c)) := by
  have one {c x} (hc : c < n) (hx : x ∈ box (lo c) (hi c)) (f : ℕ → ℝ) : ∑ c ∈ range n, ind (lo c) (hi c) x * f c = f c := by
    rw [sum_eq_single_of_mem c (mem_range.2 hc), ind_in hx, one_mul]
    --> ⊢ ∀ b ∈ range n, b ≠ c → Fn.ev (ind (lo b) (hi b)) x * f b = 0
    intro c' h' ne; /-> c' : ℕ;  h' : c' ∈ range n;  ne : c' ≠ c  ⊢ Fn.ev (ind (lo c') (hi c')) x * f c' = 0 -/ rw [ind_out (((ap c hc c' (mem_range.1 h')).resolve_left ne.symm).out hx), zero_mul]
  have zero {x} (hx : ¬∃ c < n, x ∈ box (lo c) (hi c)) (f : ℕ → ℝ) : ∑ c ∈ range n, ind (lo c) (hi c) x * f c = 0 :=
    sum_eq_zero fun c hc => by rw [ind_out fun k => hx ⟨c, mem_range.1 hc, k⟩, zero_mul]
  have I := (ind_has lh).sub (HasInt.sum (range n) fun c hc => (ind_has fun d hd => (ins c (mem_range.1 hc) d hd).2.1).congr (fun x => (mul_one _).symm) rfl)
  --> I : HasInt (fun x => Fn.ev (ind l h) x - ∑ i ∈ range n, Fn.ev (ind (lo i) (hi i)) x * 1) (vol l h - ∑ i ∈ range n, vol (lo i) (hi i))
  have ae := (integral_eq_zero_iff_of_nonneg (fun x => by
    --> x : Space  ⊢ 0 x ≤ Fn.ev (ind l h) x - ∑ i ∈ range n, Fn.ev (ind (lo i) (hi i)) x * 1
    simp only [Pi.zero_apply]
    --> ⊢ 0 ≤ Fn.ev (ind l h) x - ∑ i ∈ range n, Fn.ev (ind (lo i) (hi i)) x * 1
    by_cases hx : ∃ c < n, x ∈ box (lo c) (hi c)
    --> hx : ∃ c < n, x ∈ box (lo c) (hi c)
    · obtain ⟨c, hc, hx⟩ := hx
      --> c : ℕ;  hc : c < n;  hx : x ∈ box (lo c) (hi c)
      rw [one hc hx, ind_in fun d => ⟨(ins c hc d d.2).1.trans_lt (hx d).1, (hx d).2.trans (ins c hc d d.2).2.2.1⟩, sub_self]
    --> hx : ¬∃ c < n, x ∈ box (lo c) (hi c)
    · rw [zero hx]; by_cases k : x ∈ box l h <;> simp [ind, k]) I.1).1 (I.2.trans (by rw [tot, sub_self]))
  --> ae : (fun x => Fn.ev (ind l h) x - ∑ i ∈ range n, Fn.ev (ind (lo i) (hi i)) x * 1) =ᵐ[volume] 0
  have P := sum_le_sum (s := range n) fun c hc => mul_le_mul_of_nonneg_left
    (poinc G (fun d hd => (ins c (mem_range.1 hc) d hd).2.1) (fun d hd => (ins c (mem_range.1 hc) d hd).2.2.2)) (w0 c (mem_range.1 hc))
  --> P : ∑ i ∈ range n, w i * (⟪ind (lo i) (hi i), e * e⟫ - ⟪ind (lo i) (hi i), e⟫ ^ 2 / vol (lo i) (hi i)) ≤ ∑ i ∈ range n, w i * ((H i / 3.14) ^ 2 * ⟪ind (lo i) (hi i), ∑ d, g d * g d⟫)
  have := hF.le_ae ((((HasInt.sum univ fun d _ => Fn.has (g d) (g d)).mul t).add ((Fn.has e e).mul k)).add
    (HasInt.sum (range n) fun c _ => Fn.has (ind (lo c) (hi c)) (w c • (e * e - (H c / 3.14) ^ 2 • ∑ d, g d * g d)))) (by
      --> ⊢ ∀ᵐ (x : Space), F x ≤ t * ∑ i, Fn.ev (g i) x * Fn.ev (g i) x + k * (Fn.ev e x * Fn.ev e x) + ∑ i ∈ range n, Fn.ev (ind (lo i) (hi i)) x * (w i • (e * e - (H i / 3.14) ^ 2 • ∑ d, g d * g d)).ev x
      filter_upwards [ae] with x hx0
      --> x : Space;  hx0 : Fn.ev (ind l h) x - ∑ i ∈ range n, Fn.ev (ind (lo i) (hi i)) x * 1 = 0 x
      have g0 : 0 ≤ ∑ d, g d x * g d x := sum_nonneg fun _ _ => mul_self_nonneg _
      refine (le x).trans ?_
      --> ⊢ W x * Fn.ev e x ^ 2 + m x * ∑ d, Fn.ev (g d) x * Fn.ev (g d) x ≤ …
      by_cases hx : ∃ c < n, x ∈ box (lo c) (hi c)
      --> hx : ∃ c < n, x ∈ box (lo c) (hi c)
      · obtain ⟨c, hc, hx⟩ := hx
        --> c : ℕ;  hc : c < n;  hx : x ∈ box (lo c) (hi c)
        rw [one hc hx]; simp only [Fn.smul_ev, Fn.sub_ev, Fn.sum_ev, Fn.mul_ev]
        --> ⊢ … ≤ t * ∑ d, Fn.ev (g d) x * Fn.ev (g d) x + k * (Fn.ev e x * Fn.ev e x) + w c * (Fn.ev e x * Fn.ev e x - (H c / 3.14) ^ 2 * ∑ d, Fn.ev (g d) x * Fn.ev (g d) x)
        linarith [mul_le_mul_of_nonneg_right (inn c hc x hx).1 (sq_nonneg (e x)), mul_le_mul_of_nonneg_right (inn c hc x hx).2 g0]
      --> hx : ¬∃ c < n, x ∈ box (lo c) (hi c)
      · rw [zero hx] at hx0 ⊢
        --> hx0 : Fn.ev (ind l h) x - 0 = 0 x
        --> ⊢ W x * Fn.ev e x ^ 2 + m x * ∑ d, Fn.ev (g d) x * Fn.ev (g d) x ≤ t * ∑ i, Fn.ev (g i) x * Fn.ev (g i) x + k * (Fn.ev e x * Fn.ev e x) + 0
        have o := out x fun k => by simp [ind_in k] at hx0
        --> o : W x ≤ k ∧ m x ≤ t
        linarith [mul_le_mul_of_nonneg_right o.1 (sq_nonneg (e x)), mul_le_mul_of_nonneg_right o.2 g0])
  --> this : v ≤ t * ∑ i, ⟪g i, g i⟫ + k * ⟪e, e⟫ + ∑ i ∈ range n, ⟪ind (lo i) (hi i), w i • (e * e - (H i / 3.14) ^ 2 • ∑ d, g d * g d)⟫
  simp only [real_inner_smul_right, inner_sub_right, mul_sub, sum_sub_distrib] at this P
  --> this : v ≤ t * ∑ i, ⟪g i, g i⟫ + k * ⟪e, e⟫ + (∑ x ∈ range n, w x * ⟪ind (lo x) (hi x), e * e⟫ - ∑ x ∈ range n, w x * ((H x / 3.14) ^ 2 * ⟪ind (lo x) (hi x), ∑ d, g d * g d⟫))
  --> P : ∑ x ∈ range n, w x * ⟪ind (lo x) (hi x), e * e⟫ - ∑ x ∈ range n, w x * (⟪ind (lo x) (hi x), e⟫ ^ 2 / vol (lo x) (hi x)) ≤ …
  rw [TT]; /-> ⊢ v ≤ t * ∑ d, ⟪g d, g d⟫ + k * ⟪e, e⟫ + ∑ c ∈ range n, w c * (⟪ind (lo c) (hi c), e⟫ ^ 2 / vol (lo c) (hi c)) -/ linarith

end Sol
end

open MeasureTheory Finset
open scoped RealInnerProductSpace
noncomputable section
namespace Sol
open Function (update)

/-- Finite linear combinations of values of a kernel. -/
inductive FR : ((F1 → F1 → ℝ) → ℝ) → Prop
  | ev (f g) : FR fun ρ => ρ f g
  | zero : FR fun _ => 0
  | add {L M} : FR L → FR M → FR fun ρ => L ρ + M ρ
  | mul {L} (c : ℝ) : FR L → FR fun ρ => c * L ρ
theorem FR.sum {L : ℕ → (F1 → F1 → ℝ) → ℝ} (n : ℕ) (h : ∀ i, FR (L i)) : FR fun ρ => ∑ i ∈ range n, L i ρ := by
  induction n with
  --> ⊢ FR fun ρ => ∑ i ∈ range 0, L i ρ
  | zero => exact .zero
  --> ih : FR fun ρ => ∑ i ∈ range n, L i ρ  ⊢ FR fun ρ => ∑ i ∈ range (n + 1), L i ρ
  | succ n ih => simp only [sum_range_succ]; /-> ⊢ FR fun ρ => ∑ i ∈ range n, L i ρ + L n ρ -/ exact ih.add (h n)
theorem FR.sub {L M} (h : FR L) (k : FR M) : FR fun ρ => L ρ - M ρ := by simpa [sub_eq_add_neg] using h.add (k.mul (-1))
theorem FR.tr (n A) (f : ℕ → F1) : FR fun ρ => tr n A fun i j => ρ (f i) (f j) := .sum _ fun _ => .sum _ fun _ => .mul _ (.ev _ _)

theorem fatou {α : Type} [MeasureSpace α] {F : ℕ → α → ℝ} {f : α → ℝ} {C : ℝ} (mf : Measurable f) (f0 : ∀ x, 0 ≤ f x) (F0 : ∀ k x, 0 ≤ F k x)
    (h : ∀ k, ∃ v ≤ C, HasInt (F k) v) (lim : ∀ᵐ x, Filter.Tendsto (F · x) Filter.atTop (nhds (f x))) : ∃ v ≤ C, HasInt f v := by
  choose v hv H using h
  --> v : ℕ → ℝ;  hv : ∀ (k : ℕ), v k ≤ C;  H : ∀ (k : ℕ), HasInt (F k) (v k)
  have : ∫⁻ x, ENNReal.ofReal (f x) ≤ ENNReal.ofReal C := by
    rw [lintegral_congr_ae (lim.mono fun x hx => (ENNReal.tendsto_ofReal hx).liminf_eq.symm)]
    --> ⊢ ∫⁻ (a : α), Filter.liminf (fun a_1 => ENNReal.ofReal (F a_1 a)) Filter.atTop ≤ ENNReal.ofReal C
    refine (lintegral_liminf_le' fun k => (H k).1.aemeasurable.ennreal_ofReal).trans (Filter.liminf_le_of_frequently_le' (.of_forall fun k => ?_))
    --> k : ℕ  ⊢ ∫⁻ (a : α), ENNReal.ofReal (F k a) ≤ ENNReal.ofReal C
    rw [← ofReal_integral_eq_lintegral_ofReal (H k).1 (ae_of_all _ (F0 k)), (H k).2]; /-> ⊢ ENNReal.ofReal (v k) ≤ ENNReal.ofReal C -/ exact ENNReal.ofReal_le_ofReal (hv k)
  refine ⟨_, ?_, .of ⟨mf.aestronglyMeasurable, (hasFiniteIntegral_iff_ofReal (ae_of_all _ f0)).2 (this.trans_lt ENNReal.ofReal_lt_top)⟩⟩
  --> ⊢ ∫ (x : α), f x ≤ C
  rw [integral_eq_lintegral_of_nonneg_ae (ae_of_all _ f0) mf.aestronglyMeasurable]
  --> ⊢ (∫⁻ (a : α), ENNReal.ofReal (f a)).toReal ≤ C
  exact ENNReal.toReal_le_of_le_ofReal (((H 0).nonneg (F0 0)).trans (hv 0)) this

def NN (no : ℕ) (oc ob : ℕ → ℝ) (p q : Par) : ℝ := ov p * ov q * ∑ k ∈ range no, oc k * gem p q (ob k)

section
variable {n : ℕ} (Φ : Fn (Cfg n)) (A : Finset (Fin n))

theorem ae_ne_pt (i : Fin n) (R : Space) : ∀ᵐ x : Cfg n, x i ≠ R := Measure.ae_eval_ne (fun _ : Fin n => (volume : Measure Space)) i R
theorem ae_ne_ij (i j : Fin n) : ∀ᵐ x : Cfg n, i ≠ j → x i ≠ x j := by
  by_cases ij : i = j
  · simp [ij]
  have := Measure.addHaar_submodule (volume : Measure (Cfg n)) (LinearMap.eqLocus (LinearMap.proj (R := ℝ) (φ := fun _ : Fin n => Space) i) (LinearMap.proj j)) fun h => by
    have := Submodule.eq_top_iff'.1 h (Pi.single j (ee 0))
    simp [ij, ee, eq_comm (a := (0 : Space))] at this
  exact (measure_eq_zero_iff_ae_notMem.1 this).mono fun x hx _ => hx

theorem comm_has (X η z : F1) (c : ℝ) : HasInt (fun x => (∑ i ∈ A, X (x i) - c) * Φ x * (ES A η z Φ - ES A z η Φ) x)
    (r1 Φ A (X * η) z - r1 Φ A (X * z) η) := by
  have k (i j) : ⟪Fn.bmul (X.bd.at i) Φ, E j η z Φ⟫ - ⟪Fn.bmul (X.bd.at i) Φ, E j z η Φ⟫ =
      if i = j then ⟪Φ, E i (X * η) z Φ⟫ - ⟪Φ, E i (X * z) η Φ⟫ else 0 := by
    split_ifs with ij
    --> ij : i = j
    --> ⊢ ⟪Fn.bmul ⋯ Φ, (E j η z) Φ⟫ - ⟪Fn.bmul ⋯ Φ, (E j z η) Φ⟫ = ⟪Φ, (E i (X * η) z) Φ⟫ - ⟪Φ, (E i (X * z) η) Φ⟫
    · subst ij; /-> ⊢ ⟪Fn.bmul ⋯ Φ, (E i η z) Φ⟫ - ⟪Fn.bmul ⋯ Φ, (E i z η) Φ⟫ = ⟪Φ, (E i (X * η) z) Φ⟫ - ⟪Φ, (E i (X * z) η) Φ⟫ -/ congr 1 <;> exact Fn.inner_congr fun x => by simp only [Fn.bmul_ev, E_ev, Fn.mul_ev]; ring
    --> ij : ¬i = j  ⊢ ⟪Fn.bmul ⋯ Φ, (E j η z) Φ⟫ - ⟪Fn.bmul ⋯ Φ, (E j z η) Φ⟫ = 0
    · rw [sub_eq_zero, ← E_adj]
      --> ⊢ ⟪(E j z η) (Fn.bmul ⋯ Φ), Φ⟫ = ⟪Fn.bmul ⋯ Φ, (E j z η) Φ⟫
      exact Fn.inner_congr fun x => by
        --> x : Cfg n  ⊢ ((E j z η) (Fn.bmul ⋯ Φ)).ev x * Φ.ev x = (Fn.bmul ⋯ Φ).ev x * ((E j z η) Φ).ev x
        simp only [Fn.bmul_ev, E_ev, ann, Function.update_of_ne ij, mul_left_comm (η _), integral_const_mul]; /-> ⊢ Fn.ev z (x j) * (Fn.ev X (x i) * ∫ (a : Space), Fn.ev η a * Φ.ev (update x j a)) * Φ.ev x = Fn.ev X (x i) * Φ.ev x * (Fn.ev z (x j) * ∫ (y : Space), Fn.ev η y * Φ.ev (update x j y)) -/ ring
  refine ((HasInt.sum A fun i _ => Fn.has (Fn.bmul (X.bd.at i) Φ) (ES A η z Φ - ES A z η Φ)).sub ((Fn.has Φ (ES A η z Φ - ES A z η Φ)).mul c)).congr (fun x => ?_) ?_
  --> x : Cfg n
  --> ⊢ ∑ i ∈ A, (Fn.bmul ⋯ Φ).ev x * (ES A η z Φ - ES A z η Φ).ev x - c * (Φ.ev x * (ES A η z Φ - ES A z η Φ).ev x) = …
  · simp only [Fn.bmul_ev, ← sum_mul]; /-> ⊢ (∑ i ∈ A, Fn.ev X (x i)) * Φ.ev x * (ES A η z Φ - ES A z η Φ).ev x - … = … -/ ring
  --> ⊢ ∑ i ∈ A, ⟪Fn.bmul ⋯ Φ, ES A η z Φ - ES A z η Φ⟫ - c * ⟪Φ, ES A η z Φ - ES A z η Φ⟫ = r1 Φ A (X * η) z - r1 Φ A (X * z) η
  · rw [inner_sub_right Φ, ← r1, ← r1, r1_symm, sub_self, mul_zero, sub_zero]
    --> ⊢ ∑ i ∈ A, ⟪Fn.bmul ⋯ Φ, ES A η z Φ - ES A z η Φ⟫ = r1 Φ A (X * η) z - r1 Φ A (X * z) η
    simp only [r1, ES, inner_sub_right, inner_sum, ← sum_sub_distrib, k]
    --> ⊢ (∑ x ∈ A, ∑ x_1 ∈ A, if x = x_1 then ⟪Φ, (E x (X * η) z) Φ⟫ - ⟪Φ, (E x (X * z) η) Φ⟫ else 0) = ∑ x ∈ A, (⟪Φ, (E x (X * η) z) Φ⟫ - ⟪Φ, (E x (X * z) η) Φ⟫)
    exact sum_congr rfl fun i hi => by simp [hi]

theorem G_has {H : Type} [SeminormedAddCommGroup H] [InnerProductSpace ℝ H] (φ : Space → H) (σ : H) (m : ℕ) (h : ℕ → H) (X η z : ℕ → F1)
    (hX : ∀ k x, ⟪φ x, h k⟫ = X k x) : ∃ F : Cfg n → ℝ, (∀ x, F x ≤ 1 / 2 * ⟪∑ i ∈ A, φ (x i) - σ, ∑ i ∈ A, φ (x i) - σ⟫ * Φ x ^ 2) ∧
    HasInt F (∑ k ∈ range m, (r1 Φ A (X k * z k) (η k) - r1 Φ A (X k * η k) (z k)) -
      1 / 2 * tr m (fun k l => ⟪h k, h l⟫) fun k l => ⟪ES A (η k) (z k) Φ - ES A (z k) (η k) Φ, ES A (η l) (z l) Φ - ES A (z l) (η l) Φ⟫) := by
  refine ⟨_, fun x => ?_, (HasInt.sum (range m) fun k _ => comm_has Φ A (X k) (z k) (η k) ⟪σ, h k⟫).sub
    ((HasInt.sum (range m) fun k _ => HasInt.sum (range m) fun l _ => (Fn.has _ _).mul _).mul _)⟩
  --> x : Cfg n
  --> ⊢ ∑ i ∈ range m, (∑ i_1 ∈ A, Fn.ev (X i) (x i_1) - ⟪σ, h i⟫) * Φ.ev x * (ES A (z i) (η i) Φ - ES A (η i) (z i) Φ).ev x - 1 / 2 * ∑ i ∈ range m, ∑ i_1 ∈ range m, ⟪h i, h i_1⟫ * ((ES A (η i) (z i) Φ - ES A (z i) (η i) Φ).ev x * (ES A (η i_1) (z i_1) Φ - ES A (z i_1) (η i_1) Φ).ev x) ≤ …
  have := real_inner_self_nonneg (x := (∑ i ∈ A, φ (x i) - σ) - lc m (fun k => 0) h)
  --> this : 0 ≤ ⟪∑ i ∈ A, φ (x i) - σ - lc m (fun k => 0) h, ∑ i ∈ A, φ (x i) - σ - lc m (fun k => 0) h⟫
  have := real_inner_self_nonneg (x := Φ x • (∑ i ∈ A, φ (x i) - σ) - lc m (fun k => (ES A (z k) (η k) Φ - ES A (η k) (z k) Φ) x) h)
  --> this : 0 ≤ ⟪Φ.ev x • (∑ i ∈ A, φ (x i) - σ) - lc m (fun k => (ES A (z k) (η k) Φ - ES A (η k) (z k) Φ).ev x) h, Φ.ev x • (∑ i ∈ A, φ (x i) - σ) - lc m (fun k => (ES A (z k) (η k) Φ - ES A (η k) (z k) Φ).ev x) h⟫
  rw [real_inner_sub_sub_self, lc_lc, inner_lc, real_inner_smul_left, real_inner_smul_right] at this
  --> this : 0 ≤ Φ.ev x * (Φ.ev x * ⟪∑ i ∈ A, φ (x i) - σ, ∑ i ∈ A, φ (x i) - σ⟫) - 2 * ∑ i ∈ range m, (ES A (z i) (η i) Φ - ES A (η i) (z i) Φ).ev x * ⟪Φ.ev x • (∑ i ∈ A, φ (x i) - σ), h i⟫ + ∑ i ∈ range m, ∑ j ∈ range m, (ES A (z i) (η i) Φ - ES A (η i) (z i) Φ).ev x * ⟪h i, h j⟫ * (ES A (z j) (η j) Φ - ES A (η j) (z j) Φ).ev x
  have key {a b c b' c' : ℝ} (h : 0 ≤ Φ x * (Φ x * a) - 2 * b + c) (e : b' = b) (e' : c' = c) : b' - 1 / 2 * c' ≤ 1 / 2 * a * Φ x ^ 2 := by
    rw [e, e']; /-> ⊢ b - 1 / 2 * c ≤ 1 / 2 * a * Φ.ev x ^ 2 -/ linarith
  refine key this (sum_congr rfl fun k _ => ?_) (sum_congr rfl fun k _ => sum_congr rfl fun l _ => ?_)
  --> k : ℕ;  x✝ : k ∈ range m
  --> ⊢ (∑ i ∈ A, Fn.ev (X k) (x i) - ⟪σ, h k⟫) * Φ.ev x * (ES A (z k) (η k) Φ - ES A (η k) (z k) Φ).ev x = (ES A (z k) (η k) Φ - ES A (η k) (z k) Φ).ev x * ⟪Φ.ev x • (∑ i ∈ A, φ (x i) - σ), h k⟫
  · simp only [real_inner_smul_left, inner_sub_left, sum_inner, hX]; /-> ⊢ … = … * (Φ.ev x * (∑ i ∈ A, Fn.ev (X k) (x i) - ⟪σ, h k⟫)) -/ ring
  --> k : ℕ;  x✝¹ : k ∈ range m;  l : ℕ;  x✝ : l ∈ range m
  --> ⊢ ⟪h k, h l⟫ * ((ES A (η k) (z k) Φ - ES A (z k) (η k) Φ).ev x * (ES A (η l) (z l) Φ - ES A (z l) (η l) Φ).ev x) = (ES A (z k) (η k) Φ - ES A (η k) (z k) Φ).ev x * ⟪h k, h l⟫ * (ES A (z l) (η l) Φ - ES A (η l) (z l) Φ).ev x
  · simp only [Fn.sub_ev]; /-> ⊢ ⟪h k, h l⟫ * (((ES A (η k) (z k) Φ).ev x - (ES A (z k) (η k) Φ).ev x) * ((ES A (η l) (z l) Φ).ev x - (ES A (z l) (η l) Φ).ev x)) = ((ES A (z k) (η k) Φ).ev x - (ES A (η k) (z k) Φ).ev x) * ⟪h k, h l⟫ * ((ES A (z l) (η l) Φ).ev x - (ES A (η l) (z l) Φ).ev x) -/ ring

theorem gem_le {β t : ℝ} (hβ : 0 ≤ β) (ht : -β ≤ t) (R : ℕ → ℝ) (p q : Par) (x y : Space) :
    gs p x * gs q y * Real.exp (-t * ‖x - y‖ ^ 2) ≤ gs (p + iso (-2 * β) R) x * gs (q + iso (-2 * β) R) y := by
  have a := gs_pos p x; have b := gs_pos q y
  --> a : 0 < gs p x;  b : 0 < gs q y
  rw [gs_add, gs_add, gs_iso, gs_iso, mul_mul_mul_comm, ← Real.exp_add]
  --> ⊢ … ≤ gs p x * gs q y * Real.exp (-(-2 * β) * ‖x - pt R‖ ^ 2 + -(-2 * β) * ‖y - pt R‖ ^ 2)
  gcongr
  --> ⊢ -t * ‖x - y‖ ^ 2 ≤ -(-2 * β) * ‖x - pt R‖ ^ 2 + -(-2 * β) * ‖y - pt R‖ ^ 2
  have : ‖x - y‖ ^ 2 ≤ 2 * ‖x - pt R‖ ^ 2 + 2 * ‖y - pt R‖ ^ 2 := by
    simp only [nsq]; have s (d) := sq_nonneg (x d + y d - 2 * pt R d); /-> s : ∀ (d : Fin 3), 0 ≤ (x.ofLp d + y.ofLp d - 2 * (pt R).ofLp d) ^ 2  ⊢ (x.ofLp 0 - y.ofLp 0) ^ 2 + (x.ofLp 1 - y.ofLp 1) ^ 2 + (x.ofLp 2 - y.ofLp 2) ^ 2 ≤ 2 * ((x.ofLp 0 - (pt R).ofLp 0) ^ 2 + (x.ofLp 1 - (pt R).ofLp 1) ^ 2 + (x.ofLp 2 - (pt R).ofLp 2) ^ 2) + 2 * ((y.ofLp 0 - (pt R).ofLp 0) ^ 2 + (y.ofLp 1 - (pt R).ofLp 1) ^ 2 + (y.ofLp 2 - (pt R).ofLp 2) ^ 2) -/ linarith [s 0, s 1, s 2]
  nlinarith [sq_nonneg ‖x - y‖]

theorem Z_has {β : ℝ} (hβ : 0 ≤ β) {no oc ob} (ho : ∀ k < no, -β ≤ ob k) (o0 : ∀ t, 0 ≤ t → 0 < es no oc ob t)
    {ι : Type} (s : Finset ι) (c : ι → ℝ) (p q : ι → Par) (η ζ : ι → F1) (hp : ∀ a ∈ s, ∀ d < 3, β < p a d ∧ β < q a d) {i j : Fin n} (ij : i ≠ j) :
    ∃ F : Cfg n → ℝ, (∀ x, F x ≤ 1 / 2 * (es no oc ob (‖x i - x j‖ ^ 2))⁻¹ * Φ x ^ 2) ∧
    HasInt F (∑ a ∈ s, c a * ⟪Φ, E i (gN (p a)) (η a) (E j (gN (q a)) (ζ a) Φ)⟫ -
      1 / 2 * ∑ a ∈ s, ∑ b ∈ s, c a * c b * NN no oc ob (p a + p b) (q a + q b) * ⟪Φ, E i (η a) (η b) (E j (ζ a) (ζ b) Φ)⟫) := by
  have P (a) (ha : a ∈ s) : Pos (p a) := fun d hd => hβ.trans_lt (hp a ha d hd).1
  have Q (a) (ha : a ∈ s) : Pos (q a) := fun d hd => hβ.trans_lt (hp a ha d hd).2
  obtain ⟨r, hr, ri, rj⟩ : ∃ r : ι → Cfg n → ℝ, (∀ a f g x, E i f (η a) (E j g (ζ a) Φ) x = f (x i) * g (x j) * r a x) ∧
      (∀ a x y, r a (update x i y) = r a x) ∧ ∀ a x y, r a (update x j y) = r a x := by
    refine ⟨fun a x => ∫ y, η a y * ann j (ζ a) Φ (update x i y), fun a f g x => ?_, by simp, by simp [Function.update_comm ij.symm]⟩
    --> a : ι;  f g : F1;  x : Cfg n
    --> ⊢ … = Fn.ev f (x i) * Fn.ev g (x j) * (fun a x => ∫ (y : Space), Fn.ev (η a) y * ann j (ζ a) Φ (update x i y)) a x
    rw [E_ev, ann]; simp only [E_ev, Function.update_of_ne ij.symm, mul_left_comm (η a _), integral_const_mul]; /-> ⊢ Fn.ev f (x i) * (Fn.ev g (x j) * ∫ (a_1 : Space), Fn.ev (η a) a_1 * ann j (ζ a) Φ (update x i a_1)) = Fn.ev f (x i) * Fn.ev g (x j) * … -/ ring
  have key (a) (ha : a ∈ s) (b) (hb : b ∈ s) (k) (hk : k ∈ range no) :
      HasInt (fun x : Cfg n => gs (p a + p b) (x i) * gs (q a + q b) (x j) * Real.exp (-ob k * ‖x i - x j‖ ^ 2) * (r a x * r b x))
      (ov (p a + p b) * ov (q a + q b) * gem (p a + p b) (q a + q b) (ob k) * ⟪Φ, E i (η a) (η b) (E j (ζ a) (ζ b) Φ)⟫) := by
    have hk := ho k (mem_range.1 hk)
    --> hk : -β ≤ ob k
    refine slot_pair ij (W := fun x y => gs (p a + p b) x * gs (q a + q b) y * Real.exp (-ob k * ‖x - y‖ ^ 2)) un_has
      (has_gem hβ (fun d hd => by simp only [Pi.add_apply]; /-> d : ℕ;  hd : d < 3  ⊢ 2 * β < p a d + p b d -/ linarith [(hp a ha d hd).1, (hp b hb d hd).1])
        (fun d hd => by simp only [Pi.add_apply]; linarith [(hp a ha d hd).2, (hp b hb d hd).2]) hk) (by simp [ri]) (by simp [rj]) ?_ ?_
    --> ⊢ Integrable … volume
    · have P' (a) (ha : a ∈ s) : Pos (p a + iso (-β) 0) := fun d hd => by simp [iso_lt _ _ hd, (hp a ha d hd).1]
      have Q' (a) (ha : a ∈ s) : Pos (q a + iso (-β) 0) := fun d hd => by simp [iso_lt _ _ hd, (hp a ha d hd).2]
      have e2 (x) : gs (iso (-2 * β) 0) x = gs (iso (-β) 0) x ^ 2 := by rw [gs_iso, gs_iso, pow_two (Real.exp _), ← Real.exp_add]; congr 1; /-> ⊢ -(-2 * β) * ‖x - pt 0‖ ^ 2 = - -β * ‖x - pt 0‖ ^ 2 + - -β * ‖x - pt 0‖ ^ 2 -/ ring
      have g0 (x) : gs 0 x = 1 := by simp [gs]
      have bd : Bd fun x : Cfg n => Real.exp (-ob k * ‖x i - x j‖ ^ 2) / (gs (iso (-β) 0) (x i) ^ 2 * gs (iso (-β) 0) (x j) ^ 2) := by
        have := (gs_cont (iso (-β) 0)).measurable
        --> this : Measurable (gs (iso (-β) 0))
        refine ⟨by fun_prop, 1, fun x => ?_⟩
        --> x : Cfg n
        --> ⊢ |Real.exp (-ob k * ‖x i - x j‖ ^ 2) / (gs (iso (-β) 0) (x i) ^ 2 * gs (iso (-β) 0) (x j) ^ 2)| ≤ 1
        rw [abs_of_nonneg (by positivity)]
        --> ⊢ Real.exp (-ob k * ‖x i - x j‖ ^ 2) / (gs (iso (-β) 0) (x i) ^ 2 * gs (iso (-β) 0) (x j) ^ 2) ≤ 1
        exact div_le_one_of_le₀ (by simpa only [zero_add, g0, one_mul, e2] using gem_le hβ hk 0 0 0 (x i) (x j)) (by positivity)
      refine (bd.int_mul (Fn.has (E i (gN (p a + iso (-β) 0)) (η a) (E j (gN (q a + iso (-β) 0)) (ζ a) Φ))
        (E i (gN (p b + iso (-β) 0)) (η b) (E j (gN (q b + iso (-β) 0)) (ζ b) Φ))).1).congr (ae_of_all _ fun x => ?_)
      --> x : Cfg n
      --> ⊢ (fun x => Real.exp (-ob k * ‖x i - x j‖ ^ 2) / (gs (iso (-β) 0) (x i) ^ 2 * gs (iso (-β) 0) (x j) ^ 2) * (((E i (gN (p a + iso (-β) 0)) (η a)) ((E j (gN (q a + iso (-β) 0)) (ζ a)) Φ)).ev x * ((E i (gN (p b + iso (-β) 0)) (η b)) ((E j (gN (q b + iso (-β) 0)) (ζ b)) Φ)).ev x)) x = … x
      simp only [hr, gN_ev (P' a ha), gN_ev (P' b hb), gN_ev (Q' a ha), gN_ev (Q' b hb), gs_add]
      --> ⊢ … * (gs (p a) (x i) * gs (iso (-β) 0) (x i) * (gs (q a) (x j) * gs (iso (-β) 0) (x j)) * r a x * (gs (p b) (x i) * gs (iso (-β) 0) (x i) * (gs (q b) (x j) * gs (iso (-β) 0) (x j)) * r b x)) = gs (p a) (x i) * gs (p b) (x i) * (gs (q a) (x j) * gs (q b) (x j)) * Real.exp (-ob k * ‖x i - x j‖ ^ 2) * (r a x * r b x)
      have := gs_pos (iso (-β) 0) (x i); have := gs_pos (iso (-β) 0) (x j)
      --> this✝ : 0 < gs (iso (-β) 0) (x i);  this : 0 < gs (iso (-β) 0) (x j)
      generalize Real.exp _ = ex; /-> ex : ℝ  ⊢ ex / … * … = … * ex * (r a x * r b x) -/ field_simp
    --> ⊢ HasInt (fun x => Fn.ev un (x i) * Fn.ev un (x i) * (Fn.ev un (x j) * Fn.ev un (x j)) * (r a x * r b x)) …
    · refine (Fn.has (E i un (η a) (E j un (ζ a) Φ)) (E i un (η b) (E j un (ζ b) Φ))).congr (fun x => by simp only [hr]; ring) ?_
      --> ⊢ ⟪(E i un (η a)) ((E j un (ζ a)) Φ), (E i un (η b)) ((E j un (ζ b)) Φ)⟫ = …
      rw [E_adj, E_E, E_adj, un_un, one_smul, E_comm _ _ _ _ _ ij.symm, E_E, un_un, one_smul]
  refine ⟨fun x => Φ x * ∑ a ∈ s, c a * (gs (p a) (x i) * gs (q a) (x j) * r a x) - 1 / 2 * (es no oc ob (‖x i - x j‖ ^ 2) *
    (∑ a ∈ s, c a * (gs (p a) (x i) * gs (q a) (x j) * r a x)) ^ 2), fun x => ?_, HasInt.sub ?_ (HasInt.mul ?_ _)⟩
  --> x : Cfg n
  --> ⊢ (fun x => Φ.ev x * ∑ a ∈ s, c a * (gs (p a) (x i) * gs (q a) (x j) * r a x) - 1 / 2 * (es no oc ob (‖x i - x j‖ ^ 2) * (∑ a ∈ s, c a * (gs (p a) (x i) * gs (q a) (x j) * r a x)) ^ 2)) x ≤ …
  · have am {o : ℝ} (h : 0 < o) (u v : ℝ) : u * v - 1 / 2 * (o * v ^ 2) ≤ 1 / 2 * o⁻¹ * u ^ 2 := by field_simp; /-> ⊢ v * o * (u * 2 - v * o) ≤ u ^ 2 -/ nlinarith [sq_nonneg (u - o * v)]
    exact am (o0 _ (sq_nonneg _)) _ _
  --> ⊢ HasInt (fun x => Φ.ev x * ∑ a ∈ s, c a * (gs (p a) (x i) * gs (q a) (x j) * r a x)) (∑ a ∈ s, …)
  · refine (HasInt.sum s fun a _ => (Fn.has _ _).mul (c a)).congr (fun x => ?_) rfl
    --> x : Cfg n
    --> ⊢ ∑ i_1 ∈ s, c i_1 * (Φ.ev x * ((E i (gN (p i_1)) (η i_1)) ((E j (gN (q i_1)) (ζ i_1)) Φ)).ev x) = …
    rw [mul_sum]; /-> ⊢ … = ∑ i_1 ∈ s, Φ.ev x * (c i_1 * (gs (p i_1) (x i) * gs (q i_1) (x j) * r i_1 x)) -/ exact sum_congr rfl fun a ha => by rw [hr, gN_ev (P a ha), gN_ev (Q a ha)]; /-> a : ι;  ha : a ∈ s  ⊢ c a * (Φ.ev x * (gs (p a) (x i) * gs (q a) (x j) * r a x)) = Φ.ev x * (c a * (gs (p a) (x i) * gs (q a) (x j) * r a x)) -/ ring
  --> ⊢ HasInt (fun x => es no oc ob (‖x i - x j‖ ^ 2) * (∑ a ∈ s, c a * (gs (p a) (x i) * gs (q a) (x j) * r a x)) ^ 2) (∑ a ∈ s, …)
  · refine (HasInt.sum s fun a ha => HasInt.sum s fun b hb => HasInt.sum (range no) fun k hk => (key a ha b hb k hk).mul (c a * c b * oc k)).congr (fun x => ?_) ?_
    --> x : Cfg n
    --> ⊢ ∑ i_1 ∈ s, ∑ i_2 ∈ s, ∑ i_3 ∈ range no, c i_1 * c i_2 * oc i_3 * (gs (p i_1 + p i_2) (x i) * gs (q i_1 + q i_2) (x j) * Real.exp (-ob i_3 * ‖x i - x j‖ ^ 2) * (r i_1 x * r i_2 x)) = …
    · rw [pow_two (Finset.sum _ _), sum_mul_sum]; simp only [mul_sum]; simp only [es, sum_mul, gs_add]
      --> ⊢ ∑ x_1 ∈ s, ∑ x_2 ∈ s, ∑ x_3 ∈ range no, c x_1 * c x_2 * oc x_3 * (gs (p x_1) (x i) * gs (p x_2) (x i) * (gs (q x_1) (x j) * gs (q x_2) (x j)) * Real.exp (-ob x_3 * ‖x i - x j‖ ^ 2) * (r x_1 x * r x_2 x)) = ∑ x_1 ∈ s, ∑ i_1 ∈ s, ∑ i_2 ∈ range no, oc i_2 * Real.exp (-ob i_2 * ‖x i - x j‖ ^ 2) * (c x_1 * (gs (p x_1) (x i) * gs (q x_1) (x j) * r x_1 x) * (c i_1 * (gs (p i_1) (x i) * gs (q i_1) (x j) * r i_1 x)))
      exact sum_congr rfl fun a _ => sum_congr rfl fun b _ => sum_congr rfl fun k _ => by ring
    --> ⊢ ∑ i_1 ∈ s, ∑ i_2 ∈ s, ∑ i_3 ∈ range no, c i_1 * c i_2 * oc i_3 * (ov (p i_1 + p i_2) * ov (q i_1 + q i_2) * gem (p i_1 + p i_2) (q i_1 + q i_2) (ob i_3) * ⟪Φ, (E i (η i_1) (η i_2)) ((E j (ζ i_1) (ζ i_2)) Φ)⟫) = ∑ a ∈ s, …
    · simp only [NN, mul_sum, sum_mul]
      --> ⊢ … = ∑ x ∈ s, ∑ x_1 ∈ s, ∑ i_1 ∈ range no, c x * c x_1 * (ov (p x + p x_1) * ov (q x + q x_1) * (oc i_1 * gem (p x + p x_1) (q x + q x_1) (ob i_1))) * ⟪Φ, (E i (η x) (η x_1)) ((E j (ζ x) (ζ x_1)) Φ)⟫
      exact sum_congr rfl fun a _ => sum_congr rfl fun b _ => sum_congr rfl fun k _ => by ring

theorem slices {i : Fin n} {D : Fin 3 → Fn (Cfg n)}
    (sl : ∀ x, ∃ e g, Grad e g ∧ (∀ y, e y = Φ (update x i y)) ∧ ∀ d y, g d y = D d (update x i y)) :
    (∀ R : Space, ∃ v ≤ 4 * ∑ d, ⟪D d, D d⟫, HasInt (fun x : Cfg n => (‖x i - R‖ ^ 2)⁻¹ * Φ x ^ 2) v) ∧
    ∀ tk κ (V : F1) L, FR L → (∀ e g, Grad e g → 0 ≤ TT tk κ e g e g + ⟪V * e, e⟫ + L fun f g => ⟪f, e⟫ * ⟪g, e⟫) →
      0 ≤ tk * ∑ d, ⟪D d, D d⟫ + κ * ⟪Φ, Φ⟫ + ⟪Fn.bmul (V.bd.at i) Φ, Φ⟫ + L fun f g => ⟪Φ, E i f g Φ⟫ := by
  choose e g G he hg using sl
  --> e : (Fin n → Space) → F1;  g : (Fin n → Space) → Fin 3 → F1
  --> G : ∀ (x : Fin n → Space), Grad (e x) (g x)
  --> he : ∀ (x : Fin n → Space) (y : Space), Fn.ev (e x) y = Φ.ev (update x i y)
  --> hg : ∀ (x : Fin n → Space) (d : Fin 3) (y : Space), Fn.ev (g x d) y = (D d).ev (update x i y)
  have G' (x : Cfg n) := (G x).smul (un (x i))
  --> G' : ∀ (x : Cfg n), Grad (Fn.ev un (x i) • e x) fun d => Fn.ev un (x i) • g x d
  have k {a b : Cfg n → F1} {Ψ Ψ' : Fn (Cfg n)} (h : ∀ x y, a x y * b x y = un (x i) * un (x i) * (Ψ (update x i y) * Ψ' (update x i y))) :
      HasInt (fun x => ⟪a x, b x⟫) ⟪Ψ, Ψ'⟫ :=
    (slot_has i (Fn.has Ψ Ψ') un_has).congr (fun x => by simp only [Fn.inner_eq, h, integral_const_mul]) (mul_one _)
  have kd := HasInt.sum univ fun d _ => k (a := fun x => un (x i) • g x d) (b := fun x => un (x i) • g x d) (Ψ := D d) (Ψ' := D d) fun x y => by simp [hg]; /-> d : Fin 3;  x✝ : d ∈ univ;  x : Cfg n;  y : Space  ⊢ Fn.ev un (x i) * (D d).ev (update x i y) * (Fn.ev un (x i) * (D d).ev (update x i y)) = Fn.ev un (x i) * Fn.ev un (x i) * ((D d).ev (update x i y) * (D d).ev (update x i y)) -/ ring
  --> kd : HasInt (fun x => ∑ i_1, ⟪Fn.ev un (x i) • g x i_1, Fn.ev un (x i) • g x i_1⟫) (∑ i, ⟪D i, D i⟫)
  refine ⟨fun R => ?_, fun tk κ V L hL pos => ?_⟩
  --> R : Space  ⊢ ∃ v ≤ 4 * ∑ d, ⟪D d, D d⟫, HasInt (fun x => (‖x i - R‖ ^ 2)⁻¹ * Φ.ev x ^ 2) v
  · have := Φ.bd.1
    --> this : Measurable Φ.ev
    refine fatou (F := fun m x => (‖x i - R‖ ^ 2 + 1 / (m + 1 : ℝ))⁻¹ * Φ x ^ 2) (by fun_prop) (fun _ => by positivity) (fun _ _ => by positivity) (fun m => ?_) ?_
    --> m : ℕ  ⊢ ∃ v ≤ 4 * ∑ d, ⟪D d, D d⟫, HasInt (fun x => (‖x i - R‖ ^ 2 + 1 / (↑m + 1))⁻¹ * Φ.ev x ^ 2) v
    · have p : 0 < 1 / (m + 1 : ℝ) := by positivity
      have := k (a := fun x => Fn.bmul (hardy_bd R p) (un (x i) • e x)) (b := fun x => un (x i) • e x) (Ψ := Fn.bmul ((hardy_bd R p).at i) Φ) (Ψ' := Φ) fun x y => by simp [he]; /-> x : Cfg n;  y : Space  ⊢ (‖y - R‖ ^ 2 + (↑m + 1)⁻¹)⁻¹ * (Fn.ev un (x i) * Φ.ev (update x i y)) * (Fn.ev un (x i) * Φ.ev (update x i y)) = Fn.ev un (x i) * Fn.ev un (x i) * ((‖y - R‖ ^ 2 + (↑m + 1)⁻¹)⁻¹ * Φ.ev (update x i y) * Φ.ev (update x i y)) -/ ring
      --> this : HasInt (fun x => ⟪Fn.bmul ⋯ (Fn.ev un (x i) • e x), Fn.ev un (x i) • e x⟫) ⟪Fn.bmul ⋯ Φ, Φ⟫
      exact ⟨_, this.le (kd.mul 4) fun x => hardy (G' x) R p, (Fn.has _ _).congr (fun x => by rw [Fn.bmul_ev]; ring) rfl⟩
    --> ⊢ ∀ᵐ (x : Cfg n), Filter.Tendsto (fun x_1 => (‖x i - R‖ ^ 2 + 1 / (↑x_1 + 1))⁻¹ * Φ.ev x ^ 2) Filter.atTop (nhds ((‖x i - R‖ ^ 2)⁻¹ * Φ.ev x ^ 2))
    · filter_upwards [ae_ne_pt i R] with x hx
      --> x : Cfg n;  hx : x i ≠ R
      simpa using (((tendsto_one_div_add_atTop_nhds_zero_nat (𝕜 := ℝ)).const_add (‖x i - R‖ ^ 2)).inv₀ (by simpa [sub_eq_zero])).mul_const (Φ x ^ 2)
  --> tk κ : ℝ;  V : F1;  L : (F1 → F1 → ℝ) → ℝ;  hL : FR L
  --> pos : ∀ (e : F1) (g : Fin 3 → F1), Grad e g → 0 ≤ TT tk κ e g e g + ⟪V * e, e⟫ + L fun f g => ⟪f, e⟫ * ⟪g, e⟫
  · have hl : HasInt (fun x : Cfg n => L fun f g => ⟪f, un (x i) • e x⟫ * ⟪g, un (x i) • e x⟫) (L fun f g => ⟪Φ, E i f g Φ⟫) := by
      clear pos
      induction hL with
      --> G : ∀ (x : Fin n → Space), Grad (e x) (g✝ x)
      --> hg : ∀ (x : Fin n → Space) (d : Fin 3) (y : Space), Fn.ev (g✝ x d) y = (D d).ev (update x i y)
      --> G' : ∀ (x : Cfg n), Grad (Fn.ev un (x i) • e x) fun d => Fn.ev un (x i) • g✝ x d
      --> kd : HasInt (fun x => ∑ i_1, ⟪Fn.ev un (x i) • g✝ x i_1, Fn.ev un (x i) • g✝ x i_1⟫) (∑ i, ⟪D i, D i⟫)
      --> f g : F1  ⊢ HasInt (fun x => (fun ρ => ρ f g) …) ((fun ρ => ρ f g) fun f g => ⟪Φ, (E i f g) Φ⟫)
      | ev f g => exact (E_has i f g Φ Φ).congr (fun x => by simp only [real_inner_smul_right]; simp only [Fn.inner_eq, he, ann]; ring) rfl
      --> ⊢ HasInt (fun x => (fun x => 0) …) ((fun x => 0) fun f g => ⟪Φ, (E i f g) Φ⟫)
      | zero => exact ⟨integrable_zero _ _ _, by simp⟩
      --> a✝¹ : FR L✝;  a✝ : FR M✝
      --> a : HasInt (fun x => L✝ fun f g => ⟪f, Fn.ev un (x i) • e x⟫ * ⟪g, Fn.ev un (x i) • e x⟫) (L✝ fun f g => ⟪Φ, (E i f g) Φ⟫)
      --> b : HasInt (fun x => M✝ fun f g => ⟪f, Fn.ev un (x i) • e x⟫ * ⟪g, Fn.ev un (x i) • e x⟫) (M✝ fun f g => ⟪Φ, (E i f g) Φ⟫)
      --> ⊢ HasInt (fun x => (fun ρ => L✝ ρ + M✝ ρ) …) ((fun ρ => L✝ ρ + M✝ ρ) fun f g => ⟪Φ, (E i f g) Φ⟫)
      | add _ _ a b => exact a.add b
      --> c : ℝ;  a✝ : FR L✝
      --> a : HasInt (fun x => L✝ fun f g => ⟪f, Fn.ev un (x i) • e x⟫ * ⟪g, Fn.ev un (x i) • e x⟫) (L✝ fun f g => ⟪Φ, (E i f g) Φ⟫)
      --> ⊢ HasInt (fun x => (fun ρ => c * L✝ ρ) …) ((fun ρ => c * L✝ ρ) fun f g => ⟪Φ, (E i f g) Φ⟫)
      | mul c _ a => exact a.mul c
    refine HasInt.nonneg ((((kd.mul tk).add (HasInt.mul (k ?_) κ)).add (k ?_)).add hl) fun x => pos _ _ (G' x) <;>
    · intro x y; simp [he]; ring
end

def Fn.ofCS {α : Type} [MeasureSpace α] [TopologicalSpace α] [OpensMeasurableSpace α] [IsFiniteMeasureOnCompacts (volume : Measure α)]
    {f : α → ℝ} (c : Continuous f) (s : HasCompactSupport f) : Fn α :=
  Fn.mk f ⟨c.measurable, s.exists_bound_of_continuous c⟩ (c.integrable_of_hasCompactSupport s)

theorem has_snoc {n : ℕ} {F : Cfg n → ℝ} {w : Space → ℝ} {u v : ℝ} (hF : HasInt F u) (hw : HasInt w v) :
    HasInt (fun x : Cfg (n + 1) => w (x (Fin.last n)) * F (fun i => x i.castSucc)) (v * u) := by
  have m := volume_preserving_piFinSuccAbove (fun _ : Fin (n + 1) => Space) (Fin.last n)
  --> m : MeasurePreserving (⇑(MeasurableEquiv.piFinSuccAbove (fun x => Space) (Fin.last n))) volume volume
  refine HasInt.congr ⟨(m.integrable_comp_emb (MeasurableEquiv.measurableEmbedding _)).2 (hw.1.mul_prod hF.1), m.integral_comp' fun z => w z.1 * F z.2⟩ (fun x => ?_) ?_
  --> x : Cfg (n + 1)
  --> ⊢ ((fun z => w z.1 * F z.2) ∘ ⇑(MeasurableEquiv.piFinSuccAbove (fun x => Space) (Fin.last n))) x = …
  · simp; left; /-> ⊢ F (Fin.init x) = F fun i => x i.castSucc -/ rfl
  --> ⊢ ∫ (y : Space × (Fin n → Space)), w y.1 * F y.2 ∂volume = v * u
  · rw [Measure.volume_eq_prod, integral_prod_mul, hF.2, hw.2]

theorem many_body {n up : ℕ} {nuc : List (ℝ × Space)} {ψ : Cfg n → ℝ} (st : (molecule n up nuc).IsState ψ)
    {H : Type} [SeminormedAddCommGroup H] [InnerProductSpace ℝ H] (φ : Space → H) (σ : H) (m : ℕ) (h : ℕ → H) (X η z : ℕ → F1)
    (hX : ∀ k x, ⟪φ x, h k⟫ = X k x)
    {β : ℝ} (hβ : 0 ≤ β) {no oc ob} (ho : ∀ k < no, -β ≤ ob k) (o0 : ∀ t, 0 ≤ t → 0 < es no oc ob t)
    {ι : Type} (s : Finset ι) (c : ι → ℝ) (p q : ι → Par) (u w : ι → F1) (hp : ∀ a ∈ s, ∀ d < 3, β < p a d ∧ β < q a d)
    (c0 tk κ : ℝ) (V : F1) (nA : ℕ) (Z : ℕ → ℝ) (RA : ℕ → Space) (Z0 : ∀ a < nA, 0 ≤ Z a) (htk : tk + 4 * ∑ a ∈ range nA, Z a ≤ 1 / 2)
    (pw : ∀ x : Cfg n, (∀ i j, i ≠ j → x i ≠ x j) → (∀ i a, x i ≠ RA a) →
      c0 + ∑ i, (V (x i) - ∑ a ∈ range nA, Z a * (‖x i - RA a‖ ^ 2)⁻¹) + 1 / 2 * ⟪∑ i, φ (x i) - σ, ∑ i, φ (x i) - σ⟫ +
        ∑ i, ∑ j ∈ univ.erase i, 1 / 2 * (es no oc ob (‖x i - x j‖ ^ 2))⁻¹ ≤ (molecule n up nuc).potential x)
    {L} (hL : FR L) (ob1 : ∀ e g, Grad e g → 0 ≤ TT tk κ e g e g + ⟪V * e, e⟫ + L fun f g => ⟪f, e⟫ * ⟪g, e⟫) :
    (molecule n up nuc).energy ψ = 0 ∨ ∃ R : RDM, c0 - n * κ - L R.ρ + (∑ k ∈ range m, (R.ρ (X k * z k) (η k) - R.ρ (X k * η k) (z k)) -
      1 / 2 * tr m (fun k l => ⟪h k, h l⟫) fun k l => R.KK (-1) (-1) (η k) (z k) (η l) (z l)) +
      (∑ a ∈ s, c a * R.Γ (gN (p a)) (gN (q a)) (u a) (w a) -
      1 / 2 * ∑ a ∈ s, ∑ b ∈ s, c a * c b * NN no oc ob (p a + p b) (q a + q b) * R.Γ (u a) (w a) (u b) (w b)) ≤ (molecule n up nuc).energy ψ := by
  by_cases I : Integrable fun x => kinetic (molecule n up nuc).mass ψ x + (molecule n up nuc).potential x * ψ x ^ 2
  swap; /-> I : ¬Integrable (fun x => kinetic (molecule n up nuc).mass ψ x + (molecule n up nuc).potential x * ψ x ^ 2) volume -/ · exact .inl (integral_undef I)
  --> I : Integrable (fun x => kinetic (molecule n up nuc).mass ψ x + (molecule n up nuc).potential x * ψ x ^ 2) volume
  right
  --> ⊢ ∃ R, c0 - ↑n * κ - L R.ρ + (∑ k ∈ range m, (R.ρ (X k * z k) (η k) - R.ρ (X k * η k) (z k)) - 1 / 2 * tr m (fun k l => ⟪h k, h l⟫) fun k l => R.KK (-1) (-1) (η k) (z k) (η l) (z l)) + (∑ a ∈ s, c a * R.Γ (gN (p a)) (gN (q a)) (u a) (w a) - 1 / 2 * ∑ a ∈ s, ∑ b ∈ s, c a * c b * NN no oc ob (p a + p b) (q a + q b) * R.Γ (u a) (w a) (u b) (w b)) ≤ (molecule n up nuc).energy ψ
  obtain ⟨sm, cs, pa, nm⟩ := st
  --> sm : ContDiff ℝ (↑⊤) ψ;  cs : HasCompactSupport ψ;  pa : (molecule n up nuc).Allowed ψ
  --> nm : ∫ (x : Fin n → Space), ψ x ^ 2 = 1
  obtain ⟨em, hem⟩ : ∃ em : Fin n ↪ Fin (n + 2), ∀ i, em i = i.castSucc.castSucc := ⟨Fin.castSuccEmb.trans Fin.castSuccEmb, fun _ => rfl⟩
  obtain ⟨a, b, ab, na, nb, ext⟩ : ∃ a b : Fin (n + 2), b ≠ a ∧ (∀ i, em i ≠ a) ∧ (∀ i, em i ≠ b) ∧ ∀ {F : Cfg n → ℝ} {w : Space → ℝ} {u v : ℝ}, HasInt F u → HasInt w v →
      HasInt (fun x : Cfg (n + 2) => w (x a) * (w (x b) * F fun i => x (em i))) (v * (v * u)) := by
    refine ⟨Fin.last _, (Fin.last n).castSucc, by simp, by simp [hem], by simp [hem], fun hF hw => ?_⟩
    --> w✝ : Space → ℝ;  hF : HasInt F✝ u✝;  hw : HasInt w✝ v✝
    --> ⊢ HasInt (fun x => w✝ (x (Fin.last (n + 1))) * (w✝ (x (Fin.last n).castSucc) * F✝ fun i => x (em i))) (v✝ * (v✝ * u✝))
    simp only [hem]; /-> ⊢ HasInt (fun x => w✝ (x (Fin.last (n + 1))) * (w✝ (x (Fin.last n).castSucc) * F✝ fun i => x i.castSucc.castSucc)) (v✝ * (v✝ * u✝)) -/ exact has_snoc (has_snoc hF hw) hw
  clear hem
  have ext1 {F : Cfg n → ℝ} {u : ℝ} (hF : HasInt F u) := (ext hF un_has).congr (fun _ => rfl) (show 1 * (1 * u) = u by ring)
  --> ext1 : ∀ {F : Cfg n → ℝ} {u : ℝ}, HasInt F u → HasInt (fun x => Fn.ev un (x a) * Fn.ev un (x a) * (Fn.ev un (x b) * Fn.ev un (x b) * F fun i => x (em i))) u
  have lift (f : Fn (Cfg n)) : ∃ Φ : Fn (Cfg (n + 2)), ∀ x, Φ x = un (x a) * (un (x b) * f fun i => x (em i)) :=
    ⟨Fn.mk _ ((un.bd.at a).mul ((un.bd.at b).mul (f.bd.comp (u := fun (x : Cfg (n + 2)) i => x (em i)) (by fun_prop)))) (ext (.of f.int) (.of un.int)).1, fun _ => rfl⟩
  have dc (v) : Continuous fun x => fderiv ℝ ψ x v := (sm.continuous_fderiv (by simp)).clm_apply continuous_const
  obtain ⟨Φ, hΦ⟩ := lift (Fn.ofCS sm.continuous cs)
  --> Φ : Fn (Cfg (n + 2))
  --> hΦ : ∀ (x : Cfg (n + 2)), Φ.ev x = Fn.ev un (x a) * (Fn.ev un (x b) * (Fn.ofCS ⋯ cs).ev fun i => x (em i))
  choose D hD using fun i d => lift (Fn.ofCS (dc (Pi.single i (ee d))) (cs.fderiv_apply ℝ _))
  --> D : Fin n → Fin 3 → Fn (Cfg (n + 2))
  --> hD : ∀ (i : Fin n) (d : Fin 3) (x : Cfg (n + 2)), (D i d).ev x = Fn.ev un (x a) * (Fn.ev un (x b) * (Fn.ofCS ⋯ ⋯).ev fun i => x (em i))
  simp only [Fn.ofCS, Fn.mk_ev] at hΦ hD
  --> hΦ : ∀ (x : Cfg (n + 2)), Φ.ev x = Fn.ev un (x a) * (Fn.ev un (x b) * ψ fun i => x (em i))
  --> hD : ∀ (i : Fin n) (d : Fin 3) (x : Cfg (n + 2)), (D i d).ev x = Fn.ev un (x a) * (Fn.ev un (x b) * (fderiv ℝ ψ fun i => x (em i)) (Pi.single i (ee d)))
  have n1 : ⟪Φ, Φ⟫ = 1 := (Fn.has _ _).eq (ext1 ⟨Integrable.of_integral_ne_zero (by rw [nm]; simp), nm⟩) fun x => by rw [hΦ]; /-> x : Cfg (n + 2)  ⊢ Fn.ev un (x a) * (Fn.ev un (x b) * ψ fun i => x (em i)) * (Fn.ev un (x a) * (Fn.ev un (x b) * ψ fun i => x (em i))) = Fn.ev un (x a) * Fn.ev un (x a) * (Fn.ev un (x b) * Fn.ev un (x b) * (ψ fun i => x (em i)) ^ 2) -/ ring
  have SL (i : Fin n) := slices Φ (i := em i) (D := D i) fun x => by
    --> i : Fin n;  x : Fin (n + 2) → Space
    --> ⊢ ∃ e g, Grad e g ∧ (∀ (y : Space), Fn.ev e y = Φ.ev (update x (em i) y)) ∧ ∀ (d : Fin 3) (y : Space), Fn.ev (g d) y = (D i d).ev (update x (em i) y)
    have s1 : ContDiff ℝ 1 fun y => ψ (update (fun i => x (em i)) i y) := (sm.of_le (by simp)).comp (contDiff_update 1 _ _)
    have c1 : HasCompactSupport fun y => ψ (update (fun i => x (em i)) i y) := cs.comp_isClosedEmbedding (isClosedEmbedding_update _ _)
    have G : Grad (Fn.ofCS s1.continuous c1) fun d => Fn.ofCS ((s1.continuous_fderiv one_ne_zero).clm_apply continuous_const) (c1.fderiv_apply ℝ (ee d)) := ⟨s1, fun _ _ => rfl⟩
    have up (y) : (fun k => update x (em i) y (em k)) = update (fun i => x (em i)) i y := Function.update_comp_eq_of_injective x em.injective i y
    refine ⟨_, _, (G.smul (un (x b))).smul (un (x a)), fun y => ?_, fun d y => ?_⟩
    --> y : Space  ⊢ Fn.ev (Fn.ev un (x a) • Fn.ev un (x b) • Fn.ofCS ⋯ c1) y = Φ.ev (update x (em i) y)
    · rw [hΦ, up]; /-> ⊢ … = Fn.ev un (update x (em i) y a) * (Fn.ev un (update x (em i) y b) * ψ (update (fun i => x (em i)) i y)) -/ simp [Fn.ofCS, (na i).symm, (nb i).symm]
    --> d : Fin 3;  y : Space
    --> ⊢ Fn.ev (Fn.ev un (x a) • Fn.ev un (x b) • Fn.ofCS ⋯ ⋯) y = (D i d).ev (update x (em i) y)
    · rw [hD, up, ← slice_der (sm.differentiable (by simp))]; /-> ⊢ … = Fn.ev un (update x (em i) y a) * (Fn.ev un (update x (em i) y b) * (fderiv ℝ (fun y => ψ (update (fun i => x (em i)) i y)) y) (ee d)) -/ simp [Fn.ofCS, (na i).symm, (nb i).symm]
  --> SL : ∀ (i : Fin n), (∀ (R : Space), ∃ v ≤ 4 * ∑ d, ⟪D i d, D i d⟫, HasInt (fun x => (‖x (em i) - R‖ ^ 2)⁻¹ * Φ.ev x ^ 2) v) ∧ ∀ (tk κ : ℝ) (V : F1) (L : (F1 → F1 → ℝ) → ℝ), FR L → (∀ (e : F1) (g : Fin 3 → F1), Grad e g → 0 ≤ TT tk κ e g e g + ⟪V * e, e⟫ + L fun f g => ⟪f, e⟫ * ⟪g, e⟫) → 0 ≤ tk * ∑ d, ⟪D i d, D i d⟫ + κ * ⟪Φ, Φ⟫ + ⟪Fn.bmul ⋯ Φ, Φ⟫ + L fun f g => ⟪Φ, (E (em i) f g) Φ⟫
  have an (S : Finset (Fin n)) (hS : ∀ i ∈ S, ∀ j ∈ S, (i.val < up ↔ j.val < up)) : Anti (S.map em) Φ := by
    simp only [Anti, forall_mem_map]; intro i hi j hj ij; ext x
    --> i : Fin n;  hi : i ∈ S;  j : Fin n;  hj : j ∈ S;  ij : em i ≠ em j;  x : Cfg (n + 2)
    --> ⊢ ((U (em i) (em j)) Φ).ev x = (-Φ).ev x
    have := pa i j (fun e => ij (e ▸ rfl)) (hS i hi j hj) fun i => x (em i)
    --> this : ψ ((fun i => x (em i)) ∘ ⇑(Equiv.swap i j)) = -ψ fun i => x (em i)
    simp only [Function.comp_def] at this
    --> this : (ψ fun x_1 => x (em ((Equiv.swap i j) x_1))) = -ψ fun i => x (em i)
    simp [U_ev, hΦ, Equiv.swap_apply_of_ne_of_ne (na i).symm (na j).symm, Equiv.swap_apply_of_ne_of_ne (nb i).symm (nb j).symm, em.swap_apply, this]
  obtain ⟨R, hρ, hΓ⟩ := ex_rdm (p := a) (q := b) (an (univ.filter (·.val < up)) (by simp +contextual)) (an (univ.filter (¬·.val < up)) (by simp only [mem_filter]; /-> ⊢ ∀ (i : Fin n), i ∈ univ ∧ ¬↑i < up → ∀ (j : Fin n), j ∈ univ ∧ ¬↑j < up → (↑i < up ↔ ↑j < up) -/ tauto))
    ((disjoint_map _).2 (disjoint_filter_filter_not _ _ _)) (by simp [na]) (by simp [nb]) (by simp [na]) (by simp [nb]) ab
    (by ext x; /-> x : Cfg (n + 2)  ⊢ ((E a un un) Φ).ev x = Φ.ev x -/ simp only [E_ev, ann, hΦ, Function.update_self, Function.update_of_ne ab, Function.update_of_ne (na _), ← mul_assoc, integral_mul_const, un_has.2, one_mul])
    (by ext x; simp only [E_ev, ann, hΦ, Function.update_self, Function.update_of_ne ab.symm, Function.update_of_ne (nb _), mul_left_comm (un (x a))]
        --> x : Cfg (n + 2)
        --> ⊢ Fn.ev un (x b) * ∫ (y : Space), Fn.ev un y * (Fn.ev un y * (Fn.ev un (x a) * ψ fun i => x (em i))) = Fn.ev un (x b) * (Fn.ev un (x a) * ψ fun i => x (em i))
        simp only [← mul_assoc, integral_mul_const, un_has.2, one_mul]) n1
  --> R : RDM;  hρ : R.ρ = r1 Φ (map em {x | ↑x < up} ∪ map em {x | ¬↑x < up})
  --> hΓ : R.Γ = r2 Φ (map em {x | ↑x < up} ∪ map em {x | ¬↑x < up}) (map em {x | ↑x < up} ∪ map em {x | ¬↑x < up})
  rw [← map_union, filter_union_filter_not_eq] at hρ hΓ
  --> hρ : R.ρ = r1 Φ (map em univ);  hΓ : R.Γ = r2 Φ (map em univ) (map em univ)
  refine ⟨R, ?_⟩
  --> ⊢ c0 - ↑n * κ - L R.ρ + (∑ k ∈ range m, (R.ρ (X k * z k) (η k) - R.ρ (X k * η k) (z k)) - 1 / 2 * tr m (fun k l => ⟪h k, h l⟫) fun k l => R.KK (-1) (-1) (η k) (z k) (η l) (z l)) + (∑ a ∈ s, c a * R.Γ (gN (p a)) (gN (q a)) (u a) (w a) - 1 / 2 * ∑ a ∈ s, ∑ b ∈ s, c a * c b * NN no oc ob (p a + p b) (q a + q b) * R.Γ (u a) (w a) (u b) (w b)) ≤ (molecule n up nuc).energy ψ
  obtain ⟨FG, lG, hG⟩ := G_has Φ (univ.map em) φ σ m h X η z hX
  --> FG : Cfg (n + 2) → ℝ
  --> lG : ∀ (x : Cfg (n + 2)), FG x ≤ 1 / 2 * ⟪∑ i ∈ map em univ, φ (x i) - σ, ∑ i ∈ map em univ, φ (x i) - σ⟫ * Φ.ev x ^ 2
  --> hG : HasInt FG (∑ k ∈ range m, (r1 Φ (map em univ) (X k * z k) (η k) - r1 Φ (map em univ) (X k * η k) (z k)) - 1 / 2 * tr m (fun k l => ⟪h k, h l⟫) fun k l => ⟪ES (map em univ) (η k) (z k) Φ - ES (map em univ) (z k) (η k) Φ, ES (map em univ) (η l) (z l) Φ - ES (map em univ) (z l) (η l) Φ⟫)
  choose! FZ lZ hZ using fun (i j : Fin n) (hj : j ∈ univ.erase i) => Z_has Φ hβ ho o0 s c p q u w hp (em.injective.ne (ne_of_mem_erase hj).symm)
  --> FZ : Fin n → Fin n → Cfg (n + 2) → ℝ
  --> lZ : ∀ (i j : Fin n), j ∈ univ.erase i → ∀ (x : Cfg (n + 2)), FZ i j x ≤ 1 / 2 * (es no oc ob (‖x (em i) - x (em j)‖ ^ 2))⁻¹ * Φ.ev x ^ 2
  --> hZ : ∀ (i j : Fin n), j ∈ univ.erase i → HasInt (FZ i j) (∑ a ∈ s, c a * ⟪Φ, (E (em i) (gN (p a)) (u a)) ((E (em j) (gN (q a)) (w a)) Φ)⟫ - 1 / 2 * ∑ a ∈ s, ∑ b ∈ s, c a * c b * NN no oc ob (p a + p b) (q a + q b) * ⟪Φ, (E (em i) (u a) (u b)) ((E (em j) (w a) (w b)) Φ)⟫)
  choose v lv hv using fun i k => (SL i).1 (RA k)
  --> v : Fin n → ℕ → ℝ;  lv : ∀ (i : Fin n) (k : ℕ), v i k ≤ 4 * ∑ d, ⟪D i d, D i d⟫
  --> hv : ∀ (i : Fin n) (k : ℕ), HasInt (fun x => (‖x (em i) - RA k‖ ^ 2)⁻¹ * Φ.ev x ^ 2) (v i k)
  have main := ((((((HasInt.sum univ fun i _ => HasInt.sum univ fun d _ => Fn.has (D i d) (D i d)).mul (1 / 2)).add ((Fn.has Φ Φ).mul c0)).add
    (HasInt.sum univ fun i _ => (Fn.has (Fn.bmul (V.bd.at (em i)) Φ) Φ).sub (HasInt.sum (range nA) fun k _ => (hv i k).mul (Z k)))).add hG).add
    (HasInt.sum univ fun i _ => HasInt.sum _ (hZ i))).le_ae (ext1 (.of I)) (by
      filter_upwards [ae_all_iff.2 fun i => ae_all_iff.2 fun j => ae_ne_ij (em i) (em j), ae_all_iff.2 fun i => ae_all_iff.2 fun k => ae_ne_pt (em i) (RA k)] with x h1 h2
      --> x : Cfg (n + 2);  h1 : ∀ (i i_1 : Fin n), em i ≠ em i_1 → x (em i) ≠ x (em i_1)
      --> h2 : ∀ (i : Fin n) (i_1 : ℕ), x (em i) ≠ RA i_1  ⊢ (long)
      have a1 := mul_le_mul_of_nonneg_right (pw (fun i => x (em i)) (fun i j ij => h1 i j (em.injective.ne ij)) h2) (sq_nonneg (Φ x))
      --> a1 : (c0 + ∑ i, (Fn.ev V (x (em i)) - ∑ a ∈ range nA, Z a * (‖x (em i) - RA a‖ ^ 2)⁻¹) + 1 / 2 * ⟪∑ i, φ (x (em i)) - σ, ∑ i, φ (x (em i)) - σ⟫ + ∑ i, ∑ j ∈ univ.erase i, 1 / 2 * (es no oc ob (‖x (em i) - x (em j)‖ ^ 2))⁻¹) * Φ.ev x ^ 2 ≤ ((molecule n up nuc).potential fun i => x (em i)) * Φ.ev x ^ 2
      --> ⊢ (long)
      have a2 := sum_le_sum (s := univ) fun i _ => sum_le_sum fun j hj => lZ i j hj x
      --> a2 : ∑ i, ∑ i_1 ∈ univ.erase i, FZ i i_1 x ≤ ∑ i, ∑ i_1 ∈ univ.erase i, 1 / 2 * (es no oc ob (‖x (em i) - x (em i_1)‖ ^ 2))⁻¹ * Φ.ev x ^ 2
      --> ⊢ (long)
      have a3 := lG x
      --> a3 : FG x ≤ 1 / 2 * ⟪∑ i ∈ map em univ, φ (x i) - σ, ∑ i ∈ map em univ, φ (x i) - σ⟫ * Φ.ev x ^ 2
      --> ⊢ (long)
      have a4 : ∑ i, ∑ d, D i d x * D i d x = 2 * (un (x a) * un (x b)) ^ 2 * kinetic (molecule n up nuc).mass ψ fun i => x (em i) := by
        simp only [kinetic, mul_sum, hD, molecule, ee]; /-> ⊢ ∑ x_1, ∑ x_2, Fn.ev un (x a) * (Fn.ev un (x b) * (fderiv ℝ ψ fun i => x (em i)) (Pi.single x_1 (EuclideanSpace.single x_2 1))) * (Fn.ev un (x a) * (Fn.ev un (x b) * (fderiv ℝ ψ fun i => x (em i)) (Pi.single x_1 (EuclideanSpace.single x_2 1)))) = ∑ x_1, ∑ i, … * ((fderiv ℝ ψ fun i => x (em i)) (Pi.single x_1 (EuclideanSpace.single i 1)) ^ 2 / (2 * 1)) -/ exact sum_congr rfl fun i _ => sum_congr rfl fun d _ => by ring
      simp only [← sum_mul, sum_map] at a2 a3
      --> a2 : … ≤ (∑ i, ∑ i_1 ∈ univ.erase i, …) * Φ.ev x ^ 2
      --> a3 : FG x ≤ 1 / 2 * ⟪∑ x_1, φ (x (em x_1)) - σ, ∑ x_1, φ (x (em x_1)) - σ⟫ * Φ.ev x ^ 2  ⊢ (long)
      simp only [sum_sub_distrib, ← mul_assoc (Z _), ← sum_mul, Fn.bmul_ev] at a1 ⊢
      --> a1 : (c0 + (∑ x_1, Fn.ev V (x (em x_1)) - ∑ x_1, ∑ a ∈ range nA, Z a * (‖x (em x_1) - RA a‖ ^ 2)⁻¹) + … + …) * Φ.ev x ^ 2 ≤ …
      --> ⊢ (long)
      rw [hΦ] at a1 a2 a3 ⊢; /-> a2 : … ≤ … * (Fn.ev un (x a) * (Fn.ev un (x b) * ψ fun i => x (em i))) ^ 2;  a3 : FG x ≤ … * (Fn.ev un (x a) * (Fn.ev un (x b) * ψ fun i => x (em i))) ^ 2;  a1 : … * (Fn.ev un (x a) * (Fn.ev un (x b) * ψ fun i => x (em i))) ^ 2 ≤ … * (Fn.ev un (x a) * (Fn.ev un (x b) * ψ fun i => x (em i))) ^ 2  ⊢ (long) -/ linarith)
  have hl : L R.ρ = ∑ i, L fun f g => ⟪Φ, E (em i) f g Φ⟫ := by
    clear ob1
    induction hL with
    --> f g : F1  ⊢ (fun ρ => ρ f g) R.ρ = ∑ i, (fun ρ => ρ f g) fun f g => ⟪Φ, (E (em i) f g) Φ⟫
    | ev f g => simp only [hρ, r1, ES, inner_sum, sum_map]
    --> ⊢ (fun x => 0) R.ρ = ∑ i, (fun x => 0) fun f g => ⟪Φ, (E (em i) f g) Φ⟫
    | zero => simp
    --> ab : b✝ ≠ a✝²;  na : ∀ (i : Fin n), em i ≠ a✝²;  nb : ∀ (i : Fin n), em i ≠ b✝
    --> ext : ∀ {F : Cfg n → ℝ} {w : Space → ℝ} {u v : ℝ}, HasInt F u → HasInt w v → HasInt (fun x => w (x a✝²) * (w (x b✝) * F fun i => x (em i))) (v * (v * u))
    --> ext1 : ∀ {F : Cfg n → ℝ} {u : ℝ}, HasInt F u → HasInt (fun x => Fn.ev un (x a✝²) * Fn.ev un (x a✝²) * (Fn.ev un (x b✝) * Fn.ev un (x b✝) * F fun i => x (em i))) u
    --> lift : ∀ (f : Fn (Cfg n)), ∃ Φ, ∀ (x : Cfg (n + 2)), Φ.ev x = Fn.ev un (x a✝²) * (Fn.ev un (x b✝) * f.ev fun i => x (em i))
    --> hΦ : ∀ (x : Cfg (n + 2)), Φ.ev x = Fn.ev un (x a✝²) * (Fn.ev un (x b✝) * ψ fun i => x (em i))
    --> hD : ∀ (i : Fin n) (d : Fin 3) (x : Cfg (n + 2)), (D i d).ev x = Fn.ev un (x a✝²) * (Fn.ev un (x b✝) * …)
    --> a✝¹ : FR L✝;  a✝ : FR M✝;  a : L✝ R.ρ = ∑ i, L✝ fun f g => ⟪Φ, (E (em i) f g) Φ⟫
    --> b : M✝ R.ρ = ∑ i, M✝ fun f g => ⟪Φ, (E (em i) f g) Φ⟫
    --> ⊢ (fun ρ => L✝ ρ + M✝ ρ) R.ρ = ∑ i, (fun ρ => L✝ ρ + M✝ ρ) fun f g => ⟪Φ, (E (em i) f g) Φ⟫
    | add _ _ a b => simp only [a, b, sum_add_distrib]
    --> ab : b ≠ a✝¹;  na : ∀ (i : Fin n), em i ≠ a✝¹
    --> ext : ∀ {F : Cfg n → ℝ} {w : Space → ℝ} {u v : ℝ}, HasInt F u → HasInt w v → HasInt (fun x => w (x a✝¹) * (w (x b) * F fun i => x (em i))) (v * (v * u))
    --> ext1 : ∀ {F : Cfg n → ℝ} {u : ℝ}, HasInt F u → HasInt (fun x => Fn.ev un (x a✝¹) * Fn.ev un (x a✝¹) * …) u
    --> lift : ∀ (f : Fn (Cfg n)), ∃ Φ, ∀ (x : Cfg (n + 2)), Φ.ev x = Fn.ev un (x a✝¹) * …
    --> hΦ : ∀ (x : Cfg (n + 2)), Φ.ev x = Fn.ev un (x a✝¹) * (Fn.ev un (x b) * ψ fun i => x (em i))
    --> hD : ∀ (i : Fin n) (d : Fin 3) (x : Cfg (n + 2)), (D i d).ev x = Fn.ev un (x a✝¹) * …
    --> hZ : ∀ (i j : Fin n), j ∈ univ.erase i → HasInt (FZ i j) (∑ a ∈ s, c✝ a * … - 1 / 2 * ∑ a ∈ s, ∑ b ∈ s, c✝ a * c✝ b * NN no oc ob (p a + p b) (q a + q b) * …)
    --> c : ℝ;  a✝ : FR L✝;  a : L✝ R.ρ = ∑ i, L✝ fun f g => ⟪Φ, (E (em i) f g) Φ⟫
    --> ⊢ (fun ρ => c * L✝ ρ) R.ρ = ∑ i, (fun ρ => c * L✝ ρ) fun f g => ⟪Φ, (E (em i) f g) Φ⟫
    | mul c _ a => simp only [a, mul_sum]
  have o := sum_nonneg (s := univ) fun i _ => (SL i).2 tk κ V L hL ob1
  --> o : 0 ≤ ∑ i, (tk * ∑ d, ⟪D i d, D i d⟫ + κ * ⟪Φ, Φ⟫ + ⟪Fn.bmul ⋯ Φ, Φ⟫ + L fun f g => ⟪Φ, (E (em i) f g) Φ⟫)
  have hh := sum_le_sum (s := univ) fun i _ => sum_le_sum (s := range nA) fun k hk => mul_le_mul_of_nonneg_left (lv i k) (Z0 k (mem_range.1 hk))
  --> hh : ∑ i, ∑ i_1 ∈ range nA, Z i_1 * v i i_1 ≤ ∑ i, ∑ i_1 ∈ range nA, Z i_1 * (4 * ∑ d, ⟪D i d, D i d⟫)
  have t0 := mul_le_mul_of_nonneg_right htk (sum_nonneg (s := univ) fun i _ => sum_nonneg (s := univ) fun d _ => real_inner_self_nonneg (x := D i d))
  --> t0 : (tk + 4 * ∑ a ∈ range nA, Z a) * ∑ i, ∑ i_1, ⟪D i i_1, D i i_1⟫ ≤ 1 / 2 * ∑ i, ∑ i_1, ⟪D i i_1, D i i_1⟫
  have kk (f g f' g') : ⟪ES (univ.map em) f g Φ - ES (univ.map em) g f Φ, ES (univ.map em) f' g' Φ - ES (univ.map em) g' f' Φ⟫ = R.KK (-1) (-1) f g f' g' := by
    simp only [inner_sub_left, inner_sub_right]; simp only [ES_adj, ESES, RDM.KK, RDM.EE, hρ, hΓ]; ring
  have gg (f g f' g') : ∑ i, ∑ j ∈ univ.erase i, ⟪Φ, E (em i) f f' (E (em j) g g' Φ)⟫ = R.Γ f g f' g' := by simp only [hΓ, r2, sum_map, ← map_erase]
  simp only [← sum_mul, ← mul_sum] at hh
  --> hh : ∑ i, ∑ i_1 ∈ range nA, Z i_1 * v i i_1 ≤ (∑ i ∈ range nA, Z i) * (4 * ∑ i, ∑ d, ⟪D i d, D i d⟫)
  simp only [sum_add_distrib, ← mul_sum, ← hl, n1, sum_const, card_univ, Fintype.card_fin, nsmul_eq_mul] at o
  --> o : 0 ≤ tk * ∑ i, ∑ d, ⟪D i d, D i d⟫ + κ * (↑n * 1) + ∑ x, ⟪Fn.bmul ⋯ Φ, Φ⟫ + L R.ρ
  simp only [kk, ← hρ, n1, sum_sub_distrib, ← mul_sum, sum_comm (α := ι) (γ := Fin n), gg] at main
  rw [Particles.energy, sum_sub_distrib]; /-> ⊢ c0 - ↑n * κ - L R.ρ + (∑ x ∈ range m, R.ρ (X x * z x) (η x) - ∑ x ∈ range m, R.ρ (X x * η x) (z x) - …) + … ≤ ∫ (x : Fin n → Space), kinetic (molecule n up nuc).mass ψ x + (molecule n up nuc).potential x * ψ x ^ 2 -/ linarith

end Sol
end

open MeasureTheory Finset
open scoped RealInnerProductSpace
noncomputable section
namespace Sol

theorem sum_cg {M : Type} [AddCommMonoid M] {n : ℕ} {f g : ℕ → M} (h : ∀ i < n, f i = g i) : ∑ i ∈ range n, f i = ∑ i ∈ range n, g i :=
  sum_congr rfl fun i hi => h i (mem_range.1 hi)
theorem sum_le {n : ℕ} {f g : ℕ → ℝ} (h : ∀ i < n, f i ≤ g i) : ∑ i ∈ range n, f i ≤ ∑ i ∈ range n, g i :=
  sum_le_sum fun i hi => h i (mem_range.1 hi)

/-! Approximate arithmetic -/
def Near (t m r : ℝ) : Prop := |t - m| ≤ r
section
variable {t m r t' m' r' : ℝ}
theorem Near.rfl' (t : ℝ) : Near t t 0 := by simp [Near]
theorem Near.le (h : Near t m r) : t ≤ m + r := by linarith [(abs_le.1 h).2]
theorem Near.ge (h : Near t m r) : m - r ≤ t := by linarith [(abs_le.1 h).1]
theorem Near.r0 (h : Near t m r) : 0 ≤ r := (abs_nonneg _).trans h
theorem Near.mono (h : Near t m r) (k : r ≤ r') : Near t m r' := le_trans h k
theorem Near.add (h : Near t m r) (k : Near t' m' r') : Near (t + t') (m + m') (r + r') := abs_le.2 ⟨by linarith [h.ge, k.ge], by linarith [h.le, k.le]⟩
theorem Near.sub (h : Near t m r) (k : Near t' m' r') : Near (t - t') (m - m') (r + r') := abs_le.2 ⟨by linarith [h.ge, k.le], by linarith [h.le, k.ge]⟩
theorem Near.cadd (c : ℝ) (h : Near t m r) : Near (c + t) (c + m) r := by simpa [Near] using h
theorem Near.csub (c : ℝ) (h : Near t m r) : Near (c - t) (c - m) r := by simpa using (Near.rfl' c).sub h
theorem Near.cmul (c : ℝ) (h : Near t m r) : Near (c * t) (c * m) (|c| * r) := by rw [Near, ← mul_sub, abs_mul]; gcongr; exact h
theorem Near.sum {n : ℕ} {t m r : ℕ → ℝ} (h : ∀ i < n, Near (t i) (m i) (r i)) : Near (∑ i ∈ range n, t i) (∑ i ∈ range n, m i) (∑ i ∈ range n, r i) := by
  rw [Near, ← sum_sub_distrib]; exact (abs_sum_le_sum_abs _ _).trans (sum_le h)
theorem Near.sumc {n : ℕ} {t m : ℕ → ℝ} (h : ∀ i < n, Near (t i) (m i) r) : Near (∑ i ∈ range n, t i) (∑ i ∈ range n, m i) (n * r) := by simpa using Near.sum h
theorem Near.ite {p : Prop} [Decidable p] (h : p → Near t m r) (k : ¬p → Near t' m' r') : Near (if p then t else t') (if p then m else m') (if p then r else r') := by
  split_ifs with e; /-> e : p  ⊢ Near t m r -/ exacts [h e, k e]
theorem Near.scr {b : ℝ} (h : |t| ≤ b) (r0 : 0 ≤ r) : Near t (if b < r then 0 else t) r := by
  split_ifs with e <;> simp only [Near, sub_zero, sub_self, abs_zero] <;> linarith
theorem Near.symm2 {n : ℕ} {t m r : ℕ → ℕ → ℝ} (s : ∀ i j, t i j = t j i) (h : ∀ i < n, ∀ j < n, j ≤ i → Near (t i j) (m i j) (r i j)) :
    ∀ i < n, ∀ j < n, Near (t i j) (m (max i j) (min i j)) (r (max i j) (min i j)) := fun i hi j hj => by
  --> ⊢ Near (t i j) (m (max i j) (min i j)) (r (max i j) (min i j))
  rcases le_total j i with e | e
  --> e : j ≤ i
  · rw [max_eq_left e, min_eq_right e]; /-> ⊢ Near (t i j) (m i j) (r i j) -/ exact h i hi j hj e
  --> e : i ≤ j
  · rw [max_eq_right e, min_eq_left e, s]; /-> ⊢ Near (t j i) (m j i) (r j i) -/ exact h j hj i hi e
end

def qv (a : ℕ) : ℝ := (a : ℝ) / 1152921504606846976 - 1
def QN (t : ℝ) (a : ℕ) (s e : ℝ) : Prop := 0 < s ∧ a < 2305843009213693952 ∧ Near t (s * qv a) e
def trm (a b : ℕ) : ℕ :=
  let f := b % 1152921504606846976
  let g := (b / 1152921504606846976 + 1) % 2
  (a / 1073741824 * (f / 1073741824) + (a / 1073741824 * (f % 1073741824) + a % 1073741824 * (f / 1073741824)) / 1073741824 + g * 2305843009213693952 + 2 - g * (2 * f + a)) / 16
def mag (b : ℕ) : ℕ := (b - 1152921504606846976 + (1152921504606846976 - b)) / 16
def fin (m x y : ℕ) : ℕ := 1152921504606846976 + m * (x - y) - m * (y - x)
theorem div_bd (x k : ℕ) (h : 0 < k) : (k : ℝ) * (x / k : ℕ) ≤ x ∧ (x : ℝ) ≤ k * (x / k : ℕ) + k := by
  constructor <;> norm_cast
  exacts [Nat.mul_div_le _ _, (Nat.lt_mul_div_succ x h).le]
theorem qv_le {a : ℕ} (h : a < 2305843009213693952) : |qv a| ≤ 1 := by
  have : (a : ℝ) < 2305843009213693952 := by exact_mod_cast h
  have z := a.cast_nonneg (α := ℝ)
  --> z : 0 ≤ ↑a
  rw [qv, abs_le]; /-> ⊢ -1 ≤ ↑a / 1152921504606846976 - 1 ∧ ↑a / 1152921504606846976 - 1 ≤ 1 -/ constructor <;> linarith
theorem mag_bd (b : ℕ) : (mag b : ℝ) ≤ 72057594037927936 * |qv b| ∧ 72057594037927936 * |qv b| ≤ mag b + 1 := by
  have := div_bd (b - 1152921504606846976 + (1152921504606846976 - b)) 16 (by omega)
  --> this : ↑16 * ↑((b - 1152921504606846976 + (1152921504606846976 - b)) / 16) ≤ ↑(b - 1152921504606846976 + (1152921504606846976 - b)) ∧ ↑(b - 1152921504606846976 + (1152921504606846976 - b)) ≤ ↑16 * ↑((b - 1152921504606846976 + (1152921504606846976 - b)) / 16) + ↑16
  rw [← mag] at this
  --> this : ↑16 * ↑(mag b) ≤ … ∧ … ≤ ↑16 * ↑(mag b) + ↑16
  rcases le_total b 1152921504606846976 with h | h <;> have h' := (Nat.cast_le (α := ℝ)).2 h <;>
    rw [Nat.sub_eq_zero_of_le h, Nat.cast_add, Nat.cast_sub h] at this <;> push_cast at this h'
  --> h : b ≤ 1152921504606846976;  h' : ↑b ≤ 1152921504606846976
  --> this : 16 * ↑(mag b) ≤ 0 + (1152921504606846976 - ↑b) ∧ 0 + (1152921504606846976 - ↑b) ≤ 16 * ↑(mag b) + 16
  · rw [qv, abs_of_nonpos (by linarith)]; /-> ⊢ ↑(mag b) ≤ 72057594037927936 * -(↑b / 1152921504606846976 - 1) ∧ 72057594037927936 * -(↑b / 1152921504606846976 - 1) ≤ ↑(mag b) + 1 -/ constructor <;> linarith
  --> h : 1152921504606846976 ≤ b;  h' : 1152921504606846976 ≤ ↑b
  --> this : 16 * ↑(mag b) ≤ ↑b - 1152921504606846976 + 0 ∧ ↑b - 1152921504606846976 + 0 ≤ 16 * ↑(mag b) + 16
  · rw [qv, abs_of_nonneg (by linarith)]; /-> ⊢ ↑(mag b) ≤ 72057594037927936 * (↑b / 1152921504606846976 - 1) ∧ 72057594037927936 * (↑b / 1152921504606846976 - 1) ≤ ↑(mag b) + 1 -/ constructor <;> linarith
theorem trm_bd {a b : ℕ} (ha : a < 2305843009213693952) (hb : b < 2305843009213693952) :
    Near (qv a * qv b) (((trm a b : ℝ) - mag b) / 72057594037927936) (2 / 72057594037927936) := by
  have m60 (a f : ℕ) : ∃ p : ℕ, a / 1073741824 * (f / 1073741824) + (a / 1073741824 * (f % 1073741824) + a % 1073741824 * (f / 1073741824)) / 1073741824 = p ∧
      (1152921504606846976 : ℝ) * p ≤ a * f ∧ (a : ℝ) * f ≤ 1152921504606846976 * (p + 2) := by
    refine ⟨_, rfl, ?_⟩
    --> ⊢ 1152921504606846976 * ↑(a / 1073741824 * (f / 1073741824) + …) ≤ ↑a * ↑f ∧ ↑a * ↑f ≤ 1152921504606846976 * (↑(a / 1073741824 * (f / 1073741824) + (a / 1073741824 * (f % 1073741824) + a % 1073741824 * (f / 1073741824)) / 1073741824) + 2)
    have l := Nat.mul_lt_mul'' (Nat.mod_lt a (show 1073741824 > 0 by omega)) (Nat.mod_lt f (show 1073741824 > 0 by omega))
    --> l : a % 1073741824 * (f % 1073741824) < 1073741824 * 1073741824
    have e : a * f = 1152921504606846976 * (a / 1073741824 * (f / 1073741824)) + 1073741824 * (a / 1073741824 * (f % 1073741824) + a % 1073741824 * (f / 1073741824)) + a % 1073741824 * (f % 1073741824) := by
      conv_lhs => rw [← Nat.div_add_mod a 1073741824, ← Nat.div_add_mod f 1073741824]
      --> ⊢ (1073741824 * (a / 1073741824) + a % 1073741824) * (1073741824 * (f / 1073741824) + f % 1073741824) = …
      ring
    norm_cast; rw [e]
    generalize a / 1073741824 * (f / 1073741824) = x
    --> x : ℕ
    --> ⊢ 1152921504606846976 * (x + …) ≤ 1152921504606846976 * x + 1073741824 * … + a % 1073741824 * (f % 1073741824) ∧ 1152921504606846976 * x + 1073741824 * (a / 1073741824 * (f % 1073741824) + a % 1073741824 * (f / 1073741824)) + a % 1073741824 * (f % 1073741824) ≤ 1152921504606846976 * (x + (a / 1073741824 * (f % 1073741824) + a % 1073741824 * (f / 1073741824)) / 1073741824 + 2)
    generalize a / 1073741824 * (f % 1073741824) + a % 1073741824 * (f / 1073741824) = y
    --> y : ℕ
    --> ⊢ 1152921504606846976 * (x + y / 1073741824) ≤ 1152921504606846976 * x + 1073741824 * y + a % 1073741824 * (f % 1073741824) ∧ 1152921504606846976 * x + 1073741824 * y + a % 1073741824 * (f % 1073741824) ≤ 1152921504606846976 * (x + y / 1073741824 + 2)
    generalize a % 1073741824 * (f % 1073741824) = z at l
    --> z : ℕ;  l : z < 1073741824 * 1073741824  ⊢ … ≤ … + z ∧ … + z ≤ …
    clear e; omega
  obtain ⟨p, hp, p1, p2⟩ := m60 a (b % 1152921504606846976)
  --> p : ℕ
  --> hp : a / 1073741824 * (b % 1152921504606846976 / 1073741824) + (a / 1073741824 * (b % 1152921504606846976 % 1073741824) + a % 1073741824 * (b % 1152921504606846976 / 1073741824)) / 1073741824 = p
  --> p1 : 1152921504606846976 * ↑p ≤ ↑a * ↑(b % 1152921504606846976)
  --> p2 : ↑a * ↑(b % 1152921504606846976) ≤ 1152921504606846976 * (↑p + 2)
  have mb := mag_bd b
  --> mb : ↑(mag b) ≤ 72057594037927936 * |qv b| ∧ 72057594037927936 * |qv b| ≤ ↑(mag b) + 1
  have a1 : (a : ℝ) ≤ 2305843009213693952 := by exact_mod_cast ha.le
  simp only [trm, hp]; clear hp m60
  --> ⊢ Near (qv a * qv b) ((↑((p + (b / 1152921504606846976 + 1) % 2 * 2305843009213693952 + 2 - (b / 1152921504606846976 + 1) % 2 * (2 * (b % 1152921504606846976) + a)) / 16) - ↑(mag b)) / 72057594037927936) (2 / 72057594037927936)
  rcases lt_or_ge b 1152921504606846976 with h | h
  --> h : b < 1152921504606846976
  · have h' : (b : ℝ) ≤ 1152921504606846976 := by exact_mod_cast h.le
    rw [show b % 1152921504606846976 = b by omega] at p1 p2 ⊢
    --> p1 : 1152921504606846976 * ↑p ≤ ↑a * ↑b;  p2 : ↑a * ↑b ≤ 1152921504606846976 * (↑p + 2)
    --> ⊢ Near (qv a * qv b) ((↑((… - (b / 1152921504606846976 + 1) % 2 * (2 * b + a)) / 16) - ↑(mag b)) / 72057594037927936) (2 / 72057594037927936)
    rw [show (b / 1152921504606846976 + 1) % 2 = 1 by omega]
    --> ⊢ Near (qv a * qv b) ((↑((p + 1 * 2305843009213693952 + 2 - 1 * (2 * b + a)) / 16) - ↑(mag b)) / 72057594037927936) (2 / 72057594037927936)
    have d := div_bd (p + 1 * 2305843009213693952 + 2 - 1 * (2 * b + a)) 16 (by omega)
    --> d : ↑16 * ↑((p + 1 * 2305843009213693952 + 2 - 1 * (2 * b + a)) / 16) ≤ ↑(p + 1 * 2305843009213693952 + 2 - 1 * (2 * b + a)) ∧ ↑(p + 1 * 2305843009213693952 + 2 - 1 * (2 * b + a)) ≤ ↑16 * ↑((p + 1 * 2305843009213693952 + 2 - 1 * (2 * b + a)) / 16) + ↑16
    generalize (p + 1 * 2305843009213693952 + 2 - 1 * (2 * b + a)) / 16 = q at *
    --> q : ℕ;  d : ↑16 * ↑q ≤ … ∧ … ≤ ↑16 * ↑q + ↑16
    --> ⊢ Near (qv a * qv b) ((↑q - ↑(mag b)) / 72057594037927936) (2 / 72057594037927936)
    rw [Nat.cast_sub (by rw [← Nat.cast_le (α := ℝ)]; push_cast; linarith [mul_nonneg (sub_nonneg.2 a1) (sub_nonneg.2 h')])] at d
    --> d : ↑16 * ↑q ≤ ↑(p + 1 * 2305843009213693952 + 2) - ↑(1 * (2 * b + a)) ∧ ↑(p + 1 * 2305843009213693952 + 2) - ↑(1 * (2 * b + a)) ≤ ↑16 * ↑q + ↑16
    rw [qv, abs_of_nonpos (by linarith)] at mb
    --> mb : ↑(mag b) ≤ 72057594037927936 * -(↑b / 1152921504606846976 - 1) ∧ 72057594037927936 * -(↑b / 1152921504606846976 - 1) ≤ ↑(mag b) + 1
    push_cast at d; rw [Near, abs_le, qv, qv]; /-> d : 16 * ↑q ≤ ↑p + 2305843009213693952 + 2 - 1 * (2 * ↑b + ↑a) ∧ ↑p + 2305843009213693952 + 2 - 1 * (2 * ↑b + ↑a) ≤ 16 * ↑q + 16  ⊢ -(2 / 72057594037927936) ≤ (↑a / 1152921504606846976 - 1) * (↑b / 1152921504606846976 - 1) - (↑q - ↑(mag b)) / 72057594037927936 ∧ (↑a / 1152921504606846976 - 1) * (↑b / 1152921504606846976 - 1) - (↑q - ↑(mag b)) / 72057594037927936 ≤ 2 / 72057594037927936 -/ constructor <;> linarith
  --> h : 1152921504606846976 ≤ b
  · have h' : 1152921504606846976 ≤ (b : ℝ) := by exact_mod_cast h
    rw [show b % 1152921504606846976 = b - 1152921504606846976 by omega, Nat.cast_sub h] at p1 p2
    --> p1 : 1152921504606846976 * ↑p ≤ ↑a * (↑b - ↑1152921504606846976)
    --> p2 : ↑a * (↑b - ↑1152921504606846976) ≤ 1152921504606846976 * (↑p + 2)
    rw [show (b / 1152921504606846976 + 1) % 2 = 0 by omega]
    --> ⊢ Near (qv a * qv b) ((↑((p + 0 * 2305843009213693952 + 2 - 0 * (2 * (b % 1152921504606846976) + a)) / 16) - ↑(mag b)) / 72057594037927936) (2 / 72057594037927936)
    simp only [zero_mul, add_zero, Nat.sub_zero]
    --> ⊢ Near (qv a * qv b) ((↑((p + 2) / 16) - ↑(mag b)) / 72057594037927936) (2 / 72057594037927936)
    have d := div_bd (p + 2) 16 (by omega)
    --> d : ↑16 * ↑((p + 2) / 16) ≤ ↑(p + 2) ∧ ↑(p + 2) ≤ ↑16 * ↑((p + 2) / 16) + ↑16
    generalize (p + 2) / 16 = q at *
    --> q : ℕ;  d : ↑16 * ↑q ≤ ↑(p + 2) ∧ ↑(p + 2) ≤ ↑16 * ↑q + ↑16
    --> ⊢ Near (qv a * qv b) ((↑q - ↑(mag b)) / 72057594037927936) (2 / 72057594037927936)
    rw [qv, abs_of_nonneg (by linarith)] at mb
    --> mb : ↑(mag b) ≤ 72057594037927936 * (↑b / 1152921504606846976 - 1) ∧ 72057594037927936 * (↑b / 1152921504606846976 - 1) ≤ ↑(mag b) + 1
    push_cast at d p1 p2; rw [Near, abs_le, qv, qv]; constructor <;> linarith

def mrad (sA eA sB eB K la lb : ℝ) : ℝ :=
  eA * sB * ((lb + K) / 72057594037927936) + eB * sA * ((la + K) / 72057594037927936) + K * (eA * eB + sA * sB * (2 / 72057594037927936))
theorem mmR {K : ℕ} {tA tB : ℕ → ℝ} {a b : ℕ → ℕ} {sA eA sB eB : ℝ} (hA : ∀ k < K, QN (tA k) (a k) sA eA) (hB : ∀ k < K, QN (tB k) (b k) sB eB) :
    Near (∑ k ∈ range K, tA k * tB k) (sA * sB * ((((∑ k ∈ range K, trm (a k) (b k) : ℕ) : ℝ) - (∑ k ∈ range K, mag (b k) : ℕ)) / 72057594037927936))
      (mrad sA eA sB eB K (∑ k ∈ range K, mag (a k) : ℕ) (∑ k ∈ range K, mag (b k) : ℕ)) := by
  induction K with
  --> hA : ∀ k < 0, QN (tA k) (a k) sA eA;  hB : ∀ k < 0, QN (tB k) (b k) sB eB
  --> ⊢ Near (∑ k ∈ range 0, tA k * tB k) (sA * sB * ((↑(∑ k ∈ range 0, trm (a k) (b k)) - ↑(∑ k ∈ range 0, mag (b k))) / 72057594037927936)) (mrad sA eA sB eB ↑0 ↑(∑ k ∈ range 0, mag (a k)) ↑(∑ k ∈ range 0, mag (b k)))
  | zero => simp [Near, mrad]
  | succ K ih =>
    --> ih : (∀ k < K, QN (tA k) (a k) sA eA) → (∀ k < K, QN (tB k) (b k) sB eB) → Near (∑ k ∈ range K, tA k * tB k) (sA * sB * ((↑(∑ k ∈ range K, trm (a k) (b k)) - ↑(∑ k ∈ range K, mag (b k))) / 72057594037927936)) (mrad sA eA sB eB ↑K ↑(∑ k ∈ range K, mag (a k)) ↑(∑ k ∈ range K, mag (b k)))
    --> hA : ∀ k < K + 1, QN (tA k) (a k) sA eA;  hB : ∀ k < K + 1, QN (tB k) (b k) sB eB
    --> ⊢ Near (∑ k ∈ range (K + 1), tA k * tB k) (sA * sB * ((↑(∑ k ∈ range (K + 1), trm (a k) (b k)) - ↑(∑ k ∈ range (K + 1), mag (b k))) / 72057594037927936)) (mrad sA eA sB eB ↑(K + 1) ↑(∑ k ∈ range (K + 1), mag (a k)) ↑(∑ k ∈ range (K + 1), mag (b k)))
    have I := ih (fun k h => hA k (by omega)) fun k h => hB k (by omega)
    --> I : Near (∑ k ∈ range K, tA k * tB k) (sA * sB * ((↑(∑ k ∈ range K, trm (a k) (b k)) - ↑(∑ k ∈ range K, mag (b k))) / 72057594037927936)) (mrad sA eA sB eB ↑K ↑(∑ k ∈ range K, mag (a k)) ↑(∑ k ∈ range K, mag (b k)))
    obtain ⟨a0, a1, a2⟩ := hA K (by omega)
    --> a0 : 0 < sA;  a1 : a K < 2305843009213693952;  a2 : Near (tA K) (sA * qv (a K)) eA
    obtain ⟨b0, b1, b2⟩ := hB K (by omega)
    --> b0 : 0 < sB;  b1 : b K < 2305843009213693952;  b2 : Near (tB K) (sB * qv (b K)) eB
    have t := (trm_bd a1 b1).cmul (sA * sB)
    --> t : Near (sA * sB * (qv (a K) * qv (b K))) (sA * sB * ((↑(trm (a K) (b K)) - ↑(mag (b K))) / 72057594037927936)) (|sA * sB| * (2 / 72057594037927936))
    have u := a2.cmul (sB * qv (b K))
    --> u : Near (sB * qv (b K) * tA K) (sB * qv (b K) * (sA * qv (a K))) (|sB * qv (b K)| * eA)
    have v := b2.cmul (sA * qv (a K))
    --> v : Near (sA * qv (a K) * tB K) (sA * qv (a K) * (sB * qv (b K))) (|sA * qv (a K)| * eB)
    have w := (b2.cmul (tA K - sA * qv (a K))).mono (mul_le_mul_of_nonneg_right a2 b2.r0)
    --> w : Near ((tA K - sA * qv (a K)) * tB K) ((tA K - sA * qv (a K)) * (sB * qv (b K))) (eA * eB)
    have x := mul_le_mul_of_nonneg_left (mag_bd (b K)).2 (mul_nonneg a2.r0 b0.le)
    --> x : eA * sB * (72057594037927936 * |qv (b K)|) ≤ eA * sB * (↑(mag (b K)) + 1)
    have y := mul_le_mul_of_nonneg_left (mag_bd (a K)).2 (mul_nonneg b2.r0 a0.le)
    --> y : eB * sA * (72057594037927936 * |qv (a K)|) ≤ eB * sA * (↑(mag (a K)) + 1)
    simp only [abs_mul, abs_of_pos a0, abs_of_pos b0] at t u v
    --> t : Near (sA * sB * (qv (a K) * qv (b K))) … (sA * sB * (2 / 72057594037927936))
    --> u : Near (sB * qv (b K) * tA K) (sB * qv (b K) * (sA * qv (a K))) (sB * |qv (b K)| * eA)
    --> v : Near (sA * qv (a K) * tB K) (sA * qv (a K) * (sB * qv (b K))) (sA * |qv (a K)| * eB)
    simp only [sum_range_succ, Nat.cast_add, Nat.cast_one, mrad] at I ⊢
    --> I : Near (∑ k ∈ range K, tA k * tB k) … (eA * sB * ((↑(∑ k ∈ range K, mag (b k)) + ↑K) / 72057594037927936) + eB * sA * ((↑(∑ k ∈ range K, mag (a k)) + ↑K) / 72057594037927936) + ↑K * (eA * eB + sA * sB * (2 / 72057594037927936)))
    --> ⊢ (long)
    exact abs_le.2 ⟨by linarith [I.ge, t.ge, u.ge, v.ge, w.ge], by linarith [I.le, t.le, u.le, v.le, w.le]⟩

theorem QN.of {t m r s e : ℝ} {a : ℕ} (h : Near t m r) (s0 : 0 < s) (k : a < 2305843009213693952 ∧ |m - s * qv a| + r ≤ e) : QN t a s e :=
  ⟨s0, k.1, (abs_sub_le _ m _).trans (by linarith [k.2, show |t - m| ≤ r from h])⟩
theorem QN.near {t s e : ℝ} {a : ℕ} (h : QN t a s e) : Near t (s * qv a) e := h.2.2

theorem mmQ {K KM LB m : ℕ} {tA tB : ℕ → ℝ} {a b : ℕ → ℕ} {sA eA sB eB : ℝ} (hA : ∀ k < K, QN (tA k) (a k) sA eA) (hB : ∀ k < K, QN (tB k) (b k) sB eB)
    (pos : 0 < m ∧ 0 < sA ∧ 0 < sB ∧ 0 < eA ∧ 0 < eB) (row : K ≤ KM ∧ ∑ k ∈ range K, mag (b k) ≤ LB)
    (rg : 0 < fin m (∑ k ∈ range K, trm (a k) (b k)) (∑ k ∈ range K, mag (b k)) ∧ fin m (∑ k ∈ range K, trm (a k) (b k)) (∑ k ∈ range K, mag (b k)) < 2305843009213693952) :
    QN (∑ k ∈ range K, tA k * tB k) (fin m (∑ k ∈ range K, trm (a k) (b k)) (∑ k ∈ range K, mag (b k))) (16 * sA * sB / m)
      (mrad sA eA sB eB KM (KM * 72057594037927936) LB) := by
  obtain ⟨m0, _, _, _, _⟩ := pos
  --> m0 : 0 < m;  left✝² : 0 < sA;  left✝¹ : 0 < sB;  left✝ : 0 < eA;  right✝ : 0 < eB
  have h := mmR hA hB
  --> h : Near (∑ k ∈ range K, tA k * tB k) (sA * sB * ((↑(∑ k ∈ range K, trm (a k) (b k)) - ↑(∑ k ∈ range K, mag (b k))) / 72057594037927936)) (mrad sA eA sB eB ↑K ↑(∑ k ∈ range K, mag (a k)) ↑(∑ k ∈ range K, mag (b k)))
  have la : ((∑ k ∈ range K, mag (a k) : ℕ) : ℝ) ≤ KM * 72057594037927936 := by
    norm_cast
    --> ⊢ ∑ k ∈ range K, mag (a k) ≤ KM * 72057594037927936
    refine (sum_le_card_nsmul _ _ 72057594037927936 fun k hk => ?_).trans (by simpa using row.1)
    --> k : ℕ;  hk : k ∈ range K  ⊢ mag (a k) ≤ 72057594037927936
    have := (hA k (mem_range.1 hk)).2.1; rw [mag]; /-> this : a k < 2305843009213693952  ⊢ (a k - 1152921504606846976 + (1152921504606846976 - a k)) / 16 ≤ 72057594037927936 -/ omega
  generalize ∑ k ∈ range K, trm (a k) (b k) = x at *
  --> x : ℕ
  --> rg : 0 < fin m x (∑ k ∈ range K, mag (b k)) ∧ fin m x (∑ k ∈ range K, mag (b k)) < 2305843009213693952
  --> h : Near (∑ k ∈ range K, tA k * tB k) (sA * sB * ((↑x - ↑(∑ k ∈ range K, mag (b k))) / 72057594037927936)) …
  --> ⊢ QN (∑ k ∈ range K, tA k * tB k) (fin m x (∑ k ∈ range K, mag (b k))) (16 * sA * sB / ↑m) …
  generalize ∑ k ∈ range K, mag (b k) = y at *
  --> y : ℕ;  row : K ≤ KM ∧ y ≤ LB;  rg : 0 < fin m x y ∧ fin m x y < 2305843009213693952
  --> h : Near (∑ k ∈ range K, tA k * tB k) (sA * sB * ((↑x - ↑y) / 72057594037927936)) (mrad sA eA sB eB ↑K ↑(∑ k ∈ range K, mag (a k)) ↑y)
  --> ⊢ QN (∑ k ∈ range K, tA k * tB k) (fin m x y) (16 * sA * sB / ↑m) …
  generalize ∑ k ∈ range K, mag (a k) = z at *
  --> z : ℕ;  la : ↑z ≤ ↑KM * 72057594037927936
  --> h : Near (∑ k ∈ range K, tA k * tB k) (sA * sB * ((↑x - ↑y) / 72057594037927936)) (mrad sA eA sB eB ↑K ↑z ↑y)
  obtain ⟨r1, r2⟩ := row
  --> r1 : K ≤ KM;  r2 : y ≤ LB
  refine ⟨by positivity, rg.2, ?_⟩
  --> ⊢ Near (∑ k ∈ range K, tA k * tB k) (16 * sA * sB / ↑m * qv (fin m x y)) …
  have e : (fin m x y : ℝ) + m * y = 1152921504606846976 + m * x := by
    norm_cast; have := rg.1; simp only [fin, Nat.mul_sub] at this ⊢; /-> this : 0 < 1152921504606846976 + (m * x - m * y) - (m * y - m * x)  ⊢ 1152921504606846976 + (m * x - m * y) - (m * y - m * x) + m * y = 1152921504606846976 + m * x -/ omega
  convert h.mono (r' := mrad sA eA sB eB KM (KM * 72057594037927936) LB) (by unfold mrad; gcongr) using 1
  --> ⊢ 16 * sA * sB / ↑m * qv (fin m x y) = sA * sB * ((↑x - ↑y) / 72057594037927936)
  rw [qv, eq_sub_of_add_eq e]; field_simp; /-> ⊢ 16 * (1152921504606846976 + ↑m * ↑x - ↑m * ↑y - 1152921504606846976) * 72057594037927936 = ↑m * 1152921504606846976 * (↑x - ↑y) -/ ring

theorem mulQ {m a b : ℕ} {tA tB sA eA sB eB : ℝ} (hA : QN tA a sA eA) (hB : QN tB b sB eB) (pos : 0 < m ∧ 0 < sA ∧ 0 < sB ∧ 0 < eA ∧ 0 < eB)
    (rg : 0 < fin m (trm a b) (mag b) ∧ fin m (trm a b) (mag b) < 2305843009213693952) :
    QN (tA * tB) (fin m (trm a b) (mag b)) (16 * sA * sB / m) (mrad sA eA sB eB 1 72057594037927936 72057594037927936) := by
  have := mmQ (K := 1) (KM := 1) (LB := 72057594037927936) (m := m) (fun _ _ => hA) (fun _ _ => hB) pos
  --> this : 1 ≤ 1 ∧ ∑ k ∈ range 1, mag b ≤ 72057594037927936 → 0 < fin m (∑ k ∈ range 1, trm a b) (∑ k ∈ range 1, mag b) ∧ fin m (∑ k ∈ range 1, trm a b) (∑ k ∈ range 1, mag b) < 2305843009213693952 → QN (∑ k ∈ range 1, tA * tB) (fin m (∑ k ∈ range 1, trm a b) (∑ k ∈ range 1, mag b)) (16 * sA * sB / ↑m) (mrad sA eA sB eB (↑1) (↑1 * 72057594037927936) ↑72057594037927936)
  simp only [sum_range_one, Nat.cast_one, one_mul, Nat.cast_ofNat] at this
  --> this : 1 ≤ 1 ∧ mag b ≤ 72057594037927936 → 0 < fin m (trm a b) (mag b) ∧ fin m (trm a b) (mag b) < 2305843009213693952 → QN (tA * tB) (fin m (trm a b) (mag b)) (16 * sA * sB / ↑m) (mrad sA eA sB eB 1 72057594037927936 72057594037927936)
  exact this ⟨le_rfl, by have := hB.2.1; rw [mag]; omega⟩ rg

theorem fl_div {j n : ℕ} (h : j < n) (i : ℕ) : (i * n + j) / n = i := by rw [Nat.add_comm, Nat.add_mul_div_right _ _ (by omega), Nat.div_eq_of_lt h, zero_add]
theorem fl_mod {j n : ℕ} (h : j < n) (i : ℕ) : (i * n + j) % n = j := Nat.mul_add_mod_of_lt h

/-! Quadratic forms -/
section
variable (n : ℕ) (A B : ℕ → ℕ → ℝ) (x y : ℕ → ℝ)
theorem qf_add : qf n (fun i j => A i j + B i j) x = qf n A x + qf n B x := by simp only [qf, mul_add, add_mul, sum_add_distrib]
theorem qf_sub : qf n (fun i j => A i j - B i j) x = qf n A x - qf n B x := by simp only [qf, mul_sub, sub_mul, sum_sub_distrib]
theorem qf_mul (c : ℝ) : qf n (fun i j => c * A i j) x = c * qf n A x := by
  simp only [qf, mul_sum]; exact sum_cg fun _ _ => sum_cg fun _ _ => by ring
theorem qf_diag : qf n (fun i j => if i = j then y i else 0) x = ∑ i ∈ range n, y i * x i ^ 2 :=
  sum_congr rfl fun i hi => by simp only [mul_ite, ite_mul, mul_zero, zero_mul, sum_ite_eq, hi, if_true]; ring
theorem qf_sum (m : ℕ) (A : ℕ → ℕ → ℕ → ℝ) : qf n (fun i j => ∑ k ∈ range m, A k i j) x = ∑ k ∈ range m, qf n (A k) x := by
  induction m with
  | zero => simp [qf]
  | succ m ih => simp only [sum_range_succ, qf_add, ih]
theorem qf_one (u v : ℕ → ℝ) : qf n (fun i j => u i * v j) x = dt n x u * dt n x v := by
  rw [dt, dt, sum_mul_sum]; exact sum_cg fun _ _ => sum_cg fun _ _ => by ring
theorem qf_gram (m : ℕ) : qf n (fun i j => ∑ k ∈ range m, A i k * B j k) x = ∑ k ∈ range m, dt n x (A · k) * dt n x (B · k) := by
  rw [qf_sum]; /-> ⊢ ∑ k ∈ range m, qf n (fun i j => A i k * B j k) x = … -/ exact sum_cg fun _ _ => qf_one ..
theorem qf_tr : tr n A (fun i j => x i * x j) = qf n A x := sum_cg fun _ _ => sum_cg fun _ _ => by ring
variable {n A B} in
theorem qf_cg (h : ∀ i < n, ∀ j < n, A i j = B i j) : qf n A x = qf n B x := sum_cg fun i hi => sum_cg fun j hj => by rw [h i hi j hj]
end
theorem lower {n : ℕ} {t m r : ℕ → ℕ → ℝ} (h : ∀ i < n, ∀ j < n, Near (t i j) (m i j) (r i j)) (x : ℕ → ℝ) :
    qf n (fun i j => m i j - if i = j then (∑ k ∈ range n, (r i k + r k i)) / 2 else 0) x ≤ qf n t x := by
  have : ∑ i ∈ range n, ∑ j ∈ range n, (x i * m i j * x j - r i j / 2 * x i ^ 2 - r i j / 2 * x j ^ 2) ≤ qf n t x := sum_le fun i hi => sum_le fun j hj => by
    --> i : ℕ;  hi : i < n;  j : ℕ;  hj : j < n
    --> ⊢ x i * m i j * x j - r i j / 2 * x i ^ 2 - r i j / 2 * x j ^ 2 ≤ x i * t i j * x j
    linarith [mul_le_mul_of_nonneg_left (h i hi j hj).le (sq_nonneg (x i - x j)), mul_le_mul_of_nonneg_left (h i hi j hj).ge (sq_nonneg (x i + x j))]
  simp only [sum_sub_distrib] at this
  --> this : ∑ x_1 ∈ range n, ∑ x_2 ∈ range n, x x_1 * m x_1 x_2 * x x_2 - ∑ x_1 ∈ range n, ∑ x_2 ∈ range n, r x_1 x_2 / 2 * x x_1 ^ 2 - ∑ x_1 ∈ range n, ∑ x_2 ∈ range n, r x_1 x_2 / 2 * x x_2 ^ 2 ≤ qf n t x
  rw [sum_comm (f := fun i j => r i j / 2 * x j ^ 2)] at this
  --> this : … - ∑ y ∈ range n, ∑ x_1 ∈ range n, r x_1 y / 2 * x y ^ 2 ≤ qf n t x
  rw [qf_sub, qf_diag, qf]; simp only [sum_div, sum_mul, add_div, add_mul, sum_add_distrib]; /-> ⊢ ∑ i ∈ range n, ∑ j ∈ range n, x i * m i j * x j - (∑ x_1 ∈ range n, ∑ i ∈ range n, r x_1 i / 2 * x x_1 ^ 2 + ∑ x_1 ∈ range n, ∑ i ∈ range n, r i x_1 / 2 * x x_1 ^ 2) ≤ qf n t x -/ linarith

def cat {α : Type} (n : ℕ) (f g : ℕ → α) (i : ℕ) : α := if i < n then f i else g (i - n)
theorem cat_lt {α : Type} {n i : ℕ} (h : i < n) (f g : ℕ → α) : cat n f g i = f i := if_pos h
theorem cat_add {α : Type} (n i : ℕ) (f g : ℕ → α) : cat n f g (n + i) = g i := by simp [cat]
def blk (n : ℕ) (A B C D : ℕ → ℕ → ℝ) (i j : ℕ) : ℝ :=
  if i < n then (if j < n then A i j else B i (j - n)) else (if j < n then C (i - n) j else D (i - n) (j - n))
theorem tr_blk {α : Type} (n : ℕ) (A B C D) (K : α → α → ℝ) (f g : ℕ → α) : tr (n + n) (blk n A B C D) (fun i j => K (cat n f g i) (cat n f g j)) =
    tr n A (fun i j => K (f i) (f j)) + tr n B (fun i j => K (f i) (g j)) + tr n C (fun i j => K (g i) (f j)) + tr n D (fun i j => K (g i) (g j)) := by
  simp only [tr, sum_range_add, ← sum_add_distrib]
  exact sum_cg fun i hi => sum_cg fun j hj => by simp [blk, cat, hi, hj]; /-> i : ℕ;  hi : i < n;  j : ℕ;  hj : j < n  ⊢ A i j * K (f i) (f j) + B i j * K (f i) (g j) + (C i j * K (g i) (f j) + D i j * K (g i) (g j)) = A i j * K (f i) (f j) + B i j * K (f i) (g j) + C i j * K (g i) (f j) + D i j * K (g i) (g j) -/ ring
theorem qf_blk (n : ℕ) (A B C D) (x y : ℕ → ℝ) : qf (n + n) (blk n A B C D) (cat n x y) =
    qf n A x + tr n B (fun i j => x i * y j) + tr n C (fun i j => y i * x j) + qf n D y := by
  simp only [← qf_tr]; /-> ⊢ (tr (n + n) (blk n A B C D) fun i j => cat n x y i * cat n x y j) = (((tr n A fun i j => x i * x j) + tr n B fun i j => x i * y j) + tr n C fun i j => y i * x j) + tr n D fun i j => y i * y j -/ exact tr_blk n A B C D (· * ·) x y

/-- `lst k` lists the `p < n` with `key p = k`. -/
def Fib (n K : ℕ) (key pos cnt : ℕ → ℕ) (lst : ℕ → ℕ → ℕ) : Prop :=
  (∀ p < n, key p < K ∧ pos p < cnt (key p) ∧ lst (key p) (pos p) = p) ∧ ∀ k < K, ∀ i < cnt k, lst k i < n ∧ key (lst k i) = k ∧ pos (lst k i) = i
theorem Fib.sum {n K key pos cnt lst} (h : Fib n K key pos cnt lst) {M : Type} [AddCommMonoid M] {f : ℕ → ℕ → M} {g : ℕ → M}
    (e : ∀ p < n, lst (key p) (pos p) = p → f (key p) (pos p) = g p) : ∑ k ∈ range K, ∑ i ∈ range (cnt k), f k i = ∑ p ∈ range n, g p := by
  rw [sum_sigma', eq_comm]
  --> ⊢ ∑ p ∈ range n, g p = ∑ x ∈ (range K).sigma fun k => range (cnt k), f x.fst x.snd
  refine sum_nbij' (fun p => ⟨key p, pos p⟩) (fun s => lst s.1 s.2) ?_ ?_ ?_ ?_ ?_ <;> simp only [mem_sigma, mem_range, Sigma.forall]
  --> ⊢ ∀ a < n, key a < K ∧ pos a < cnt (key a)
  · exact fun p hp => ⟨(h.1 p hp).1, (h.1 p hp).2.1⟩
  --> ⊢ ∀ (a b : ℕ), a < K ∧ b < cnt a → lst a b < n
  · exact fun k i m => (h.2 k m.1 i m.2).1
  --> ⊢ ∀ a < n, lst (key a) (pos a) = a
  · exact fun p hp => (h.1 p hp).2.2
  --> ⊢ ∀ (a b : ℕ), a < K ∧ b < cnt a → ⟨key (lst a b), pos (lst a b)⟩ = ⟨a, b⟩
  · intro k i m; /-> k i : ℕ;  m : k < K ∧ i < cnt k  ⊢ ⟨key (lst k i), pos (lst k i)⟩ = ⟨k, i⟩ -/ rw [(h.2 k m.1 i m.2).2.1, (h.2 k m.1 i m.2).2.2]
  --> ⊢ ∀ a < n, g a = f (key a) (pos a)
  · exact fun p hp => (e p hp (h.1 p hp).2.2).symm

/-! Inequalities in one variable -/
def Cvx (f : ℝ → ℝ) : Prop := ∀ t, 0 ≤ t → ∃ k, 0 ≤ k ∧ ∀ u, 0 ≤ u → f t - k * (u - t) ≤ f u
section
variable {f g : ℝ → ℝ}
theorem Cvx.add (h : Cvx f) (k : Cvx g) : Cvx fun t => f t + g t := fun t ht => by
  --> ⊢ ∃ k, 0 ≤ k ∧ ∀ (u : ℝ), 0 ≤ u → (fun t => f t + g t) t - k * (u - t) ≤ (fun t => f t + g t) u
  obtain ⟨a, a0, h⟩ := h t ht; obtain ⟨b, b0, k⟩ := k t ht
  --> a : ℝ;  a0 : 0 ≤ a;  h : ∀ (u : ℝ), 0 ≤ u → f t - a * (u - t) ≤ f u;  b : ℝ;  b0 : 0 ≤ b
  --> k : ∀ (u : ℝ), 0 ≤ u → g t - b * (u - t) ≤ g u
  exact ⟨a + b, by linarith, fun u hu => by linarith [h u hu, k u hu]⟩
theorem Cvx.mul (h : Cvx f) {c : ℝ} (c0 : 0 ≤ c) : Cvx fun t => c * f t := fun t ht => by
  --> ⊢ ∃ k, 0 ≤ k ∧ ∀ (u : ℝ), 0 ≤ u → (fun t => c * f t) t - k * (u - t) ≤ (fun t => c * f t) u
  obtain ⟨a, a0, h⟩ := h t ht
  --> a : ℝ;  a0 : 0 ≤ a;  h : ∀ (u : ℝ), 0 ≤ u → f t - a * (u - t) ≤ f u
  exact ⟨c * a, by positivity, fun u hu => by linarith [mul_le_mul_of_nonneg_left (h u hu) c0]⟩
theorem Cvx.const (c : ℝ) : Cvx fun _ => c := fun _ _ => ⟨0, by simp⟩
theorem Cvx.sum {n : ℕ} {f : ℕ → ℝ → ℝ} (h : ∀ i < n, Cvx (f i)) : Cvx fun t => ∑ i ∈ range n, f i t := by
  induction n with
  --> h : ∀ i < 0, Cvx (f i)  ⊢ Cvx fun t => ∑ i ∈ range 0, f i t
  | zero => exact .const 0
  --> ih : (∀ i < n, Cvx (f i)) → Cvx fun t => ∑ i ∈ range n, f i t;  h : ∀ i < n + 1, Cvx (f i)
  --> ⊢ Cvx fun t => ∑ i ∈ range (n + 1), f i t
  | succ n ih => simp only [sum_range_succ]; /-> ⊢ Cvx fun t => ∑ i ∈ range n, f i t + f n t -/ exact (ih fun i hi => h i (by omega)).add (h n (by omega))
theorem exp_tan (b t u : ℝ) : Real.exp (-b * t) - b * Real.exp (-b * t) * (u - t) ≤ Real.exp (-b * u) := by
  rw [show -b * u = -b * t + -b * (u - t) by ring, Real.exp_add]
  linarith [mul_le_mul_of_nonneg_left (Real.add_one_le_exp (-b * (u - t))) (Real.exp_pos (-b * t)).le]
theorem Cvx.exp {b : ℝ} (h : 0 ≤ b) : Cvx fun t => Real.exp (-b * t) := fun t _ => ⟨_, by positivity, fun u _ => exp_tan b t u⟩
theorem Cvx.es {n c b} (h : ∀ k < n, 0 < c k ∧ 0 < b k) : Cvx (es n c b) := .sum fun k hk => (Cvx.exp (h k hk).2.le).mul (h k hk).1.le
theorem Cvx.anti (h : Cvx f) {t u : ℝ} (t0 : 0 ≤ t) (tu : t ≤ u) : f u ≤ f t := by
  obtain ⟨a, a0, h⟩ := h u (by linarith); /-> a : ℝ;  a0 : 0 ≤ a;  h : ∀ (u_1 : ℝ), 0 ≤ u_1 → f u - a * (u_1 - u) ≤ f u_1 -/ nlinarith [h t t0]
theorem Cvx.chord (h : Cvx f) {a b t v k : ℝ} (a0 : 0 ≤ a) (h1 : a ≤ t) (h2 : t ≤ b) (ha : f a ≤ v) (hb : f b ≤ v - k * (b - a)) : f t ≤ v - k * (t - a) := by
  obtain ⟨c, _, h⟩ := h t (by linarith)
  --> c : ℝ;  left✝ : 0 ≤ c;  h : ∀ (u : ℝ), 0 ≤ u → f t - c * (u - t) ≤ f u
  rcases le_total c k with e | e
  --> e : c ≤ k
  · nlinarith [h b (by linarith)]
  --> e : k ≤ c
  · nlinarith [h a a0]
theorem isq_tan {t u : ℝ} (ht : 0 < t) (hu : 0 < u) : 1 / √t - (1 / √t) ^ 3 / 2 * (u - t) ≤ 1 / √u := by
  obtain ⟨a, a0, rfl⟩ : ∃ a, 0 < a ∧ a ^ 2 = t := ⟨_, Real.sqrt_pos.2 ht, Real.sq_sqrt ht.le⟩
  obtain ⟨b, b0, rfl⟩ : ∃ a, 0 < a ∧ a ^ 2 = u := ⟨_, Real.sqrt_pos.2 hu, Real.sq_sqrt hu.le⟩
  rw [Real.sqrt_sq a0.le, Real.sqrt_sq b0.le]; field_simp
  nlinarith [mul_nonneg (sq_nonneg (a - b)) (show 0 ≤ 2 * a + b by positivity)]
theorem Cvx.isq {e : ℝ} (h : 0 < e) : Cvx fun t => 1 / √(t + e) := fun t _ => ⟨(1 / √(t + e)) ^ 3 / 2, by positivity, fun u _ => by
  --> ⊢ (fun t => 1 / √(t + e)) t - (1 / √(t + e)) ^ 3 / 2 * (u - t) ≤ (fun t => 1 / √(t + e)) u
  linarith [isq_tan (t := t + e) (u := u + e) (by linarith) (by linarith)]⟩
theorem Cvx.inv {e : ℝ} (h : 0 < e) : Cvx fun t => 1 / (t + e) := fun t _ => ⟨1 / (t + e) ^ 2, by positivity, fun u _ => by
  --> ⊢ (fun t => 1 / (t + e)) t - 1 / (t + e) ^ 2 * (u - t) ≤ (fun t => 1 / (t + e)) u
  field_simp; /-> ⊢ (t + e - (u - t)) * (u + e) ≤ (t + e) ^ 2 -/ nlinarith [sq_nonneg (u - t)]⟩
theorem es_tan {n c b} (h : ∀ k < n, 0 ≤ c k) (t u : ℝ) : es n c b t - es n (fun k => c k * b k) b t * (u - t) ≤ es n c b u := by
  simp only [es, sum_mul, ← sum_sub_distrib]
  --> ⊢ ∑ x ∈ range n, (c x * Real.exp (-b x * t) - c x * b x * Real.exp (-b x * t) * (u - t)) ≤ ∑ k ∈ range n, c k * Real.exp (-b k * u)
  exact sum_le fun k hk => by linarith [mul_le_mul_of_nonneg_left (exp_tan (b k) t u) (h k hk)]
theorem cover {T : ℕ → ℝ} (T0 : T 0 = 0) {t : ℝ} (ht : 0 ≤ t) (N : ℕ) : T N ≤ t ∨ ∃ i < N, T i ≤ t ∧ t ≤ T (i + 1) := by
  induction N with
  | zero => left; linarith
  | succ N ih =>
    rcases ih with h | ⟨i, hi, h⟩
    · exact (le_total _ _).imp id fun k => ⟨N, by omega, h, k⟩
    · exact .inr ⟨i, by omega, h⟩
def grid (a q : ℝ) (i : ℕ) : ℝ := if i = 0 then 0 else Real.exp (a + q * i)
theorem grid0 (a q i) : 0 ≤ grid a q i := by unfold grid; /-> ⊢ 0 ≤ if i = 0 then 0 else Real.exp (a + q * ↑i) -/ positivity

theorem major (h : Cvx f) {n c b} {a q ε : ℝ} {N : ℕ} (c0 : ∀ k < n, 0 < c k ∧ 0 < b k)
    (ck : f (grid a q N) ≤ ε ∧ ∀ i < N, f (grid a q i) ≤ es n c b (grid a q i) + ε ∧
      f (grid a q (i + 1)) ≤ es n c b (grid a q i) + ε - es n (fun k => c k * b k) b (grid a q i) * (grid a q (i + 1) - grid a q i))
    (t : ℝ) (ht : 0 ≤ t) : f t ≤ es n c b t + ε := by
  rcases cover (T := grid a q) rfl ht N with k | ⟨i, hi, h1, h2⟩
  --> k : grid a q N ≤ t
  · have : 0 ≤ es n c b t := sum_nonneg fun k hk => by have := (c0 k (mem_range.1 hk)).1; /-> k : ℕ;  hk : k ∈ range n;  this : 0 < c k  ⊢ 0 ≤ c k * Real.exp (-b k * t) -/ positivity
    linarith [h.anti (grid0 ..) k, ck.1]
  --> i : ℕ;  hi : i < N;  h1 : grid a q i ≤ t;  h2 : t ≤ grid a q (i + 1)
  · linarith [h.chord (grid0 ..) h1 h2 (ck.2 i hi).1 (ck.2 i hi).2, es_tan (b := b) (fun k hk => (c0 k hk).1.le) (grid a q i) t]

theorem minor (h : Cvx f) {a q ε e : ℝ} {N : ℕ} {x : ℕ → ℝ} (e0 : 0 < e)
    (ck : f (grid a q N) + x N ≤ ε ∧ ∀ i < N, f (grid a q i) ≤ 1 / √(grid a q i + e) + ε - x i ∧
      f (grid a q (i + 1)) ≤ 1 / √(grid a q i + e) + ε - x i - (1 / √(grid a q i + e)) ^ 3 / 2 * (grid a q (i + 1) - grid a q i))
    (t : ℝ) (ht : 0 ≤ t) : ∃ i ≤ N, grid a q i ≤ t ∧ (i < N → t ≤ grid a q (i + 1)) ∧ f t + x i ≤ 1 / √(t + e) + ε := by
  rcases cover (T := grid a q) rfl ht N with k | ⟨i, hi, h1, h2⟩
  --> k : grid a q N ≤ t
  · exact ⟨N, le_rfl, k, by simp, by linarith [h.anti (grid0 ..) k, ck.1, show 0 ≤ 1 / √(t + e) by positivity]⟩
  --> i : ℕ;  hi : i < N;  h1 : grid a q i ≤ t;  h2 : t ≤ grid a q (i + 1)
  · exact ⟨i, hi.le, h1, fun _ => h2, by
      --> ⊢ f t + x i ≤ 1 / √(t + e) + ε
      linarith [h.chord (grid0 ..) h1 h2 (ck.2 i hi).1 (ck.2 i hi).2, isq_tan (t := grid a q i + e) (u := t + e) (by linarith [grid0 a q i]) (by linarith)]⟩

theorem es_low {n c b} (b0 : ∀ k < n, 0 ≤ b k) {u v t : ℝ} (u0 : 0 ≤ u) (h1 : u ≤ t) (h2 : t ≤ v) :
    min (es n c b u) (∑ k ∈ range n, (max (c k) 0 * (Real.exp (-b k * u) * (1 - b k * (v - u))) - max (-c k) 0 * Real.exp (-b k * v))) ≤ es n c b t := by
  have sp (t) : es n c b t = es n (fun k => max (c k) 0) b t - es n (fun k => max (-c k) 0) b t := by
    simp only [es, ← sum_sub_distrib, ← sub_mul, max_zero_sub_max_neg_zero_eq_self]
  have e : ∑ k ∈ range n, (max (c k) 0 * (Real.exp (-b k * u) * (1 - b k * (v - u))) - max (-c k) 0 * Real.exp (-b k * v)) =
      es n (fun k => max (c k) 0) b u - es n (fun k => max (c k) 0 * b k) b u * (v - u) - es n (fun k => max (-c k) 0) b v := by
    simp only [es, sum_mul, ← sum_sub_distrib]; /-> ⊢ … = ∑ x ∈ range n, (max (c x) 0 * Real.exp (-b x * u) - max (c x) 0 * b x * Real.exp (-b x * u) * (v - u) - max (-c x) 0 * Real.exp (-b x * v)) -/ exact sum_cg fun _ _ => by ring
  have C : Cvx (es n (fun k => max (-c k) 0) b) := .sum fun k hk => (Cvx.exp (b0 k hk)).mul (le_max_right _ _)
  obtain ⟨k, _, h⟩ := C t (by linarith)
  --> k : ℝ;  left✝ : 0 ≤ k
  --> h : ∀ (u : ℝ), 0 ≤ u → es n (fun k => max (-c k) 0) b t - k * (u - t) ≤ es n (fun k => max (-c k) 0) b u
  have T := es_tan (n := n) (b := b) (c := fun k => max (c k) 0) (fun _ _ => le_max_right _ _) u t
  --> T : es n (fun k => max (c k) 0) b u - es n (fun k => max (c k) 0 * b k) b u * (t - u) ≤ es n (fun k => max (c k) 0) b t
  rw [e, sp, sp, min_le_iff]
  --> ⊢ es n (fun k => max (c k) 0) b u - es n (fun k => max (-c k) 0) b u ≤ es n (fun k => max (c k) 0) b t - es n (fun k => max (-c k) 0) b t ∨ es n (fun k => max (c k) 0) b u - es n (fun k => max (c k) 0 * b k) b u * (v - u) - es n (fun k => max (-c k) 0) b v ≤ es n (fun k => max (c k) 0) b t - es n (fun k => max (-c k) 0) b t
  rcases le_total k (es n (fun k => max (c k) 0 * b k) b u) with e | e
  --> e : k ≤ es n (fun k => max (c k) 0 * b k) b u
  · right; /-> ⊢ es n (fun k => max (c k) 0) b u - es n (fun k => max (c k) 0 * b k) b u * (v - u) - es n (fun k => max (-c k) 0) b v ≤ es n (fun k => max (c k) 0) b t - es n (fun k => max (-c k) 0) b t -/ nlinarith [h v (by linarith)]
  --> e : es n (fun k => max (c k) 0 * b k) b u ≤ k
  · left; /-> ⊢ es n (fun k => max (c k) 0) b u - es n (fun k => max (-c k) 0) b u ≤ es n (fun k => max (c k) 0) b t - es n (fun k => max (-c k) 0) b t -/ nlinarith [h u u0]
theorem es_tail {n c b} (b0 : ∀ k < n, 0 ≤ b k) {u t : ℝ} (h1 : u ≤ t) :
    ∑ k ∈ range n, (if b k = 0 then c k else -|c k| * Real.exp (-b k * u)) ≤ es n c b t := sum_le fun k hk => by
  --> ⊢ (if b k = 0 then c k else -|c k| * Real.exp (-b k * u)) ≤ c k * Real.exp (-b k * t)
  split_ifs with h
  --> h : b k = 0  ⊢ c k ≤ c k * Real.exp (-b k * t)
  · simp [h]
  --> h : ¬b k = 0  ⊢ -|c k| * Real.exp (-b k * u) ≤ c k * Real.exp (-b k * t)
  · have : Real.exp (-b k * t) ≤ Real.exp (-b k * u) := Real.exp_le_exp.2 (by nlinarith [b0 k hk])
    nlinarith [Real.exp_pos (-b k * t), neg_abs_le (c k), abs_nonneg (c k)]
end

end Sol
end

open MeasureTheory Finset
open scoped RealInnerProductSpace
noncomputable section
namespace Sol

section
variable {V : Type} [AddCommGroup V] [Module ℝ V] {B : V → V → ℝ}
theorem lc_add (n) (x y : ℕ → ℝ) (v : ℕ → V) : lc n (fun i => x i + y i) v = lc n x v + lc n y v := by simp only [lc, add_smul, sum_add_distrib]
theorem lc_sub (n) (x y : ℕ → ℝ) (v : ℕ → V) : lc n (fun i => x i - y i) v = lc n x v - lc n y v := by simp only [lc, sub_smul, sum_sub_distrib]
theorem ex_proj (h : Bil B) (s : ∀ a b, B a b = B b a) (p : ∀ a, 0 ≤ B a a) (v : ℕ → V) (n : ℕ) (ψ : V) : ∃ c, ∀ a < n, B (v a) (ψ - lc n c v) = 0 := by
  induction n generalizing ψ with
  --> ⊢ ∃ c, ∀ a < 0, B (v a) (ψ - lc 0 c v) = 0
  | zero => exact ⟨0, by simp⟩
  | succ n ih =>
    --> ih : ∀ (ψ : V), ∃ c, ∀ a < n, B (v a) (ψ - lc n c v) = 0
    --> ⊢ ∃ c, ∀ a < n + 1, B (v a) (ψ - lc (n + 1) c v) = 0
    obtain ⟨c, hc⟩ := ih ψ
    --> c : ℕ → ℝ;  hc : ∀ a < n, B (v a) (ψ - lc n c v) = 0
    obtain ⟨d, hd⟩ := ih (v n)
    --> d : ℕ → ℝ;  hd : ∀ a < n, B (v a) (v n - lc n d v) = 0
    obtain ⟨t, ht⟩ : ∃ t, B (v n - lc n d v) (ψ - lc n c v) = t * B (v n - lc n d v) (v n - lc n d v) := by
      generalize v n - lc n d v = w; generalize ψ - lc n c v = e
      --> w e : V  ⊢ ∃ t, B w e = t * B w w
      by_cases z : B w w = 0
      --> z : B w w = 0
      · refine ⟨0, ?_⟩
        --> ⊢ B w e = 0 * B w w
        have := discrim_le_zero (a := B w w) (b := 2 * B w e) (c := B e e) fun x => by
          --> x : ℝ  ⊢ 0 ≤ B w w * (x * x) + 2 * B w e * x + B e e
          have := p (x • w + e)
          --> this : 0 ≤ B (x • w + e) (x • w + e)
          simp only [(h.l _).1, (h.l _).2, (h.r _).1, (h.r _).2, s e w, smul_eq_mul] at this; /-> this : 0 ≤ x * (x * B w w + B w e) + (x * B w e + B e e) -/ linarith
        --> this : discrim (B w w) (2 * B w e) (B e e) ≤ 0
        rw [discrim, z] at this; /-> this : (2 * B w e) ^ 2 - 4 * 0 * B e e ≤ 0 -/ nlinarith [sq_nonneg (B w e)]
      --> z : ¬B w w = 0
      · exact ⟨_, (div_mul_cancel₀ _ z).symm⟩
    have o (a) (ha : a < n) : B (v a) (ψ - lc n c v - t • (v n - lc n d v)) = 0 := by rw [(h.r _).map_sub, (h.r _).2, hc a ha, hd a ha]; /-> ⊢ 0 - t • 0 = 0 -/ simp
    refine ⟨fun i => if i < n then c i - t * d i else t, fun a ha => ?_⟩
    --> a : ℕ;  ha : a < n + 1
    --> ⊢ B (v a) (ψ - lc (n + 1) (fun i => if i < n then c i - t * d i else t) v) = 0
    have e : ψ - lc (n + 1) (fun i => if i < n then c i - t * d i else t) v = ψ - lc n c v - t • (v n - lc n d v) := by
      rw [lc, sum_range_succ, sum_cg fun i hi => by rw [if_pos hi, sub_smul, mul_smul], sum_sub_distrib, ← smul_sum, if_neg (lt_irrefl n), lc, lc]; /-> ⊢ ψ - (∑ x ∈ range n, c x • v x - t • ∑ x ∈ range n, d x • v x + t • v n) = ψ - ∑ i ∈ range n, c i • v i - t • (v n - ∑ i ∈ range n, d i • v i) -/ module
    rw [e]
    --> ⊢ B (v a) (ψ - lc n c v - t • (v n - lc n d v)) = 0
    rcases Nat.lt_succ_iff_lt_or_eq.1 ha with ha | rfl
    --> ha : a < n
    · exact o a ha
    --> ih : ∀ (ψ : V), ∃ c, ∀ a_1 < a, B (v a_1) (ψ - lc a c v) = 0
    --> hc : ∀ a_1 < a, B (v a_1) (ψ - lc a c v) = 0;  hd : ∀ a_1 < a, B (v a_1) (v a - lc a d v) = 0
    --> ht : B (v a - lc a d v) (ψ - lc a c v) = t * B (v a - lc a d v) (v a - lc a d v)
    --> o : ∀ a_1 < a, B (v a_1) (ψ - lc a c v - t • (v a - lc a d v)) = 0;  ha : a < a + 1
    --> e : ψ - lc (a + 1) (fun i => if i < a then c i - t * d i else t) v = ψ - lc a c v - t • (v a - lc a d v)
    --> ⊢ B (v a) (ψ - lc a c v - t • (v a - lc a d v)) = 0
    · have : B (v a - lc a d v) (ψ - lc a c v - t • (v a - lc a d v)) = 0 := by rw [(h.r _).map_sub, (h.r _).2, ht]; /-> ⊢ t * B (v a - lc a d v) (v a - lc a d v) - t • B (v a - lc a d v) (v a - lc a d v) = 0 -/ simp
      rwa [(h.l _).map_sub, lin_lc (h.l _), sum_cg fun i hi => by rw [o i hi, mul_zero], sum_const_zero, sub_zero] at this

def Bess (B : V → V → ℝ) (n : ℕ) (v : ℕ → V) : Prop := ∀ x, B (lc n x v) (lc n x v) ≤ ∑ i ∈ range n, x i ^ 2
theorem Bess.of (h : Bil B) {n : ℕ} {v : ℕ → V} {J : ℕ → ℕ → ℝ} (p : Numerics.psd n fun i j => (if i = j then 1 else 0) - J i j)
    (e : ∀ i < n, ∀ j < n, J i j = B (v i) (v j)) : Bess B n v := fun x => by
  --> ⊢ B (lc n x v) (lc n x v) ≤ ∑ i ∈ range n, x i ^ 2
  have : 0 ≤ qf n _ x := p x
  --> this : 0 ≤ qf n (fun i j => (if i = j then 1 else 0) - J i j) x
  rw [qf_sub, qf_diag, qf_cg x e] at this
  --> this : 0 ≤ ∑ i ∈ range n, 1 * x i ^ 2 - qf n (fun i j => B (v i) (v j)) x
  rw [h.lc]; /-> ⊢ ∑ i ∈ range n, ∑ j ∈ range n, x i * B (v i) (v j) * x j ≤ ∑ i ∈ range n, x i ^ 2 -/ simpa [qf] using this
end

theorem tail' {n : ℕ} {v : ℕ → F1} (h : Bess (fun f g : F1 => ⟪f, g⟫) n v) (E F : F1) {d : ℝ} (d0 : 0 < d) (c : ℝ) :
    2 * c * (⟪F, E⟫ - ∑ j ∈ range n, ⟪v j, F⟫ * ⟪v j, E⟫) ≤ d * ⟪E, E⟫ + c ^ 2 * ((⟪F, F⟫ - ∑ j ∈ range n, ⟪v j, F⟫ ^ 2) / d) := by
  have a := h fun j => ⟪v j, F⟫
  --> a : (fun f g => ⟪f, g⟫) (lc n (fun j => ⟪v j, F⟫) v) (lc n (fun j => ⟪v j, F⟫) v) ≤ ∑ i ∈ range n, ⟪v i, F⟫ ^ 2
  rw [← lc_inner]
  --> ⊢ 2 * c * (⟪F, E⟫ - ⟪lc n (fun j => ⟪v j, F⟫) v, E⟫) ≤ …
  have e : ⟪lc n (fun j => ⟪v j, F⟫) v, F⟫ = ∑ j ∈ range n, ⟪v j, F⟫ ^ 2 := by simp only [lc_inner, pow_two]
  generalize lc n _ v = w at *
  --> w : F1;  a : (fun f g => ⟪f, g⟫) w w ≤ ∑ i ∈ range n, ⟪v i, F⟫ ^ 2
  --> e : ⟪w, F⟫ = ∑ j ∈ range n, ⟪v j, F⟫ ^ 2
  --> ⊢ 2 * c * (⟪F, E⟫ - ⟪w, E⟫) ≤ d * ⟪E, E⟫ + c ^ 2 * ((⟪F, F⟫ - ∑ j ∈ range n, ⟪v j, F⟫ ^ 2) / d)
  have := real_inner_self_nonneg (x := c • (w - F) + d • E)
  --> this : 0 ≤ ⟪c • (w - F) + d • E, c • (w - F) + d • E⟫
  rw [real_inner_add_add_self] at this
  --> this : 0 ≤ ⟪c • (w - F), c • (w - F)⟫ + 2 * ⟪c • (w - F), d • E⟫ + ⟪d • E, d • E⟫
  simp only [real_inner_smul_left, real_inner_smul_right, real_inner_sub_sub_self] at this
  --> this : 0 ≤ c * (c * (⟪w, w⟫ - 2 * ⟪w, F⟫ + ⟪F, F⟫)) + 2 * (d * (c * ⟪w - F, E⟫)) + d * (d * ⟪E, E⟫)
  rw [inner_sub_left, e] at this
  --> this : 0 ≤ c * (c * (⟪w, w⟫ - 2 * ∑ j ∈ range n, ⟪v j, F⟫ ^ 2 + ⟪F, F⟫)) + 2 * (d * (c * (⟪w, E⟫ - ⟪F, E⟫))) + d * (d * ⟪E, E⟫)
  rw [← mul_div_assoc, ← sub_le_iff_le_add', le_div_iff₀ d0]
  --> ⊢ (2 * c * (⟪F, E⟫ - ⟪w, E⟫) - d * ⟪E, E⟫) * d ≤ c ^ 2 * (⟪F, F⟫ - ∑ j ∈ range n, ⟪v j, F⟫ ^ 2)
  linarith [mul_le_mul_of_nonneg_left a (sq_nonneg c)]
theorem tail {n : ℕ} {v : ℕ → F1} (h : Bess (fun f g : F1 => ⟪f, g⟫) n v) {E : F1} (o : ∀ j < n, ⟪v j, E⟫ = 0) (F : F1) {d : ℝ} (d0 : 0 < d) (c : ℝ) :
    2 * c * ⟪F, E⟫ ≤ d * ⟪E, E⟫ + c ^ 2 * ((⟪F, F⟫ - ∑ j ∈ range n, ⟪v j, F⟫ ^ 2) / d) := by
  have := tail' h E F d0 c
  --> this : 2 * c * (⟪F, E⟫ - ∑ j ∈ range n, ⟪v j, F⟫ * ⟪v j, E⟫) ≤ d * ⟪E, E⟫ + c ^ 2 * ((⟪F, F⟫ - ∑ j ∈ range n, ⟪v j, F⟫ ^ 2) / d)
  rwa [sum_eq_zero fun j hj => by rw [o j (mem_range.1 hj), mul_zero], sub_zero] at this

theorem mul_lc (f : F1) (n c) (v : ℕ → F1) : f * lc n c v = lc n c fun i => f * v i := by simp only [lc, mul_sum, mul_smul_comm]
theorem inner_mul (f g h : F1) : ⟪f * g, h⟫ = ⟪g, f * h⟫ := Fn.inner_congr fun x => by simp only [Fn.mul_ev]; /-> ⊢ Fn.ev f x * Fn.ev g x * Fn.ev h x = Fn.ev g x * (Fn.ev f x * Fn.ev h x) -/ ring
theorem pot_add (V a b : F1) : ⟪V * (a + b), a + b⟫ = ⟪V * a, a⟫ + 2 * ⟪V * a, b⟫ + ⟪V * b, b⟫ := by
  simp only [mul_add, inner_add_left, inner_add_right]; rw [inner_mul V b a, real_inner_comm (V * a) b]; /-> ⊢ ⟪V * a, a⟫ + ⟪V * a, b⟫ + (⟪V * a, b⟫ + ⟪V * b, b⟫) = ⟪V * a, a⟫ + 2 * ⟪V * a, b⟫ + ⟪V * b, b⟫ -/ ring
theorem pot_lc (V : F1) (n c) (v : ℕ → F1) : ⟪V * lc n c v, lc n c v⟫ = qf n (fun a b => ⟪V * v a, v b⟫) c := by rw [mul_lc, lc_lc, qf]

abbrev H1 := F1 × (Fin 3 → F1)
def TB (tk κ : ℝ) (a b : H1) : ℝ := TT tk κ a.1 a.2 b.1 b.2
theorem TB_symm (tk κ a b) : TB tk κ a b = TB tk κ b a := by simp only [TB, TT, real_inner_comm]
theorem TB_bil (tk κ) : Bil (TB tk κ) := by
  have l (g) : IsLinearMap ℝ fun f => TB tk κ f g := by
    constructor <;> intros <;> simp only [TB, TT, Prod.fst_add, Prod.snd_add, Prod.smul_fst, Prod.smul_snd, Pi.add_apply, Pi.smul_apply,
      inner_add_left, real_inner_smul_left, Fin.sum_univ_three, smul_eq_mul] <;> ring
  exact ⟨l, fun f => by simpa only [TB_symm _ _ _ f] using l f⟩
theorem lc_fst (n c) (v : ℕ → H1) : (lc n c v).1 = lc n c fun i => (v i).1 := by simp only [lc, Prod.fst_sum, Prod.smul_fst]
def GS : Submodule ℝ H1 where
  carrier := {a | Grad a.1 a.2}
  add_mem' h k := Grad.add h k
  zero_mem' := Grad.zero
  smul_mem' c _ h := Grad.smul h c
theorem GS_lc {n c} {v : ℕ → H1} (h : ∀ i < n, v i ∈ GS) : lc n c v ∈ GS := GS.sum_mem fun i hi => GS.smul_mem _ (h i (mem_range.1 hi))

def tri {V : Type} [AddCommGroup V] [Module ℝ V] (C : ℕ → ℕ → ℝ) (v : ℕ → V) (j : ℕ) : V := lc (j + 1) (C j) v
theorem tri_zero {V : Type} [AddCommGroup V] [Module ℝ V] {L : V → ℝ} (h : IsLinearMap ℝ L) {n j C} {v : ℕ → V} (o : ∀ a < n, L (v a) = 0) (hj : j < n) : L (tri C v j) = 0 := by
  rw [tri, lin_lc h]; /-> ⊢ ∑ i ∈ range (j + 1), C j i * L (v i) = 0 -/ exact sum_eq_zero fun i hi => by rw [o i (by have := mem_range.1 hi; omega), mul_zero]
def GQ (G : F1 → F1 → ℝ) (n : ℕ) (v : ℕ → F1) (f g : F1) : ℝ := G f g - ∑ j ∈ range n, ⟪v j, f⟫ * ⟪v j, g⟫
theorem GQ_bil {G} (h : Bil G) (n v) : Bil (GQ G n v) := by
  refine ⟨fun g => ⟨fun f f' => ?_, fun a f => ?_⟩, fun g => ⟨fun f f' => ?_, fun a f => ?_⟩⟩ <;>
    simp only [GQ, (h.l _).1, (h.l _).2, (h.r _).1, (h.r _).2, inner_add_right, real_inner_smul_right, add_mul, mul_add, sum_add_distrib, smul_eq_mul]
  --> g f f' : F1
  --> ⊢ G f g + G f' g - (∑ x ∈ range n, ⟪v x, f⟫ * ⟪v x, g⟫ + ∑ x ∈ range n, ⟪v x, f'⟫ * ⟪v x, g⟫) = G f g - ∑ x ∈ range n, ⟪v x, f⟫ * ⟪v x, g⟫ + (G f' g - ∑ x ∈ range n, ⟪v x, f'⟫ * ⟪v x, g⟫)
  · ring
  --> g : F1;  a : ℝ;  f : F1
  --> ⊢ a * G f g - ∑ x ∈ range n, a * ⟪v x, f⟫ * ⟪v x, g⟫ = a * (G f g - ∑ j ∈ range n, ⟪v j, f⟫ * ⟪v j, g⟫)
  · simp only [mul_assoc, ← mul_sum]; /-> ⊢ a * G f g - a * ∑ i ∈ range n, ⟪v i, f⟫ * ⟪v i, g⟫ = a * (G f g - ∑ j ∈ range n, ⟪v j, f⟫ * ⟪v j, g⟫) -/ ring
  --> g f f' : F1
  --> ⊢ G g f + G g f' - (∑ x ∈ range n, ⟪v x, g⟫ * ⟪v x, f⟫ + ∑ x ∈ range n, ⟪v x, g⟫ * ⟪v x, f'⟫) = G g f - ∑ x ∈ range n, ⟪v x, g⟫ * ⟪v x, f⟫ + (G g f' - ∑ x ∈ range n, ⟪v x, g⟫ * ⟪v x, f'⟫)
  · ring
  --> g : F1;  a : ℝ;  f : F1
  --> ⊢ a * G g f - ∑ x ∈ range n, ⟪v x, g⟫ * (a * ⟪v x, f⟫) = a * (G g f - ∑ j ∈ range n, ⟪v j, g⟫ * ⟪v j, f⟫)
  · simp only [mul_left_comm _ a, ← mul_sum]; /-> ⊢ a * G g f - a * ∑ i ∈ range n, ⟪v i, g⟫ * ⟪v i, f⟫ = a * (G g f - ∑ j ∈ range n, ⟪v j, g⟫ * ⟪v j, f⟫) -/ ring

theorem one_body {tk κ : ℝ} (tk0 : 0 < tk) (κ0 : 0 < κ) {n : ℕ} {χ : ℕ → F1} {dχ : ℕ → Fin 3 → F1} (hχ : ∀ a < n, Grad (χ a) (dχ a))
    {δ : F1} {G G' : F1 → F1 → ℝ} (hG : ∀ f e g, Grad e g → 2 * ⟪f, e⟫ ≤ TT tk κ e g e g + G f f)
    (hG' : ∀ f e g, Grad e g → 2 * ⟪f, e⟫ ≤ TT tk κ e g e g + G' f f)
    {CT CQ CS : ℕ → ℕ → ℝ} {vQ : ℕ → ℝ} {nc : ℕ} {cv : ℕ → F1}
    (bT : Bess (TB tk κ) n (tri CT fun a => (χ a, dχ a))) (bQ : Bess (GQ G n (tri CT χ)) n (tri CQ fun a => vQ a • (δ * (δ * χ a))))
    (bC : Bess (GQ G' n (tri CT χ)) nc cv) (bS : Bess (fun f g : F1 => ⟪f, g⟫) n (tri CS fun a => δ * χ a))
    {Us Ut Dl : F1} {uy : ℕ → F1} (hu : ∀ a < n, Us * χ a = δ * uy a) {TL : (ℕ → ℝ) → (ℕ → ℝ) → ℝ}
    (hT : ∀ y d e, (∀ a < n, ⟪δ * (δ * χ a), e⟫ = 0) → 2 * ⟪Ut * lc n y χ, lc n d χ + e⟫ ≤ ⟪Dl * (lc n d χ + e), lc n d χ + e⟫ + TL y d)
    {s s1 s2 τ d1 : ℝ} (ps : 0 < s ∧ 0 < s1 ∧ s + s1 + s2 ≤ 1 ∧ τ = 0 ∧ 0 < d1)
    (hW : ∀ e g, Grad e g → ⟪(Ut - Us + δ * δ + (1 + τ) • Dl) * e, e⟫ ≤ s2 * TT tk κ e g e g + s1 * ∑ c ∈ range nc, ⟪cv c, e⟫ ^ 2)
    {ψ : F1} {dψ} (hψ : Grad ψ dψ) : ∃ y d D, 0 ≤ D ∧ (∀ a < n, ⟪δ * (δ * χ a), ψ - lc n (fun i => y i + d i) χ⟫ = 0) ∧
      (∀ F c t, 0 < t → 2 * c * ⟪δ * F, ψ - lc n (fun i => y i + d i) χ⟫ ≤ t * D + c ^ 2 * ((⟪F, F⟫ - ∑ j ∈ range n, ⟪tri CS (fun a => δ * χ a) j, F⟫ ^ 2) / t)) ∧
      (qf n (fun a b => TT tk κ (χ a) (dχ a) (χ b) (dχ b)) y - ⟪Ut * lc n y χ, lc n y χ⟫ - TL y d -
        (⟪lc n y uy, lc n y uy⟫ - ∑ j ∈ range n, ⟪tri CS (fun a => δ * χ a) j, lc n y uy⟫ ^ 2) / d1) +
      ⟪Us * lc n (fun i => y i + d i) χ, lc n (fun i => y i + d i) χ⟫ +
      (s * ∑ j ∈ range n, ⟪tri CQ (fun a => vQ a • (δ * (δ * χ a))) j, lc n d χ⟫ ^ 2 - ⟪Us * lc n d χ, lc n d χ⟫) +
      (1 - d1) * D ≤ TT tk κ ψ dψ ψ dψ + ⟪(Us - Ut) * ψ, ψ⟫ := by
  obtain ⟨s0, s10, ss, rfl, d10⟩ := ps
  --> s0 : 0 < s;  s10 : 0 < s1;  ss : s + s1 + s2 ≤ 1;  d10 : 0 < d1
  --> hW : ∀ (e : F1) (g : Fin 3 → F1), Grad e g → ⟪(Ut - Us + δ * δ + (1 + 0) • Dl) * e, e⟫ ≤ …
  have B := TB_bil tk κ
  --> B : Bil (TB tk κ)
  have T0 (a) : 0 ≤ TB tk κ a a := add_nonneg (mul_nonneg tk0.le (sum_nonneg fun _ _ => real_inner_self_nonneg)) (mul_nonneg κ0.le real_inner_self_nonneg)
  have py {a b} (h : TB tk κ a b = 0) : TB tk κ (a + b) (a + b) = TB tk κ a a + TB tk κ b b := by
    rw [(B.l _).1, (B.r _).1, (B.r _).1, TB_symm _ _ b a, h]; /-> ⊢ TB tk κ a a + 0 + (0 + TB tk κ b b) = TB tk κ a a + TB tk κ b b -/ ring
  obtain ⟨y, hy⟩ := ex_proj B (TB_symm _ _) T0 (fun a => (χ a, dχ a)) n (ψ, dψ)
  --> y : ℕ → ℝ;  hy : ∀ a < n, TB tk κ (χ a, dχ a) ((ψ, dψ) - lc n y fun a => (χ a, dχ a)) = 0
  have Ge : (ψ, dψ) - lc n y (fun a => (χ a, dχ a)) ∈ GS := GS.sub_mem hψ (GS_lc hχ)
  obtain ⟨e, he⟩ : ∃ e : H1, e = (ψ, dψ) - lc n y (fun a => (χ a, dχ a)) := ⟨_, rfl⟩
  rw [← he] at hy Ge
  --> Ge : e ∈ GS;  hy : ∀ a < n, TB tk κ (χ a, dχ a) e = 0
  have k1 : TT tk κ ψ dψ ψ dψ = qf n (fun a b => TT tk κ (χ a) (dχ a) (χ b) (dχ b)) y + TB tk κ e e := by
    have := py (a := lc n y fun a => (χ a, dχ a)) (b := e) (by rw [lin_lc (B.l _)]; /-> ⊢ ∑ i ∈ range n, y i * TB tk κ (χ i, dχ i) e = 0 -/ exact sum_eq_zero fun i hi => by rw [hy i (mem_range.1 hi), mul_zero])
    --> this : TB tk κ ((lc n y fun a => (χ a, dχ a)) + e) ((lc n y fun a => (χ a, dχ a)) + e) = TB tk κ (lc n y fun a => (χ a, dχ a)) (lc n y fun a => (χ a, dχ a)) + TB tk κ e e
    rwa [B.lc, show (lc n y fun a => (χ a, dχ a)) + e = (ψ, dψ) by rw [he]; abel] at this
  have kq {G : F1 → F1 → ℝ} (hG : ∀ f e g, Grad e g → 2 * ⟪f, e⟫ ≤ TT tk κ e g e g + G f f) (f) : 2 * ⟪f, e.1⟫ ≤ TB tk κ e e + GQ G n (tri CT χ) f f := by
    have a := bT fun j => ⟪tri CT χ j, f⟫
    --> a : TB tk κ (lc n (fun j => ⟪tri CT χ j, f⟫) (tri CT fun a => (χ a, dχ a))) (lc n (fun j => ⟪tri CT χ j, f⟫) (tri CT fun a => (χ a, dχ a))) ≤ ∑ i ∈ range n, ⟪tri CT χ i, f⟫ ^ 2
    have m : lc n (fun j => ⟪tri CT χ j, f⟫) (tri CT fun a => (χ a, dχ a)) ∈ GS := GS_lc fun j hj => GS_lc fun i hi => hχ i (by omega)
    have b := py (a := lc n (fun j => ⟪tri CT χ j, f⟫) (tri CT fun a => (χ a, dχ a))) (b := e) (by
      --> ⊢ TB tk κ (lc n (fun j => ⟪tri CT χ j, f⟫) (tri CT fun a => (χ a, dχ a))) e = 0
      rw [lin_lc (B.l _)]; /-> ⊢ ∑ i ∈ range n, ⟪tri CT χ i, f⟫ * TB tk κ (tri CT (fun a => (χ a, dχ a)) i) e = 0 -/ exact sum_eq_zero fun i hi => by rw [tri_zero (B.l e) hy (mem_range.1 hi), mul_zero])
    --> b : TB tk κ (lc n (fun j => ⟪tri CT χ j, f⟫) (tri CT fun a => (χ a, dχ a)) + e) (lc n (fun j => ⟪tri CT χ j, f⟫) (tri CT fun a => (χ a, dχ a)) + e) = TB tk κ (lc n (fun j => ⟪tri CT χ j, f⟫) (tri CT fun a => (χ a, dχ a))) (lc n (fun j => ⟪tri CT χ j, f⟫) (tri CT fun a => (χ a, dχ a))) + TB tk κ e e
    have c : ⟪f, (lc n (fun j => ⟪tri CT χ j, f⟫) (tri CT fun a => (χ a, dχ a))).1⟫ = ∑ j ∈ range n, ⟪tri CT χ j, f⟫ ^ 2 := by
      rw [real_inner_comm, lc_fst, lc_inner]; /-> ⊢ ∑ i ∈ range n, ⟪tri CT χ i, f⟫ * ⟪(tri CT (fun a => (χ a, dχ a)) i).1, f⟫ = ∑ j ∈ range n, ⟪tri CT χ j, f⟫ ^ 2 -/ simp only [tri, lc_fst, pow_two]
    generalize lc n (fun j => ⟪tri CT χ j, f⟫) (tri CT fun a => (χ a, dχ a)) = w at *
    --> w : F1 × (Fin 3 → F1);  a : TB tk κ w w ≤ ∑ i ∈ range n, ⟪tri CT χ i, f⟫ ^ 2;  m : w ∈ GS
    --> b : TB tk κ (w + e) (w + e) = TB tk κ w w + TB tk κ e e
    --> c : ⟪f, w.1⟫ = ∑ j ∈ range n, ⟪tri CT χ j, f⟫ ^ 2
    have : 2 * ⟪f, w.1 + e.1⟫ ≤ TB tk κ (w + e) (w + e) + G f f := hG f _ _ (GS.add_mem m Ge)
    rw [inner_add_right] at this
    --> this : 2 * (⟪f, w.1⟫ + ⟪f, e.1⟫) ≤ TB tk κ (w + e) (w + e) + G f f
    simp only [GQ, ← pow_two]; /-> ⊢ 2 * ⟪f, e.1⟫ ≤ TB tk κ e e + (G f f - ∑ x ∈ range n, ⟪tri CT χ x, f⟫ ^ 2) -/ linarith
  have kb {G : F1 → F1 → ℝ} (hG : ∀ f e g, Grad e g → 2 * ⟪f, e⟫ ≤ TT tk κ e g e g + G f f) {m v} (h : Bess (GQ G n (tri CT χ)) m v) : ∑ j ∈ range m, ⟪v j, e.1⟫ ^ 2 ≤ TB tk κ e e := by
    have := kq hG (lc m (fun j => ⟪v j, e.1⟫) v)
    --> this : 2 * ⟪lc m (fun j => ⟪v j, e.1⟫) v, e.1⟫ ≤ TB tk κ e e + GQ G n (tri CT χ) (lc m (fun j => ⟪v j, e.1⟫) v) (lc m (fun j => ⟪v j, e.1⟫) v)
    simp only [lc_inner m, ← pow_two] at this; /-> this : 2 * ∑ x ∈ range m, ⟪v x, e.1⟫ ^ 2 ≤ … -/ linarith [h fun j => ⟪v j, e.1⟫]
  obtain ⟨d, hd⟩ := ex_proj bil_inner (fun _ _ => real_inner_comm _ _) (fun _ => real_inner_self_nonneg) (fun a => δ * χ a) n (δ * e.1)
  --> d : ℕ → ℝ;  hd : ∀ a < n, ⟪δ * χ a, δ * e.1 - lc n d fun a => δ * χ a⟫ = 0
  obtain ⟨e', he'⟩ : ∃ e', e.1 = lc n d χ + e' := ⟨e.1 - lc n d χ, by abel⟩
  have hψ' : ψ = lc n y χ + (lc n d χ + e') := by rw [← he', he, Prod.fst_sub, lc_fst]; /-> ⊢ ψ = lc n y χ + ((ψ, dψ).1 - lc n y fun i => (χ i, dχ i).1) -/ abel
  rw [← mul_lc, ← mul_sub, he', add_sub_cancel_left] at hd
  --> hd : ∀ a < n, ⟪δ * χ a, δ * e'⟫ = 0
  have o (a) (ha : a < n) : ⟪δ * (δ * χ a), e'⟫ = 0 := by rw [inner_mul]; /-> ⊢ ⟪δ * χ a, δ * e'⟫ = 0 -/ exact hd a ha
  have tl := tail bS fun j hj => tri_zero (bil_inner.l (δ * e')) hd hj
  --> tl : ∀ (F : F1) {d : ℝ}, 0 < d → ∀ (c : ℝ), 2 * c * ⟪F, δ * e'⟫ ≤ d * ⟪δ * e', δ * e'⟫ + c ^ 2 * ((⟪F, F⟫ - ∑ j ∈ range n, ⟪tri CS (fun a => δ * χ a) j, F⟫ ^ 2) / d)
  have eq : ψ - lc n (fun i => y i + d i) χ = e' := by rw [lc_add, hψ']; /-> ⊢ lc n y χ + (lc n d χ + e') - (lc n y χ + lc n d χ) = e' -/ abel
  refine ⟨y, d, ⟪δ * e', δ * e'⟫, real_inner_self_nonneg, by rwa [eq], fun F c t t0 => by rw [eq, inner_mul δ F]; exact tl F t0 c, ?_⟩
  --> ⊢ … + (1 - d1) * ⟪δ * e', δ * e'⟫ ≤ …
  have k2 := kb hG bQ
  --> k2 : ∑ j ∈ range n, ⟪tri CQ (fun a => vQ a • (δ * (δ * χ a))) j, e.1⟫ ^ 2 ≤ TB tk κ e e
  rw [sum_cg fun j hj => by rw [he', inner_add_right, tri_zero (bil_inner.l e') (fun a ha => by rw [real_inner_smul_left, o a ha, mul_zero]) hj, add_zero]] at k2
  --> k2 : ∑ i ∈ range n, ⟪tri CQ (fun a => vQ a • (δ * (δ * χ a))) i, lc n d χ⟫ ^ 2 ≤ TB tk κ e e
  have k3 : _ ≤ s2 * TB tk κ e e + _ := hW _ _ Ge
  --> k3 : ⟪(Ut - Us + δ * δ + (1 + 0) • Dl) * e.1, e.1⟫ ≤ s2 * TB tk κ e e + s1 * ∑ c ∈ range nc, ⟪cv c, e.1⟫ ^ 2
  have k4 := tl (lc n y uy) d10 (-1)
  --> k4 : 2 * -1 * ⟪lc n y uy, δ * e'⟫ ≤ d1 * ⟪δ * e', δ * e'⟫ + (-1) ^ 2 * ((⟪lc n y uy, lc n y uy⟫ - ∑ j ∈ range n, ⟪tri CS (fun a => δ * χ a) j, lc n y uy⟫ ^ 2) / d1)
  rw [← inner_mul δ (lc n y uy), show δ * lc n y uy = Us * lc n y χ by rw [mul_lc, mul_lc]; exact sum_cg fun i hi => by simp only [hu i hi]] at k4
  --> k4 : 2 * -1 * ⟪Us * lc n y χ, e'⟫ ≤ …
  have k5 : ⟪δ * e', δ * e'⟫ ≤ ⟪δ * δ * e.1, e.1⟫ := by
    have : ⟪δ * lc n d χ, δ * e'⟫ = 0 := by rw [mul_lc, lc_inner]; /-> ⊢ ∑ i ∈ range n, d i * ⟪δ * χ i, δ * e'⟫ = 0 -/ exact sum_eq_zero fun i hi => by rw [hd i (mem_range.1 hi), mul_zero]
    rw [mul_assoc, inner_mul δ (δ * e.1), he', mul_add, real_inner_add_add_self, this]
    --> ⊢ ⟪δ * e', δ * e'⟫ ≤ ⟪δ * lc n d χ, δ * lc n d χ⟫ + 2 * 0 + ⟪δ * e', δ * e'⟫
    linarith [real_inner_self_nonneg (x := δ * lc n d χ)]
  have k7 : ⟪Us * ψ, ψ⟫ = ⟪Us * lc n (fun i => y i + d i) χ, lc n (fun i => y i + d i) χ⟫ - ⟪Us * lc n d χ, lc n d χ⟫ +
      2 * ⟪Us * lc n y χ, e'⟫ + ⟪Us * e.1, e.1⟫ := by
    rw [hψ', lc_add, pot_add _ (lc n y χ), pot_add _ (lc n y χ), inner_add_right _ _ e', he']; /-> ⊢ ⟪Us * lc n y χ, lc n y χ⟫ + 2 * (⟪Us * lc n y χ, lc n d χ⟫ + ⟪Us * lc n y χ, e'⟫) + ⟪Us * (lc n d χ + e'), lc n d χ + e'⟫ = ⟪Us * lc n y χ, lc n y χ⟫ + 2 * ⟪Us * lc n y χ, lc n d χ⟫ + ⟪Us * lc n d χ, lc n d χ⟫ - ⟪Us * lc n d χ, lc n d χ⟫ + 2 * ⟪Us * lc n y χ, e'⟫ + ⟪Us * (lc n d χ + e'), lc n d χ + e'⟫ -/ ring
  have k8 := pot_add Ut (lc n y χ) (lc n d χ + e')
  --> k8 : ⟪Ut * (lc n y χ + (lc n d χ + e')), lc n y χ + (lc n d χ + e')⟫ = ⟪Ut * lc n y χ, lc n y χ⟫ + 2 * ⟪Ut * lc n y χ, lc n d χ + e'⟫ + ⟪Ut * (lc n d χ + e'), lc n d χ + e'⟫
  have k9 := hT y d e' o
  --> k9 : 2 * ⟪Ut * lc n y χ, lc n d χ + e'⟫ ≤ ⟪Dl * (lc n d χ + e'), lc n d χ + e'⟫ + TL y d
  rw [← hψ'] at k8
  --> k8 : ⟪Ut * ψ, ψ⟫ = …
  rw [← he'] at k8 k9
  --> k8 : ⟪Ut * ψ, ψ⟫ = ⟪Ut * lc n y χ, lc n y χ⟫ + 2 * ⟪Ut * lc n y χ, e.1⟫ + ⟪Ut * e.1, e.1⟫
  --> k9 : 2 * ⟪Ut * lc n y χ, e.1⟫ ≤ ⟪Dl * e.1, e.1⟫ + TL y d
  rw [add_zero, one_smul, add_mul, add_mul, sub_mul, inner_add_left, inner_add_left, inner_sub_left] at k3
  --> k3 : ⟪Ut * e.1, e.1⟫ - ⟪Us * e.1, e.1⟫ + ⟪δ * δ * e.1, e.1⟫ + ⟪Dl * e.1, e.1⟫ ≤ …
  rw [k1, sub_mul Us, inner_sub_left, k7, k8]
  --> ⊢ … ≤ qf n (fun a b => TT tk κ (χ a) (dχ a) (χ b) (dχ b)) y + TB tk κ e e + (⟪Us * lc n (fun i => y i + d i) χ, lc n (fun i => y i + d i) χ⟫ - ⟪Us * lc n d χ, lc n d χ⟫ + 2 * ⟪Us * lc n y χ, e'⟫ + ⟪Us * e.1, e.1⟫ - (⟪Ut * lc n y χ, lc n y χ⟫ + 2 * ⟪Ut * lc n y χ, e.1⟫ + ⟪Ut * e.1, e.1⟫))
  linarith only [k3, k4, k5, k9, mul_le_mul_of_nonneg_left k2 s0.le, mul_le_mul_of_nonneg_left (kb hG' bC) s10.le, mul_le_mul_of_nonneg_right ss (T0 e)]

end Sol
end

open MeasureTheory Finset
open scoped RealInnerProductSpace
noncomputable section
namespace Sol

section
variable (n : ℕ) (A B K : ℕ → ℕ → ℝ)
theorem tr_add : tr n (fun i j => A i j + B i j) K = tr n A K + tr n B K := by simp only [tr, add_mul, sum_add_distrib]
theorem tr_sub : tr n (fun i j => A i j - B i j) K = tr n A K - tr n B K := by simp only [tr, sub_mul, sum_sub_distrib]
theorem tr_mul (c : ℝ) : tr n (fun i j => c * A i j) K = c * tr n A K := by simp only [tr, mul_assoc, mul_sum]
theorem tr_zero : tr n (fun _ _ => 0) K = 0 := by simp [tr]
theorem tr_comm : tr n A K = tr n K A := by simp only [tr, mul_comm]
theorem tr_diag (y : ℕ → ℝ) : tr n (fun i j => if i = j then y i else 0) K = ∑ i ∈ range n, y i * K i i :=
  sum_congr rfl fun i hi => by simp only [ite_mul, zero_mul, sum_ite_eq, hi, if_true]
theorem tr_sum (m : ℕ) (A : ℕ → ℕ → ℕ → ℝ) : tr n (fun i j => ∑ k ∈ range m, A k i j) K = ∑ k ∈ range m, tr n (A k) K := by
  induction m with
  | zero => simp [tr]
  | succ m ih => simp only [sum_range_succ, tr_add, ih]
theorem tr_T : tr n (fun i j => A j i) K = tr n A fun i j => K j i := sum_comm
end

def Ghh (s : ℕ → ℝ) (M ZZ : ℕ → ℕ → ℝ) (i j : ℕ) : ℝ := (s i * M i j - if i = j then 1 - s i + s i * s i else 0) * ZZ i j
def Gzz (s : ℕ → ℝ) (M HH : ℕ → ℕ → ℝ) (i j : ℕ) : ℝ := (-(s i * M i j) - if i = j then 1 + s i + s i * s i else 0) * HH i j
def Ghz (s : ℕ → ℝ) (M HZ : ℕ → ℕ → ℝ) (i j : ℕ) : ℝ := (s j * M j i - s i * M i j - if i = j then 2 * (s i * s i - 1) else 0) * HZ j i
theorem G_alg (R : RDM) (n : ℕ) (η z : ℕ → F1) (s : ℕ → ℝ) (M Gr : ℕ → ℕ → ℝ)
    (p : Numerics.psd n fun i j => (if i = j then 1 else 0) - (Gr i j + ∑ k ∈ range n, M k i * M k j)) :
    tr (n + n) (blk n (Ghh s M fun i j => ⟪z i, z j⟫) (Ghz s M fun i j => ⟪η i, z j⟫) (fun _ _ => 0) (Gzz s M fun i j => ⟪η i, η j⟫))
      (fun i j => R.ρ (cat n η z i) (cat n η z j)) ≤ -(1 / 2 * tr n Gr fun k l => R.KK (-1) (-1) (η k) (z k) (η l) (z l)) := by
  have a := R.KK_pk.tr (fun _ _ => R.KK_symm ..) p fun k => (-1, η k, z k)
  --> a : 0 ≤ tr n (fun i j => (if i = j then 1 else 0) - (Gr i j + ∑ k ∈ range n, M k i * M k j)) fun i j => R.KK (-1, η i, z i).1 (-1, η j, z j).1 (-1, η i, z i).2.1 (-1, η i, z i).2.2 (-1, η j, z j).2.1 (-1, η j, z j).2.2
  rw [tr_sub, tr_add, tr_diag, tr_sum] at a
  --> a : 0 ≤ ∑ i ∈ range n, 1 * R.KK (-1, η i, z i).1 (-1, η i, z i).1 (-1, η i, z i).2.1 (-1, η i, z i).2.2 (-1, η i, z i).2.1 (-1, η i, z i).2.2 - ((tr n Gr …) + ∑ k ∈ range n, tr n (fun i j => M k i * M k j) fun i j => R.KK (-1, η i, z i).1 (-1, η j, z j).1 (-1, η i, z i).2.1 (-1, η i, z i).2.2 (-1, η j, z j).2.1 (-1, η j, z j).2.2)
  have b (k) (_ : k < n) : -(2 * ∑ j ∈ range n, s k * M k j * R.KK 1 (-1) (η k) (z k) (η j) (z j)) ≤
      s k * s k * R.KK 1 1 (η k) (z k) (η k) (z k) + tr n (fun i j => M k i * M k j) fun i j => R.KK (-1) (-1) (η i) (z i) (η j) (z j) := by
    have := R.KK_pk ℕ (range (n + 1)) (fun | 0 => (1, η k, z k) | j + 1 => (-1, η j, z j)) (fun | 0 => s k | j + 1 => M k j)
    --> this : 0 ≤ ∑ i ∈ range (n + 1), ∑ j ∈ range (n + 1), (match i with | 0 => s k | j.succ => M k j) * (fun a b => R.KK a.1 b.1 a.2.1 a.2.2 b.2.1 b.2.2) (match i with | 0 => (1, η k, z k) | j.succ => (-1, η j, z j)) (match j with | 0 => (1, η k, z k) | j.succ => (-1, η j, z j)) * match j with | 0 => s k | j.succ => M k j
    simp only [sum_range_succ', sum_add_distrib, R.KK_symm _ _ _ _ (-1) 1, mul_right_comm _ (R.KK _ _ _ _ _ _), mul_comm (M _ _) (s k)] at this
    --> this : 0 ≤ ∑ x ∈ range n, ∑ x_1 ∈ range n, M k x * M k x_1 * R.KK (-1) (-1) (η x) (z x) (η x_1) (z x_1) + ∑ x ∈ range n, s k * M k x * R.KK 1 (-1) (η k) (z k) (η x) (z x) + (∑ x ∈ range n, s k * M k x * R.KK 1 (-1) (η k) (z k) (η x) (z x) + s k * s k * R.KK 1 1 (η k) (z k) (η k) (z k))
    rw [tr]; /-> ⊢ … ≤ … + ∑ i ∈ range n, ∑ j ∈ range n, M k i * M k j * … -/ linarith
  have b' := sum_le b
  --> b' : ∑ i ∈ range n, -(2 * ∑ j ∈ range n, s i * M i j * R.KK 1 (-1) (η i) (z i) (η j) (z j)) ≤ ∑ i ∈ range n, (s i * s i * R.KK 1 1 (η i) (z i) (η i) (z i) + tr n (fun i_1 j => M i i_1 * M i j) fun i j => R.KK (-1) (-1) (η i) (z i) (η j) (z j))
  have c := sum_le (n := n) fun k _ => R.mode (η k) (z k) (s k)
  --> c : ∑ i ∈ range n, (R.KK (-1) (-1) (η i) (z i) (η i) (z i) + s i * s i * R.KK 1 1 (η i) (z i) (η i) (z i)) ≤ ∑ i ∈ range n, 2 * ((1 + s i + s i * s i) * ⟪η i, η i⟫ * R.ρ (z i) (z i) + (1 - s i + s i * s i) * ⟪z i, z i⟫ * R.ρ (η i) (η i) + 2 * (s i * s i - 1) * ⟪η i, z i⟫ * R.ρ (η i) (z i))
  have d : ∑ k ∈ range n, ∑ j ∈ range n, s k * M k j * R.KK 1 (-1) (η k) (z k) (η j) (z j) = ∑ k ∈ range n, ∑ j ∈ range n,
      (s k * M k j * ⟪η k, η j⟫ * R.ρ (z k) (z j) + s k * M k j * ⟪η j, z k⟫ * R.ρ (η k) (z j) - s k * M k j * ⟪η k, z j⟫ * R.ρ (η j) (z k) - s k * M k j * ⟪z k, z j⟫ * R.ρ (η k) (η j)) :=
    sum_cg fun k _ => sum_cg fun j _ => by
      --> k : ℕ;  x✝¹ : k < n;  j : ℕ;  x✝ : j < n
      --> ⊢ s k * M k j * R.KK 1 (-1) (η k) (z k) (η j) (z j) = s k * M k j * ⟪η k, η j⟫ * R.ρ (z k) (z j) + s k * M k j * ⟪η j, z k⟫ * R.ρ (η k) (z j) - s k * M k j * ⟪η k, z j⟫ * R.ρ (η j) (z k) - s k * M k j * ⟪z k, z j⟫ * R.ρ (η k) (η j)
      simp only [RDM.KK, RDM.EE, R.Γh (z k), R.ρs (z k) (η j), real_inner_comm (η j) (z k)]; /-> ⊢ s k * M k j * (R.Γ (η k) (z j) (z k) (η j) + ⟪η k, η j⟫ * R.ρ (z k) (z j) + 1 * (R.Γ (η k) (η j) (z k) (z j) + ⟪η j, z k⟫ * R.ρ (η k) (z j)) + -1 * (R.Γ (η k) (η j) (z k) (z j) + ⟪η k, z j⟫ * R.ρ (η j) (z k)) + 1 * -1 * (R.Γ (η k) (z j) (z k) (η j) + ⟪z k, z j⟫ * R.ρ (η k) (η j))) = … -/ ring
  rw [tr_blk, tr_zero]
  --> ⊢ (((tr n (Ghh s M fun i j => ⟪z i, z j⟫) fun i j => R.ρ (η i) (η j)) + tr n (Ghz s M fun i j => ⟪η i, z j⟫) fun i j => R.ρ (η i) (z j)) + 0 + tr n (Gzz s M fun i j => ⟪η i, η j⟫) fun i j => R.ρ (z i) (z j)) ≤ …
  simp only [sum_add_distrib, sum_sub_distrib, sum_neg_distrib, ← mul_sum, one_mul] at a b' c d
  --> a : 0 ≤ ∑ x ∈ range n, R.KK (-1) (-1) (η x) (z x) (η x) (z x) - ((tr n Gr fun i j => R.KK (-1) (-1) (η i) (z i) (η j) (z j)) + ∑ x ∈ range n, tr n (fun i j => M x i * M x j) fun i j => R.KK (-1) (-1) (η i) (z i) (η j) (z j))
  --> b' : -(2 * ∑ i ∈ range n, …) ≤ ∑ x ∈ range n, s x * s x * R.KK 1 1 (η x) (z x) (η x) (z x) + ∑ x ∈ range n, tr n (fun i j => M x i * M x j) …
  --> c : ∑ x ∈ range n, R.KK (-1) (-1) (η x) (z x) (η x) (z x) + ∑ x ∈ range n, s x * s x * R.KK 1 1 (η x) (z x) (η x) (z x) ≤ 2 * (∑ x ∈ range n, (1 + s x + s x * s x) * ⟪η x, η x⟫ * R.ρ (z x) (z x) + ∑ x ∈ range n, (1 - s x + s x * s x) * ⟪z x, z x⟫ * R.ρ (η x) (η x) + ∑ x ∈ range n, 2 * (s x * s x - 1) * ⟪η x, z x⟫ * R.ρ (η x) (z x))
  --> d : … = ∑ x ∈ range n, ∑ x_1 ∈ range n, s x * M x x_1 * ⟪η x, η x_1⟫ * R.ρ (z x) (z x_1) + ∑ x ∈ range n, ∑ x_1 ∈ range n, s x * M x x_1 * ⟪η x_1, z x⟫ * R.ρ (η x) (z x_1) - ∑ x ∈ range n, ∑ x_1 ∈ range n, s x * M x x_1 * ⟪η x, z x_1⟫ * R.ρ (η x_1) (z x) - ∑ x ∈ range n, ∑ x_1 ∈ range n, s x * M x x_1 * ⟪z x, z x_1⟫ * R.ρ (η x) (η x_1)
  have dg (A O K : ℕ → ℕ → ℝ) (y : ℕ → ℝ) : tr n (fun i j => (A i j - if i = j then y i else 0) * O i j) K =
      ∑ i ∈ range n, ∑ j ∈ range n, A i j * O i j * K i j - ∑ i ∈ range n, y i * O i i * K i i := by
    rw [← sum_sub_distrib]; /-> ⊢ … = ∑ x ∈ range n, (∑ j ∈ range n, A x j * O x j * K x j - y x * O x x * K x x) -/ exact sum_congr rfl fun i hi => by simp only [sub_mul, sum_sub_distrib, ite_mul, zero_mul, sum_ite_eq, hi, if_true]
  unfold Ghh Ghz Gzz
  rw [dg, dg, dg]
  simp only [sub_mul, neg_mul, sum_sub_distrib, sum_neg_distrib]
  rw [sum_comm (f := fun i j => s j * M j i * ⟪η j, z i⟫ * R.ρ (η i) (z j))]
  linarith

namespace RDM
variable (R : RDM)
def Tt (η ζ z w : F1) : ℝ := R.Γ z w η ζ - 2 * ⟪w, ζ⟫ * R.ρ z η + ⟪w, η⟫ * R.ρ z ζ
theorem half {c : ℝ} {η ζ : F1} (h : c = 1 ∨ c = 1 / 2 ∧ η = ζ) (z w : F1) :
    0 ≤ c * ⟪η, η⟫ * R.ρ z z + c * ⟪ζ, ζ⟫ * (2 * ⟪w, w⟫ - R.ρ w w) + R.Tt η ζ z w := by
  rcases h with rfl | ⟨rfl, rfl⟩
  --> ⊢ 0 ≤ 1 * ⟪η, η⟫ * R.ρ z z + 1 * ⟪ζ, ζ⟫ * (2 * ⟪w, w⟫ - R.ρ w w) + R.Tt η ζ z w
  · simpa only [one_mul, Tt] using R.half2 z w η ζ
  --> ⊢ 0 ≤ 1 / 2 * ⟪η, η⟫ * R.ρ z z + 1 / 2 * ⟪η, η⟫ * (2 * ⟪w, w⟫ - R.ρ w w) + R.Tt η η z w
  have g := R.G.two (η, z) (w, η) 1 1
  have t := R.T.two (η, z) (w, η) 1 (-1)
  have p := R.P.two (η, z) (z, η) 1 (-1)
  --> p : 0 ≤ 1 * 1 * R.Γ (η, z).1 (η, z).2 (η, z).1 (η, z).2 + 1 * -1 * (R.Γ (η, z).1 (η, z).2 (z, η).1 (z, η).2 + R.Γ (z, η).1 (z, η).2 (η, z).1 (η, z).2) + -1 * -1 * R.Γ (z, η).1 (z, η).2 (z, η).1 (z, η).2
  have q := R.Q.two (η, w) (w, η) 1 (-1)
  have s := sq_nonneg (R.ρ z η + R.ρ w η - 2 * ⟪w, η⟫)
  --> s : 0 ≤ (R.ρ z η + R.ρ w η - 2 * ⟪w, η⟫) ^ 2
  have e : R.Γ η η w z = R.Γ z w η η := by rw [R.Γs, R.Γh]
  simp only [e, R.Γh η η z w, R.Γs η z, R.Γs η w, R.ρs η z, R.ρs η w, real_inner_comm w η] at g t p q
  --> g : 0 ≤ 1 * 1 * (R.Γ z η η z + ⟪η, η⟫ * R.ρ z z - R.ρ z η * R.ρ z η) + 1 * 1 * (R.Γ z w η η + ⟪w, η⟫ * R.ρ z η - R.ρ z η * R.ρ w η + (R.Γ z w η η + ⟪w, η⟫ * R.ρ z η - R.ρ w η * R.ρ z η)) + 1 * 1 * (R.Γ w η η w + ⟪w, w⟫ * R.ρ η η - R.ρ w η * R.ρ w η)
  --> t : 0 ≤ 1 * 1 * (3 * ⟪η, η⟫ * R.ρ z z - 2 * R.Γ z η z η - R.Γ z η η z) + 1 * -1 * (3 * ⟪w, η⟫ * R.ρ z η - 2 * R.Γ z w η η - R.Γ z w η η + (3 * ⟪w, η⟫ * R.ρ z η - 2 * R.Γ z w η η - R.Γ z w η η)) + -1 * -1 * (3 * ⟪w, w⟫ * R.ρ η η - 2 * R.Γ w η w η - R.Γ w η η w)
  --> p : 0 ≤ 1 * 1 * R.Γ z η z η + 1 * -1 * (R.Γ z η η z + R.Γ z η η z) + -1 * -1 * R.Γ z η z η
  rw [Tt]; /-> ⊢ 0 ≤ … + (R.Γ z w η η - 2 * ⟪w, η⟫ * R.ρ z η + ⟪w, η⟫ * R.ρ z η) -/ linarith

theorem half_mat {c : ℝ} {η ζ : F1} (h : c = 1 ∨ c = 1 / 2 ∧ η = ζ) {L : ℕ} {A B F : ℕ → ℕ → ℝ}
    (p : Numerics.psd (L + L) (blk L A F (fun i j => F j i) B)) (z w : ℕ → F1) :
    0 ≤ c * ⟪η, η⟫ * tr L A (fun i j => R.ρ (z i) (z j)) + c * ⟪ζ, ζ⟫ * (2 * tr L B (fun i j => ⟪w i, w j⟫) - tr L B fun i j => R.ρ (w i) (w j)) +
      tr L F fun i j => R.Tt η ζ (z i) (w j) := by
  let K (a b : F1 × F1) := c * ⟪η, η⟫ * R.ρ a.1 b.1 + c * ⟪ζ, ζ⟫ * (2 * ⟪a.2, b.2⟫ - R.ρ a.2 b.2) + 1 / 2 * R.Tt η ζ a.1 b.2 + 1 / 2 * R.Tt η ζ b.1 a.2
  have sy (a b) : K a b = K b a := by simp only [K, R.ρs a.1, R.ρs a.2, real_inner_comm a.2]; /-> ⊢ c * ⟪η, η⟫ * R.ρ b.1 a.1 + c * ⟪ζ, ζ⟫ * (2 * ⟪a.2, b.2⟫ - R.ρ b.2 a.2) + 1 / 2 * R.Tt η ζ a.1 b.2 + 1 / 2 * R.Tt η ζ b.1 a.2 = c * ⟪η, η⟫ * R.ρ b.1 a.1 + c * ⟪ζ, ζ⟫ * (2 * ⟪a.2, b.2⟫ - R.ρ b.2 a.2) + 1 / 2 * R.Tt η ζ b.1 a.2 + 1 / 2 * R.Tt η ζ a.1 b.2 -/ ring
  have l (b) : IsLinearMap ℝ fun a => K a b := by
    constructor <;> intros <;> simp only [K, Tt, Prod.fst_add, Prod.snd_add, Prod.smul_fst, Prod.smul_snd, inner_add_left, real_inner_smul_left,
      ρa1, ρm1, Γa1, Γm1, Γa2, Γm2, smul_eq_mul] <;> ring
  have K0 (v) : 0 ≤ K v v := by simp only [K]; /-> ⊢ 0 ≤ c * ⟪η, η⟫ * R.ρ v.1 v.1 + c * ⟪ζ, ζ⟫ * (2 * ⟪v.2, v.2⟫ - R.ρ v.2 v.2) + 1 / 2 * R.Tt η ζ v.1 v.2 + 1 / 2 * R.Tt η ζ v.1 v.2 -/ linarith [R.half h v.1 v.2]
  have bl : Bil K := ⟨l, fun a => by simpa only [sy _ a] using l a⟩
  have := tr_nonneg (B := fun i j => K (cat L (fun i => (z i, 0)) (fun i => (0, w i)) i) (cat L (fun i => (z i, 0)) (fun i => (0, w i)) j)) p
    (fun x => by rw [← bl.lc]; exact K0 _) fun _ _ => sy _ _
  --> this : 0 ≤ tr (L + L) (blk L A F (fun i j => F j i) B) fun i j => K (cat L (fun i => (z i, 0)) (fun i => (0, w i)) i) (cat L (fun i => (z i, 0)) (fun i => (0, w i)) j)
  rw [tr_blk, tr_T L F] at this
  --> this : 0 ≤ (((tr L A fun i j => K (z i, 0) (z j, 0)) + tr L F fun i j => K (z i, 0) (0, w j)) + tr L F fun i j => K (0, w j) (z i, 0)) + tr L B fun i j => K (0, w i) (0, w j)
  simp only [K, show ∀ w, R.Tt η ζ 0 w = 0 by simp [Tt, (R.Γl ..).map_zero, (R.ρl _).map_zero],
    show ∀ z, R.Tt η ζ z 0 = 0 from fun z => by simp [Tt, ((R.bilΓ η ζ).r z).map_zero], (R.ρl _).map_zero, (R.bil.r _).map_zero,
    inner_zero_left, inner_zero_right, mul_zero, sub_zero, add_zero, zero_add] at this
  --> this : 0 ≤ (((tr L A fun i j => c * ⟪η, η⟫ * R.ρ (z i) (z j)) + tr L F fun i j => 1 / 2 * R.Tt η ζ (z i) (w j)) + tr L F fun i j => 1 / 2 * R.Tt η ζ (z i) (w j)) + tr L B fun i j => c * ⟪ζ, ζ⟫ * (2 * ⟪w i, w j⟫ - R.ρ (w i) (w j))
  rw [tr_comm L A, tr_comm L B, tr_comm L F] at this
  --> this : 0 ≤ tr L (fun i j => c * ⟪η, η⟫ * R.ρ (z i) (z j)) A + tr L (fun i j => 1 / 2 * R.Tt η ζ (z i) (w j)) F + tr L (fun i j => 1 / 2 * R.Tt η ζ (z i) (w j)) F + tr L (fun i j => …) B
  simp only [tr_mul, tr_sub] at this
  --> this : 0 ≤ c * ⟪η, η⟫ * tr L (fun i j => R.ρ (z i) (z j)) A + 1 / 2 * tr L (fun i j => R.Tt η ζ (z i) (w j)) F + 1 / 2 * tr L (fun i j => R.Tt η ζ (z i) (w j)) F + c * ⟪ζ, ζ⟫ * (2 * tr L (fun i j => ⟪w i, w j⟫) B - tr L (fun i j => R.ρ (w i) (w j)) B)
  simp only [tr_comm L A, tr_comm L B, tr_comm L F]; /-> ⊢ 0 ≤ c * ⟪η, η⟫ * tr L (fun i j => R.ρ (z i) (z j)) A + c * ⟪ζ, ζ⟫ * (2 * tr L (fun i j => ⟪w i, w j⟫) B - tr L (fun i j => R.ρ (w i) (w j)) B) + tr L (fun i j => R.Tt η ζ (z i) (w j)) F -/ linarith
end RDM

def S4 (M : ℕ) (f : ℕ → ℕ → ℕ → ℕ → ℝ) : ℝ := ∑ i ∈ range M, ∑ j ∈ range M, ∑ k ∈ range M, ∑ l ∈ range M, f i j k l
section
variable {M : ℕ} (f g : ℕ → ℕ → ℕ → ℕ → ℝ)
theorem S4_a : S4 M f = S4 M fun i j k l => f j i k l := sum_comm
theorem S4_b : S4 M f = S4 M fun i j k l => f i k j l := sum_cg fun _ _ => sum_comm
theorem S4_c : S4 M f = S4 M fun i j k l => f i j l k := sum_cg fun _ _ => sum_cg fun _ _ => sum_comm
theorem S4_add : (S4 M fun i j k l => f i j k l + g i j k l) = S4 M f + S4 M g := by simp only [S4, sum_add_distrib]
theorem S4_sub : (S4 M fun i j k l => f i j k l - g i j k l) = S4 M f - S4 M g := by simp only [S4, sum_sub_distrib]
theorem S4_mul (c : ℝ) : (S4 M fun i j k l => c * f i j k l) = c * S4 M f := by simp only [S4, mul_sum]
variable {f g} in
theorem S4_cg (h : ∀ i j k l, f i j k l = g i j k l) : S4 M f = S4 M g := by simp only [S4, h]
theorem S4_sum (m : ℕ) (A : ℕ → ℕ → ℕ → ℕ → ℕ → ℝ) : (S4 M fun i j k l => ∑ a ∈ range m, A a i j k l) = ∑ a ∈ range m, S4 M (A a) := by
  induction m with
  | zero => simp [S4]
  | succ m ih => simp only [sum_range_succ, S4_add, ih]
end
theorem sum_flat (a b : ℕ) (f : ℕ → ℕ → ℝ) : ∑ I ∈ range (a * b), f (I / b) (I % b) = ∑ i ∈ range a, ∑ j ∈ range b, f i j := by
  induction a with
  | zero => simp
  | succ a ih => rw [add_mul, one_mul, sum_range_add, ih, sum_range_succ]; exact congrArg _ (sum_cg fun j hj => by rw [fl_div hj, fl_mod hj])
def psd4 (M : ℕ) (q : ℕ → ℕ → ℕ → ℕ → ℝ) : Prop := Numerics.psd (M * M) fun I J => q (I / M) (I % M) (J / M) (J % M)
theorem PK.four {K : F1 × F1 → F1 × F1 → ℝ} (h : PK K) (s : ∀ a b, K a b = K b a) {M q} (p : psd4 M q) (φ : ℕ → F1) :
    0 ≤ S4 M fun i j k l => q i j k l * K (φ i, φ j) (φ k, φ l) := by
  refine (h.tr s p fun I => (φ (I / M), φ (I % M))).trans_eq ?_
  --> ⊢ (Sol.tr (M * M) (fun I J => q (I / M) (I % M) (J / M) (J % M)) fun i j => K (φ (i / M), φ (i % M)) (φ (j / M), φ (j % M))) = …
  rw [S4, ← sum_flat]; /-> ⊢ … = ∑ I ∈ range (M * M), ∑ k ∈ range M, ∑ l ∈ range M, q (I / M) (I % M) k l * K (φ (I / M), φ (I % M)) (φ k, φ l) -/ exact sum_cg fun _ _ => by rw [← sum_flat]

def P0 (W q g t : ℕ → ℕ → ℕ → ℕ → ℝ) (i j k l : ℕ) : ℝ := W i j k l - q i j k l - g k i j l + 2 * t l i j k + t k i j l
def Fa (M : ℕ) (q g t : ℕ → ℕ → ℕ → ℕ → ℝ) (O r : ℕ → ℕ → ℝ) (x y : ℕ) : ℝ := ∑ u ∈ range M, ∑ v ∈ range M,
  (O u v * (2 * q u x v y + 2 * q x u y v - q u x y v - q x u v y - g u x v y - 3 * t u x v y) + r u v * (g x y u v + g u v x y))
def Ca (M : ℕ) (q g : ℕ → ℕ → ℕ → ℕ → ℝ) (O r : ℕ → ℕ → ℝ) : ℝ :=
  S4 M fun i j k l => q i j k l * (2 * O i l * O j k - 4 * O i k * O j l) - g i j k l * (r i j * r k l)

theorem active (R : RDM) {M : ℕ} {W q g t} (r : ℕ → ℕ → ℝ) (φ : ℕ → F1) (pq : psd4 M q) (pg : psd4 M g) (pt : psd4 M t)
    (pp : psd4 M fun i j k l => P0 W q g t i j k l + P0 W q g t j i l k) :
    Ca M q g (fun i j => ⟪φ i, φ j⟫) r + tr M (Fa M q g t (fun i j => ⟪φ i, φ j⟫) r) (fun i j => R.ρ (φ i) (φ j)) ≤
      S4 M fun i j k l => W i j k l * R.Γ (φ i) (φ j) (φ k) (φ l) := by
  have hp := R.P.four (fun _ _ => R.Γh ..) pp φ
  --> hp : 0 ≤ S4 M fun i j k l => (P0 W q g t i j k l + P0 W q g t j i l k) * R.Γ (φ i, φ j).1 (φ i, φ j).2 (φ k, φ l).1 (φ k, φ l).2
  have hq := R.Q.four (fun a b => by simp only [R.Γh a.1, R.ρs a.1, R.ρs a.2, real_inner_comm a.1, real_inner_comm a.2]; ring) pq φ
  have hg := R.G.four (fun a b => by rw [R.Γs, R.Γh, R.ρs a.2, real_inner_comm]; ring) pg φ
  --> hg : 0 ≤ S4 M fun i j k l => g i j k l * (R.Γ (φ i, φ j).2 (φ k, φ l).1 (φ i, φ j).1 (φ k, φ l).2 + ⟪(φ i, φ j).1, (φ k, φ l).1⟫ * R.ρ (φ i, φ j).2 (φ k, φ l).2 - R.ρ (φ i, φ j).1 (φ i, φ j).2 * R.ρ (φ k, φ l).1 (φ k, φ l).2)
  have ht := R.T.four (fun a b => by rw [R.Γh, R.Γs a.2, R.Γh b.1, R.ρs a.2, real_inner_comm]) pt φ
  --> ht : 0 ≤ S4 M fun i j k l => t i j k l * (3 * ⟪(φ i, φ j).1, (φ k, φ l).1⟫ * R.ρ (φ i, φ j).2 (φ k, φ l).2 - 2 * R.Γ (φ i, φ j).2 (φ k, φ l).1 (φ k, φ l).2 (φ i, φ j).1 - R.Γ (φ i, φ j).2 (φ k, φ l).1 (φ i, φ j).1 (φ k, φ l).2)
  have hm : 0 ≤ S4 M fun i j k l => (R.ρ (φ i) (φ j) - r i j) * g i j k l * (R.ρ (φ k) (φ l) - r k l) := by
    refine (pg fun I => R.ρ (φ (I / M)) (φ (I % M)) - r (I / M) (I % M)).trans_eq ?_
    --> ⊢ ∑ i ∈ range (M * M), ∑ j ∈ range (M * M), (R.ρ (φ (i / M)) (φ (i % M)) - r (i / M) (i % M)) * (fun I J => g (I / M) (I % M) (J / M) (J % M)) i j * (R.ρ (φ (j / M)) (φ (j % M)) - r (j / M) (j % M)) = …
    rw [S4, ← sum_flat M M]; /-> ⊢ … = ∑ I ∈ range (M * M), ∑ k ∈ range M, ∑ l ∈ range M, (R.ρ (φ (I / M)) (φ (I % M)) - r (I / M) (I % M)) * g (I / M) (I % M) k l * (R.ρ (φ k) (φ l) - r k l) -/ exact sum_cg fun _ _ => by rw [← sum_flat]
  obtain ⟨Γ, hΓ⟩ : ∃ Γ : ℕ → ℕ → ℕ → ℕ → ℝ, ∀ i j k l, R.Γ (φ i) (φ j) (φ k) (φ l) = Γ i j k l := ⟨_, fun _ _ _ _ => rfl⟩
  obtain ⟨ρ, hρ⟩ : ∃ ρ : ℕ → ℕ → ℝ, ∀ i j, R.ρ (φ i) (φ j) = ρ i j := ⟨_, fun _ _ => rfl⟩
  obtain ⟨O, hO⟩ : ∃ O : ℕ → ℕ → ℝ, ∀ i j, ⟪φ i, φ j⟫ = O i j := ⟨_, fun _ _ => rfl⟩
  simp only [hΓ, hρ, hO] at hp hq hg ht hm ⊢
  --> hp : 0 ≤ S4 M fun i j k l => (P0 W q g t i j k l + P0 W q g t j i l k) * Γ i j k l
  --> hq : 0 ≤ S4 M fun i j k l => q i j k l * (Γ i j k l - 2 * O i k * ρ j l - 2 * O j l * ρ i k + O i l * ρ j k + O j k * ρ i l + 4 * O i k * O j l - 2 * O i l * O j k)
  --> hg : 0 ≤ S4 M fun i j k l => g i j k l * (Γ j k i l + O i k * ρ j l - ρ i j * ρ k l)
  --> ht : 0 ≤ S4 M fun i j k l => t i j k l * (3 * O i k * ρ j l - 2 * Γ j k l i - Γ j k i l)
  --> hm : 0 ≤ S4 M fun i j k l => (ρ i j - r i j) * g i j k l * (ρ k l - r k l)
  --> ⊢ (Ca M q g (fun i j => O i j) r + tr M (Fa M q g t (fun i j => O i j) r) fun i j => ρ i j) ≤ S4 M fun i j k l => W i j k l * Γ i j k l
  have e0 : tr M (Fa M q g t O r) ρ = S4 M fun x y u v =>
    (O u v * (2 * q u x v y + 2 * q x u y v - q u x y v - q x u v y - g u x v y - 3 * t u x v y) + r u v * (g x y u v + g u v x y)) * ρ x y := by
    simp only [tr, Fa, S4, sum_mul]
  have e1 : (S4 M fun i j k l => P0 W q g t j i l k * Γ i j k l) = S4 M fun i j k l => P0 W q g t i j k l * Γ i j k l :=
    ((S4_a _).trans (S4_c _)).trans (S4_cg fun i j k l => by rw [← hΓ, R.Γs, hΓ])
  have e2 := (S4_b (M := M) fun i j k l => (g i j k l - t i j k l) * Γ j k i l).symm
  --> e2 : (S4 M fun i j k l => (g i k j l - t i k j l) * Γ k j i l) = S4 M fun i j k l => (g i j k l - t i j k l) * Γ j k i l
  have e2 := (S4_a (M := M) fun i j k l => (g i j k l - t i j k l) * Γ j k i l).trans (S4_b _)
  --> e2 : (S4 M …) = S4 M fun i j k l => (g k i j l - t k i j l) * Γ i j k l
  have e3 := ((S4_a (M := M) fun i j k l => t i j k l * Γ j k l i).trans (S4_b _)).trans (S4_c _)
  --> e3 : (S4 M fun i j k l => t i j k l * Γ j k l i) = S4 M fun i j k l => t l i j k * Γ i j k l
  have e4 := ((S4_a (M := M) fun i j k l => (2 * q i j k l - g i j k l - 3 * t i j k l) * O i k * ρ j l).trans (S4_c _)).trans (S4_b _)
  --> e4 : (S4 M fun i j k l => (2 * q i j k l - g i j k l - 3 * t i j k l) * O i k * ρ j l) = S4 M fun i j k l => (2 * q k i l j - g k i l j - 3 * t k i l j) * O k l * ρ i j
  have e5 := S4_b (M := M) fun i j k l => q i j k l * O j l * ρ i k
  --> e5 : (S4 M fun i j k l => q i j k l * O j l * ρ i k) = S4 M fun i j k l => q i k j l * O k l * ρ i j
  have e6 := (S4_a (M := M) fun i j k l => q i j k l * O i l * ρ j k).trans (S4_b _)
  --> e6 : (S4 M fun i j k l => q i j k l * O i l * ρ j k) = S4 M fun i j k l => q k i j l * O k l * ρ i j
  have e7 := (S4_c (M := M) fun i j k l => q i j k l * O j k * ρ i l).trans (S4_b _)
  --> e7 : (S4 M fun i j k l => q i j k l * O j k * ρ i l) = S4 M fun i j k l => q i k l j * O k l * ρ i j
  have e8 := (((S4_b (M := M) fun i j k l => g i j k l * r i j * ρ k l).trans (S4_a _)).trans (S4_c _)).trans (S4_b _)
  --> e8 : (S4 M fun i j k l => g i j k l * r i j * ρ k l) = S4 M fun i j k l => g k l i j * r k l * ρ i j
  rw [← sub_eq_zero] at e1 e2 e3 e4 e5 e6 e7 e8
  --> e1 : ((S4 M fun i j k l => P0 W q g t j i l k * Γ i j k l) - S4 M fun i j k l => P0 W q g t i j k l * Γ i j k l) = 0
  --> e2 : ((S4 M fun i j k l => (g i j k l - t i j k l) * Γ j k i l) - S4 M fun i j k l => (g k i j l - t k i j l) * Γ i j k l) = 0
  --> e3 : ((S4 M fun i j k l => t i j k l * Γ j k l i) - S4 M fun i j k l => t l i j k * Γ i j k l) = 0
  --> e4 : ((S4 M fun i j k l => (2 * q i j k l - g i j k l - 3 * t i j k l) * O i k * ρ j l) - S4 M fun i j k l => (2 * q k i l j - g k i l j - 3 * t k i l j) * O k l * ρ i j) = 0
  --> e5 : ((S4 M fun i j k l => q i j k l * O j l * ρ i k) - S4 M fun i j k l => q i k j l * O k l * ρ i j) = 0
  --> e6 : ((S4 M fun i j k l => q i j k l * O i l * ρ j k) - S4 M fun i j k l => q k i j l * O k l * ρ i j) = 0
  --> e7 : ((S4 M fun i j k l => q i j k l * O j k * ρ i l) - S4 M fun i j k l => q i k l j * O k l * ρ i j) = 0
  --> e8 : ((S4 M fun i j k l => g i j k l * r i j * ρ k l) - S4 M fun i j k l => g k l i j * r k l * ρ i j) = 0
  have sc {x : ℝ} (h : x = 0) (c : ℝ) : 0 ≤ c * x := by simp [h]
  have := add_nonneg (add_nonneg (add_nonneg (add_nonneg (mul_nonneg (show (0 : ℝ) ≤ 1 / 2 by norm_num) hp) hq) (add_nonneg hg ht)) hm)
    (add_nonneg (add_nonneg (add_nonneg (sc e1 (-1 / 2)) (sc e2 (-1))) (add_nonneg (sc e3 2) (sc e4 1))) (add_nonneg (add_nonneg (sc e5 2) (sc e6 (-1))) (add_nonneg (sc e7 (-1)) (sc e8 1))))
  refine sub_nonneg.1 (this.trans_eq ?_)
  rw [e0, Ca]; simp only [← S4_mul, ← S4_sub, ← S4_add]
  exact S4_cg fun i j k l => by simp only [P0]; /-> i j k l : ℕ  ⊢ (long) -/ ring

theorem Γ_lc (R : RDM) (M : ℕ) (φ : ℕ → F1) (a b c d : ℕ → ℝ) :
    R.Γ (lc M a φ) (lc M b φ) (lc M c φ) (lc M d φ) = S4 M fun i j k l => a i * b j * (c k * d l) * R.Γ (φ i) (φ j) (φ k) (φ l) := by
  rw [(R.bilΓ _ _).lc]; refine sum_cg fun i _ => sum_cg fun j _ => ?_
  --> i : ℕ;  x✝¹ : i < M;  j : ℕ;  x✝ : j < M
  --> ⊢ a i * R.Γ (φ i) (φ j) (lc M c φ) (lc M d φ) * b j = ∑ k ∈ range M, ∑ l ∈ range M, (fun i j k l => …) i j k l
  rw [R.Γh, (R.bilΓ _ _).lc]; simp only [mul_sum, sum_mul]
  --> ⊢ ∑ x ∈ range M, ∑ i_1 ∈ range M, a i * (c x * R.Γ (φ x) (φ i_1) (φ i) (φ j) * d i_1) * b j = ∑ x ∈ range M, ∑ x_1 ∈ range M, a i * b j * (c x * d x_1) * R.Γ (φ i) (φ j) (φ x) (φ x_1)
  exact sum_cg fun k _ => sum_cg fun l _ => by rw [R.Γh]; /-> k : ℕ;  x✝¹ : k < M;  l : ℕ;  x✝ : l < M  ⊢ a i * (c k * R.Γ (φ i) (φ j) (φ k) (φ l) * d l) * b j = a i * b j * (c k * d l) * R.Γ (φ i) (φ j) (φ k) (φ l) -/ ring

def Wa (nG L : ℕ) (F : ℕ → ℕ → ℕ → ℝ) (c e1 e2 N : ℕ → ℕ → ℝ) (i j k l : ℕ) : ℝ := ∑ A ∈ range nG,
  ((∑ p ∈ range L, (∑ q ∈ range L, F A p q * c q j) * c p i) - 1 / 2 * ∑ B ∈ range nG, N B A * (e1 B i * e2 B j)) * (e1 A k * e2 A l)
def Ya (nG L : ℕ) (F : ℕ → ℕ → ℕ → ℝ) (w1 w2 e1 e2 : ℕ → ℕ → ℝ) (p i : ℕ) : ℝ := ∑ A ∈ range nG, ∑ q ∈ range L,
  (F A p q * (2 * w2 A q * e1 A i - w1 A q * e2 A i) + F A q p * (2 * w1 A q * e2 A i - w2 A q * e1 A i))

theorem Z_alg (R : RDM) {L M nG : ℕ} {g z w φ : ℕ → F1} {c e1 e2 N r : ℕ → ℕ → ℝ} {F A1 B1 A2 B2 : ℕ → ℕ → ℕ → ℝ} {ca : ℕ → ℝ} {q gg t}
    (hz : ∀ p < L, z p = g p - lc M (c p) φ) (hw : ∀ p < L, w p = (1 / 2 : ℝ) • (g p + lc M (c p) φ))
    (hc : ∀ A < nG, ca A = 1 ∨ ca A = 1 / 2 ∧ ∀ i < M, e1 A i = e2 A i)
    (ps : ∀ A < nG, Numerics.psd (L + L) (blk L (A1 A) (F A) (fun i j => F A j i) (B1 A)) ∧ Numerics.psd (L + L) (blk L (A2 A) (fun i j => F A j i) (F A) (B2 A)))
    (pq : psd4 M q) (pg : psd4 M gg) (pt : psd4 M t)
    (pp : psd4 M fun i j k l => P0 (Wa nG L F c e1 e2 N) q gg t i j k l + P0 (Wa nG L F c e1 e2 N) q gg t j i l k)
    {n1 n2 : ℕ → ℝ} {w1 w2 O Ow : ℕ → ℕ → ℝ} (h1 : ∀ A, n1 A = ⟪lc M (e1 A) φ, lc M (e1 A) φ⟫) (h2 : ∀ A, n2 A = ⟪lc M (e2 A) φ, lc M (e2 A) φ⟫)
    (k1 : ∀ A q, w1 A q = ⟪w q, lc M (e1 A) φ⟫) (k2 : ∀ A q, w2 A q = ⟪w q, lc M (e2 A) φ⟫) (hO : ∀ i j, O i j = ⟪φ i, φ j⟫) (hOw : ∀ i j, Ow i j = ⟪w i, w j⟫) :
    Ca M q gg O r - 2 * tr L (fun i j => ∑ A ∈ range nG, (ca A * n2 A * B1 A i j + ca A * n1 A * B2 A i j)) Ow +
      (tr M (Fa M q gg t O r) (fun i j => R.ρ (φ i) (φ j)) +
      ∑ p ∈ range L, ∑ i ∈ range M, Ya nG L F w1 w2 e1 e2 p i * R.ρ (z p) (φ i) +
      tr L (fun i j => ∑ A ∈ range nG, (ca A * n2 A * B1 A i j + ca A * n1 A * B2 A i j)) (fun i j => R.ρ (w i) (w j)) -
      tr L (fun i j => ∑ A ∈ range nG, (ca A * n1 A * A1 A i j + ca A * n2 A * A2 A i j)) (fun i j => R.ρ (z i) (z j))) ≤
    ∑ A ∈ range nG, tr L (F A) (fun p q => R.Γ (g p) (g q) (lc M (e1 A) φ) (lc M (e2 A) φ)) -
      1 / 2 * tr nG N fun A B => R.Γ (lc M (e1 A) φ) (lc M (e2 A) φ) (lc M (e1 B) φ) (lc M (e2 B) φ) := by
  obtain rfl := funext₂ hO
  --> hO : ∀ (i j : ℕ), (fun a b => ⟪φ a, φ b⟫) i j = ⟪φ i, φ j⟫
  --> ⊢ Ca M q gg (fun a b => ⟪φ a, φ b⟫) r - … + (((tr M (Fa M q gg t (fun a b => ⟪φ a, φ b⟫) r) fun i j => R.ρ (φ i) (φ j)) + … + …) - …) ≤ …
  obtain rfl := funext₂ hOw
  --> hOw : ∀ (i j : ℕ), (fun a b => ⟪w a, w b⟫) i j = ⟪w i, w j⟫
  --> ⊢ (Ca M q gg (fun a b => ⟪φ a, φ b⟫) r - 2 * tr L … fun a b => ⟪w a, w b⟫) + … ≤ …
  have act := active R r φ pq pg pt pp
  --> act : (Ca M q gg (fun i j => ⟪φ i, φ j⟫) r + tr M (Fa M q gg t (fun i j => ⟪φ i, φ j⟫) r) fun i j => R.ρ (φ i) (φ j)) ≤ S4 M fun i j k l => Wa nG L F c e1 e2 N i j k l * R.Γ (φ i) (φ j) (φ k) (φ l)
  have ew : (S4 M fun i j k l => Wa nG L F c e1 e2 N i j k l * R.Γ (φ i) (φ j) (φ k) (φ l)) =
      ∑ A ∈ range nG, tr L (F A) (fun p q => R.Γ (lc M (c p) φ) (lc M (c q) φ) (lc M (e1 A) φ) (lc M (e2 A) φ)) -
      1 / 2 * tr nG N fun A B => R.Γ (lc M (e1 A) φ) (lc M (e2 A) φ) (lc M (e1 B) φ) (lc M (e2 B) φ) := by
    rw [tr.eq_1 nG, sum_comm]; simp only [tr, Γ_lc, ← S4_mul, ← S4_sum, ← S4_sub]
    --> ⊢ … = S4 M fun i j k l => ∑ a ∈ range nG, ∑ a_1 ∈ range L, ∑ a_2 ∈ range L, F a a_1 a_2 * (c a_1 i * c a_2 j * (e1 a k * e2 a l) * R.Γ (φ i) (φ j) (φ k) (φ l)) - 1 / 2 * ∑ a ∈ range nG, ∑ a_1 ∈ range nG, N a_1 a * (e1 a_1 i * e2 a_1 j * (e1 a k * e2 a l) * R.Γ (φ i) (φ j) (φ k) (φ l))
    refine S4_cg fun i j k l => ?_
    --> i j k l : ℕ
    --> ⊢ Wa nG L F c e1 e2 N i j k l * R.Γ (φ i) (φ j) (φ k) (φ l) = ∑ a ∈ range nG, ∑ a_1 ∈ range L, ∑ a_2 ∈ range L, F a a_1 a_2 * (c a_1 i * c a_2 j * (e1 a k * e2 a l) * R.Γ (φ i) (φ j) (φ k) (φ l)) - 1 / 2 * ∑ a ∈ range nG, ∑ a_1 ∈ range nG, N a_1 a * (e1 a_1 i * e2 a_1 j * (e1 a k * e2 a l) * R.Γ (φ i) (φ j) (φ k) (φ l))
    simp only [Wa, sub_mul, sum_mul, mul_sum, sum_sub_distrib]; congr 1
    --> ⊢ ∑ x ∈ range nG, ∑ x_1 ∈ range L, ∑ i_1 ∈ range L, F x x_1 i_1 * c i_1 j * c x_1 i * (e1 x k * e2 x l) * R.Γ (φ i) (φ j) (φ k) (φ l) = …
    · exact sum_cg fun _ _ => sum_cg fun _ _ => sum_cg fun _ _ => by ring
    --> ⊢ ∑ x ∈ range nG, ∑ i_1 ∈ range nG, 1 / 2 * (N i_1 x * (e1 i_1 i * e2 i_1 j)) * (e1 x k * e2 x l) * R.Γ (φ i) (φ j) (φ k) (φ l) = ∑ x ∈ range nG, ∑ i_1 ∈ range nG, 1 / 2 * (N i_1 x * (e1 i_1 i * e2 i_1 j * (e1 x k * e2 x l) * R.Γ (φ i) (φ j) (φ k) (φ l)))
    · exact sum_cg fun _ _ => sum_cg fun _ _ => by ring
  have ey : ∑ p ∈ range L, ∑ i ∈ range M, Ya nG L F w1 w2 e1 e2 p i * R.ρ (z p) (φ i) = ∑ A ∈ range nG,
      (tr L (F A) (fun p q => 2 * w2 A q * R.ρ (z p) (lc M (e1 A) φ) - w1 A q * R.ρ (z p) (lc M (e2 A) φ)) +
      tr L (fun p q => F A q p) (fun p q => 2 * w1 A q * R.ρ (z p) (lc M (e2 A) φ) - w2 A q * R.ρ (z p) (lc M (e1 A) φ))) := by
    simp only [tr, ← sum_add_distrib, Ya, sum_mul]
    rw [sum_comm (s := range nG)]; refine sum_cg fun p _ => ?_
    --> p : ℕ;  x✝ : p < L
    --> ⊢ ∑ i ∈ range M, ∑ x ∈ range nG, ∑ i_1 ∈ range L, (F x p i_1 * (2 * w2 x i_1 * e1 x i - w1 x i_1 * e2 x i) + F x i_1 p * (2 * w1 x i_1 * e2 x i - w2 x i_1 * e1 x i)) * R.ρ (z p) (φ i) = ∑ x ∈ range nG, ∑ x_1 ∈ range L, (F x p x_1 * (2 * w2 x x_1 * R.ρ (z p) (lc M (e1 x) φ) - w1 x x_1 * R.ρ (z p) (lc M (e2 x) φ)) + F x x_1 p * (2 * w1 x x_1 * R.ρ (z p) (lc M (e2 x) φ) - w2 x x_1 * R.ρ (z p) (lc M (e1 x) φ)))
    rw [sum_comm]; refine sum_cg fun A _ => ?_
    --> A : ℕ;  x✝ : A < nG
    --> ⊢ ∑ x ∈ range M, ∑ i ∈ range L, (F A p i * (2 * w2 A i * e1 A x - w1 A i * e2 A x) + F A i p * (2 * w1 A i * e2 A x - w2 A i * e1 A x)) * R.ρ (z p) (φ x) = ∑ x ∈ range L, (F A p x * (2 * w2 A x * R.ρ (z p) (lc M (e1 A) φ) - w1 A x * R.ρ (z p) (lc M (e2 A) φ)) + F A x p * (2 * w1 A x * R.ρ (z p) (lc M (e2 A) φ) - w2 A x * R.ρ (z p) (lc M (e1 A) φ)))
    rw [sum_comm]; refine sum_cg fun q _ => ?_
    --> pq : psd4 M q✝
    --> pp : psd4 M fun i j k l => P0 (Wa nG L F c e1 e2 N) q✝ gg t i j k l + P0 (Wa nG L F c e1 e2 N) q✝ gg t j i l k
    --> act : (Ca M q✝ gg (fun i j => ⟪φ i, φ j⟫) r + tr M (Fa M q✝ gg t (fun i j => ⟪φ i, φ j⟫) r) fun i j => R.ρ (φ i) (φ j)) ≤ …
    --> q : ℕ;  x✝ : q < L
    --> ⊢ ∑ x ∈ range M, (F A p q * (2 * w2 A q * e1 A x - w1 A q * e2 A x) + F A q p * (2 * w1 A q * e2 A x - w2 A q * e1 A x)) * R.ρ (z p) (φ x) = F A p q * (2 * w2 A q * R.ρ (z p) (lc M (e1 A) φ) - w1 A q * R.ρ (z p) (lc M (e2 A) φ)) + F A q p * (2 * w1 A q * R.ρ (z p) (lc M (e2 A) φ) - w2 A q * R.ρ (z p) (lc M (e1 A) φ))
    simp only [lin_lc (R.bil.r _), mul_sum, ← sum_sub_distrib, ← sum_add_distrib]; /-> ⊢ … = ∑ x ∈ range M, (F A p q * (2 * w2 A q * (e1 A x * R.ρ (z p) (φ x)) - w1 A q * (e2 A x * R.ρ (z p) (φ x))) + F A q p * (2 * w1 A q * (e2 A x * R.ρ (z p) (φ x)) - w2 A q * (e1 A x * R.ρ (z p) (φ x)))) -/ exact sum_cg fun _ _ => by ring
  have dec (A) (_ : A < nG) : tr L (F A) (fun p q => R.Γ (g p) (g q) (lc M (e1 A) φ) (lc M (e2 A) φ)) =
      tr L (F A) (fun p q => R.Γ (lc M (c p) φ) (lc M (c q) φ) (lc M (e1 A) φ) (lc M (e2 A) φ)) +
      (tr L (F A) (fun p q => 2 * w2 A q * R.ρ (z p) (lc M (e1 A) φ) - w1 A q * R.ρ (z p) (lc M (e2 A) φ)) +
      tr L (fun p q => F A q p) (fun p q => 2 * w1 A q * R.ρ (z p) (lc M (e2 A) φ) - w2 A q * R.ρ (z p) (lc M (e1 A) φ))) +
      tr L (F A) (fun p q => R.Tt (lc M (e1 A) φ) (lc M (e2 A) φ) (z p) (w q)) +
      tr L (fun p q => F A q p) (fun p q => R.Tt (lc M (e2 A) φ) (lc M (e1 A) φ) (z p) (w q)) := by
    rw [tr_T L (F A), tr_T L (F A)]; simp only [tr, ← sum_add_distrib]
    refine sum_cg fun p hp => sum_cg fun q hq => ?_
    --> pq : psd4 M q✝
    --> pp : psd4 M fun i j k l => P0 (Wa nG L F c e1 e2 N) q✝ gg t i j k l + P0 (Wa nG L F c e1 e2 N) q✝ gg t j i l k
    --> act : (Ca M q✝ gg (fun i j => ⟪φ i, φ j⟫) r + tr M (Fa M q✝ gg t (fun i j => ⟪φ i, φ j⟫) r) fun i j => R.ρ (φ i) (φ j)) ≤ …
    --> p : ℕ;  hp : p < L;  q : ℕ;  hq : q < L
    --> ⊢ F A p q * … = F A p q * … + (F A p q * (… - w1 A q * R.ρ (z p) (lc M (e2 A) φ)) + F A p q * (2 * w1 A p * R.ρ (z q) (lc M (e2 A) φ) - w2 A p * R.ρ (z q) (lc M (e1 A) φ))) + F A p q * … + F A p q * R.Tt (lc M (e2 A) φ) (lc M (e1 A) φ) (z q) (w p)
    simp only [RDM.Tt, k1, k2]; rw [R.Γs (z q)]
    generalize lc M (e1 A) φ = η; generalize lc M (e2 A) φ = ζ
    --> η ζ : F1
    --> ⊢ F A p q * R.Γ (g p) (g q) η ζ = F A p q * R.Γ (lc M (c p) φ) (lc M (c q) φ) η ζ + (F A p q * (2 * ⟪w q, ζ⟫ * R.ρ (z p) η - ⟪w q, η⟫ * R.ρ (z p) ζ) + F A p q * (2 * ⟪w p, η⟫ * R.ρ (z q) ζ - ⟪w p, ζ⟫ * R.ρ (z q) η)) + F A p q * (R.Γ (z p) (w q) η ζ - 2 * ⟪w q, ζ⟫ * R.ρ (z p) η + ⟪w q, η⟫ * R.ρ (z p) ζ) + F A p q * (R.Γ (w p) (z q) η ζ - 2 * ⟪w p, η⟫ * R.ρ (z q) ζ + ⟪w p, ζ⟫ * R.ρ (z q) η)
    have : R.Γ (g p) (g q) η ζ = R.Γ (lc M (c p) φ) (lc M (c q) φ) η ζ + R.Γ (z p) (w q) η ζ + R.Γ (w p) (z q) η ζ := by
      simp only [hz _ hp, hz _ hq, hw _ hp, hw _ hq, sub_eq_add_neg, ← neg_one_smul ℝ (lc _ _ _), R.Γa1, R.Γa2, R.Γm1, R.Γm2]; /-> ⊢ R.Γ (g p) (g q) η ζ = … + (1 / 2 * (R.Γ (g p) (g q) η ζ + R.Γ (g p) (lc M (c q) φ) η ζ) + -1 * (1 / 2 * (R.Γ (lc M (c p) φ) (g q) η ζ + R.Γ (lc M (c p) φ) (lc M (c q) φ) η ζ))) + (1 / 2 * (R.Γ (g p) (g q) η ζ + R.Γ (lc M (c p) φ) (g q) η ζ) + 1 / 2 * (-1 * R.Γ (g p) (lc M (c q) φ) η ζ + -1 * R.Γ (lc M (c p) φ) (lc M (c q) φ) η ζ)) -/ ring
    rw [this]; /-> ⊢ F A p q * (… + R.Γ (z p) (w q) η ζ + R.Γ (w p) (z q) η ζ) = F A p q * R.Γ (lc M (c p) φ) (lc M (c q) φ) η ζ + … + … + … -/ ring
  have hc' (A) (hA : A < nG) : ca A = 1 ∨ ca A = 1 / 2 ∧ lc M (e1 A) φ = lc M (e2 A) φ :=
    (hc A hA).imp id fun h => ⟨h.1, sum_cg fun i hi => by rw [h.2 i hi]⟩
  have s1 := sum_le fun A hA => R.half_mat (hc' A hA) (ps A hA).1 z w
  --> s1 : ∑ i ∈ range nG, 0 ≤ ∑ i ∈ range nG, ((ca i * ⟪lc M (e1 i) φ, lc M (e1 i) φ⟫ * tr L (A1 i) fun i j => R.ρ (z i) (z j)) + ca i * ⟪lc M (e2 i) φ, lc M (e2 i) φ⟫ * ((2 * tr L (B1 i) fun i j => ⟪w i, w j⟫) - tr L (B1 i) fun i j => R.ρ (w i) (w j)) + tr L (F i) fun i_1 j => R.Tt (lc M (e1 i) φ) (lc M (e2 i) φ) (z i_1) (w j))
  have s2 := sum_le fun A hA => R.half_mat ((hc' A hA).imp id (And.imp id Eq.symm)) (ps A hA).2 z w
  --> s2 : ∑ i ∈ range nG, 0 ≤ ∑ i ∈ range nG, ((ca i * ⟪lc M (e2 i) φ, lc M (e2 i) φ⟫ * tr L (A2 i) fun i j => R.ρ (z i) (z j)) + ca i * ⟪lc M (e1 i) φ, lc M (e1 i) φ⟫ * ((2 * tr L (B2 i) fun i j => ⟪w i, w j⟫) - tr L (B2 i) fun i j => R.ρ (w i) (w j)) + tr L (fun i_1 j => F i j i_1) fun i_1 j => R.Tt (lc M (e2 i) φ) (lc M (e1 i) φ) (z i_1) (w j))
  rw [sum_cg dec, ey]; rw [ew] at act
  --> act : … ≤ (∑ A ∈ range nG, tr L (F A) fun p q => R.Γ (lc M (c p) φ) (lc M (c q) φ) (lc M (e1 A) φ) (lc M (e2 A) φ)) - 1 / 2 * tr nG N fun A B => R.Γ (lc M (e1 A) φ) (lc M (e2 A) φ) (lc M (e1 B) φ) (lc M (e2 B) φ)
  --> ⊢ (long)
  simp only [tr_sum, tr_add, tr_mul, ← h1, ← h2, mul_sub, mul_left_comm _ (2 : ℝ), sum_add_distrib, sum_sub_distrib, ← mul_sum, sum_const_zero] at s1 s2 ⊢
  --> s1 : 0 ≤ (∑ x ∈ range nG, ca x * n1 x * tr L (A1 x) fun i j => R.ρ (z i) (z j)) + ((2 * ∑ i ∈ range nG, ca i * n2 i * tr L (B1 i) fun i j => ⟪w i, w j⟫) - ∑ x ∈ range nG, ca x * n2 x * tr L (B1 x) fun i j => R.ρ (w i) (w j)) + ∑ x ∈ range nG, tr L (F x) fun i j => R.Tt (lc M (e1 x) φ) (lc M (e2 x) φ) (z i) (w j)
  --> s2 : 0 ≤ (∑ x ∈ range nG, ca x * n2 x * tr L (A2 x) fun i j => R.ρ (z i) (z j)) + ((2 * ∑ i ∈ range nG, ca i * n1 i * tr L (B2 i) fun i j => ⟪w i, w j⟫) - ∑ x ∈ range nG, ca x * n1 x * tr L (B2 x) fun i j => R.ρ (w i) (w j)) + ∑ x ∈ range nG, tr L (fun i j => F x j i) fun i j => R.Tt (lc M (e2 x) φ) (lc M (e1 x) φ) (z i) (w j)
  --> ⊢ (long)
  linarith

theorem tr_lc {B : F1 → F1 → ℝ} (h : Bil B) (n L M : ℕ) (Y C D : ℕ → ℕ → ℝ) (b : ℕ → F1) :
    tr n (fun x y => ∑ p ∈ range L, C p x * ∑ i ∈ range M, Y p i * D i y) (fun x y => B (b x) (b y)) =
      ∑ p ∈ range L, ∑ i ∈ range M, Y p i * B (lc n (C p) b) (lc n (D i) b) := by
  simp only [mul_sum, tr_sum, h.lc]
  --> ⊢ (∑ x ∈ range L, ∑ k ∈ range M, tr n (fun i j => C x i * (Y x k * D k j)) fun x y => B (b x) (b y)) = ∑ x ∈ range L, ∑ x_1 ∈ range M, ∑ x_2 ∈ range n, ∑ i ∈ range n, Y x x_1 * (C x x_2 * B (b x_2) (b i) * D x_1 i)
  exact sum_cg fun _ _ => sum_cg fun _ _ => sum_cg fun _ _ => sum_cg fun _ _ => by ring

/-! Feature vectors of the Gaussian kernels -/
def r2d (R S : ℕ → ℝ) : ℝ := (R 0 - S 0) ^ 2 + (R 1 - S 1) ^ 2 + (R 2 - S 2) ^ 2
def sgr (b c u v r : ℝ) : ℝ := √(b / (u * v * (1 / u + 1 / v - 1 / b))) ^ 3 * Real.exp (-r / (1 / u + 1 / v - 1 / b)) / c
theorem sgr_self {b : ℝ} (hb : 0 < b) {v : ℝ} (hv : 0 < v) (c r : ℝ) : sgr b c b v r = Real.exp (-v * r) / c := by
  rw [sgr, add_sub_cancel_left, show b / (b * v * (1 / v)) = 1 by field_simp]; /-> ⊢ √1 ^ 3 * Real.exp (-r / (1 / v)) / c = Real.exp (-v * r) / c -/ simp [mul_comm]
theorem ov_iso2 {a b : ℝ} (ha : 0 < a) (hb : 0 < b) (R S : ℕ → ℝ) :
    ov (iso a R + iso b S) = √(Real.pi / (a + b)) ^ 3 * Real.exp (-r2d R S / (1 / a + 1 / b)) := by
  rw [ov]; congr 1
  --> ⊢ √(Real.pi ^ 3 / ((iso a R + iso b S) 0 * (iso a R + iso b S) 1 * (iso a R + iso b S) 2)) = √(Real.pi / (a + b)) ^ 3
  · rw [Real.sqrt_eq_iff_mul_self_eq_of_pos (by positivity), ← mul_pow, Real.mul_self_sqrt (by positivity)]; simp [iso]; /-> ⊢ (Real.pi / (a + b)) ^ 3 = Real.pi ^ 3 / ((a + b) * (a + b) * (a + b)) -/ field_simp
  --> ⊢ Real.exp ((iso a R + iso b S) 3 * (iso a R + iso b S) 3 / (iso a R + iso b S) 0 + (iso a R + iso b S) 4 * (iso a R + iso b S) 4 / (iso a R + iso b S) 1 + (iso a R + iso b S) 5 * (iso a R + iso b S) 5 / (iso a R + iso b S) 2 + (iso a R + iso b S) 6) = …
  · congr 1; simp [iso, r2d]; field_simp; /-> ⊢ ((a * R 0 + b * S 0) ^ 2 + (a * R 1 + b * S 1) ^ 2 + (a * R 2 + b * S 2) ^ 2 + (a + b) * (-(a * (R 0 ^ 2 + R 1 ^ 2 + R 2 ^ 2)) + -(b * (S 0 ^ 2 + S 1 ^ 2 + S 2 ^ 2)))) * (b + a) = a * b * (a + b) * (-(R 2 - S 2) ^ 2 + (-(R 1 - S 1) ^ 2 + -(R 0 - S 0) ^ 2)) -/ ring
theorem ex_src {b c : ℝ} (hb : 0 < b) (hc : 0 < c) : ∃ s : ℝ → Space → F1, ∀ u v x y, 0 < u → u < 2 * b → 0 < v → v < 2 * b →
    ⟪s u x, s v y⟫ = sgr b c u v (‖x - y‖ ^ 2) := by
  have sur (x : Space) : ∃ R, pt R = x := ⟨fun d => if d = 0 then x 0 else if d = 1 then x 1 else x 2, by ext i; /-> x : Space;  i : Fin 3  ⊢ (pt fun d => if d = 0 then x.ofLp 0 else if d = 1 then x.ofLp 1 else x.ofLp 2).ofLp i = x.ofLp i -/ fin_cases i <;> rfl⟩
  choose R hR using sur
  --> R : Space → ℕ → ℝ;  hR : ∀ (x : Space), pt (R x) = x
  refine ⟨fun u x => (√(2 * b / (2 * b - u) * √(b / Real.pi)) ^ 3 / √c) • gN (iso (2 * b * u / (2 * b - u)) (R x)), fun u v x y u0 u1 v0 v1 => ?_⟩
  --> u v : ℝ;  x y : Space;  u0 : 0 < u;  u1 : u < 2 * b;  v0 : 0 < v;  v1 : v < 2 * b
  --> ⊢ ⟪(fun u x => (√(2 * b / (2 * b - u) * √(b / Real.pi)) ^ 3 / √c) • gN (iso (2 * b * u / (2 * b - u)) (R x))) u x, (fun u x => (√(2 * b / (2 * b - u) * √(b / Real.pi)) ^ 3 / √c) • gN (iso (2 * b * u / (2 * b - u)) (R x))) v y⟫ = sgr b c u v (‖x - y‖ ^ 2)
  rw [← sub_pos] at u1 v1
  --> u1 : 0 < 2 * b - u;  v1 : 0 < 2 * b - v
  rw [real_inner_smul_left, real_inner_smul_right, gN_inner (iso_pos (by positivity) _) (iso_pos (by positivity) _), ov_iso2 (by positivity) (by positivity), r2d, ← nsq_pt, hR, hR, sgr,
    show 1 / u + 1 / v - 1 / b = 1 / (2 * b * u / (2 * b - u)) + 1 / (2 * b * v / (2 * b - v)) by field_simp; /-> ⊢ ((v + u) * b - u * v) * 2 = v * (b * 2 - u) + u * (b * 2 - v) -/ ring]
  --> ⊢ … / √c * (√(2 * b / (2 * b - v) * √(b / Real.pi)) ^ 3 / √c * (√(Real.pi / (2 * b * u / (2 * b - u) + 2 * b * v / (2 * b - v))) ^ 3 * Real.exp (-‖x - y‖ ^ 2 / (1 / (2 * b * u / (2 * b - u)) + 1 / (2 * b * v / (2 * b - v)))))) = √(b / (u * v * (1 / (2 * b * u / (2 * b - u)) + 1 / (2 * b * v / (2 * b - v))))) ^ 3 * Real.exp (-‖x - y‖ ^ 2 / (1 / (2 * b * u / (2 * b - u)) + 1 / (2 * b * v / (2 * b - v)))) / c
  generalize Real.exp _ = E
  --> E : ℝ  ⊢ … * (… * (… * E)) = … * E / c
  generalize 2 * b - u = p at *
  --> p : ℝ;  u1 : 0 < p
  --> ⊢ √(2 * b / p * √(b / Real.pi)) ^ 3 / √c * (… * (√(Real.pi / (2 * b * u / p + 2 * b * v / (2 * b - v))) ^ 3 * E)) = √(b / (u * v * (1 / (2 * b * u / p) + 1 / (2 * b * v / (2 * b - v))))) ^ 3 * E / c
  generalize 2 * b - v = q at *
  --> q : ℝ;  v1 : 0 < q
  --> ⊢ … * (√(2 * b / q * √(b / Real.pi)) ^ 3 / √c * (√(Real.pi / (2 * b * u / p + 2 * b * v / q)) ^ 3 * E)) = √(b / (u * v * (1 / (2 * b * u / p) + 1 / (2 * b * v / q)))) ^ 3 * E / c
  have : √(2 * b / p * √(b / Real.pi)) * √(2 * b / q * √(b / Real.pi)) * √(Real.pi / (2 * b * u / p + 2 * b * v / q)) = √(b / (u * v * (1 / (2 * b * u / p) + 1 / (2 * b * v / q)))) := by
    rw [← Real.sqrt_mul (by positivity), ← Real.sqrt_mul (by positivity), mul_mul_mul_comm, Real.mul_self_sqrt (by positivity)]
    --> ⊢ √(2 * b / p * (2 * b / q) * (b / Real.pi) * …) = …
    congr 1; field_simp; /-> ⊢ p * v + q * u = q * u + p * v -/ ring
  rw [← this]; nth_rw 3 [← Real.mul_self_sqrt hc.le]; /-> ⊢ … = (√(2 * b / p * √(b / Real.pi)) * √(2 * b / q * √(b / Real.pi)) * √(Real.pi / (2 * b * u / p + 2 * b * v / q))) ^ 3 * E / (√c * √c) -/ ring

theorem ex_feat (n : ℕ) (b c : ℕ → ℝ) (h : ∀ l < n, 0 < c l ∧ 0 < b l) : ∃ (H : Type) (_ : SeminormedAddCommGroup H) (_ : InnerProductSpace ℝ H) (s : ℕ → ℝ → Space → H),
    ∀ l < n, ∀ k < n, ∀ u v x y, 0 < u ∧ u < 2 * b l → 0 < v ∧ v < 2 * b k → ⟪s l u x, s k v y⟫ = if l = k then sgr (b l) (c l) u v (‖x - y‖ ^ 2) else 0 := by
  choose! s hs using fun l hl => ex_src (h l hl).2 (h l hl).1
  --> s : ℕ → ℝ → Space → F1
  --> hs : ∀ l < n, ∀ (u v : ℝ) (x y : Space), 0 < u → u < 2 * b l → 0 < v → v < 2 * b l → ⟪s l u x, s l v y⟫ = sgr (b l) (c l) u v (‖x - y‖ ^ 2)
  refine ⟨PiLp 2 fun _ : Fin n => SeparationQuotient F1, inferInstance, inferInstance,
    fun l u x => WithLp.toLp 2 fun i => if i.val = l then SeparationQuotient.mk (s l u x) else 0, fun l hl k hk u v x y hu hv => ?_⟩
  --> l : ℕ;  hl : l < n;  k : ℕ;  hk : k < n;  u v : ℝ;  x y : Space;  hu : 0 < u ∧ u < 2 * b l
  --> hv : 0 < v ∧ v < 2 * b k
  --> ⊢ ⟪(fun l u x => WithLp.toLp 2 fun i => if ↑i = l then SeparationQuotient.mk (s l u x) else 0) l u x, (fun l u x => WithLp.toLp 2 fun i => if ↑i = l then SeparationQuotient.mk (s l u x) else 0) k v y⟫ = if l = k then sgr (b l) (c l) u v (‖x - y‖ ^ 2) else 0
  rw [PiLp.inner_apply, Fintype.sum_eq_single (⟨l, hl⟩ : Fin n) fun i hi => by simp [show i.val ≠ l from fun e => hi (Fin.ext e)]]
  --> ⊢ ⟪(… l u x).ofLp ⟨l, hl⟩, (… k v y).ofLp ⟨l, hl⟩⟫ = …
  by_cases e : l = k
  --> e : l = k
  · subst e; /-> hk : l < n;  hv : 0 < v ∧ v < 2 * b l  ⊢ ⟪…, (… l v y).ofLp ⟨l, hl⟩⟫ = if l = l then sgr (b l) (c l) u v (‖x - y‖ ^ 2) else 0 -/ simp [hs l hl u v x y hu.1 hu.2 hv.1 hv.2]
  --> e : ¬l = k
  · simp [e]

/-! Separable cubature -/
abbrev AA := (Space → ℝ) × (ℕ → ℕ → ℕ → ℝ)
def sep (a c : ℕ → ℝ) (F : ℕ → ℕ → ℝ) : AA :=
  (fun x => ∏ d : Fin 3, Real.exp (-a d * (x d - c d) ^ 2), fun g0 g1 g2 => F 0 g0 * F 1 g1 * F 2 g2)
def cub (N : ℕ → ℕ) (w : ℕ → ℕ → ℝ) (P : ℕ → ℕ → ℕ → ℝ) : ℝ :=
  ∑ g2 ∈ range (N 2), (∑ g1 ∈ range (N 1), (∑ g0 ∈ range (N 0), P g0 g1 g2 * w 0 g0) * w 1 g1) * w 2 g2
def Good (p : Par) (N : ℕ → ℕ) (w : ℕ → ℕ → ℝ) (u : AA) (e : ℝ) : Prop := ∃ v, HasInt (fun x => gs p x * u.1 x) v ∧ Near v (cub N w u.2) e
theorem Good.lin {p N w} {n : ℕ} {u : ℕ → AA} {k : AA} {e : ℕ → ℝ} (c : ℕ → ℝ) (h : ∀ i < n, Good p N w (u i * k) (e i)) :
    Good p N w (lc n c u * k) (∑ i ∈ range n, |c i| * e i) := by
  induction n with
  --> h : ∀ i < 0, Good p N w (u i * k) (e i)  ⊢ Good p N w (lc 0 c u * k) (∑ i ∈ range 0, |c i| * e i)
  | zero => exact ⟨0, by simp [HasInt, lc], by simp [Near, cub, lc]⟩
  | succ n ih =>
    --> ih : (∀ i < n, Good p N w (u i * k) (e i)) → Good p N w (lc n c u * k) (∑ i ∈ range n, |c i| * e i)
    --> h : ∀ i < n + 1, Good p N w (u i * k) (e i)
    --> ⊢ Good p N w (lc (n + 1) c u * k) (∑ i ∈ range (n + 1), |c i| * e i)
    obtain ⟨v, a, b⟩ := ih fun i hi => h i (by omega)
    --> v : ℝ;  a : HasInt (fun x => gs p x * (lc n c u * k).1 x) v
    --> b : Near v (cub N w (lc n c u * k).2) (∑ i ∈ range n, |c i| * e i)
    obtain ⟨v', a', b'⟩ := h n (by omega)
    --> v' : ℝ;  a' : HasInt (fun x => gs p x * (u n * k).1 x) v';  b' : Near v' (cub N w (u n * k).2) (e n)
    rw [lc, sum_range_succ, sum_range_succ, ← lc, add_mul, smul_mul_assoc]
    --> ⊢ Good p N w (lc n c u * k + c n • (u n * k)) (∑ x ∈ range n, |c x| * e x + |c n| * e n)
    generalize lc n c u * k = s at *
    --> s : AA;  ih : (∀ i < n, Good p N w (u i * k) (e i)) → Good p N w s (∑ i ∈ range n, |c i| * e i)
    --> a : HasInt (fun x => gs p x * s.1 x) v;  b : Near v (cub N w s.2) (∑ i ∈ range n, |c i| * e i)
    --> ⊢ Good p N w (s + c n • (u n * k)) (∑ x ∈ range n, |c x| * e x + |c n| * e n)
    generalize u n * k = t at *
    --> t : AA;  a' : HasInt (fun x => gs p x * t.1 x) v';  b' : Near v' (cub N w t.2) (e n)
    --> ⊢ Good p N w (s + c n • t) (∑ x ∈ range n, |c x| * e x + |c n| * e n)
    refine ⟨_, (a.add (a'.mul (c n))).congr (fun x => by simp; ring) rfl, ?_⟩
    --> ⊢ Near (v + c n * v') (cub N w (s + c n • t).2) (∑ x ∈ range n, |c x| * e x + |c n| * e n)
    convert b.add (b'.cmul (c n)) using 1
    --> ⊢ cub N w (s + c n • t).2 = cub N w s.2 + c n * cub N w t.2
    simp only [cub, Prod.snd_add, Prod.smul_snd, Pi.add_apply, Pi.smul_apply, smul_eq_mul, add_mul, sum_add_distrib, mul_assoc, ← mul_sum]
theorem Good.cg {p N w u u' e e'} (h : Good p N w u e) (k : u = u') (l : e ≤ e') : Good p N w u' e' := k ▸ h.imp fun _ h => ⟨h.1, h.2.mono l⟩
def I1 (a b c : ℝ) : ℝ := √(Real.pi / a) * Real.exp (b * b / a + c)
theorem Good.base {p N w} {u : AA} {a b c : ℕ → ℝ} {F : ℕ → ℕ → ℝ} {ε B : ℝ}
    (h1 : ∀ x, gs p x * u.1 x = ∏ d : Fin 3, g1 (a d) (b d) (x d) * Real.exp (c d)) (h2 : ∀ g0 g1 g2, u.2 g0 g1 g2 = F 0 g0 * F 1 g1 * F 2 g2)
    (ck : ∀ d < 3, 0 < a d ∧ max (|I1 (a d) (b d) (c d) - ∑ g ∈ range (N d), F d g * w d g| - ε) (|I1 (a d) (b d) (c d)| + ε - B) ≤ 0) :
    Good p N w u (3 * ε * B ^ 2) := by
  have i : ∫ x, gs p x * u.1 x = ∏ d : Fin 3, I1 (a d) (b d) (c d) := by
    simp only [h1]; rw [int_sep fun d t => g1 (a d) (b d) t * Real.exp (c d)]
    --> ⊢ ∏ d, ∫ (t : ℝ), g1 (a ↑d) (b ↑d) t * Real.exp (c ↑d) = ∏ d, I1 (a ↑d) (b ↑d) (c ↑d)
    exact prod_congr rfl fun d _ => by rw [integral_mul_const, int_g1 (ck d d.2).1, I1, Real.exp_add, mul_assoc]
  refine ⟨_, ⟨Integrable.of_integral_ne_zero (i ▸ (prod_pos fun d _ => by have := (ck d.val d.2).1; unfold I1; positivity).ne'), i⟩, ?_⟩
  --> ⊢ Near (∏ d, I1 (a ↑d) (b ↑d) (c ↑d)) (cub N w u.2) (3 * ε * B ^ 2)
  have e : cub N w u.2 = (∑ g ∈ range (N 0), F 0 g * w 0 g) * (∑ g ∈ range (N 1), F 1 g * w 1 g) * ∑ g ∈ range (N 2), F 2 g * w 2 g := by
    rw [cub, mul_sum]; refine sum_cg fun _ _ => ?_
    --> x✝¹ : ℕ;  x✝ : x✝¹ < N 2
    --> ⊢ (∑ g1 ∈ range (N 1), (∑ g0 ∈ range (N 0), u.2 g0 g1 x✝¹ * w 0 g0) * w 1 g1) * w 2 x✝¹ = … * (F 2 x✝¹ * w 2 x✝¹)
    rw [mul_sum, sum_mul, sum_mul]; refine sum_cg fun _ _ => ?_
    --> x✝² : x✝³ < N 2;  x✝ : x✝¹ < N 1
    --> ⊢ (∑ g0 ∈ range (N 0), u.2 g0 x✝¹ x✝³ * w 0 g0) * w 1 x✝¹ * w 2 x✝³ = (∑ g ∈ range (N 0), F 0 g * w 0 g) * (F 1 x✝¹ * w 1 x✝¹) * (F 2 x✝³ * w 2 x✝³)
    simp only [sum_mul, h2]; /-> ⊢ ∑ i ∈ range (N 0), F 0 i * F 1 x✝¹ * F 2 x✝³ * w 0 i * w 1 x✝¹ * w 2 x✝³ = ∑ i ∈ range (N 0), F 0 i * w 0 i * (F 1 x✝¹ * w 1 x✝¹) * (F 2 x✝³ * w 2 x✝³) -/ exact sum_cg fun _ _ => by ring
  have k (x y z x' y' z' : ℝ) (hx : max (|x - x'| - ε) (|x| + ε - B) ≤ 0) (hy : max (|y - y'| - ε) (|y| + ε - B) ≤ 0) (hz : max (|z - z'| - ε) (|z| + ε - B) ≤ 0) :
      |x * y * z - x' * y' * z'| ≤ 3 * ε * B ^ 2 := by
    have f {x x' : ℝ} (h : max (|x - x'| - ε) (|x| + ε - B) ≤ 0) : |x - x'| ≤ ε ∧ |x| ≤ B ∧ |x'| ≤ B := by
      rw [max_le_iff] at h; /-> h : |x - x'| - ε ≤ 0 ∧ |x| + ε - B ≤ 0 -/ refine ⟨?_, ?_, ?_⟩ <;> linarith [abs_nonneg (x - x'), abs_sub_abs_le_abs_sub x' x, abs_sub_comm x x']
    obtain ⟨x1, x2, x3⟩ := f hx; obtain ⟨y1, y2, y3⟩ := f hy; obtain ⟨z1, z2, z3⟩ := f hz
    --> x1 : |x - x'| ≤ ε;  x2 : |x| ≤ B;  x3 : |x'| ≤ B;  y1 : |y - y'| ≤ ε;  y2 : |y| ≤ B;  y3 : |y'| ≤ B
    --> z1 : |z - z'| ≤ ε;  z2 : |z| ≤ B;  z3 : |z'| ≤ B
    have := (abs_nonneg _).trans x1; have := (abs_nonneg _).trans x2
    --> this✝ : 0 ≤ ε;  this : 0 ≤ B
    rw [show x * y * z - x' * y' * z' = (x - x') * y * z + (y - y') * x' * z + (z - z') * x' * y' by ring, show 3 * ε * B ^ 2 = ε * B * B + ε * B * B + ε * B * B by ring]
    --> ⊢ |(x - x') * y * z + (y - y') * x' * z + (z - z') * x' * y'| ≤ ε * B * B + ε * B * B + ε * B * B
    refine (abs_add_three _ _ _).trans ?_
    --> ⊢ |(x - x') * y * z| + |(y - y') * x' * z| + |(z - z') * x' * y'| ≤ ε * B * B + ε * B * B + ε * B * B
    simp only [abs_mul]; /-> ⊢ |x - x'| * |y| * |z| + |y - y'| * |x'| * |z| + |z - z'| * |x'| * |y'| ≤ ε * B * B + ε * B * B + ε * B * B -/ gcongr
  rw [e, Fin.prod_univ_three]; /-> ⊢ Near (I1 (a ↑0) (b ↑0) (c ↑0) * I1 (a ↑1) (b ↑1) (c ↑1) * I1 (a ↑2) (b ↑2) (c ↑2)) (((∑ g ∈ range (N 0), F 0 g * w 0 g) * ∑ g ∈ range (N 1), F 1 g * w 1 g) * ∑ g ∈ range (N 2), F 2 g * w 2 g) (3 * ε * B ^ 2) -/ exact k _ _ _ _ _ _ (ck 0 (by omega)).2 (ck 1 (by omega)).2 (ck 2 (by omega)).2

end Sol
end

open MeasureTheory Finset
open scoped RealInnerProductSpace
noncomputable section
namespace Sol

theorem sum_tri (n : ℕ) {f : ℕ → ℕ → ℝ} (s : ∀ a b, f a b = f b a) :
    ∑ a ∈ range n, ∑ b ∈ range n, f a b = ∑ a ∈ range n, (2 * ∑ b ∈ range a, f a b + f a a) := …  -- left out, as it's much like another proof

section
variable {V : Type} [AddCommGroup V] [Module ℝ V]
theorem lc_comp (m n : ℕ) (x : ℕ → ℝ) (C : ℕ → ℕ → ℝ) (v : ℕ → V) : lc m x (fun j => lc n (C j) v) = lc n (fun k => ∑ j ∈ range m, x j * C j k) v := by
  simp only [lc, smul_sum, sum_smul, mul_smul]; /-> ⊢ ∑ i ∈ range m, ∑ x_1 ∈ range n, x i • C i x_1 • v x_1 = ∑ x_1 ∈ range n, ∑ x_2 ∈ range m, x x_2 • C x_2 x_1 • v x_1 -/ exact sum_comm
theorem lc_cg {n x} {v w : ℕ → V} (h : ∀ i < n, v i = w i) : lc n x v = lc n x w := sum_cg fun i hi => by rw [h i hi]
theorem lc_ev (n c) (v : ℕ → F1) (x) : lc n c v x = ∑ i ∈ range n, c i * v i x := by simp [lc]
def Ct (C : ℕ → ℕ → ℝ) (j k : ℕ) : ℝ := if k < j + 1 then C j k else 0
theorem tri_eq {n j : ℕ} (h : j < n) (C) (v : ℕ → V) : tri C v j = lc n (Ct C j) v := by
  rw [tri, lc, lc, ← sum_subset (range_subset_range.2 h) fun k _ hk => by rw [Ct, if_neg (by simpa using hk), zero_smul]]
  --> ⊢ ∑ i ∈ range (j + 1), C j i • v i = ∑ x ∈ range j.succ, Ct C j x • v x
  exact sum_cg fun k hk => by rw [Ct, if_pos hk]
def JJ (A C : ℕ → ℕ → ℝ) (i j : ℕ) : ℝ := ∑ k ∈ range (j + 1), ∑ l ∈ range (i + 1), C j k * A k l * C i l
theorem JJ_symm {A} (s : ∀ i j, A i j = A j i) (C i j) : JJ A C i j = JJ A C j i := by
  rw [JJ, sum_comm]; /-> ⊢ ∑ y ∈ range (i + 1), ∑ x ∈ range (j + 1), C j x * A x y * C i y = JJ A C j i -/ exact sum_cg fun _ _ => sum_cg fun _ _ => by rw [s]; /-> x✝² : x✝³ < i + 1;  x✝ : x✝¹ < j + 1  ⊢ C j x✝¹ * A x✝³ x✝¹ * C i x✝³ = C i x✝³ * A x✝³ x✝¹ * C j x✝¹ -/ ring
theorem Bess.tri {B : V → V → ℝ} (h : Bil B) {n A C} {v : ℕ → V} (le : ∀ x, qf n (fun i j => B (v i) (v j)) x ≤ qf n A x)
    (p : Numerics.psd n fun i j => (if i = j then 1 else 0) - JJ A C i j) : Bess B n (tri C v) := fun x => by
  --> ⊢ B (lc n x (Sol.tri C v)) (lc n x (Sol.tri C v)) ≤ ∑ i ∈ range n, x i ^ 2
  have bl : Bil fun y x : ℕ → ℝ => ∑ k ∈ range n, ∑ l ∈ range n, x k * A k l * y l := by
    refine ⟨fun g => ⟨fun f f' => ?_, fun a f => ?_⟩, fun g => ⟨fun f f' => ?_, fun a f => ?_⟩⟩ <;>
    · simp only [← sum_add_distrib, smul_eq_mul, mul_sum, Pi.add_apply, Pi.smul_apply]; exact sum_cg fun _ _ => sum_cg fun _ _ => by ring
  have := Bess.of (v := Ct C) bl p (fun i hi j hj => by
    --> i : ℕ;  hi : i < n;  j : ℕ;  hj : j < n
    --> ⊢ JJ A C i j = ∑ k ∈ range n, ∑ l ∈ range n, Ct C j k * A k l * Ct C i l
    have a := tri_eq (V := ℝ) hi C; have b := tri_eq (V := ℝ) hj C
    --> a : ∀ (v : ℕ → ℝ), Sol.tri C v i = lc n (Ct C i) v
    --> b : ∀ (v : ℕ → ℝ), Sol.tri C v j = lc n (Ct C j) v
    simp only [Sol.tri, lc, smul_eq_mul] at a b
    --> a : ∀ (v : ℕ → ℝ), ∑ x ∈ range (i + 1), C i x * v x = ∑ x ∈ range n, Ct C i x * v x
    --> b : ∀ (v : ℕ → ℝ), ∑ x ∈ range (j + 1), C j x * v x = ∑ x ∈ range n, Ct C j x * v x
    simp only [JJ, mul_assoc, ← mul_sum, mul_comm (A _ _), a, b]) x
  --> this : ∑ k ∈ range n, ∑ l ∈ range n, lc n x (Ct C) k * A k l * lc n x (Ct C) l ≤ ∑ i ∈ range n, x i ^ 2
  rw [lc_cg fun j hj => tri_eq hj C v, lc_comp, h.lc]
  --> ⊢ ∑ i ∈ range n, ∑ j ∈ range n, (∑ j ∈ range n, x j * Ct C j i) * B (v i) (v j) * ∑ j_1 ∈ range n, x j_1 * Ct C j_1 j ≤ ∑ i ∈ range n, x i ^ 2
  refine (le _).trans (le_trans (le_of_eq ?_) this)
  --> ⊢ (qf n A fun i => ∑ j ∈ range n, x j * Ct C j i) = ∑ k ∈ range n, ∑ l ∈ range n, lc n x (Ct C) k * A k l * lc n x (Ct C) l
  simp only [qf, lc, Finset.sum_apply, Pi.smul_apply, smul_eq_mul]
end

theorem Hk_symm (b f g) : Hk b f g = Hk b g f := by
  rw [Hk, Hk, Measure.volume_eq_prod, ← integral_prod_swap]; /-> ⊢ ∫ (z : Space × Space), Fn.ev f z.swap.1 * Fn.ev g z.swap.2 * Real.exp (-b * ‖z.swap.1 - z.swap.2‖ ^ 2) ∂volume.prod volume = ∫ (z : Space × Space), Fn.ev g z.1 * Fn.ev f z.2 * Real.exp (-b * ‖z.1 - z.2‖ ^ 2) ∂volume.prod volume -/ simp only [Prod.fst_swap, Prod.snd_swap, norm_sub_rev, mul_comm (f _)]
theorem GG_symm (n c s ε tk f g) : GG n c s ε tk f g = GG n c s ε tk g f := by simp only [GG, Hk_symm _ f, real_inner_comm]
theorem gem_iso' {p q} (h : IsoP p) (k : IsoP q) (t : ℝ) : gem p q t = gm1 (1 / p 0 + 1 / q 0) (dd p q) t := by
  simp only [gem, gemf, gm1, dd, h.2, k.2, add_div]
  rw [Real.sqrt_mul (mul_self_nonneg _)]
  rcases le_total 0 (1 + t * (1 / p 0 + 1 / q 0)) with e | e
  --> e : 0 ≤ 1 + t * (1 / p 0 + 1 / q 0)  ⊢ (long)
  · rw [Real.sqrt_mul_self e]
  --> e : 1 + t * (1 / p 0 + 1 / q 0) ≤ 0  ⊢ (long)
  · rw [Real.sqrt_eq_zero_of_nonpos e, mul_zero, mul_zero]
theorem Hk_gN {p q} (h : IsoP p) (k : IsoP q) {b : ℝ} (hb : 0 ≤ b) : Hk b (gN p) (gN q) = ov p * ov q * gm1 (1 / p 0 + 1 / q 0) (dd p q) b := by
  simp only [Hk, gN_ev h.pos, gN_ev k.pos]
  --> ⊢ ∫ (z : Space × Space), gs p z.1 * gs q z.2 * Real.exp (-b * ‖z.1 - z.2‖ ^ 2) = …
  rw [(has_gem (β := 0) le_rfl (by rw [mul_zero]; exact h.pos) (by rw [mul_zero]; exact k.pos) (by simpa)).2, gem_iso' h k]

theorem pot_gN {p q} (h : Pos p) (k : Pos q) {n c} {g : ℕ → Par} (hg : ∀ j < n, Pos (g j)) :
    ⟪lc n c (fun j => gN (g j)) * gN p, gN q⟫ = ∑ j ∈ range n, c j * ov (g j + (p + q)) := by
  rw [mul_comm, inner_mul, gN_mul h k, lc_inner]; /-> ⊢ ∑ i ∈ range n, c i * ⟪gN (g i), gN (p + q)⟫ = ∑ j ∈ range n, c j * ov (g j + (p + q)) -/ exact sum_cg fun j hj => by rw [gN_inner (hg j hj) (h.add k)]
theorem sq_gN {p q} {n c} {g : ℕ → Par} (h : ∀ j < n, Pos (g j + p)) (k : ∀ j < n, Pos (g j + q)) :
    ⟪lc n c (fun j => gN (g j + p)), lc n c (fun j => gN (g j + q))⟫ =
      ∑ j ∈ range n, (2 * ∑ l ∈ range j, c j * c l * ov (g j + g l + (p + q)) + c j * c j * ov (g j + g j + (p + q))) := by
  rw [lc_lc, ← sum_tri (f := fun j l => c j * c l * ov (g j + g l + (p + q))) _ fun a b => by rw [mul_comm (c a), add_comm (g a)]]
  --> ⊢ ∑ i ∈ range n, ∑ j ∈ range n, c i * ⟪gN (g i + p), gN (g j + q)⟫ * c j = ∑ a ∈ range n, ∑ b ∈ range n, c a * c b * ov (g a + g b + (p + q))
  exact sum_cg fun j hj => sum_cg fun l hl => by rw [gN_inner (h j hj) (k l hl), add_add_add_comm]; /-> j : ℕ;  hj : j < n;  l : ℕ;  hl : l < n  ⊢ c j * ov (g j + g l + (p + q)) * c l = c j * c l * ov (g j + g l + (p + q)) -/ ring
theorem inner_cs (f g : F1) : |⟪f, g⟫| ≤ √⟪f, f⟫ * √⟪g, g⟫ := by
  rw [← norm_eq_sqrt_real_inner, ← norm_eq_sqrt_real_inner]; /-> ⊢ |⟪f, g⟫| ≤ ‖f‖ * ‖g‖ -/ exact abs_real_inner_le_norm f g
theorem pot_symm (V f g : F1) : ⟪V * f, g⟫ = ⟪V * g, f⟫ := by rw [inner_mul, real_inner_comm]
theorem pot_cs {V : F1} (h : ∀ x, 0 ≤ V x) (f g : F1) : |⟪V * f, g⟫| ≤ √⟪V * f, f⟫ * √⟪V * g, g⟫ := by
  obtain ⟨m, C, hC⟩ := V.bd
  --> m : Measurable (Fn.ev V);  C : ℝ;  hC : ∀ (x : Space), |Fn.ev V x| ≤ C
  have b : Bd fun x => √(V x) := ⟨m.sqrt, √C, fun x => by rw [abs_of_nonneg (Real.sqrt_nonneg _)]; /-> x : Space  ⊢ √(Fn.ev V x) ≤ √C -/ exact Real.sqrt_le_sqrt ((le_abs_self _).trans (hC x))⟩
  have e (f g : F1) : ⟪V * f, g⟫ = ⟪Fn.bmul b f, Fn.bmul b g⟫ := Fn.inner_congr fun x => by
    --> x : Space  ⊢ Fn.ev (V * f) x * Fn.ev g x = (Fn.bmul b f).ev x * (Fn.bmul b g).ev x
    simp only [Fn.bmul_ev, Fn.mul_ev]; /-> ⊢ Fn.ev V x * Fn.ev f x * Fn.ev g x = √(Fn.ev V x) * Fn.ev f x * (√(Fn.ev V x) * Fn.ev g x) -/ rw [mul_mul_mul_comm, Real.mul_self_sqrt (h x), mul_assoc]
  simp only [e]; /-> ⊢ |⟪Fn.bmul b f, Fn.bmul b g⟫| ≤ √⟪Fn.bmul b f, Fn.bmul b f⟫ * √⟪Fn.bmul b g, Fn.bmul b g⟫ -/ exact inner_cs _ _
theorem HasInt.abs_le {α : Type} [MeasureSpace α] {f g : α → ℝ} {u v} (h : HasInt f u) (k : HasInt g v) (e : ∀ x, |f x| ≤ g x) : |u| ≤ v := by
  rw [← h.2, ← k.2]; /-> ⊢ |∫ (x : α), f x| ≤ ∫ (x : α), g x -/ exact norm_integral_le_of_norm_le (f := f) k.1 (ae_of_all _ e)
theorem NN_le {β : ℝ} (hβ : 0 ≤ β) {no oc ob} (ho : ∀ k < no, -β ≤ ob k) {p q : Par} (hp : ∀ d < 3, 2 * β < p d) (hq : ∀ d < 3, 2 * β < q d) (R) :
    |NN no oc ob p q| ≤ (∑ k ∈ range no, |oc k|) * (ov (p + iso (-2 * β) R) * ov (q + iso (-2 * β) R)) := by
  have P' : Pos (p + iso (-2 * β) R) := fun d hd => by simp [iso_lt _ _ hd, hp d hd]
  have Q' : Pos (q + iso (-2 * β) R) := fun d hd => by simp [iso_lt _ _ hd, hq d hd]
  rw [NN, mul_sum, sum_mul]; refine (abs_sum_le_sum_abs _ _).trans (sum_le fun k hk => ?_)
  --> k : ℕ;  hk : k < no
  --> ⊢ |ov p * ov q * (oc k * gem p q (ob k))| ≤ |oc k| * (ov (p + iso (-2 * β) R) * ov (q + iso (-2 * β) R))
  rw [mul_left_comm, abs_mul]; gcongr
  --> ⊢ |ov p * ov q * gem p q (ob k)| ≤ ov (p + iso (-2 * β) R) * ov (q + iso (-2 * β) R)
  refine (has_gem hβ hp hq (ho k hk)).abs_le ⟨(has_gs P').1.mul_prod (has_gs Q').1, by rw [Measure.volume_eq_prod, integral_prod_mul, (has_gs P').2, (has_gs Q').2]⟩ fun z => ?_
  --> z : Space × Space
  --> ⊢ |gs p z.1 * gs q z.2 * Real.exp (-ob k * ‖z.1 - z.2‖ ^ 2)| ≤ gs (p + iso (-2 * β) R) z.1 * gs (q + iso (-2 * β) R) z.2
  rw [abs_of_pos (by unfold gs; positivity)]; /-> ⊢ gs p z.1 * gs q z.2 * Real.exp (-ob k * ‖z.1 - z.2‖ ^ 2) ≤ gs (p + iso (-2 * β) R) z.1 * gs (q + iso (-2 * β) R) z.2 -/ exact gem_le hβ (ho k hk) ..

/-! Separable families -/
abbrev T3 := ℝ × ℝ × ℝ
def t3 (a c : ℝ) : T3 := (a, a * c, -a * c * c)
def v3 (q : T3) (t : ℝ) : ℝ := Real.exp (-q.1 * t ^ 2 + 2 * q.2.1 * t + q.2.2)
theorem v3_add (q r t) : v3 (q + r) t = v3 q t * v3 r t := by simp only [v3, ← Real.exp_add, Prod.fst_add, Prod.snd_add]; congr 1; /-> ⊢ -(q.1 + r.1) * t ^ 2 + 2 * (q.2.1 + r.2.1) * t + (q.2.2 + r.2.2) = -q.1 * t ^ 2 + 2 * q.2.1 * t + q.2.2 + (-r.1 * t ^ 2 + 2 * r.2.1 * t + r.2.2) -/ ring
theorem v3_t3 (a c t) : v3 (t3 a c) t = Real.exp (-a * (t - c) ^ 2) := by simp only [v3, t3]; congr 1; /-> ⊢ -a * t ^ 2 + 2 * (a * c) * t + -a * c * c = -a * (t - c) ^ 2 -/ ring
def atom (nd : ℕ → ℕ → ℝ) (q : ℕ → T3) : AA :=
  (fun x => v3 (q 0) (x 0) * v3 (q 1) (x 1) * v3 (q 2) (x 2), fun g0 g1 g2 => v3 (q 0) (nd 0 g0) * v3 (q 1) (nd 1 g1) * v3 (q 2) (nd 2 g2))
theorem atom_mul (nd q r) : atom nd q * atom nd r = atom nd fun d => q d + r d := by
  ext <;> simp only [atom, Prod.fst_mul, Prod.snd_mul, Pi.mul_apply, v3_add] <;> ring
def okv (a b c s ε B : ℝ) : ℝ := let i := I1 a b c; max (max (|i - s| - ε) (|i| + ε - B)) (-a)
def cax (p : Par) (d : ℕ) : ℝ := (p 3 * p 3 / p 0 + p 4 * p 4 / p 1 + p 5 * p 5 / p 2 + p 6) / 3 - p (d + 3) * p (d + 3) / p d
def Ok (p : Par) (N : ℕ → ℕ) (nd w : ℕ → ℕ → ℝ) (ε B : ℝ) (d : ℕ) (q : T3) : Prop :=
  okv (p d + q.1) (p (d + 3) + q.2.1) (cax p d + q.2.2) (∑ g ∈ range (N d), v3 q (nd d g) * w d g) ε B < 0
theorem good_atom {p N nd w ε B} {q : ℕ → T3} (h : ∀ d < 3, Ok p N nd w ε B d (q d)) : Good p N w (atom nd q) (3 * ε * B ^ 2) := by
  refine Good.base (a := fun d => p d + (q d).1) (b := fun d => p (d + 3) + (q d).2.1) (c := fun d => cax p d + (q d).2.2) (F := fun d g => v3 (q d) (nd d g))
    (fun x => ?_) (fun _ _ _ => rfl) fun d hd => ⟨neg_neg_iff_pos.1 (max_lt_iff.1 (h d hd)).2, (max_lt_iff.1 (h d hd)).1.le⟩
  --> x : Space
  --> ⊢ gs p x * (atom nd q).1 x = ∏ d, g1 (p ↑d + (q ↑d).1) (p (↑d + 3) + (q ↑d).2.1) (x.ofLp d) * Real.exp (cax p ↑d + (q ↑d).2.2)
  simp only [atom, gs, v3, g1, cax, Fin.prod_univ_three, ← Real.exp_add, Fin.val_zero, Fin.val_one, Fin.val_two, Nat.reduceAdd]; congr 1; ring
def l1 (n : ℕ) (x : ℕ → ℝ) : ℝ := ∑ i ∈ range n, |x i|
theorem Good.two {p N w} {n m : ℕ} {u v : ℕ → AA} {k : AA} {e : ℝ} (x z : ℕ → ℝ) (h : ∀ i < n, ∀ j < m, Good p N w (u i * v j * k) e) :
    Good p N w (lc n x u * lc m z v * k) (l1 n x * l1 m z * e) :=
  (Good.lin (u := u) (k := lc m z v * k) x fun i hi => (Good.lin (u := v) (k := u i * k) z fun j hj => (h i hi j hj).cg (by ring) le_rfl).cg (by ring) le_rfl).cg (by ring)
    (by simp only [← sum_mul, l1, mul_assoc, le_rfl])
theorem Good.near {p N w u e} (h : Good p N w u e) {f g : F1} (k : ∀ x, f x * g x = gs p x * u.1 x) {m r} (n : Near (cub N w u.2) m r) : Near ⟪f, g⟫ m (e + r) := by
  obtain ⟨v, a, b⟩ := h
  --> v : ℝ;  a : HasInt (fun x => gs p x * u.1 x) v;  b : Near v (cub N w u.2) e
  rw [(Fn.has f g).eq a k]; /-> ⊢ Near v m (e + r) -/ exact (abs_sub_le _ _ _).trans (add_le_add b n)
theorem AA_fst (n c) (u : ℕ → AA) (x) : (lc n c u).1 x = ∑ i ∈ range n, c i * (u i).1 x := by simp [lc, Prod.fst_sum]
theorem AA_snd (n c) (u : ℕ → AA) (x y z) : (lc n c u).2 x y z = ∑ i ∈ range n, c i * (u i).2 x y z := by simp [lc, Prod.snd_sum]
theorem atom_iso {a : ℝ} (h : 0 < a) {b : ℕ → ℝ} (e : ∀ d < 3, b d = a) (nd) (R : ℕ → ℝ) (x) : (atom nd fun d => t3 (b d) (R d)).1 x = gN (iso a R) x := by
  rw [gN_ev (iso_pos h _), gs_iso, nsq]; simp [atom, v3_t3, e, pt, ← Real.exp_add]; /-> ⊢ -(a * (x.ofLp 0 - R 0) ^ 2) + -(a * (x.ofLp 1 - R 1) ^ 2) + -(a * (x.ofLp 2 - R 2) ^ 2) = -(a * ((x.ofLp 0 - R 0) ^ 2 + (x.ofLp 1 - R 1) ^ 2 + (x.ofLp 2 - R 2) ^ 2)) -/ ring

/-! Boxes -/
def dnr (R l h : ℕ → ℝ) : ℝ := ∑ d ∈ range 3, max (max (l d - R d) (R d - h d)) 0 ^ 2
def dfr (R l h : ℕ → ℝ) : ℝ := ∑ d ∈ range 3, max (R d - l d) (h d - R d) ^ 2
theorem nsq_sum (x : Space) (R) : ‖x - pt R‖ ^ 2 = ∑ d : Fin 3, (x d - R d) ^ 2 := by rw [nsq, Fin.sum_univ_three]; rfl
theorem near1 {l h x : ℝ} (k : x ∈ Set.Ioc l h) (R : ℝ) : max (max (l - R) (R - h)) 0 ^ 2 ≤ (x - R) ^ 2 := by
  rw [← sq_abs (x - R)]; gcongr
  --> ⊢ max (max (l - R) (R - h)) 0 ≤ |x - R|
  exact max_le (max_le (by linarith [le_abs_self (x - R), k.1]) (by linarith [neg_abs_le (x - R), k.2])) (abs_nonneg _)
theorem dnr_le {l h x} (k : x ∈ box l h) (R) : dnr R l h ≤ ‖x - pt R‖ ^ 2 := by
  rw [dnr, sum_range, nsq_sum]; /-> ⊢ ∑ i, max (max (l ↑i - R ↑i) (R ↑i - h ↑i)) 0 ^ 2 ≤ ∑ d, (x.ofLp d - R ↑d) ^ 2 -/ exact sum_le_sum fun d _ => near1 (k d) _
theorem dnr0 (R l h) : 0 ≤ dnr R l h := by unfold dnr; /-> ⊢ 0 ≤ ∑ d ∈ range 3, max (max (l d - R d) (R d - h d)) 0 ^ 2 -/ positivity
theorem le_dfr {l h x} (k : x ∈ box l h) (R) : ‖x - pt R‖ ^ 2 ≤ dfr R l h := by
  rw [dfr, sum_range, nsq_sum]
  --> ⊢ ∑ d, (x.ofLp d - R ↑d) ^ 2 ≤ ∑ i, max (R ↑i - l ↑i) (h ↑i - R ↑i) ^ 2
  exact sum_le_sum fun d _ => sq_le_sq' (by linarith [le_max_left (R d - l d) (h d - R d), (k d).1]) (by linarith [le_max_right (R d - l d) (h d - R d), (k d).2])
theorem gs_le {p} (P : Pos p) {x : Space} {t : ℕ → ℝ} (h : ∀ d : Fin 3, t d ≤ (x d - p (d + 3) / p d) ^ 2) :
    gs p x ≤ Real.exp (p 6 + ∑ d ∈ range 3, (p (d + 3) * p (d + 3) / p d - p d * t d)) := by
  rw [gs_prod, Real.exp_add, sum_range, Real.exp_sum]; gcongr with d _
  --> ⊢ ∀ i ∈ univ, 0 ≤ g1 (p ↑i) (p (↑i + 3)) (x.ofLp i)
  · exact fun _ _ => (Real.exp_pos _).le
  --> d : Fin 3;  a✝ : d ∈ univ
  --> ⊢ g1 (p ↑d) (p (↑d + 3)) (x.ofLp d) ≤ Real.exp (p (↑d + 3) * p (↑d + 3) / p ↑d - p ↑d * t ↑d)
  rw [g1_eq (P d d.2), ← Real.exp_add]; /-> ⊢ Real.exp (-p ↑d * (x.ofLp d - p (↑d + 3) / p ↑d) ^ 2 + p (↑d + 3) * p (↑d + 3) / p ↑d) ≤ … -/ exact Real.exp_le_exp.2 (by nlinarith [h d, P d d.2])
theorem sub_box {l h x} (k : x ∈ box l h) : ∃ s < 27, x ∈ box (fun d => l d + (h d - l d) * (s / 3 ^ d % 3 : ℕ) / 3) fun d => l d + (h d - l d) * (s / 3 ^ d % 3 + 1 : ℕ) / 3 := by
  have (d : Fin 3) : ∃ i : ℕ, i < 3 ∧ x d ∈ Set.Ioc (l d + (h d - l d) * i / 3) (l d + (h d - l d) * (i + 1 : ℕ) / 3) := by
    obtain ⟨a, b⟩ := k d
    --> a : l ↑d < x.ofLp d;  b : x.ofLp d ≤ h ↑d
    by_cases e1 : x d ≤ l d + (h d - l d) / 3
    --> e1 : x.ofLp d ≤ l ↑d + (h ↑d - l ↑d) / 3
    · exact ⟨0, by omega, by constructor <;> push_cast <;> linarith⟩
    --> e1 : ¬x.ofLp d ≤ l ↑d + (h ↑d - l ↑d) / 3
    by_cases e2 : x d ≤ l d + (h d - l d) * 2 / 3
    --> e2 : x.ofLp d ≤ l ↑d + (h ↑d - l ↑d) * 2 / 3
    · exact ⟨1, by omega, by constructor <;> push_cast <;> linarith⟩
    --> e2 : ¬x.ofLp d ≤ l ↑d + (h ↑d - l ↑d) * 2 / 3
    · exact ⟨2, by omega, by constructor <;> push_cast <;> linarith⟩
  choose i hi m using this
  --> i : Fin 3 → ℕ;  hi : ∀ (d : Fin 3), i d < 3
  --> m : ∀ (d : Fin 3), x.ofLp d ∈ Set.Ioc (l ↑d + (h ↑d - l ↑d) * ↑(i d) / 3) (l ↑d + (h ↑d - l ↑d) * ↑(i d + 1) / 3)
  have a := hi 0; have b := hi 1; have c := hi 2
  --> a : i 0 < 3;  b : i 1 < 3;  c : i 2 < 3
  refine ⟨i 0 + 3 * i 1 + 9 * i 2, by omega, fun d => ?_⟩
  --> d : Fin 3
  --> ⊢ x.ofLp d ∈ Set.Ioc ((fun d => l d + (h d - l d) * ↑((i 0 + 3 * i 1 + 9 * i 2) / 3 ^ d % 3) / 3) ↑d) ((fun d => l d + (h d - l d) * ↑((i 0 + 3 * i 1 + 9 * i 2) / 3 ^ d % 3 + 1) / 3) ↑d)
  have : (i 0 + 3 * i 1 + 9 * i 2) / 3 ^ (d : ℕ) % 3 = i d := by fin_cases d <;> simp <;> omega
  simp only [this]; /-> ⊢ x.ofLp d ∈ Set.Ioc (l ↑d + (h ↑d - l ↑d) * ↑(i d) / 3) (l ↑d + (h ↑d - l ↑d) * ↑(i d + 1) / 3) -/ exact m d

theorem rep_eq (n : ℕ) (f : ℕ → ℝ × Space) :
    nuclearRepulsion ((List.range n).map f) = ∑ a ∈ range n, ∑ b ∈ range a, (f b).1 * (f a).1 / ‖(f b).2 - (f a).2‖ := by
  induction n generalizing f with
  | zero => rfl
  | succ n ih =>
    rw [List.range_succ_eq_map, List.map_cons, nuclearRepulsion, List.map_map, List.map_map, List.map_map, ih]
    simp only [sum_range_succ', sum_add_distrib, sum_range_zero, add_zero]; rw [add_comm]; rfl

theorem gram_schmidt {v : ℕ → ℕ → F1} (h : ∀ k i, v (k + 1) i = if i < k + 1 then v k i else v k i - (⟪v k i, v k k⟫ / ⟪v k k, v k k⟫) • v k k)
    (k : ℕ) : ∀ j < k, ∀ i, j < i → ⟪v k i, v k j⟫ = 0 := by
  induction k with
  --> ⊢ ∀ j < 0, ∀ (i : ℕ), j < i → ⟪v 0 i, v 0 j⟫ = 0
  | zero => simp
  | succ k ih =>
    --> ih : ∀ j < k, ∀ (i : ℕ), j < i → ⟪v k i, v k j⟫ = 0
    --> ⊢ ∀ j < k + 1, ∀ (i : ℕ), j < i → ⟪v (k + 1) i, v (k + 1) j⟫ = 0
    intro j hj i ji
    --> j : ℕ;  hj : j < k + 1;  i : ℕ;  ji : j < i
    rw [h k j, if_pos hj, h k i]; split_ifs with hi
    --> hi : i < k + 1  ⊢ ⟪v k i, v k j⟫ = 0
    · exact ih j (by omega) i ji
    --> hi : ¬i < k + 1  ⊢ ⟪v k i - (⟪v k i, v k k⟫ / ⟪v k k, v k k⟫) • v k k, v k j⟫ = 0
    rw [inner_sub_left, real_inner_smul_left]
    --> ⊢ ⟪v k i, v k j⟫ - ⟪v k i, v k k⟫ / ⟪v k k, v k k⟫ * ⟪v k k, v k j⟫ = 0
    rcases Nat.lt_succ_iff_lt_or_eq.1 hj with hj | rfl
    --> hj : j < k
    · rw [ih j hj i ji, ih j hj k hj]; /-> ⊢ 0 - ⟪v k i, v k k⟫ / ⟪v k k, v k k⟫ * 0 = 0 -/ ring
    --> ih : ∀ j_1 < j, ∀ (i : ℕ), j_1 < i → ⟪v j i, v j j_1⟫ = 0;  hj : j < j + 1;  hi : ¬i < j + 1
    --> ⊢ ⟪v j i, v j j⟫ - ⟪v j i, v j j⟫ / ⟪v j j, v j j⟫ * ⟪v j j, v j j⟫ = 0
    by_cases z : ⟪v j j, v j j⟫ = 0
    --> z : ⟪v j j, v j j⟫ = 0
    · have := inner_cs (v j i) (v j j); rw [z] at this ⊢; /-> this : |⟪v j i, v j j⟫| ≤ √⟪v j i, v j i⟫ * √0  ⊢ ⟪v j i, v j j⟫ - ⟪v j i, v j j⟫ / 0 * 0 = 0 -/ simpa using this
    --> z : ¬⟪v j j, v j j⟫ = 0
    · rw [div_mul_cancel₀ _ z, sub_self]

def eri (p q : Par) : ℝ := ov p * ov q * cou (1 / p 0 + 1 / q 0) (dd p q)
theorem eri_symm (p q) : eri p q = eri q p := by rw [eri, eri, mul_comm (ov p), add_comm]; congr 2; unfold dd; /-> ⊢ (p 3 / p 0 - q 3 / q 0) ^ 2 + (p 4 / p 0 - q 4 / q 0) ^ 2 + (p 5 / p 0 - q 5 / q 0) ^ 2 = (q 3 / q 0 - p 3 / p 0) ^ 2 + (q 4 / q 0 - p 4 / p 0) ^ 2 + (q 5 / q 0 - p 5 / p 0) ^ 2 -/ ring
def hcore (nA : ℕ) (Z : ℕ → ℝ) (R : ℕ → ℕ → ℝ) (p q : Par) : ℝ :=
  (∑ d ∈ range 3, kin1 (p d) (p (d + 3)) (q d) (q (d + 3)) - 2 * ∑ A ∈ range nA, Z A * cou (1 / (p + q) 0) (dr (p + q) (R A))) * ov (p + q)

theorem hf_bound {nA : ℕ} {Z : ℕ → ℝ} {R : ℕ → ℕ → ℝ} {nuc} (hn : nuc = (List.range nA).map fun A => (Z A, pt (R A)))
    (bdd : BddBelow ((molecule 46 23 nuc).energy '' {ψ | (molecule 46 23 nuc).IsState ψ}))
    {m : ℕ} {g : ℕ → Par} (hg : ∀ a < m, IsoP (g a)) {C D : ℕ → ℕ → ℝ} (hD : ∀ a b, D a b = ∑ i ∈ range 23, C i a * C i b)
    (on : ∀ i < 23, ∀ j < 23, ⟪lc m (C i) fun a => gN (g a), lc m (C j) fun a => gN (g a)⟫ = if i = j then 1 else 0) :
    (molecule 46 23 nuc).groundEnergy ≤ nuclearRepulsion nuc + tr m D (fun a b => hcore nA Z R (g a) (g b)) +
      1 / 2 * S4 m fun a b c d => (4 * D a b * D c d - D a c * D b d - D a d * D b c) * eri (g a + g b) (g c + g d) := by
  have hg' (a) (h : a ∈ range m) := hg a (mem_range.1 h)
  --> hg' : ∀ a ∈ range m, IsoP (g a)
  have ev (i x) : lc m (C i) (fun a => gN (g a)) x = ∑ a ∈ range m, C i a * gs (g a) x := by rw [lc_ev]; /-> ⊢ ∑ i_1 ∈ range m, C i i_1 * Fn.ev (gN (g i_1)) x = ∑ a ∈ range m, C i a * gs (g a) x -/ exact sum_cg fun a ha => by rw [gN_ev (hg a ha).pos]
  have ev2 (i j x) : lc m (C i) (fun a => gN (g a)) x * lc m (C j) (fun a => gN (g a)) x = ∑ a ∈ range m, ∑ b ∈ range m, C i a * C j b * gs (g a + g b) x := by
    rw [ev, ev, sum_mul_sum]; /-> ⊢ ∑ i_1 ∈ range m, ∑ j_1 ∈ range m, C i i_1 * gs (g i_1) x * (C j j_1 * gs (g j_1) x) = … -/ exact sum_cg fun _ _ => sum_cg fun _ _ => by rw [gs_add]; /-> x✝² : x✝³ < m;  x✝ : x✝¹ < m  ⊢ C i x✝³ * gs (g x✝³) x * (C j x✝¹ * gs (g x✝¹) x) = C i x✝³ * C j x✝¹ * (gs (g x✝³) x * gs (g x✝¹) x) -/ ring
  have gr (i) : Grad (lc m (C i) fun a => gN (g a)) fun d => lc m (C i) fun a => dN (g a) d := by
    have : Grad _ _ := GS_lc (c := C i) (v := fun a => (gN (g a), dN (g a))) fun a ha => grad_gN (hg a ha).pos
    --> this : Grad (lc m (C i) fun a => (gN (g a), dN (g a))).1 (lc m (C i) fun a => (gN (g a), dN (g a))).2
    rw [lc_fst] at this; convert this using 2; /-> this : Grad (lc m (C i) fun i => (gN (g i), dN (g i)).1) (lc m (C i) fun a => (gN (g a), dN (g a))).2;  x✝ : Fin 3  ⊢ (lc m (C i) fun a => dN (g a) x✝) = (lc m (C i) fun a => (gN (g a), dN (g a))).2 x✝ -/ simp [lc, Prod.snd_sum]
  obtain ⟨hN, hT, hV⟩ := sl_energy (s := fun k : Fin 46 => decide (k.val < 23)) (φ := fun k => lc m (C (k.val % 23)) fun a => gN (g a))
    (fun k l h => by
      --> k l : Fin 46;  h : decide (↑k < 23) = decide (↑l < 23)
      --> ⊢ ⟪lc m (C (↑k % 23)) fun a => gN (g a), lc m (C (↑l % 23)) fun a => gN (g a)⟫ = if k = l then 1 else 0
      rw [on _ (by omega) _ (by omega)]; refine if_congr ?_ rfl rfl
      --> ⊢ ↑k % 23 = ↑l % 23 ↔ k = l
      rw [decide_eq_decide] at h; omega) 0 (fun k => gr _) nA Z (fun A => pt (R A))
    (fun k A => tr m (fun a b => C (k.val % 23) a * C (k.val % 23) b) fun a b => ov (g a + g b) * cou (1 / (g a + g b) 0) (dr (g a + g b) (R A)))
    (fun i j k l => S4 m fun a b c d => C (i.val % 23) a * C (j.val % 23) b * (C (k.val % 23) c * C (l.val % 23) d) * eri (g a + g b) (g c + g d))
    (fun k A => ⟨_, fun t => by
      --> k : Fin 46;  A : ℕ;  t : ℝ
      --> ⊢ HasInt (fun y => Real.exp (-t ^ 2 * ‖y - pt (R A)‖ ^ 2) * Fn.ev (lc m (C (↑k % 23)) fun a => gN (g a)) y * Fn.ev (lc m (C (↑k % 23)) fun a => gN (g a)) y) (∑ i ∈ range m, ∑ i_1 ∈ range m, C (↑k % 23) i * C (↑k % 23) i_1 * (ov (g i + g i_1) * gm1 (1 / (g i + g i_1) 0) (dr (g i + g i_1) (R A)) (t ^ 2)))
      refine (HasInt.sum (range m) fun a ha => HasInt.sum (range m) fun b hb => ((has_gs (p := iso (t ^ 2) (R A) + (g a + g b)) fun d hd => ?_).congr (fun _ => rfl)
        (ov_iso ((hg' a ha).add (hg' b hb)) (sq_nonneg t) _)).mul _).congr (fun x => ?_) rfl
      --> a : ℕ;  ha : a ∈ range m;  b : ℕ;  hb : b ∈ range m;  d : ℕ;  hd : d < 3
      --> ⊢ 0 < (iso (t ^ 2) (R A) + (g a + g b)) d
      · rw [Pi.add_apply, iso_lt _ _ hd]; have := ((hg' a ha).add (hg' b hb)).pos d hd; /-> this : 0 < (g a + g b) d  ⊢ 0 < t ^ 2 + (g a + g b) d -/ positivity
      --> x : Space
      --> ⊢ ∑ i ∈ range m, ∑ i_1 ∈ range m, C (↑k % 23) i * C (↑k % 23) i_1 * gs (iso (t ^ 2) (R A) + (g i + g i_1)) x = Real.exp (-t ^ 2 * ‖x - pt (R A)‖ ^ 2) * Fn.ev … x * Fn.ev … x
      · rw [mul_assoc, ev2]; simp only [mul_sum, gs_add (iso _ _), gs_iso]; /-> ⊢ ∑ x_1 ∈ range m, ∑ x_2 ∈ range m, C (↑k % 23) x_1 * C (↑k % 23) x_2 * (… * gs (g x_1 + g x_2) x) = ∑ x_1 ∈ range m, ∑ i ∈ range m, Real.exp (-t ^ 2 * ‖x - pt (R A)‖ ^ 2) * (C (↑k % 23) x_1 * C (↑k % 23) i * gs (g x_1 + g i) x) -/ exact sum_cg fun _ _ => sum_cg fun _ _ => by ring,
      CT.sum _ fun a ha => CT.sum _ fun b hb => (CT.mul (gm1_int (one_div_pos.2 ((hg' a ha).add (hg' b hb)).1) _) _).mul _⟩)
    (fun i j k l => ⟨_, fun t => by
      --> i j k l : Fin 46;  t : ℝ  ⊢ (long)
      refine (HasInt.sum (range m) fun a ha => HasInt.sum (range m) fun b hb => HasInt.sum (range m) fun c hc => HasInt.sum (range m) fun d hd =>
        ((has_gem (β := 0) (t := t ^ 2) (p := g a + g b) (q := g c + g d) le_rfl (by rw [mul_zero]; exact ((hg' a ha).add (hg' b hb)).pos) (by rw [mul_zero]; /-> a : ℕ;  ha : a ∈ range m;  b : ℕ;  hb : b ∈ range m;  c : ℕ;  hc : c ∈ range m;  d : ℕ;  hd : d ∈ range m  ⊢ ∀ d_1 < 3, 0 < (g c + g d) d_1 -/ exact ((hg' c hc).add (hg' d hd)).pos)
        (by rw [neg_zero]; positivity)).congr (fun _ => rfl) (by rw [gem_iso' ((hg' a ha).add (hg' b hb)) ((hg' c hc).add (hg' d hd))])).mul _).congr (fun x => ?_) rfl
      --> x : Space × Space  ⊢ (long)
      rw [ev2, ev2]; simp only [sum_mul]; simp only [mul_sum, sum_mul]
      exact sum_cg fun _ _ => sum_cg fun _ _ => sum_cg fun _ _ => sum_cg fun _ _ => by ring,
      CT.sum _ fun a ha => CT.sum _ fun b hb => CT.sum _ fun c hc => CT.sum _ fun d hd =>
        (CT.mul (gm1_int (add_pos (one_div_pos.2 ((hg' a ha).add (hg' b hb)).1) (one_div_pos.2 ((hg' c hc).add (hg' d hd)).1)) _) _).mul _⟩)
  --> hN : HasInt (fun x => slater (fun k => decide (↑k < 23)) (fun k => lc m (C (↑k % 23)) fun a => gN (g a)) x ^ 2) ↑(#(Stab fun k => decide (↑k < 23)))
  --> hT : ∀ (i : Fin 46) (d : Fin 3), HasInt (fun x => (fderiv ℝ (slater (fun k => decide (↑k < 23)) fun k => lc m (C (↑k % 23)) fun a => gN (g a)) x) (Pi.single i (ee d)) ^ 2) (∑ σ ∈ Stab fun k => decide (↑k < 23), ⟪lc m (C (↑(σ i) % 23)) fun a => dN (g a) d, lc m (C (↑(σ i) % 23)) fun a => dN (g a) d⟫)
  have N0 : (0 : ℝ) < (Stab fun k : Fin 46 => decide (k.val < 23)).card := Nat.cast_pos.2 (card_pos.2 ⟨1, mem_stab.2 fun _ => rfl⟩)
  refine (cutoff_le bdd ?_ (fun i j ij h x => slater_anti ij (decide_eq_decide.2 h) x) N0 hN hT ((hV.add (hN.mul (nuclearRepulsion nuc))).congr (fun x => ?_) rfl)).trans_eq ?_
  --> ⊢ ContDiff ℝ (↑⊤) (slater (fun k => decide (↑k < 23)) fun k => lc m (C (↑k % 23)) fun a => gN (g a))
  · unfold slater; simp only [ev]
    --> ⊢ ContDiff ℝ ↑⊤ fun x => ∑ x_1 ∈ Stab fun k => decide (↑k < 23), sg x_1 * ∏ x_2, ∑ a ∈ range m, C (↑(x_1 x_2) % 23) a * gs (g a) (x x_2)
    exact ContDiff.sum fun σ _ => contDiff_const.mul (contDiff_prod fun k _ => ContDiff.sum fun a _ => contDiff_const.mul ((gs_smooth _).comp (contDiff_apply ℝ Space k)))
  --> x : Cfg 46
  --> ⊢ (∑ i, (∑ j < i, 1 / ‖x i - x j‖ - ∑ A ∈ range nA, Z A / ‖x i - pt (R A)‖)) * slater (fun k => decide (↑k < 23)) (fun k => lc m (C (↑k % 23)) fun a => gN (g a)) x ^ 2 + nuclearRepulsion nuc * slater (fun k => decide (↑k < 23)) (fun k => lc m (C (↑k % 23)) fun a => gN (g a)) x ^ 2 = (molecule 46 23 nuc).potential x * slater (fun k => decide (↑k < 23)) (fun k => lc m (C (↑k % 23)) fun a => gN (g a)) x ^ 2
  · rw [← add_mul]; simp only [molecule, coulomb]; congr 2; simp only [hn, List.map_map]; /-> ⊢ ∑ i, … = ∑ x_1, (∑ j < x_1, 1 / ‖x x_1 - x j‖ - (List.map ((fun n => n.1 / ‖x x_1 - n.2‖) ∘ fun A => (Z A, pt (R A))) (List.range nA)).sum) -/ rfl
  have two (F : ℕ → ℝ) : ∑ k : Fin 46, F k = ∑ i ∈ range 23, (F i + F (23 + i)) := by rw [← sum_range, sum_add_distrib]; /-> ⊢ ∑ i ∈ range 46, F i = ∑ x ∈ range 23, F x + ∑ x ∈ range 23, F (23 + x) -/ exact sum_range_add F 23 23
  have two' (F : ℕ → ℝ) : ∑ k : Fin 46, F (k % 23) = 2 * ∑ i ∈ range 23, F i := by
    rw [two fun k => F (k % 23), mul_sum]; /-> ⊢ ∑ i ∈ range 23, (F (i % 23) + F ((23 + i) % 23)) = ∑ i ∈ range 23, 2 * F i -/ exact sum_cg fun i hi => by rw [Nat.add_mod_left, Nat.mod_eq_of_lt hi]; /-> i : ℕ;  hi : i < 23  ⊢ F i + F i = 2 * F i -/ ring
  have dD (K) : ∑ k : Fin 46, tr m (fun a b => C (k.val % 23) a * C (k.val % 23) b) K = 2 * tr m K D := by
    rw [two' fun i => tr m (fun a b => C i a * C i b) K, ← tr_sum, tr_comm]; /-> ⊢ (2 * tr m K fun i j => ∑ k ∈ range 23, C k i * C k j) = 2 * tr m K D -/ simp only [← hD]
  have kin (i) (d : Fin 3) : ⟪lc m (C i) fun a => dN (g a) d, lc m (C i) fun a => dN (g a) d⟫ =
      tr m (fun a b => C i a * C i b) fun a b => kin1 (g a d) (g a (d + 3)) (g b d) (g b (d + 3)) * ov (g a + g b) := by
    rw [lc_lc]; /-> ⊢ ∑ i_1 ∈ range m, ∑ j ∈ range m, C i i_1 * ⟪dN (g i_1) d, dN (g j) d⟫ * C i j = … -/ exact sum_cg fun a ha => sum_cg fun b hb => by rw [dN_inner (hg a ha).pos (hg b hb).pos]; /-> a : ℕ;  ha : a < m;  b : ℕ;  hb : b < m  ⊢ C i a * (… * ov (g a + g b)) * C i b = (fun a b => C i a * C i b) a b * (fun a b => kin1 (g a ↑d) (g a (↑d + 3)) (g b ↑d) (g b (↑d + 3)) * ov (g a + g b)) a b -/ ring
  have e1 : tr m D (fun a b => hcore nA Z R (g a) (g b)) = ∑ d : Fin 3, tr m (fun a b => kin1 (g a d) (g a (d + 3)) (g b d) (g b (d + 3)) * ov (g a + g b)) D -
      ∑ A ∈ range nA, Z A * (2 * tr m (fun a b => ov (g a + g b) * cou (1 / (g a + g b) 0) (dr (g a + g b) (R A))) D) := by
    rw [← sum_range fun d => tr m (fun a b => kin1 (g a d) (g a (d + 3)) (g b d) (g b (d + 3)) * ov (g a + g b)) D, tr_comm]
    --> ⊢ tr m (fun a b => hcore nA Z R (g a) (g b)) D = ∑ i ∈ range 3, tr m (fun a b => kin1 (g a i) (g a (i + 3)) (g b i) (g b (i + 3)) * ov (g a + g b)) D - …
    simp only [← tr_mul, ← tr_sum, ← tr_sub, hcore, sub_mul, mul_sum, sum_mul]; congr 1; funext a b; congr 1; /-> a b : ℕ  ⊢ ∑ i ∈ range nA, 2 * (Z i * cou (1 / (g a + g b) 0) (dr (g a + g b) (R i))) * ov (g a + g b) = ∑ k ∈ range nA, Z k * (2 * (ov (g a + g b) * cou (1 / (g a + g b) 0) (dr (g a + g b) (R k)))) -/ exact sum_cg fun _ _ => by ring
  have e2 (A B : ℕ → ℕ → ℝ) : ∑ a : Fin 46, ∑ b : Fin 46, (A (a % 23) (b % 23) - (if decide (a.val < 23) = decide (b.val < 23) then 1 else 0) * B (a % 23) (b % 23)) =
      ∑ i ∈ range 23, ∑ j ∈ range 23, (4 * A i j - 2 * B i j) := by
    have t (a : ℕ) := two fun b => A (a % 23) (b % 23) - (if decide (a < 23) = decide (b < 23) then 1 else 0) * B (a % 23) (b % 23)
    --> t : ∀ (a : ℕ), ∑ k, (A (a % 23) (↑k % 23) - (if decide (a < 23) = decide (↑k < 23) then 1 else 0) * B (a % 23) (↑k % 23)) = ∑ i ∈ range 23, (A (a % 23) (i % 23) - (if decide (a < 23) = decide (i < 23) then 1 else 0) * B (a % 23) (i % 23) + (A (a % 23) ((23 + i) % 23) - (if decide (a < 23) = decide (23 + i < 23) then 1 else 0) * B (a % 23) ((23 + i) % 23)))
    rw [two fun a => ∑ b : Fin 46, (A (a % 23) (b % 23) - (if decide (a < 23) = decide (b.val < 23) then 1 else 0) * B (a % 23) (b % 23))]
    --> ⊢ ∑ i ∈ range 23, (∑ b, (A (i % 23) (↑b % 23) - (if decide (i < 23) = decide (↑b < 23) then 1 else 0) * B (i % 23) (↑b % 23)) + ∑ b, (A ((23 + i) % 23) (↑b % 23) - (if decide (23 + i < 23) = decide (↑b < 23) then 1 else 0) * B ((23 + i) % 23) (↑b % 23))) = …
    refine sum_cg fun i hi => ?_
    --> i : ℕ;  hi : i < 23
    --> ⊢ ∑ b, (A (i % 23) (↑b % 23) - (if decide (i < 23) = decide (↑b < 23) then 1 else 0) * B (i % 23) (↑b % 23)) + ∑ b, (A ((23 + i) % 23) (↑b % 23) - (if decide (23 + i < 23) = decide (↑b < 23) then 1 else 0) * B ((23 + i) % 23) (↑b % 23)) = ∑ j ∈ range 23, (4 * A i j - 2 * B i j)
    rw [t, t, ← sum_add_distrib]; refine sum_cg fun j hj => ?_
    --> j : ℕ;  hj : j < 23  ⊢ (long)
    simp [hi, hj, Nat.mod_eq_of_lt]; /-> ⊢ A i j - B i j + A i j + (A i j + (A i j - B i j)) = 4 * A i j - 2 * B i j -/ ring
  have e3 : (S4 m fun a b c d => (4 * D a b * D c d - D a c * D b d - D a d * D b c) * eri (g a + g b) (g c + g d)) =
      S4 m fun a b c d => (4 * (D a b * D c d) - D a d * D b c - D a d * D b c) * eri (g a + g b) (g c + g d) := by
    simp only [sub_mul, S4_sub, mul_assoc (4 : ℝ)]; congr 2; /-> ⊢ (S4 m fun i j k l => D i k * D j l * eri (g i + g j) (g k + g l)) = S4 m fun i j k l => D i l * D j k * eri (g i + g j) (g k + g l) -/ exact (S4_c _).trans (S4_cg fun a b c d => by rw [add_comm (g d)])
  rw [div_eq_iff N0.ne', sum_comm, sum_congr rfl fun d _ => sum_stab fun k : Fin 46 => ⟪lc m (C (k % 23)) fun a => dN (g a) d, lc m (C (k % 23)) fun a => dN (g a) d⟫, e1,
    (e2 (fun i j => S4 m fun a b c d => C i a * C i b * (C j c * C j d) * eri (g a + g b) (g c + g d))
      (fun i j => S4 m fun a b c d => C i a * C j b * (C j c * C i d) * eri (g a + g b) (g c + g d))).trans (Eq.trans ?_ e3.symm)]
  · simp only [kin, dD, ← mul_sum]; ring
  --> ⊢ ∑ i ∈ range 23, ∑ j ∈ range 23, ((4 * S4 m fun a b c d => C i a * C i b * (C j c * C j d) * eri (g a + g b) (g c + g d)) - 2 * S4 m fun a b c d => C i a * C j b * (C j c * C i d) * eri (g a + g b) (g c + g d)) = S4 m fun a b c d => (4 * (D a b * D c d) - D a d * D b c - D a d * D b c) * eri (g a + g b) (g c + g d)
  · simp only [← S4_mul, ← S4_sub, ← S4_sum]; refine S4_cg fun a b c d => ?_
    --> a b c d : ℕ
    --> ⊢ ∑ a_1 ∈ range 23, ∑ a_2 ∈ range 23, (4 * (C a_1 a * C a_1 b * (C a_2 c * C a_2 d) * eri (g a + g b) (g c + g d)) - 2 * (C a_1 a * C a_2 b * (C a_2 c * C a_1 d) * eri (g a + g b) (g c + g d))) = …
    simp only [hD, sum_mul_sum]; simp only [mul_sum, ← sum_sub_distrib, sum_mul]; /-> ⊢ … = ∑ x ∈ range 23, ∑ i ∈ range 23, (4 * (C x a * C x b * (C i c * C i d)) - C x a * C x d * (C i b * C i c) - C x a * C x d * (C i b * C i c)) * eri (g a + g b) (g c + g d) -/ exact sum_cg fun _ _ => sum_cg fun _ _ => by ring

end Sol
end

set_option maxRecDepth 10000
namespace Sol
theorem f_basis (hF : Facts) : ((∀ «d» : ℕ, «d» < (3 : ℕ) → ((0 : ℝ) < (Numerics.«de» «d»))) ∧ ((∀ «a» : ℕ, «a» < Numerics.«nB» → (∀ «d» : ℕ, «d» < (3 : ℕ) → ((0 : ℝ) < (Numerics.«cy» «a» «d»)))) ∧ (∀ «a» : ℕ, «a» < Numerics.«nB» → (((0 : ℝ) < (Numerics.«xi» «a» (0 : ℕ))) ∧ (((Numerics.«xi» «a» (1 : ℕ)) = (Numerics.«xi» «a» (0 : ℕ))) ∧ ((Numerics.«xi» «a» (2 : ℕ)) = (Numerics.«xi» «a» (0 : ℕ)))))))) := hF.1
theorem f_tk (hF : Facts) : (((0 : ℝ) < Numerics.«tk») ∧ ((0 : ℝ) < Numerics.«kap»)) := hF.2.1

-- Left out here: 257 repetitive declarations (f_sh, f_qCT, f_qAT, …, f_PG2P).
theorem f_PG2L (hF : Facts) : ((Numerics.«NA1» ≤ Numerics.«NA1») ∧ ((Numerics.«PG2W») ≤ Numerics.«PG2L»)) := hF.2.2.2.2.2.2.2.2.2.2.2.2.2.2.2.2.2.2.2.2.2.2.2.2.2.2.2.2.2.2.2.2.2.2.2.2.2.2.2.2.2.2.2.2.2.2.2.2.2.2.2.2.2.2.2.2.2.2.2.2.2.2.2.2.2.2.2.2.2.2.2.2.2.2.2.2.2.2.2.2.2.2.2.2.2.2.2.2.2.2.2.2.2.2.2.2.2.2.2.2.2.2.2.2.2.2.2.2.2.2.2.2.2.2.2.2.2.2.2.2.2.2.2.2.2.2.2.2.2.2.2.2.2.2.2.2.2.2.2.2.2.2.2.2.2.2.2.2.2.2.2.2.2.2.2.2.2.2.2.2.2.2.2.2.2.2.2.2.2.2.2.2.2.2.2.2.2.2.2.2.2.2.2.2.2.2.2.2.2.2.2.2.2.2.2.2.2.2.2.2.2.2.2.2.2.2.2.2.2.2.2.2.2.2.2.2.2.2.2.2.2.2.2.2.2.2.2.2.2.2.2.2.2.2.2.2.2.2.2.2.2.2.2.2.2.2.2.2.2.2.2.2.2.2.2.2.2.2.2.1
theorem f_PG2 (hF : Facts) : (∀ «tt» : ℕ, «tt» < (Numerics.«nM» * Numerics.«NA2») → (((0 : ℕ) < (Numerics.«PG2F» «tt»)) ∧ ((Numerics.«PG2F» «tt») < (2305843009213693952 : ℕ)))) := …  -- left out, as it's much like another proof
theorem f_PG3P (hF : Facts) : (((0 : ℕ) < Numerics.«PG3Y») ∧ (((0 : ℝ) < Numerics.«PG2S») ∧ (((0 : ℝ) < Numerics.«qwGS») ∧ (((0 : ℝ) < Numerics.«PG2E») ∧ ((0 : ℝ) < Numerics.«qwGE»))))) := …  -- left out, as it's much like another proof
theorem f_PG3L (hF : Facts) : ((Numerics.«NA2» ≤ Numerics.«NA2») ∧ ((Numerics.«PG3W») ≤ Numerics.«PG3L»)) := hF.2.2.2.2.2.2.2.2.2.2.2.2.2.2.2.2.2.2.2.2.2.2.2.2.2.2.2.2.2.2.2.2.2.2.2.2.2.2.2.2.2.2.2.2.2.2.2.2.2.2.2.2.2.2.2.2.2.2.2.2.2.2.2.2.2.2.2.2.2.2.2.2.2.2.2.2.2.2.2.2.2.2.2.2.2.2.2.2.2.2.2.2.2.2.2.2.2.2.2.2.2.2.2.2.2.2.2.2.2.2.2.2.2.2.2.2.2.2.2.2.2.2.2.2.2.2.2.2.2.2.2.2.2.2.2.2.2.2.2.2.2.2.2.2.2.2.2.2.2.2.2.2.2.2.2.2.2.2.2.2.2.2.2.2.2.2.2.2.2.2.2.2.2.2.2.2.2.2.2.2.2.2.2.2.2.2.2.2.2.2.2.2.2.2.2.2.2.2.2.2.2.2.2.2.2.2.2.2.2.2.2.2.2.2.2.2.2.2.2.2.2.2.2.2.2.2.2.2.2.2.2.2.2.2.2.2.2.2.2.2.2.2.2.2.2.2.2.2.2.2.2.2.2.2.2.2.2.2.2.2.2.2.1

-- Left out here: 9 repetitive declarations (f_PG3, f_qYR, f_qWR, …, f_RG2P).
theorem f_RG2L (hF : Facts) : ((Numerics.«NA1» ≤ Numerics.«NA1») ∧ ((Numerics.«RG2W») ≤ Numerics.«RG2L»)) := …  -- left out, as it's proved elsewhere
theorem f_RG2 (hF : Facts) : (∀ «tt» : ℕ, «tt» < ((Numerics.«nE» * Numerics.«nE») * Numerics.«NA2») → (((0 : ℕ) < (Numerics.«RG2F» «tt»)) ∧ ((Numerics.«RG2F» «tt») < (2305843009213693952 : ℕ)))) := …  -- left out, as it's much like another proof
theorem f_RG3P (hF : Facts) : (((0 : ℕ) < Numerics.«RG3Y») ∧ (((0 : ℝ) < Numerics.«RG2S») ∧ (((0 : ℝ) < Numerics.«qwGS») ∧ (((0 : ℝ) < Numerics.«RG2E») ∧ ((0 : ℝ) < Numerics.«qwGE»))))) := …  -- left out, as it's much like another proof
theorem f_RG3L (hF : Facts) : ((Numerics.«NA2» ≤ Numerics.«NA2») ∧ ((Numerics.«RG3W») ≤ Numerics.«RG3L»)) := …  -- left out, as it's proved elsewhere

-- Left out here: 25 repetitive declarations (f_RG3, f_qCf, f_qEc, …, f_zh).
theorem f_IN (hF : Facts) : (Numerics.psd Numerics.«nGG» fun «i» «j» : ℕ => (Numerics.«INLo» «i» «j»)) := hF.2.2.2.2.2.2.2.2.2.2.2.2.2.2.2.2.2.2.2.2.2.2.2.2.2.2.2.2.2.2.2.2.2.2.2.2.2.2.2.2.2.2.2.2.2.2.2.2.2.2.2.2.2.2.2.2.2.2.2.2.2.2.2.2.2.2.2.2.2.2.2.2.2.2.2.2.2.2.2.2.2.2.2.2.2.2.2.2.2.2.2.2.2.2.2.2.2.2.2.2.2.2.2.2.2.2.2.2.2.2.2.2.2.2.2.2.2.2.2.2.2.2.2.2.2.2.2.2.2.2.2.2.2.2.2.2.2.2.2.2.2.2.2.2.2.2.2.2.2.2.2.2.2.2.2.2.2.2.2.2.2.2.2.2.2.2.2.2.2.2.2.2.2.2.2.2.2.2.2.2.2.2.2.2.2.2.2.2.2.2.2.2.2.2.2.2.2.2.2.2.2.2.2.2.2.2.2.2.2.2.2.2.2.2.2.2.2.2.2.2.2.2.2.2.2.2.2.2.2.2.2.2.2.2.2.2.2.2.2.2.2.2.2.2.2.2.2.2.2.2.2.2.2.2.2.2.2.2.2.2.2.2.2.2.2.2.2.2.2.2.2.2.2.2.2.2.2.2.2.2.2.2.2.2.2.2.2.2.2.2.2.2.2.2.2.2.2.2.2.2.2.1
theorem f_z4 (hF : Facts) : (∀ «z» : ℕ, «z» < (6 : ℕ) → ((Numerics.psd (Numerics.«nA» * Numerics.«nA») fun «i» «j» : ℕ => (Numerics.«zq» «z» («i» / Numerics.«nA») («i» % Numerics.«nA») («j» / Numerics.«nA») («j» % Numerics.«nA»))) ∧ ((Numerics.psd (Numerics.«nA» * Numerics.«nA») fun «i» «j» : ℕ => … (the rest restates the numerics in Lean)
theorem f_qzU (hF : Facts) : (((0 : ℝ) < Numerics.«qzUS») ∧ (∀ «a» : ℕ, «a» < Numerics.«nB» → (∀ «j» : ℕ, «j» < Numerics.«nJ» → (((Numerics.«qzU» «a» «j») < (2305843009213693952 : ℕ)) ∧ (((|((Numerics.«qzUM» «a» «j») - (Numerics.«qzUS» * (Numerics.«qvN» (Numerics.«qzU» «a» «j»))))|) + (0 : ℝ)) ≤ … (the rest restates the numerics in Lean)
theorem f_qzL (hF : Facts) : (((0 : ℝ) < Numerics.«qzLS») ∧ (∀ «a» : ℕ, «a» < Numerics.«nB» → (∀ «j» : ℕ, «j» < Numerics.«nJ» → (((Numerics.«qzL» «a» «j») < (2305843009213693952 : ℕ)) ∧ (((|((Numerics.«qzLM» «a» «j») - (Numerics.«qzLS» * (Numerics.«qvN» (Numerics.«qzL» «a» «j»))))|) + (0 : ℝ)) ≤ … (the rest restates the numerics in Lean)
theorem f_majNP (hF : Facts) : (∀ «k» : ℕ, «k» < Numerics.«nKN» → (((0 : ℝ) < (Numerics.«mc» «k»)) ∧ ((0 : ℝ) < (Numerics.«mb» «k»)))) := hF.2.2.2.2.2.2.2.2.2.2.2.2.2.2.2.2.2.2.2.2.2.2.2.2.2.2.2.2.2.2.2.2.2.2.2.2.2.2.2.2.2.2.2.2.2.2.2.2.2.2.2.2.2.2.2.2.2.2.2.2.2.2.2.2.2.2.2.2.2.2.2.2.2.2.2.2.2.2.2.2.2.2.2.2.2.2.2.2.2.2.2.2.2.2.2.2.2.2.2.2.2.2.2.2.2.2.2.2.2.2.2.2.2.2.2.2.2.2.2.2.2.2.2.2.2.2.2.2.2.2.2.2.2.2.2.2.2.2.2.2.2.2.2.2.2.2.2.2.2.2.2.2.2.2.2.2.2.2.2.2.2.2.2.2.2.2.2.2.2.2.2.2.2.2.2.2.2.2.2.2.2.2.2.2.2.2.2.2.2.2.2.2.2.2.2.2.2.2.2.2.2.2.2.2.2.2.2.2.2.2.2.2.2.2.2.2.2.2.2.2.2.2.2.2.2.2.2.2.2.2.2.2.2.2.2.2.2.2.2.2.2.2.2.2.2.2.2.2.2.2.2.2.2.2.2.2.2.2.2.2.2.2.2.2.2.2.2.2.2.2.2.2.2.2.2.2.2.2.2.2.2.2.2.2.2.2.2.2.2.2.2.2.2.2.2.2.2.2.2.2.2.2.2.2.2.1

-- Left out here: 9 repetitive declarations (f_majN, f_ker, f_kerP, …, f_XK1).
theorem f_IX (hF : Facts) : (Numerics.psd Numerics.«nM» fun «i» «j» : ℕ => (Numerics.«IXLo» «i» «j»)) := hF.2.2.2.2.2.2.2.2.2.2.2.2.2.2.2.2.2.2.2.2.2.2.2.2.2.2.2.2.2.2.2.2.2.2.2.2.2.2.2.2.2.2.2.2.2.2.2.2.2.2.2.2.2.2.2.2.2.2.2.2.2.2.2.2.2.2.2.2.2.2.2.2.2.2.2.2.2.2.2.2.2.2.2.2.2.2.2.2.2.2.2.2.2.2.2.2.2.2.2.2.2.2.2.2.2.2.2.2.2.2.2.2.2.2.2.2.2.2.2.2.2.2.2.2.2.2.2.2.2.2.2.2.2.2.2.2.2.2.2.2.2.2.2.2.2.2.2.2.2.2.2.2.2.2.2.2.2.2.2.2.2.2.2.2.2.2.2.2.2.2.2.2.2.2.2.2.2.2.2.2.2.2.2.2.2.2.2.2.2.2.2.2.2.2.2.2.2.2.2.2.2.2.2.2.2.2.2.2.2.2.2.2.2.2.2.2.2.2.2.2.2.2.2.2.2.2.2.2.2.2.2.2.2.2.2.2.2.2.2.2.2.2.2.2.2.2.2.2.2.2.2.2.2.2.2.2.2.2.2.2.2.2.2.2.2.2.2.2.2.2.2.2.2.2.2.2.2.2.2.2.2.2.2.2.2.2.2.2.2.2.2.2.2.2.2.2.2.2.2.2.2.2.2.2.2.2.2.2.2.2.2.2.2.2.2.1
theorem f_qPS (hF : Facts) : (((0 : ℝ) < Numerics.«qPSS») ∧ (∀ «a» : ℕ, «a» < Numerics.«nB» → (∀ «i» : ℕ, «i» < Numerics.«nZe» → (((Numerics.«qPS» «a» «i») < (2305843009213693952 : ℕ)) ∧ (((|((Numerics.«qPSM» «a» «i») - (Numerics.«qPSS» * (Numerics.«qvN» (Numerics.«qPS» «a» «i»))))|) + (0 : ℝ)) ≤ … (the rest restates the numerics in Lean)
theorem f_dsh (hF : Facts) : (((0 : ℝ) < Numerics.«dR») ∧ ((∀ «m» : ℕ, «m» < Numerics.«nM» → ((0 : ℝ) < (Numerics.«dm» «m»))) ∧ (((Numerics.«dU» + Numerics.«dR») + (∑ «m» ∈ Finset.range Numerics.«nM», (Numerics.«dm» «m»))) ≤ (1 : ℝ)))) := …  -- left out, as it's much like another proof
theorem f_IM (hF : Facts) : (Numerics.psd Numerics.«nBB» fun «i» «j» : ℕ => (Numerics.«IMLo» «i» «j»)) := hF.2.2.2.2.2.2.2.2.2.2.2.2.2.2.2.2.2.2.2.2.2.2.2.2.2.2.2.2.2.2.2.2.2.2.2.2.2.2.2.2.2.2.2.2.2.2.2.2.2.2.2.2.2.2.2.2.2.2.2.2.2.2.2.2.2.2.2.2.2.2.2.2.2.2.2.2.2.2.2.2.2.2.2.2.2.2.2.2.2.2.2.2.2.2.2.2.2.2.2.2.2.2.2.2.2.2.2.2.2.2.2.2.2.2.2.2.2.2.2.2.2.2.2.2.2.2.2.2.2.2.2.2.2.2.2.2.2.2.2.2.2.2.2.2.2.2.2.2.2.2.2.2.2.2.2.2.2.2.2.2.2.2.2.2.2.2.2.2.2.2.2.2.2.2.2.2.2.2.2.2.2.2.2.2.2.2.2.2.2.2.2.2.2.2.2.2.2.2.2.2.2.2.2.2.2.2.2.2.2.2.2.2.2.2.2.2.2.2.2.2.2.2.2.2.2.2.2.2.2.2.2.2.2.2.2.2.2.2.2.2.2.2.2.2.2.2.2.2.2.2.2.2.2.2.2.2.2.2.2.2.2.2.2.2.2.2.2.2.2.2.2.2.2.2.2.2.2.2.2.2.2.2.2.2.2.2.2.2.2.2.2.2.2.2.2.2.2.2.2.2.2.2.2.2.2.2.2.2.2.2.2.2.2.2.2.2.2.2.1
theorem f_hf (hF : Facts) : ((∀ «a» : ℕ, «a» < Numerics.«nV» → ((0 : ℝ) < (Numerics.«va» «a»))) ∧ ((∀ «i» : ℕ, «i» < (23 : ℕ) → ((0 : ℝ) < (Numerics.«vN» «i»))) ∧ (∀ «a» : ℕ, «a» < Numerics.«nV» → (∀ «b» : ℕ, «b» < Numerics.«nV» → (((|(Numerics.«vD» «a» «b»)|) ≤ ((Numerics.«vd» «a») * … (the rest restates the numerics in Lean)
theorem f_fin (hF : Facts) : (((-(249.0703 : ℝ)) ≤ Numerics.«low») ∧ (Numerics.«high» < (-(236.3321 : ℝ)))) := hF.2.2.2.2.2.2.2.2.2.2.2.2.2.2.2.2.2.2.2.2.2.2.2.2.2.2.2.2.2.2.2.2.2.2.2.2.2.2.2.2.2.2.2.2.2.2.2.2.2.2.2.2.2.2.2.2.2.2.2.2.2.2.2.2.2.2.2.2.2.2.2.2.2.2.2.2.2.2.2.2.2.2.2.2.2.2.2.2.2.2.2.2.2.2.2.2.2.2.2.2.2.2.2.2.2.2.2.2.2.2.2.2.2.2.2.2.2.2.2.2.2.2.2.2.2.2.2.2.2.2.2.2.2.2.2.2.2.2.2.2.2.2.2.2.2.2.2.2.2.2.2.2.2.2.2.2.2.2.2.2.2.2.2.2.2.2.2.2.2.2.2.2.2.2.2.2.2.2.2.2.2.2.2.2.2.2.2.2.2.2.2.2.2.2.2.2.2.2.2.2.2.2.2.2.2.2.2.2.2.2.2.2.2.2.2.2.2.2.2.2.2.2.2.2.2.2.2.2.2.2.2.2.2.2.2.2.2.2.2.2.2.2.2.2.2.2.2.2.2.2.2.2.2.2.2.2.2.2.2.2.2.2.2.2.2.2.2.2.2.2.2.2.2.2.2.2.2.2.2.2.2.2.2.2.2.2.2.2.2.2.2.2.2.2.2.2.2.2.2.2.2.2.2.2.2.2.2.2.2.2.2.2.2.2.2.2.2.2.2.2.1
end Sol

noncomputable section
namespace Sol
open MeasureTheory Finset Numerics
open scoped RealInnerProductSpace
set_option autoImplicit false

theorem fl_lt {i j a b : ℕ} (h : i < a) (k : j < b) : i * b + j < a * b := by nlinarith
theorem QN.cast {t t' a s e} (h : QN t a s e) (k : t' = t) : QN t' a s e := k ▸ h
theorem Near.cast {t t' m r} (h : Near t m r) (k : t' = t) : Near t' m r := k ▸ h
theorem e_trm : trm = trmN := rfl
theorem e_mag : mag = magN := rfl
theorem e_fin : fin = finN := rfl
theorem e_mrad : mrad = mradN := rfl
theorem mmR' {K : ℕ} {tA tB : ℕ → ℝ} {a b : ℕ → ℕ} {sA eA sB eB : ℝ} (hA : ∀ k < K, QN (tA k) (a k) sA eA) (hB : ∀ k < K, QN (tB k) (b k) sB eB) :
    Near (∑ k ∈ range K, tA k * tB k) (sA * sB * ((((∑ k ∈ range K, trmN (a k) (b k) : ℕ) : ℝ) - (∑ k ∈ range K, magN (b k) : ℕ)) / 72057594037927936))
      (mradN sA eA sB eB K (∑ k ∈ range K, magN (a k) : ℕ) (∑ k ∈ range K, magN (b k) : ℕ)) := by
  rw [← e_trm, ← e_mag, ← e_mrad]; exact mmR hA hB
theorem mmQ' {K KM LB m o : ℕ} {tA tB : ℕ → ℝ} {a b : ℕ → ℕ} {sA eA sB eB : ℝ} (hA : ∀ k < K, QN (tA k) (a k) sA eA) (hB : ∀ k < K, QN (tB k) (b k) sB eB)
    (pos : 0 < m ∧ 0 < sA ∧ 0 < sB ∧ 0 < eA ∧ 0 < eB) (row : K ≤ KM ∧ ∑ k ∈ range K, magN (b k) ≤ LB)
    (e : o = finN m (∑ k ∈ range K, trmN (a k) (b k)) (∑ k ∈ range K, magN (b k))) (rg : 0 < o ∧ o < 2305843009213693952) :
    QN (∑ k ∈ range K, tA k * tB k) o (16 * sA * sB / m) (mradN sA eA sB eB KM (KM * 72057594037927936) LB) := by
  revert row e; rw [← e_trm, ← e_mag, ← e_mrad, ← e_fin]; rintro row rfl; /-> row : K ≤ KM ∧ ∑ k ∈ range K, mag (b k) ≤ LB;  rg : 0 < fin m (∑ k ∈ range K, trm (a k) (b k)) (∑ k ∈ range K, mag (b k)) ∧ fin m (∑ k ∈ range K, trm (a k) (b k)) (∑ k ∈ range K, mag (b k)) < 2305843009213693952  ⊢ QN (∑ k ∈ range K, tA k * tB k) (fin m (∑ k ∈ range K, trm (a k) (b k)) (∑ k ∈ range K, mag (b k))) (16 * sA * sB / ↑m) (mrad sA eA sB eB (↑KM) (↑KM * 72057594037927936) ↑LB) -/ exact mmQ hA hB pos row rg
theorem mulQ' {m a b o : ℕ} {tA tB sA eA sB eB : ℝ} (hA : QN tA a sA eA) (hB : QN tB b sB eB) (pos : 0 < m ∧ 0 < sA ∧ 0 < sB ∧ 0 < eA ∧ 0 < eB)
    (e : o = finN m (trmN a b) (magN b)) (rg : 0 < o ∧ o < 2305843009213693952) :
    QN (tA * tB) o (16 * sA * sB / m) (mradN sA eA sB eB 1 72057594037927936 72057594037927936) := by
  revert e; rw [← e_trm, ← e_mag, ← e_mrad, ← e_fin]; rintro rfl; /-> rg : 0 < fin m (trm a b) (mag b) ∧ fin m (trm a b) (mag b) < 2305843009213693952  ⊢ QN (tA * tB) (fin m (trm a b) (mag b)) (16 * sA * sB / ↑m) (mrad sA eA sB eB 1 72057594037927936 72057594037927936) -/ exact mulQ hA hB pos rg
theorem mulQ'' {m a b o : ℕ} {tA tB sA eA sB eB : ℝ} (hA : QN tA a sA eA) (hB : 0 < b ∧ b < 2305843009213693952 → QN tB b sB eB) (pos : 0 < m ∧ 0 < sA ∧ 0 < sB ∧ 0 < eA ∧ 0 < eB)
    (e : o = if 0 < b ∧ b < 2305843009213693952 then finN m (trmN a b) (magN b) else 0) (rg : 0 < o ∧ o < 2305843009213693952) :
    QN (tA * tB) o (16 * sA * sB / m) (mradN sA eA sB eB 1 72057594037927936 72057594037927936) := by
  by_cases h : 0 < b ∧ b < 2305843009213693952
  --> h : 0 < b ∧ b < 2305843009213693952
  · exact mulQ' hA (hB h) pos (e.trans (if_pos h)) rg
  --> h : ¬(0 < b ∧ b < 2305843009213693952)
  · exact (rg.1.ne' (e.trans (if_neg h))).elim

def χ (a : ℕ) : F1 := gN (ch a)
def δ : F1 := gN de
def ξ (a : ℕ) : F1 := δ * (δ * χ a)
theorem deP (hF : Facts) : Pos de := (f_basis hF).1
theorem cyP (hF : Facts) {a} (h : a < nB) : Pos (cy a) := (f_basis hF).2.1 a h
theorem ch_eq (a) : ch a = de + cy a := (add_sub_cancel de (ch a)).symm
theorem chP (hF : Facts) {a} (h : a < nB) : Pos (ch a) := ch_eq a ▸ (deP hF).add (cyP hF h)
theorem cdP (hF : Facts) {a} (h : a < nB) : Pos (cd a) := (deP hF).add (chP hF h)
theorem xiI (hF : Facts) {a} (h : a < nB) : IsoP (xi a) := (f_basis hF).2.2 a h
theorem ξ_eq (hF : Facts) {a} (h : a < nB) : ξ a = gN (xi a) := by
  rw [ξ, δ, χ, gN_mul (deP hF) (chP hF h)]; /-> ⊢ gN de * gN (de + ch a) = gN (xi a) -/ exact gN_mul (deP hF) (cdP hF h)
theorem Sm_eq (hF : Facts) {a b} (h : a < nB) (k : b < nB) : Sm a b = ⟪ξ a, χ b⟫ := by rw [ξ_eq hF h, χ, gN_inner (xiI hF h).pos (chP hF k)]; /-> ⊢ Sm a b = ov (xi a + ch b) -/ rfl
theorem S2_eq (hF : Facts) {a b} (h : a < nB) (k : b < nB) : S2 a b = ⟪ξ a, ξ b⟫ := by rw [ξ_eq hF h, ξ_eq hF k, gN_inner (xiI hF h).pos (xiI hF k).pos]; /-> ⊢ S2 a b = ov (xi a + xi b) -/ rfl
theorem Om_eq (hF : Facts) {a b} (h : a < nB) (k : b < nB) : Om a b = ⟪χ a, χ b⟫ := by rw [χ, χ, gN_inner (chP hF h) (chP hF k)]; /-> ⊢ Om a b = ov (ch a + ch b) -/ rfl
theorem Tm_eq (hF : Facts) {a b} (h : a < nB) (k : b < nB) : Tm a b = TT tk kap (χ a) (dN (ch a)) (χ b) (dN (ch b)) := by
  rw [TT, ← Om_eq hF h k, Tm, sum_range, show Om a b = ov (ch a + ch b) from rfl]; simp only [dN_inner (chP hF h) (chP hF k), ← sum_mul, show kinN = kin1 from rfl]; /-> ⊢ (tk * ∑ x, kin1 (ch a ↑x) (ch a (↑x + 3)) (ch b ↑x) (ch b (↑x + 3)) + kap) * ov (ch a + ch b) = tk * ((∑ x, kin1 (ch a ↑x) (ch a (↑x + 3)) (ch b ↑x) (ch b (↑x + 3))) * ov (ch a + ch b)) + kap * ov (ch a + ch b) -/ ring
theorem Sm_symm (a b) : Sm a b = Sm b a := show ov (de + (de + ch a) + ch b) = ov (de + (de + ch b) + ch a) by congr 1; /-> ⊢ de + (de + ch a) + ch b = de + (de + ch b) + ch a -/ abel
theorem Tm_symm (a b) : Tm a b = Tm b a := by
  rw [Tm, Tm, show Om a b = Om b a from congrArg ov (add_comm (ch a) (ch b))]; congr 3; /-> ⊢ ∑ d ∈ range 3, kinN (ch a d) (ch a (d + 3)) (ch b d) (ch b (d + 3)) = ∑ d ∈ range 3, kinN (ch b d) (ch b (d + 3)) (ch a d) (ch a (d + 3)) -/ exact sum_cg fun _ _ => by unfold kinN; /-> x✝ : x✝¹ < 3  ⊢ 2 * ch a x✝¹ * ch b x✝¹ / (ch a x✝¹ + ch b x✝¹) - 4 * ((ch a (x✝¹ + 3) * ch b x✝¹ - ch a x✝¹ * ch b (x✝¹ + 3)) / (ch a x✝¹ + ch b x✝¹)) ^ 2 = 2 * ch b x✝¹ * ch a x✝¹ / (ch b x✝¹ + ch a x✝¹) - 4 * ((ch b (x✝¹ + 3) * ch a x✝¹ - ch b x✝¹ * ch a (x✝¹ + 3)) / (ch b x✝¹ + ch a x✝¹)) ^ 2 -/ ring
def wC (w : ℕ → ℝ) (C : ℕ → ℕ → ℝ) (j k : ℕ) : ℝ := w k * C j k
theorem tri_inner (w C) (v : ℕ → F1) (j f) : ⟪tri (wC w C) v j, f⟫ = ∑ k ∈ range (j + 1), w k * ⟪v k, f⟫ * C j k := by
  rw [tri, lc_inner]; /-> ⊢ ∑ i ∈ range (j + 1), wC w C j i * ⟪v i, f⟫ = ∑ k ∈ range (j + 1), w k * ⟪v k, f⟫ * C j k -/ exact sum_cg fun _ _ => by rw [wC]; /-> x✝ : x✝¹ < j + 1  ⊢ w x✝¹ * C j x✝¹ * ⟪v x✝¹, f⟫ = w x✝¹ * ⟪v x✝¹, f⟫ * C j x✝¹ -/ ring
theorem qCT_ (hF : Facts) : ∀ j : ℕ, j < Numerics.nB → ∀ k : ℕ, k < Numerics.nB → QN (CTf j k) (qCT j k) qCTS qCTE := by
  intro j hj k hk
  --> j : ℕ;  hj : j < nB;  k : ℕ;  hk : k < nB
  refine QN.of ?_ (f_qCT hF).1 ((f_qCT hF).2 j hj k hk)
  --> ⊢ Near (CTf j k) (qCTM j k) 0
  rw [qCTM]
  --> ⊢ Near (CTf j k) (CTf j k) 0
  refine Near.cast (Near.rfl' _) ?_
  --> ⊢ CTf j k = CTf j k
  rfl
theorem qAT_ (hF : Facts) : ∀ a : ℕ, a < Numerics.nB → ∀ k : ℕ, k < Numerics.nB → QN (wT a * wT k * Tm a k) (qAT a k) qATS qATE := by
  intro a ha k hk
  --> a : ℕ;  ha : a < nB;  k : ℕ;  hk : k < nB
  refine QN.of ?_ (f_qAT hF).1 ((f_qAT hF).2 a ha k hk)
  --> ⊢ Near (wT a * wT k * Tm a k) (qATM a k) 0
  rw [qATM]
  --> ⊢ Near (wT a * wT k * Tm a k) (wT a * wT k * Tm a k) 0
  refine Near.cast (Near.rfl' _) ?_
  --> ⊢ wT a * wT k * Tm a k = wT a * wT k * Tm a k
  rfl
theorem ACT_ (hF : Facts) : ∀ j : ℕ, j < Numerics.nB → ∀ a : ℕ, a < Numerics.nB → QN (∑ k ∈ range (j + 1), wT a * wT k * Tm a k * CTf j k) (ACT j a) ACTS ACTE := by
  intro j hj a ha
  --> j : ℕ;  hj : j < nB;  a : ℕ;  ha : a < nB
  have eq_ : ACT j a = ACTB j a := by
    rw [ACT, ACTF, fl_div ha, fl_mod ha]
  have h_ := mmQ' (K := (j + (1 : ℕ))) (fun k hk => (qAT_ hF a ha k (by omega))) (fun k hk => (qCT_ hF j hj k (by omega))) (f_ACTP hF) (f_ACTL hF j hj) eq_ (f_ACT hF _ (fl_lt hj ha))
  --> h_ : QN (∑ k ∈ range (j + 1), wT a * wT k * Tm a k * CTf j k) (ACT j a) (16 * qATS * qCTS / ↑ACTY) (mradN qATS qATE qCTS qCTE (↑nB) (↑nB * 72057594037927936) ↑ACTL)
  refine QN.cast h_ ?_
  --> ⊢ ∑ k ∈ range (j + 1), wT a * wT k * Tm a k * CTf j k = ∑ k ∈ range (j + 1), wT a * wT k * Tm a k * CTf j k
  rfl
theorem JT_ (hF : Facts) : ∀ i : ℕ, i < Numerics.nB → ∀ j : ℕ, j < Numerics.nB → Near (JJ Tm (wC wT CTf) i j) (JTM i j) (JTR i j) := by
  refine Near.symm2 (t := fun i j => JJ Tm (wC wT CTf) i j) (m := JTM0) (r := JTR0) (fun i j => JJ_symm Tm_symm _ _ _) ?_
  --> ⊢ ∀ i < nB, ∀ j < nB, j ≤ i → Near (JJ Tm (wC wT CTf) i j) (JTM0 i j) (JTR0 i j)
  intro i hi j hj le_
  --> i : ℕ;  hi : i < nB;  j : ℕ;  hj : j < nB;  le_ : j ≤ i
  rw [JTM0, if_pos le_]
  --> ⊢ Near (JJ Tm (wC wT CTf) i j) (ACTS * qCTS * ((↑(JTT i j) - ↑(JTW j)) / 72057594037927936)) (JTR0 i j)
  rw [JTT, if_pos le_]
  --> ⊢ Near (JJ Tm (wC wT CTf) i j) (ACTS * qCTS * ((↑(∑ k ∈ range (j + 1), trmN (ACT i k) (qCT j k)) - ↑(JTW j)) / 72057594037927936)) (JTR0 i j)
  have h_ := mmR' (K := (j + (1 : ℕ))) (fun k hk => (ACT_ hF i hi k (by omega))) (fun k hk => (qCT_ hF j hj k (by omega)))
  --> h_ : Near (∑ k ∈ range (j + 1), (∑ k_1 ∈ range (i + 1), wT k * wT k_1 * Tm k k_1 * CTf i k_1) * CTf j k) (ACTS * qCTS * ((↑(∑ k ∈ range (j + 1), trmN (ACT i k) (qCT j k)) - ↑(∑ k ∈ range (j + 1), magN (qCT j k))) / 72057594037927936)) (mradN ACTS ACTE qCTS qCTE ↑(j + 1) ↑(∑ k ∈ range (j + 1), magN (ACT i k)) ↑(∑ k ∈ range (j + 1), magN (qCT j k)))
  refine Near.cast h_ ?_
  --> ⊢ JJ Tm (wC wT CTf) i j = ∑ k ∈ range (j + 1), (∑ k_1 ∈ range (i + 1), wT k * wT k_1 * Tm k k_1 * CTf i k_1) * CTf j k
  simp only [JJ, wC, sum_mul]; /-> ⊢ ∑ k ∈ range (j + 1), ∑ l ∈ range (i + 1), wT k * CTf j k * Tm k l * (wT l * CTf i l) = ∑ x ∈ range (j + 1), ∑ i_1 ∈ range (i + 1), wT x * wT i_1 * Tm x i_1 * CTf i i_1 * CTf j x -/ exact sum_cg fun _ _ => sum_cg fun _ _ => by ring
theorem IT_ (hF : Facts) : ∀ i : ℕ, i < Numerics.nB → ∀ j : ℕ, j < Numerics.nB → Near ((if i = j then 1 else 0) - JJ Tm (wC wT CTf) i j) (ITM i j) (ITR i j) := by
  intro i hi j hj
  --> i : ℕ;  hi : i < nB;  j : ℕ;  hj : j < nB
  rw [ITM]
  --> ⊢ Near ((if i = j then 1 else 0) - JJ Tm (wC wT CTf) i j) ((if i = j then 1 else 0) - JTM i j) (ITR i j)
  exact (JT_ hF i hi j hj).csub _
theorem IT_psd (hF : Facts) : psd Numerics.nB fun i j => (if i = j then 1 else 0) - JJ Tm (wC wT CTf) i j := fun x => le_trans (f_IT hF x) (lower (IT_ hF) x)
theorem qCS_ (hF : Facts) : ∀ j : ℕ, j < Numerics.nB → ∀ k : ℕ, k < Numerics.nB → QN (CS j k) (qCS j k) qCSS qCSE := by
  intro j hj k hk
  --> j : ℕ;  hj : j < nB;  k : ℕ;  hk : k < nB
  refine QN.of ?_ (f_qCS hF).1 ((f_qCS hF).2 j hj k hk)
  --> ⊢ Near (CS j k) (qCSM j k) 0
  rw [qCSM]
  --> ⊢ Near (CS j k) (CS j k) 0
  refine Near.cast (Near.rfl' _) ?_
  --> ⊢ CS j k = CS j k
  rfl
theorem qAS_ (hF : Facts) : ∀ a : ℕ, a < Numerics.nB → ∀ k : ℕ, k < Numerics.nB → QN (wS a * wS k * Sm a k) (qAS a k) qASS qASE := by
  intro a ha k hk
  --> a : ℕ;  ha : a < nB;  k : ℕ;  hk : k < nB
  refine QN.of ?_ (f_qAS hF).1 ((f_qAS hF).2 a ha k hk)
  --> ⊢ Near (wS a * wS k * Sm a k) (qASM a k) 0
  rw [qASM]
  --> ⊢ Near (wS a * wS k * Sm a k) (wS a * wS k * Sm a k) 0
  refine Near.cast (Near.rfl' _) ?_
  --> ⊢ wS a * wS k * Sm a k = wS a * wS k * Sm a k
  rfl
theorem ACS_ (hF : Facts) : ∀ j : ℕ, j < Numerics.nB → ∀ a : ℕ, a < Numerics.nB → QN (∑ k ∈ range (j + 1), wS a * wS k * Sm a k * CS j k) (ACS j a) ACSS ACSE := by
  intro j hj a ha
  --> j : ℕ;  hj : j < nB;  a : ℕ;  ha : a < nB
  have eq_ : ACS j a = ACSB j a := by
    rw [ACS, ACSF, fl_div ha, fl_mod ha]
  have h_ := mmQ' (K := (j + (1 : ℕ))) (fun k hk => (qAS_ hF a ha k (by omega))) (fun k hk => (qCS_ hF j hj k (by omega))) (f_ACSP hF) (f_ACSL hF j hj) eq_ (f_ACS hF _ (fl_lt hj ha))
  --> h_ : QN (∑ k ∈ range (j + 1), wS a * wS k * Sm a k * CS j k) (ACS j a) (16 * qASS * qCSS / ↑ACSY) (mradN qASS qASE qCSS qCSE (↑nB) (↑nB * 72057594037927936) ↑ACSL)
  refine QN.cast h_ ?_
  --> ⊢ ∑ k ∈ range (j + 1), wS a * wS k * Sm a k * CS j k = ∑ k ∈ range (j + 1), wS a * wS k * Sm a k * CS j k
  rfl
theorem JS_ (hF : Facts) : ∀ i : ℕ, i < Numerics.nB → ∀ j : ℕ, j < Numerics.nB → Near (JJ Sm (wC wS CS) i j) (JSM i j) (JSR i j) := by
  refine Near.symm2 (t := fun i j => JJ Sm (wC wS CS) i j) (m := JSM0) (r := JSR0) (fun i j => JJ_symm Sm_symm _ _ _) ?_
  --> ⊢ ∀ i < nB, ∀ j < nB, j ≤ i → Near (JJ Sm (wC wS CS) i j) (JSM0 i j) (JSR0 i j)
  intro i hi j hj le_
  --> i : ℕ;  hi : i < nB;  j : ℕ;  hj : j < nB;  le_ : j ≤ i
  rw [JSM0, if_pos le_]
  --> ⊢ Near (JJ Sm (wC wS CS) i j) (ACSS * qCSS * ((↑(JST i j) - ↑(JSW j)) / 72057594037927936)) (JSR0 i j)
  rw [JST, if_pos le_]
  --> ⊢ Near (JJ Sm (wC wS CS) i j) (ACSS * qCSS * ((↑(∑ k ∈ range (j + 1), trmN (ACS i k) (qCS j k)) - ↑(JSW j)) / 72057594037927936)) (JSR0 i j)
  have h_ := mmR' (K := (j + (1 : ℕ))) (fun k hk => (ACS_ hF i hi k (by omega))) (fun k hk => (qCS_ hF j hj k (by omega)))
  --> h_ : Near (∑ k ∈ range (j + 1), (∑ k_1 ∈ range (i + 1), wS k * wS k_1 * Sm k k_1 * CS i k_1) * CS j k) (ACSS * qCSS * ((↑(∑ k ∈ range (j + 1), trmN (ACS i k) (qCS j k)) - ↑(∑ k ∈ range (j + 1), magN (qCS j k))) / 72057594037927936)) (mradN ACSS ACSE qCSS qCSE ↑(j + 1) ↑(∑ k ∈ range (j + 1), magN (ACS i k)) ↑(∑ k ∈ range (j + 1), magN (qCS j k)))
  refine Near.cast h_ ?_
  --> ⊢ JJ Sm (wC wS CS) i j = ∑ k ∈ range (j + 1), (∑ k_1 ∈ range (i + 1), wS k * wS k_1 * Sm k k_1 * CS i k_1) * CS j k
  simp only [JJ, wC, sum_mul]; /-> ⊢ ∑ k ∈ range (j + 1), ∑ l ∈ range (i + 1), wS k * CS j k * Sm k l * (wS l * CS i l) = ∑ x ∈ range (j + 1), ∑ i_1 ∈ range (i + 1), wS x * wS i_1 * Sm x i_1 * CS i i_1 * CS j x -/ exact sum_cg fun _ _ => sum_cg fun _ _ => by ring
theorem IS_ (hF : Facts) : ∀ i : ℕ, i < Numerics.nB → ∀ j : ℕ, j < Numerics.nB → Near ((if i = j then 1 else 0) - JJ Sm (wC wS CS) i j) (ISM i j) (ISR i j) := by
  intro i hi j hj
  --> i : ℕ;  hi : i < nB;  j : ℕ;  hj : j < nB
  rw [ISM]
  --> ⊢ Near ((if i = j then 1 else 0) - JJ Sm (wC wS CS) i j) ((if i = j then 1 else 0) - JSM i j) (ISR i j)
  exact (JS_ hF i hi j hj).csub _
theorem IS_psd (hF : Facts) : psd Numerics.nB fun i j => (if i = j then 1 else 0) - JJ Sm (wC wS CS) i j := fun x => le_trans (f_IS hF x) (lower (IS_ hF) x)
theorem G_bd (hF : Facts) (f e g) (h : Grad e g) : 2 * ⟪f, e⟫ ≤ TT tk kap e g e g + GG nG cG sG eG tk f f :=
  GG_bound (f_tk hF).1 (f_tk hF).2 (fun l hl => (f_majGP hF l hl).2) (major (Cvx.inv (f_tk hF).2) (f_majGP hF) (a := majGA) (q := majGQ) (N := majGN) (f_majG hF)) f h
theorem H_bd (hF : Facts) (f e g) (h : Grad e g) : 2 * ⟪f, e⟫ ≤ TT tk kap e g e g + GG nH cH sH eH tk f f :=
  GG_bound (f_tk hF).1 (f_tk hF).2 (fun l hl => (f_majHP hF l hl).2) (major (Cvx.inv (f_tk hF).2) (f_majHP hF) (a := majHA) (q := majHQ) (N := majHN) (f_majH hF)) f h
theorem qST_ (hF : Facts) : ∀ a : ℕ, a < Numerics.nB → ∀ k : ℕ, k < Numerics.nB → QN (wT k * ⟪χ k, vQ a • ξ a⟫) (qST a k) qSTS qSTE := by
  intro a ha k hk
  --> a : ℕ;  ha : a < nB;  k : ℕ;  hk : k < nB
  refine QN.of ?_ (f_qST hF).1 ((f_qST hF).2 a ha k hk)
  --> ⊢ Near (wT k * ⟪χ k, vQ a • ξ a⟫) (qSTM a k) 0
  rw [qSTM]
  --> ⊢ Near (wT k * ⟪χ k, vQ a • ξ a⟫) (wT k * (vQ a * Sm a k)) 0
  refine Near.cast (Near.rfl' _) ?_
  --> ⊢ wT k * ⟪χ k, vQ a • ξ a⟫ = wT k * (vQ a * Sm a k)
  rw [Sm_eq hF ha hk, real_inner_smul_right, real_inner_comm]
theorem BT_ (hF : Facts) : ∀ a : ℕ, a < Numerics.nB → ∀ j : ℕ, j < Numerics.nB → QN (⟪tri (wC wT CTf) χ j, vQ a • ξ a⟫) (BT a j) BTS BTE := by
  intro a ha j hj
  --> a : ℕ;  ha : a < nB;  j : ℕ;  hj : j < nB
  have eq_ : BT a j = BTB a j := by
    rw [BT, BTF, fl_div hj, fl_mod hj]
  have h_ := mmQ' (K := (j + (1 : ℕ))) (fun k hk => (qST_ hF a ha k (by omega))) (fun k hk => (qCT_ hF j hj k (by omega))) (f_BTP hF) (f_BTL hF j hj) eq_ (f_BT hF _ (fl_lt ha hj))
  --> h_ : QN (∑ k ∈ range (j + 1), wT k * ⟪χ k, vQ a • ξ a⟫ * CTf j k) (BT a j) (16 * qSTS * qCTS / ↑BTY) (mradN qSTS qSTE qCTS qCTE (↑nB) (↑nB * 72057594037927936) ↑BTL)
  refine QN.cast h_ ?_
  --> ⊢ ⟪tri (wC wT CTf) χ j, vQ a • ξ a⟫ = ∑ k ∈ range (j + 1), wT k * ⟪χ k, vQ a • ξ a⟫ * CTf j k
  exact tri_inner ..
theorem GT_ (hF : Facts) : ∀ a : ℕ, a < Numerics.nB → ∀ b : ℕ, b < Numerics.nB → Near (∑ k ∈ range nB, ⟪tri (wC wT CTf) χ k, vQ a • ξ a⟫ * ⟪tri (wC wT CTf) χ k, vQ b • ξ b⟫) (GTM a b) (GTR a b) := by
  refine Near.symm2 (t := fun a b => ∑ k ∈ range nB, ⟪tri (wC wT CTf) χ k, vQ a • ξ a⟫ * ⟪tri (wC wT CTf) χ k, vQ b • ξ b⟫) (m := GTM0) (r := GTR0) (fun a b => sum_cg fun _ _ => mul_comm _ _) ?_
  --> ⊢ ∀ i < nB, ∀ j < nB, j ≤ i → Near (∑ k ∈ range nB, ⟪tri (wC wT CTf) χ k, vQ i • ξ i⟫ * ⟪tri (wC wT CTf) χ k, vQ j • ξ j⟫) (GTM0 i j) (GTR0 i j)
  intro a ha b hb le_
  --> a : ℕ;  ha : a < nB;  b : ℕ;  hb : b < nB;  le_ : b ≤ a
  --> ⊢ Near (∑ k ∈ range nB, ⟪tri (wC wT CTf) χ k, vQ a • ξ a⟫ * ⟪tri (wC wT CTf) χ k, vQ b • ξ b⟫) (GTM0 a b) (GTR0 a b)
  rw [GTM0, if_pos le_]
  --> ⊢ Near … (BTS * BTS * ((↑(GTT a b) - ↑(GTW b)) / 72057594037927936)) (GTR0 a b)
  rw [GTT, if_pos le_]
  --> ⊢ Near … (BTS * BTS * ((↑(∑ k ∈ range nB, trmN (BT a k) (BT b k)) - ↑(GTW b)) / 72057594037927936)) (GTR0 a b)
  have h_ := mmR' (K := Numerics.nB) (fun k hk => (BT_ hF a ha k hk)) (fun k hk => (BT_ hF b hb k hk))
  --> h_ : Near (∑ k ∈ range nB, ⟪tri (wC wT CTf) χ k, vQ a • ξ a⟫ * ⟪tri (wC wT CTf) χ k, vQ b • ξ b⟫) (BTS * BTS * ((↑(∑ k ∈ range nB, trmN (BT a k) (BT b k)) - ↑(∑ k ∈ range nB, magN (BT b k))) / 72057594037927936)) (mradN BTS BTE BTS BTE ↑nB ↑(∑ k ∈ range nB, magN (BT a k)) ↑(∑ k ∈ range nB, magN (BT b k)))
  refine Near.cast h_ ?_
  --> ⊢ ∑ k ∈ range nB, … = ∑ k ∈ range nB, ⟪tri (wC wT CTf) χ k, vQ a • ξ a⟫ * ⟪tri (wC wT CTf) χ k, vQ b • ξ b⟫
  rfl
theorem bG0 (hF : Facts) {l} (h : l < nG) : 0 < bG l := by have := (f_tk hF).1; have := (f_majGP hF l h).2; unfold bG; /-> this✝ : 0 < tk;  this : 0 < sG l  ⊢ 0 < 1 / (4 * tk * sG l) -/ positivity
theorem G_bil (hF : Facts) : Bil (GG nG cG sG eG tk) := GG_bil (f_tk hF).1 fun l hl => (f_majGP hF l hl).2
theorem Gm_eq (hF : Facts) {a b} (h : a < nB) (k : b < nB) : Gm a b = GG nG cG sG eG tk (vQ a • ξ a) (vQ b • ξ b) := by
  rw [((G_bil hF).l _).2, ((G_bil hF).r _).2, GG, ← S2_eq hF h k, ξ_eq hF h, ξ_eq hF k]
  --> ⊢ Gm a b = vQ a • vQ b • (∑ l ∈ range nG, cG l * (√(1 / (4 * tk * sG l) / Real.pi) ^ 3 * Hk (1 / (4 * tk * sG l)) (gN (xi a)) (gN (xi b))) + eG * S2 a b)
  show vQ a * (vQ b * (ov (xi a) * ov (xi b) * ∑ l ∈ range nG, pG l * gm1 (1 / xi a 0 + 1 / xi b 0) (dd (xi a) (xi b)) (bG l) + _)) = _ * (_ * _)
  --> ⊢ vQ a * (vQ b * (ov (xi a) * ov (xi b) * ∑ l ∈ range nG, pG l * gm1 (1 / xi a 0 + 1 / xi b 0) (dd (xi a) (xi b)) (bG l) + eG * S2 a b)) = vQ a * (vQ b * …)
  rw [mul_sum]; congr 3; refine sum_cg fun l hl => ?_
  --> l : ℕ;  hl : l < nG  ⊢ ov (xi a) * ov (xi b) * (pG l * …) = …
  rw [← bG, Hk_gN (xiI hF h) (xiI hF k) (bG0 hF hl).le, pG]; /-> ⊢ ov (xi a) * ov (xi b) * (cG l * √(bG l / Real.pi) ^ 3 * …) = cG l * (√(bG l / Real.pi) ^ 3 * (ov (xi a) * ov (xi b) * gm1 (1 / xi a 0 + 1 / xi b 0) (dd (xi a) (xi b)) (bG l))) -/ ring
theorem NG_ (hF : Facts) : ∀ a : ℕ, a < Numerics.nB → ∀ b : ℕ, b < Numerics.nB → Near (-1 * GQ (GG nG cG sG eG tk) nB (tri (wC wT CTf) χ) (vQ a • ξ a) (vQ b • ξ b)) (NGM a b) (NGR a b) := by
  refine Near.symm2 (t := fun a b => -1 * GQ (GG nG cG sG eG tk) nB (tri (wC wT CTf) χ) (vQ a • ξ a) (vQ b • ξ b)) (m := NGM0) (r := NGR0) (fun a b => by simp only [GQ, GG_symm _ _ _ _ _ (vQ a • ξ a), mul_comm]) ?_
  --> ⊢ ∀ i < nB, ∀ j < nB, j ≤ i → Near (-1 * GQ (GG nG cG sG eG tk) nB (tri (wC wT CTf) χ) (vQ i • ξ i) (vQ j • ξ j)) (NGM0 i j) (NGR0 i j)
  intro a ha b hb le_
  --> a : ℕ;  ha : a < nB;  b : ℕ;  hb : b < nB;  le_ : b ≤ a
  --> ⊢ Near (-1 * GQ (GG nG cG sG eG tk) nB (tri (wC wT CTf) χ) (vQ a • ξ a) (vQ b • ξ b)) (NGM0 a b) (NGR0 a b)
  rw [NGM0, if_pos le_]
  --> ⊢ Near … (GTM a b - Gm a b) (NGR0 a b)
  refine ((GT_ hF a ha b hb).sub (Near.rfl' _)).cast ?_
  --> ⊢ -1 * … = ∑ k ∈ range nB, ⟪tri (wC wT CTf) χ k, vQ a • ξ a⟫ * ⟪tri (wC wT CTf) χ k, vQ b • ξ b⟫ - Gm a b
  rw [Gm_eq hF ha hb, GQ]; /-> ⊢ -1 * (GG nG cG sG eG tk (vQ a • ξ a) (vQ b • ξ b) - ∑ j ∈ range nB, ⟪tri (wC wT CTf) χ j, vQ a • ξ a⟫ * ⟪tri (wC wT CTf) χ j, vQ b • ξ b⟫) = … - GG nG cG sG eG tk (vQ a • ξ a) (vQ b • ξ b) -/ ring
theorem GU_symm (a b) : GU a b = GU b a := by
  by_cases e : a = b
  --> e : a = b
  · rw [e]
  --> e : ¬a = b
  · simp only [GU, NGLo, NGM, max_comm a b, min_comm a b, if_neg e, if_neg (Ne.symm e)]
theorem qCQ_ (hF : Facts) : ∀ j : ℕ, j < Numerics.nB → ∀ k : ℕ, k < Numerics.nB → QN (CQ j k) (qCQ j k) qCQS qCQE := by
  intro j hj k hk
  --> j : ℕ;  hj : j < nB;  k : ℕ;  hk : k < nB
  refine QN.of ?_ (f_qCQ hF).1 ((f_qCQ hF).2 j hj k hk)
  --> ⊢ Near (CQ j k) (qCQM j k) 0
  rw [qCQM]
  --> ⊢ Near (CQ j k) (CQ j k) 0
  refine Near.cast (Near.rfl' _) ?_
  --> ⊢ CQ j k = CQ j k
  rfl
theorem qAQ_ (hF : Facts) : ∀ a : ℕ, a < Numerics.nB → ∀ k : ℕ, k < Numerics.nB → QN (wQ a * wQ k * GU a k) (qAQ a k) qAQS qAQE := by
  intro a ha k hk
  --> a : ℕ;  ha : a < nB;  k : ℕ;  hk : k < nB
  refine QN.of ?_ (f_qAQ hF).1 ((f_qAQ hF).2 a ha k hk)
  --> ⊢ Near (wQ a * wQ k * GU a k) (qAQM a k) 0
  rw [qAQM]
  --> ⊢ Near (wQ a * wQ k * GU a k) (wQ a * wQ k * GU a k) 0
  refine Near.cast (Near.rfl' _) ?_
  --> ⊢ wQ a * wQ k * GU a k = wQ a * wQ k * GU a k
  rfl
theorem ACQ_ (hF : Facts) : ∀ j : ℕ, j < Numerics.nB → ∀ a : ℕ, a < Numerics.nB → QN (∑ k ∈ range (j + 1), wQ a * wQ k * GU a k * CQ j k) (ACQ j a) ACQS ACQE := by
  intro j hj a ha
  --> j : ℕ;  hj : j < nB;  a : ℕ;  ha : a < nB
  have eq_ : ACQ j a = ACQB j a := by
    rw [ACQ, ACQF, fl_div ha, fl_mod ha]
  have h_ := mmQ' (K := (j + (1 : ℕ))) (fun k hk => (qAQ_ hF a ha k (by omega))) (fun k hk => (qCQ_ hF j hj k (by omega))) (f_ACQP hF) (f_ACQL hF j hj) eq_ (f_ACQ hF _ (fl_lt hj ha))
  --> h_ : QN (∑ k ∈ range (j + 1), wQ a * wQ k * GU a k * CQ j k) (ACQ j a) (16 * qAQS * qCQS / ↑ACQY) (mradN qAQS qAQE qCQS qCQE (↑nB) (↑nB * 72057594037927936) ↑ACQL)
  refine QN.cast h_ ?_
  --> ⊢ ∑ k ∈ range (j + 1), wQ a * wQ k * GU a k * CQ j k = ∑ k ∈ range (j + 1), wQ a * wQ k * GU a k * CQ j k
  rfl
theorem JQ_ (hF : Facts) : ∀ i : ℕ, i < Numerics.nB → ∀ j : ℕ, j < Numerics.nB → Near (JJ GU (wC wQ CQ) i j) (JQM i j) (JQR i j) := by
  refine Near.symm2 (t := fun i j => JJ GU (wC wQ CQ) i j) (m := JQM0) (r := JQR0) (fun i j => JJ_symm GU_symm _ _ _) ?_
  --> ⊢ ∀ i < nB, ∀ j < nB, j ≤ i → Near (JJ GU (wC wQ CQ) i j) (JQM0 i j) (JQR0 i j)
  intro i hi j hj le_
  --> i : ℕ;  hi : i < nB;  j : ℕ;  hj : j < nB;  le_ : j ≤ i
  rw [JQM0, if_pos le_]
  --> ⊢ Near (JJ GU (wC wQ CQ) i j) (ACQS * qCQS * ((↑(JQT i j) - ↑(JQW j)) / 72057594037927936)) (JQR0 i j)
  rw [JQT, if_pos le_]
  --> ⊢ Near (JJ GU (wC wQ CQ) i j) (ACQS * qCQS * ((↑(∑ k ∈ range (j + 1), trmN (ACQ i k) (qCQ j k)) - ↑(JQW j)) / 72057594037927936)) (JQR0 i j)
  have h_ := mmR' (K := (j + (1 : ℕ))) (fun k hk => (ACQ_ hF i hi k (by omega))) (fun k hk => (qCQ_ hF j hj k (by omega)))
  --> h_ : Near (∑ k ∈ range (j + 1), (∑ k_1 ∈ range (i + 1), wQ k * wQ k_1 * GU k k_1 * CQ i k_1) * CQ j k) (ACQS * qCQS * ((↑(∑ k ∈ range (j + 1), trmN (ACQ i k) (qCQ j k)) - ↑(∑ k ∈ range (j + 1), magN (qCQ j k))) / 72057594037927936)) (mradN ACQS ACQE qCQS qCQE ↑(j + 1) ↑(∑ k ∈ range (j + 1), magN (ACQ i k)) ↑(∑ k ∈ range (j + 1), magN (qCQ j k)))
  refine Near.cast h_ ?_
  --> ⊢ JJ GU (wC wQ CQ) i j = ∑ k ∈ range (j + 1), (∑ k_1 ∈ range (i + 1), wQ k * wQ k_1 * GU k k_1 * CQ i k_1) * CQ j k
  simp only [JJ, wC, sum_mul]; /-> ⊢ ∑ k ∈ range (j + 1), ∑ l ∈ range (i + 1), wQ k * CQ j k * GU k l * (wQ l * CQ i l) = ∑ x ∈ range (j + 1), ∑ i_1 ∈ range (i + 1), wQ x * wQ i_1 * GU x i_1 * CQ i i_1 * CQ j x -/ exact sum_cg fun _ _ => sum_cg fun _ _ => by ring
theorem IQ_ (hF : Facts) : ∀ i : ℕ, i < Numerics.nB → ∀ j : ℕ, j < Numerics.nB → Near ((if i = j then 1 else 0) - JJ GU (wC wQ CQ) i j) (IQM i j) (IQR i j) := by
  intro i hi j hj
  --> i : ℕ;  hi : i < nB;  j : ℕ;  hj : j < nB
  rw [IQM]
  --> ⊢ Near ((if i = j then 1 else 0) - JJ GU (wC wQ CQ) i j) ((if i = j then 1 else 0) - JQM i j) (IQR i j)
  exact (JQ_ hF i hi j hj).csub _
theorem IQ_psd (hF : Facts) : psd Numerics.nB fun i j => (if i = j then 1 else 0) - JJ GU (wC wQ CQ) i j := fun x => le_trans (f_IQ hF x) (lower (IQ_ hF) x)
theorem qSQ_ (hF : Facts) : ∀ a : ℕ, a < Numerics.nB → ∀ k : ℕ, k < Numerics.nB → QN (wQ k * ⟪vQ k • ξ k, χ a⟫) (qSQ a k) qSQS qSQE := by
  intro a ha k hk
  --> a : ℕ;  ha : a < nB;  k : ℕ;  hk : k < nB
  refine QN.of ?_ (f_qSQ hF).1 ((f_qSQ hF).2 a ha k hk)
  --> ⊢ Near (wQ k * ⟪vQ k • ξ k, χ a⟫) (qSQM a k) 0
  rw [qSQM]
  --> ⊢ Near (wQ k * ⟪vQ k • ξ k, χ a⟫) (wQ k * (vQ k * Sm k a)) 0
  refine Near.cast (Near.rfl' _) ?_
  --> ⊢ wQ k * ⟪vQ k • ξ k, χ a⟫ = wQ k * (vQ k * Sm k a)
  rw [Sm_eq hF hk ha, real_inner_smul_left]
theorem BQ_ (hF : Facts) : ∀ a : ℕ, a < Numerics.nB → ∀ j : ℕ, j < Numerics.nB → QN (⟪tri (wC wQ CQ) (fun a => vQ a • ξ a) j, χ a⟫) (BQ a j) BQS BQE := by
  intro a ha j hj
  --> a : ℕ;  ha : a < nB;  j : ℕ;  hj : j < nB
  have eq_ : BQ a j = BQB a j := by
    rw [BQ, BQF, fl_div hj, fl_mod hj]
  have h_ := mmQ' (K := (j + (1 : ℕ))) (fun k hk => (qSQ_ hF a ha k (by omega))) (fun k hk => (qCQ_ hF j hj k (by omega))) (f_BQP hF) (f_BQL hF j hj) eq_ (f_BQ hF _ (fl_lt ha hj))
  --> h_ : QN (∑ k ∈ range (j + 1), wQ k * ⟪vQ k • ξ k, χ a⟫ * CQ j k) (BQ a j) (16 * qSQS * qCQS / ↑BQY) (mradN qSQS qSQE qCQS qCQE (↑nB) (↑nB * 72057594037927936) ↑BQL)
  refine QN.cast h_ ?_
  --> ⊢ ⟪tri (wC wQ CQ) (fun a => vQ a • ξ a) j, χ a⟫ = ∑ k ∈ range (j + 1), wQ k * ⟪vQ k • ξ k, χ a⟫ * CQ j k
  exact tri_inner ..
theorem BQx_ (hF : Facts) : ∀ a : ℕ, a < Numerics.nB → ∀ j : ℕ, j < Numerics.nB → QN (BQS * qv (BQ a j)) (BQx a j) BQxS BQxE := by
  intro a ha j hj
  --> a : ℕ;  ha : a < nB;  j : ℕ;  hj : j < nB
  rw [BQx, BQxS, BQxE]; /-> ⊢ QN (BQS * qv (BQ a j)) (BQ a j) BQS 0 -/ exact ⟨(BQ_ hF a ha j hj).1, (BQ_ hF a ha j hj).2.1, Near.rfl' _⟩
theorem KQ_ (hF : Facts) : ∀ a : ℕ, a < Numerics.nB → ∀ b : ℕ, b < Numerics.nB → Near (∑ k ∈ range nB, (BQS * qv (BQ a k)) * (BQS * qv (BQ b k))) (KQM a b) (KQR a b) := by
  refine Near.symm2 (t := fun a b => ∑ k ∈ range nB, (BQS * qv (BQ a k)) * (BQS * qv (BQ b k))) (m := KQM0) (r := KQR0) (fun a b => sum_cg fun _ _ => mul_comm _ _) ?_
  --> ⊢ ∀ i < nB, ∀ j < nB, j ≤ i → Near (∑ k ∈ range nB, BQS * qv (BQ i k) * (BQS * qv (BQ j k))) (KQM0 i j) (KQR0 i j)
  intro a ha b hb le_
  --> a : ℕ;  ha : a < nB;  b : ℕ;  hb : b < nB;  le_ : b ≤ a
  --> ⊢ Near (∑ k ∈ range nB, BQS * qv (BQ a k) * (BQS * qv (BQ b k))) (KQM0 a b) (KQR0 a b)
  rw [KQM0, if_pos le_]
  --> ⊢ Near … (BQxS * BQxS * ((↑(KQT a b) - ↑(KQW b)) / 72057594037927936)) (KQR0 a b)
  rw [KQT, if_pos le_]
  --> ⊢ Near … (BQxS * BQxS * ((↑(∑ k ∈ range nB, trmN (BQx a k) (BQx b k)) - ↑(KQW b)) / 72057594037927936)) (KQR0 a b)
  have h_ := mmR' (K := Numerics.nB) (fun k hk => (BQx_ hF a ha k hk)) (fun k hk => (BQx_ hF b hb k hk))
  --> h_ : Near (∑ k ∈ range nB, BQS * qv (BQ a k) * (BQS * qv (BQ b k))) (BQxS * BQxS * ((↑(∑ k ∈ range nB, trmN (BQx a k) (BQx b k)) - ↑(∑ k ∈ range nB, magN (BQx b k))) / 72057594037927936)) (mradN BQxS BQxE BQxS BQxE ↑nB ↑(∑ k ∈ range nB, magN (BQx a k)) ↑(∑ k ∈ range nB, magN (BQx b k)))
  refine Near.cast h_ ?_
  --> ⊢ ∑ k ∈ range nB, … = ∑ k ∈ range nB, BQS * qv (BQ a k) * (BQS * qv (BQ b k))
  rfl
theorem bessT (hF : Facts) : Bess (TB tk kap) nB (tri (wC wT CTf) fun a => (χ a, dN (ch a))) :=
  Bess.tri (TB_bil _ _) (fun x => (qf_cg x fun _ h _ k => Tm_eq hF h k).ge) (IT_psd hF)
theorem bessS (hF : Facts) : Bess (fun f g : F1 => ⟪f, g⟫) nB (tri (wC wS CS) fun a => δ * χ a) :=
  Bess.tri bil_inner (fun x => (qf_cg x fun _ h _ k => (Sm_eq hF h k).trans (inner_mul ..)).ge) (IS_psd hF)
theorem bessQ (hF : Facts) : Bess (GQ (GG nG cG sG eG tk) nB (tri (wC wT CTf) χ)) nB (tri (wC wQ CQ) fun a => vQ a • ξ a) :=
  Bess.tri (GQ_bil (G_bil hF) _ _) (fun x => by
    --> ⊢ qf nB (fun i j => GQ (GG nG cG sG eG tk) nB (tri (wC wT CTf) χ) (vQ i • ξ i) (vQ j • ξ j)) x ≤ qf nB GU x
    have a : qf nB NGLo x ≤ _ := lower (NG_ hF) x
    --> a : qf nB NGLo x ≤ qf nB (fun i j => -1 * GQ (GG nG cG sG eG tk) nB (tri (wC wT CTf) χ) (vQ i • ξ i) (vQ j • ξ j)) x
    have b : qf nB GU x = -1 * qf nB NGLo x := qf_mul ..
    rw [qf_mul] at a; linarith) (IQ_psd hF)

end Sol
end
noncomputable section
namespace Sol
open MeasureTheory Finset Numerics
open scoped RealInnerProductSpace
set_option autoImplicit false

def Us : F1 := lc nU uu fun j => gN (up j)
def uy (a : ℕ) : F1 := Us * gN (cy a)
theorem up_eq (j) : up j = iso (ue (ul j)) (ux j) := rfl
theorem upP (hF : Facts) (j) (h : j < nU) : Pos (up j) := iso_pos ((f_us hF).1 j h).2 (ux j)
theorem Us_ev (hF : Facts) (x) : Us x = ∑ j ∈ range nU, uu j * Real.exp (-ue (ul j) * ‖x - pt (ux j)‖ ^ 2) := by
  rw [Us, lc_ev]; /-> ⊢ ∑ i ∈ range nU, uu i * Fn.ev (gN (up i)) x = … -/ exact sum_cg fun j hj => by rw [gN_ev (upP hF j hj), up_eq, gs_iso]
theorem Us_le (hF : Facts) (x) : |Us x| ≤ sumU := by
  rw [Us_ev hF]; refine (abs_sum_le_sum_abs _ _).trans (sum_le fun j hj => ?_)
  --> j : ℕ;  hj : j < nU  ⊢ |uu j * Real.exp (-ue (ul j) * ‖x - pt (ux j)‖ ^ 2)| ≤ |uu j|
  have := ((f_us hF).1 j hj).2
  --> this : 0 < ue (ul j)
  rw [abs_mul]; /-> ⊢ |uu j| * |Real.exp (-ue (ul j) * ‖x - pt (ux j)‖ ^ 2)| ≤ |uu j| -/ exact mul_le_of_le_one_right (abs_nonneg _) (by simp; /-> ⊢ 0 ≤ ue (ul j) * ‖x - pt (ux j)‖ ^ 2 -/ positivity)
theorem uy_eq (hF : Facts) (a) (h : a < nB) : Us * χ a = δ * uy a := by rw [uy, mul_left_comm, δ, gN_mul (deP hF) (cyP hF h), ← ch_eq, χ]
theorem Usq_eq (hF : Facts) {a b} (h : a < nB) (k : b < nB) : Usq a b = ⟪uy a, uy b⟫ := by
  have e {a} (h : a < nB) : uy a = lc nU uu fun j => gN (up j + cy a) := by rw [uy, mul_comm, Us, mul_lc]; /-> ⊢ (lc nU uu fun i => gN (cy a) * gN (up i)) = lc nU uu fun j => gN (up j + cy a) -/ exact lc_cg fun j hj => by rw [mul_comm, gN_mul (upP hF j hj) (cyP hF h)]
  have c {a} (h : a < nB) := ((f_us hF).2 a h).2
  --> c : ∀ {a : ℕ}, a < nB → ∀ d < 3, cy a d = ce (cl a) d
  have key {f g : ℕ → ℕ → ℝ} (h : ∀ j l, l ≤ j → f j l = g j l) : ∑ j ∈ range nU, (2 * ∑ l ∈ range j, f j l + f j j) = ∑ j ∈ range nU, (2 * ∑ l ∈ range j, g j l + g j j) :=
    sum_cg fun j _ => by rw [h j j le_rfl, sum_cg fun l hl => h j l hl.le]
  rw [e h, e k, sq_gN (fun j hj => (upP hF j hj).add (cyP hF h)) (fun j hj => (upP hF j hj).add (cyP hF k))]
  --> ⊢ Usq a b = ∑ j ∈ range nU, (2 * ∑ l ∈ range j, uu j * uu l * ov (up j + up l + (cy a + cy b)) + uu j * uu j * ov (up j + up j + (cy a + cy b)))
  simp only [Usq]
  refine key (g := fun j l => uu j * uu l * ov (up j + up l + (cy a + cy b))) fun j l lj => ?_
  --> j l : ℕ;  lj : l ≤ j  ⊢ (long)
  have u0 (j) : up j 0 = ue (ul j) ∧ up j 1 = ue (ul j) ∧ up j 2 = ue (ul j) := ⟨rfl, rfl, rfl⟩
  simp only [EJ, if_pos lj, ov7, ov, pi3, IA, Pi.add_apply, u0, c h 0 (by omega), c h 1 (by omega), c h 2 (by omega), c k 0 (by omega), c k 1 (by omega), c k 2 (by omega),
    Nat.reduceLT, reduceIte, Nat.reduceAdd, add_comm (ue (ul l)) (ue (ul j))]
  rw [mul_assoc, mul_assoc (√_), ← Real.exp_add, ← Real.exp_add]; congr 3; ring
theorem Near.scr2 {t b e : ℝ} (h : |t| ≤ b) : Near t (if b < e then 0 else t) (if b < e then b else 0) := by
  split_ifs <;> simp [Near, h]
theorem UsN_ (hF : Facts) : ∀ a : ℕ, a < Numerics.nB → ∀ b : ℕ, b < Numerics.nB → Near (⟪Us * χ a, χ b⟫) (UsNM a b) (UsNR a b) := by
  refine Near.symm2 (t := fun a b => ⟪Us * χ a, χ b⟫) (m := UsNM0) (r := UsNR0) (fun a b => pot_symm ..) ?_
  --> ⊢ ∀ i < nB, ∀ j < nB, j ≤ i → Near ⟪Us * χ i, χ j⟫ (UsNM0 i j) (UsNR0 i j)
  intro a ha b hb le_
  --> a : ℕ;  ha : a < nB;  b : ℕ;  hb : b < nB;  le_ : b ≤ a
  --> ⊢ Near ⟪Us * χ a, χ b⟫ (UsNM0 a b) (UsNR0 a b)
  rw [UsNM0, if_pos le_]
  --> ⊢ Near ⟪Us * χ a, χ b⟫ (if sumU * Om a b < epsU then 0 else ∑ j ∈ range nU, uu j * ov7 (up j 0 + (ch a 0 + ch b 0)) (up j 1 + (ch a 1 + ch b 1)) (up j 2 + (ch a 2 + ch b 2)) (up j 3 + (ch a 3 + ch b 3)) (up j 4 + (ch a 4 + ch b 4)) (up j 5 + (ch a 5 + ch b 5)) (up j 6 + (ch a 6 + ch b 6))) (UsNR0 a b)
  have := Near.scr2 (e := epsU) ((Fn.has (Us * χ a) (χ b)).abs_le ((has_gs ((chP hF ha).add (chP hF hb))).mul sumU) fun x => by
    --> x : Space  ⊢ |Fn.ev (Us * χ a) x * Fn.ev (χ b) x| ≤ sumU * gs (ch a + ch b) x
    rw [Fn.mul_ev, χ, χ, gN_ev (chP hF ha), gN_ev (chP hF hb), mul_assoc, ← gs_add, abs_mul, abs_of_pos (gs_pos _ _)]
    --> ⊢ |Fn.ev Us x| * gs (ch a + ch b) x ≤ sumU * gs (ch a + ch b) x
    exact mul_le_mul_of_nonneg_right (Us_le hF x) (gs_pos _ _).le)
  --> this : Near ⟪Us * χ a, χ b⟫ (if sumU * ov (ch a + ch b) < epsU then 0 else ⟪Us * χ a, χ b⟫) (if sumU * ov (ch a + ch b) < epsU then sumU * ov (ch a + ch b) else 0)
  rw [Us, χ, χ, pot_gN (chP hF ha) (chP hF hb) (upP hF)] at this ⊢; /-> this : Near (∑ j ∈ range nU, uu j * ov (up j + (ch a + ch b))) (if sumU * ov (ch a + ch b) < epsU then 0 else ∑ j ∈ range nU, uu j * ov (up j + (ch a + ch b))) …  ⊢ Near (∑ j ∈ range nU, uu j * ov (up j + (ch a + ch b))) … (UsNR0 a b) -/ exact this
theorem UU_ (hF : Facts) : ∀ a : ℕ, a < Numerics.nB → ∀ b : ℕ, b < Numerics.nB → Near (⟪uy a, uy b⟫) (UUM a b) (UUR a b) := by
  refine Near.symm2 (t := fun a b => ⟪uy a, uy b⟫) (m := UUM0) (r := UUR0) (fun a b => real_inner_comm ..) ?_
  --> ⊢ ∀ i < nB, ∀ j < nB, j ≤ i → Near ⟪uy i, uy j⟫ (UUM0 i j) (UUR0 i j)
  intro a ha b hb le_
  --> a : ℕ;  ha : a < nB;  b : ℕ;  hb : b < nB;  le_ : b ≤ a  ⊢ Near ⟪uy a, uy b⟫ (UUM0 a b) (UUR0 a b)
  rw [UUM0, if_pos le_]
  --> ⊢ Near ⟪uy a, uy b⟫ (if Oy a b < epsM then 0 else Usq a b) (UUR0 a b)
  rw [Usq_eq hF ha hb]; refine Near.scr2 ?_
  --> ⊢ |⟪uy a, uy b⟫| ≤ Oy a b
  rw [Oy, if_pos le_]
  --> ⊢ |⟪uy a, uy b⟫| ≤ sumU * sumU * ov7 (cy a 0 + cy b 0) (cy a 1 + cy b 1) (cy a 2 + cy b 2) (cy a 3 + cy b 3) (cy a 4 + cy b 4) (cy a 5 + cy b 5) (cy a 6 + cy b 6)
  refine (Fn.has (uy a) (uy b)).abs_le ((has_gs ((cyP hF ha).add (cyP hF hb))).mul (sumU * sumU)) fun x => ?_
  --> x : Space  ⊢ |Fn.ev (uy a) x * Fn.ev (uy b) x| ≤ sumU * sumU * gs (cy a + cy b) x
  rw [uy, uy, Fn.mul_ev, Fn.mul_ev, gN_ev (cyP hF ha), gN_ev (cyP hF hb), mul_mul_mul_comm, ← gs_add, abs_mul, abs_of_pos (gs_pos _ _), abs_mul]
  --> ⊢ |Fn.ev Us x| * |Fn.ev Us x| * gs (cy a + cy b) x ≤ sumU * sumU * gs (cy a + cy b) x
  exact mul_le_mul_of_nonneg_right (mul_self_le_mul_self (abs_nonneg _) (Us_le hF x)) (gs_pos _ _).le
theorem qUS_ (hF : Facts) : ∀ a : ℕ, a < Numerics.nB → ∀ k : ℕ, k < Numerics.nB → QN (wS k * ⟪δ * χ k, uy a⟫) (qUS a k) qUSS qUSE := by
  intro a ha k hk
  --> a : ℕ;  ha : a < nB;  k : ℕ;  hk : k < nB
  refine QN.of ?_ (f_qUS hF).1 ((f_qUS hF).2 a ha k hk)
  --> ⊢ Near (wS k * ⟪δ * χ k, uy a⟫) (qUSM a k) (|wS k| * UsNR a k)
  rw [qUSM]
  --> ⊢ Near (wS k * ⟪δ * χ k, uy a⟫) (wS k * UsNM a k) (|wS k| * UsNR a k)
  refine ((UsN_ hF a ha k hk).cmul _).cast ?_
  --> ⊢ wS k * ⟪δ * χ k, uy a⟫ = wS k * ⟪Us * χ a, χ k⟫
  rw [uy_eq hF a ha, pot_symm]
theorem BU_ (hF : Facts) : ∀ a : ℕ, a < Numerics.nB → ∀ j : ℕ, j < Numerics.nB → QN (⟪tri (wC wS CS) (fun a => δ * χ a) j, uy a⟫) (BU a j) BUS BUE := by
  intro a ha j hj
  --> a : ℕ;  ha : a < nB;  j : ℕ;  hj : j < nB
  have eq_ : BU a j = BUB a j := by
    rw [BU, BUF, fl_div hj, fl_mod hj]
  have h_ := mmQ' (K := (j + (1 : ℕ))) (fun k hk => (qUS_ hF a ha k (by omega))) (fun k hk => (qCS_ hF j hj k (by omega))) (f_BUP hF) (f_BUL hF j hj) eq_ (f_BU hF _ (fl_lt ha hj))
  --> h_ : QN (∑ k ∈ range (j + 1), wS k * ⟪δ * χ k, uy a⟫ * CS j k) (BU a j) (16 * qUSS * qCSS / ↑BUY) (mradN qUSS qUSE qCSS qCSE (↑nB) (↑nB * 72057594037927936) ↑BUL)
  refine QN.cast h_ ?_
  --> ⊢ ⟪tri (wC wS CS) (fun a => δ * χ a) j, uy a⟫ = ∑ k ∈ range (j + 1), wS k * ⟪δ * χ k, uy a⟫ * CS j k
  exact tri_inner ..
theorem GUs_ (hF : Facts) : ∀ a : ℕ, a < Numerics.nB → ∀ b : ℕ, b < Numerics.nB → Near (∑ k ∈ range nB, ⟪tri (wC wS CS) (fun a => δ * χ a) k, uy a⟫ * ⟪tri (wC wS CS) (fun a => δ * χ a) k, uy b⟫) (GUsM a b) (GUsR a b) := by
  refine Near.symm2 (t := fun a b => ∑ k ∈ range nB, ⟪tri (wC wS CS) (fun a => δ * χ a) k, uy a⟫ * ⟪tri (wC wS CS) (fun a => δ * χ a) k, uy b⟫) (m := GUsM0) (r := GUsR0) (fun a b => sum_cg fun _ _ => mul_comm _ _) ?_
  --> ⊢ ∀ i < nB, ∀ j < nB, j ≤ i → Near (∑ k ∈ range nB, ⟪tri (wC wS CS) (fun a => δ * χ a) k, uy i⟫ * ⟪tri (wC wS CS) (fun a => δ * χ a) k, uy j⟫) (GUsM0 i j) (GUsR0 i j)
  intro a ha b hb le_
  --> a : ℕ;  ha : a < nB;  b : ℕ;  hb : b < nB;  le_ : b ≤ a
  --> ⊢ Near (∑ k ∈ range nB, ⟪tri (wC wS CS) (fun a => δ * χ a) k, uy a⟫ * ⟪tri (wC wS CS) (fun a => δ * χ a) k, uy b⟫) (GUsM0 a b) (GUsR0 a b)
  rw [GUsM0, if_pos le_]
  --> ⊢ Near … (BUS * BUS * ((↑(GUsT a b) - ↑(GUsW b)) / 72057594037927936)) (GUsR0 a b)
  rw [GUsT, if_pos le_]
  --> ⊢ Near … (BUS * BUS * ((↑(∑ k ∈ range nB, trmN (BU a k) (BU b k)) - ↑(GUsW b)) / 72057594037927936)) (GUsR0 a b)
  have h_ := mmR' (K := Numerics.nB) (fun k hk => (BU_ hF a ha k hk)) (fun k hk => (BU_ hF b hb k hk))
  --> h_ : Near (∑ k ∈ range nB, ⟪tri (wC wS CS) (fun a => δ * χ a) k, uy a⟫ * ⟪tri (wC wS CS) (fun a => δ * χ a) k, uy b⟫) (BUS * BUS * ((↑(∑ k ∈ range nB, trmN (BU a k) (BU b k)) - ↑(∑ k ∈ range nB, magN (BU b k))) / 72057594037927936)) (mradN BUS BUE BUS BUE ↑nB ↑(∑ k ∈ range nB, magN (BU a k)) ↑(∑ k ∈ range nB, magN (BU b k)))
  refine Near.cast h_ ?_
  --> ⊢ ∑ k ∈ range nB, … = ∑ k ∈ range nB, ⟪tri (wC wS CS) (fun a => δ * χ a) k, uy a⟫ * ⟪tri (wC wS CS) (fun a => δ * χ a) k, uy b⟫
  rfl
theorem fN_ (hF : Facts) : Fib Numerics.nN (4 : ℕ) fNKey fNPos fNCnt fNLst := f_fN hF
theorem fF_ (hF : Facts) : Fib Numerics.nF (64 : ℕ) fFKey fFPos fFCnt fFLst := f_fF hF
def Up (q : ℕ) : F1 := lc (nt q) (nc q) fun k => gN (gp q k)
def Dp (q : ℕ) : F1 := gN (hw q) * gN (hw q)
def Fp (q a : ℕ) : F1 := lc (nt q) (nc q) fun k => gN (gh q k + ch a)
def Ut : F1 := ∑ q ∈ range 64, Up q
def Dl : F1 := lc 64 nd Dp
theorem hwP (hF : Facts) {q} (h : q < 64) : Pos (hw q) := iso_pos ((f_pc hF).2 q h).2.1 (Rn (q / 4))
theorem ghP (hF : Facts) {q k} (h : q < 64) (hk : k < nt q) : Pos (gh q k) := fun d hd => by
  --> ⊢ 0 < gh q k d
  show 0 < iso (na q k) (Rn (q / 4)) d - iso (pw (q % 4) / 2) (Rn (q / 4)) d
  rw [iso_lt _ _ hd, iso_lt _ _ hd, sub_pos]; /-> ⊢ pw (q % 4) / 2 < na q k -/ exact (((f_pc hF).2 q h).2.2 k hk).2
theorem gp_eq (q k) : gp q k = hw q + gh q k := (add_sub_cancel (hw q) (gp q k)).symm
theorem gpP (hF : Facts) {q} (h : q < 64) (k) (hk : k < nt q) : Pos (gp q k) := gp_eq q k ▸ (hwP hF h).add (ghP hF h hk)
theorem Up_ev (hF : Facts) {q} (h : q < 64) (x) : Up q x = es (nt q) (nc q) (na q) (‖x - pt (Rn (q / 4))‖ ^ 2) := by
  rw [Up, lc_ev]; /-> ⊢ ∑ i ∈ range (nt q), nc q i * Fn.ev (gN (gp q i)) x = es (nt q) (nc q) (na q) (‖x - pt (Rn (q / 4))‖ ^ 2) -/ exact sum_cg fun k hk => by rw [gN_ev (gpP hF h k hk), ← gs_iso]; /-> k : ℕ;  hk : k < nt q  ⊢ nc q k * gs (gp q k) x = nc q k * gs (iso (na q k) (Rn (q / 4))) x -/ rfl
theorem Dp_ev (hF : Facts) {q} (h : q < 64) (x) : Dp q x = Real.exp (-pw (q % 4) * ‖x - pt (Rn (q / 4))‖ ^ 2) := by
  rw [Dp, Fn.mul_ev, gN_ev (hwP hF h), show hw q = iso (pw (q % 4) / 2) (Rn (q / 4)) from rfl, gs_iso, ← Real.exp_add]; congr 1; /-> ⊢ -(pw (q % 4) / 2) * ‖x - pt (Rn (q / 4))‖ ^ 2 + -(pw (q % 4) / 2) * ‖x - pt (Rn (q / 4))‖ ^ 2 = -pw (q % 4) * ‖x - pt (Rn (q / 4))‖ ^ 2 -/ ring
theorem Up0 (hF : Facts) {q} (h : q < 64) (x) : 0 ≤ Up q x := by
  rw [Up_ev hF h]; /-> ⊢ 0 ≤ es (nt q) (nc q) (na q) (‖x - pt (Rn (q / 4))‖ ^ 2) -/ exact sum_nonneg fun k hk => by have := (((f_pc hF).2 q h).2.2 k (mem_range.1 hk)).1; /-> k : ℕ;  hk : k ∈ range (nt q);  this : 0 < nc q k  ⊢ 0 ≤ nc q k * Real.exp (-na q k * ‖x - pt (Rn (q / 4))‖ ^ 2) -/ positivity
theorem peU_eq (hF : Facts) {q a b} (hq : q < 64) (h : a < nB) (k : b < nB) : peU q a b = ⟪Up q * χ a, χ b⟫ := (pot_gN (chP hF h) (chP hF k) (gpP hF hq)).symm
theorem peM_eq (hF : Facts) {q a b} (hq : q < 64) (h : a < nB) (k : b < nB) : peM q a b = ⟪Fp q a, Fp q b⟫ :=
  (sq_gN (g := gh q) (fun _ hj => (ghP hF hq hj).add (chP hF h)) (fun _ hj => (ghP hF hq hj).add (chP hF k))).symm
theorem PU_ (hF : Facts) : ∀ a : ℕ, a < Numerics.nB → ∀ b : ℕ, b < Numerics.nB → Near (∑ q ∈ range 64, wpU q * ⟪Up q * χ a, χ b⟫) (PUM a b) (PUR a b) := by
  refine Near.symm2 (t := fun a b => ∑ q ∈ range 64, wpU q * ⟪Up q * χ a, χ b⟫) (m := PUM0) (r := PUR0) (fun a b => sum_cg fun _ _ => by rw [pot_symm]) ?_
  --> ⊢ ∀ i < nB, ∀ j < nB, j ≤ i → Near (∑ q ∈ range 64, wpU q * ⟪Up q * χ i, χ j⟫) (PUM0 i j) (PUR0 i j)
  intro a ha b hb le_
  --> a : ℕ;  ha : a < nB;  b : ℕ;  hb : b < nB;  le_ : b ≤ a
  --> ⊢ Near (∑ q ∈ range 64, wpU q * ⟪Up q * χ a, χ b⟫) (PUM0 a b) (PUR0 a b)
  rw [PUM0, if_pos le_]
  --> ⊢ Near … (∑ q ∈ range 64, wpU q * if pqU a q * pqU b q < thU q then 0 else peU q a b) (PUR0 a b)
  rw [PUR0, rpU]
  --> ⊢ Near … … (∑ q ∈ range 64, |wpU q| * thU q)
  refine Near.sum fun q hq => Near.cmul _ ?_
  --> q : ℕ;  hq : q < 64
  --> ⊢ Near ⟪Up q * χ a, χ b⟫ (if pqU a q * pqU b q < thU q then 0 else peU q a b) (thU q)
  rw [peU_eq hF hq ha hb]; refine Near.scr (r := thU q) ?_ (div_nonneg (f_pc hF).1.le (abs_nonneg _))
  --> ⊢ |⟪Up q * χ a, χ b⟫| ≤ pqU a q * pqU b q
  rw [pqU, pqU, peU_eq hF hq ha ha, peU_eq hF hq hb hb]; /-> ⊢ |⟪Up q * χ a, χ b⟫| ≤ √⟪Up q * χ a, χ a⟫ * √⟪Up q * χ b, χ b⟫ -/ exact pot_cs (Up0 hF hq) _ _
theorem PM_ (hF : Facts) : ∀ a : ℕ, a < Numerics.nB → ∀ b : ℕ, b < Numerics.nB → Near (∑ q ∈ range 64, wpM q * ⟪Fp q a, Fp q b⟫) (PMM a b) (PMR a b) := by
  refine Near.symm2 (t := fun a b => ∑ q ∈ range 64, wpM q * ⟪Fp q a, Fp q b⟫) (m := PMM0) (r := PMR0) (fun a b => sum_cg fun _ _ => by rw [real_inner_comm]) ?_
  --> ⊢ ∀ i < nB, ∀ j < nB, j ≤ i → Near (∑ q ∈ range 64, wpM q * ⟪Fp q i, Fp q j⟫) (PMM0 i j) (PMR0 i j)
  intro a ha b hb le_
  --> a : ℕ;  ha : a < nB;  b : ℕ;  hb : b < nB;  le_ : b ≤ a
  --> ⊢ Near (∑ q ∈ range 64, wpM q * ⟪Fp q a, Fp q b⟫) (PMM0 a b) (PMR0 a b)
  rw [PMM0, if_pos le_]
  --> ⊢ Near … (∑ q ∈ range 64, wpM q * if pqM a q * pqM b q < thM q then 0 else peM q a b) (PMR0 a b)
  rw [PMR0, rpM]
  --> ⊢ Near … … (∑ q ∈ range 64, |wpM q| * thM q)
  refine Near.sum fun q hq => Near.cmul _ ?_
  --> q : ℕ;  hq : q < 64
  --> ⊢ Near ⟪Fp q a, Fp q b⟫ (if pqM a q * pqM b q < thM q then 0 else peM q a b) (thM q)
  rw [peM_eq hF hq ha hb]; refine Near.scr (r := thM q) ?_ (div_nonneg (f_pc hF).1.le (abs_nonneg _))
  --> ⊢ |⟪Fp q a, Fp q b⟫| ≤ pqM a q * pqM b q
  rw [pqM, pqM, peM_eq hF hq ha ha, peM_eq hF hq hb hb]; /-> ⊢ |⟪Fp q a, Fp q b⟫| ≤ √⟪Fp q a, Fp q a⟫ * √⟪Fp q b, Fp q b⟫ -/ exact inner_cs _ _
theorem qPG_ (hF : Facts) : ∀ a : ℕ, a < Numerics.nB → ∀ j : ℕ, j < Numerics.nF → QN (PG a j) (qPG a j) qPGS qPGE := by
  intro a ha j hj
  --> a : ℕ;  ha : a < nB;  j : ℕ;  hj : j < nF
  refine QN.of ?_ (f_qPG hF).1 ((f_qPG hF).2 a ha j hj)
  --> ⊢ Near (PG a j) (qPGM a j) 0
  rw [qPGM]
  --> ⊢ Near (PG a j) (PG a j) 0
  refine Near.cast (Near.rfl' _) ?_
  --> ⊢ PG a j = PG a j
  rfl
theorem GP_ (hF : Facts) : ∀ a : ℕ, a < Numerics.nB → ∀ b : ℕ, b < Numerics.nB → Near (∑ k ∈ range nF, PG a k * PG b k) (GPM a b) (GPR a b) := by
  refine Near.symm2 (t := fun a b => ∑ k ∈ range nF, PG a k * PG b k) (m := GPM0) (r := GPR0) (fun a b => sum_cg fun _ _ => mul_comm _ _) ?_
  --> ⊢ ∀ i < nB, ∀ j < nB, j ≤ i → Near (∑ k ∈ range nF, PG i k * PG j k) (GPM0 i j) (GPR0 i j)
  intro a ha b hb le_
  --> a : ℕ;  ha : a < nB;  b : ℕ;  hb : b < nB;  le_ : b ≤ a
  --> ⊢ Near (∑ k ∈ range nF, PG a k * PG b k) (GPM0 a b) (GPR0 a b)
  rw [GPM0, if_pos le_]
  --> ⊢ Near (∑ k ∈ range nF, PG a k * PG b k) (qPGS * qPGS * ((↑(GPT a b) - ↑(GPW b)) / 72057594037927936)) (GPR0 a b)
  rw [GPT, if_pos le_]
  --> ⊢ Near (∑ k ∈ range nF, PG a k * PG b k) (qPGS * qPGS * ((↑(∑ k ∈ range nF, trmN (qPG a k) (qPG b k)) - ↑(GPW b)) / 72057594037927936)) (GPR0 a b)
  have h_ := mmR' (K := Numerics.nF) (fun k hk => (qPG_ hF a ha k hk)) (fun k hk => (qPG_ hF b hb k hk))
  --> h_ : Near (∑ k ∈ range nF, PG a k * PG b k) (qPGS * qPGS * ((↑(∑ k ∈ range nF, trmN (qPG a k) (qPG b k)) - ↑(∑ k ∈ range nF, magN (qPG b k))) / 72057594037927936)) (mradN qPGS qPGE qPGS qPGE ↑nF ↑(∑ k ∈ range nF, magN (qPG a k)) ↑(∑ k ∈ range nF, magN (qPG b k)))
  refine Near.cast h_ ?_
  --> ⊢ ∑ k ∈ range nF, PG a k * PG b k = ∑ k ∈ range nF, PG a k * PG b k
  rfl
theorem qPH_ (hF : Facts) : ∀ a : ℕ, a < Numerics.nB → ∀ j : ℕ, j < Numerics.nF → QN (PH a j) (qPH a j) qPHS qPHE := by
  intro a ha j hj
  --> a : ℕ;  ha : a < nB;  j : ℕ;  hj : j < nF
  refine QN.of ?_ (f_qPH hF).1 ((f_qPH hF).2 a ha j hj)
  --> ⊢ Near (PH a j) (qPHM a j) 0
  rw [qPHM]
  --> ⊢ Near (PH a j) (PH a j) 0
  refine Near.cast (Near.rfl' _) ?_
  --> ⊢ PH a j = PH a j
  rfl
theorem XP_ (hF : Facts) : ∀ a : ℕ, a < Numerics.nB → ∀ b : ℕ, b < Numerics.nB → Near (∑ k ∈ range nF, PG a k * PH b k) (XPM a b) (XPR a b) := by
  intro a ha b hb
  --> a : ℕ;  ha : a < nB;  b : ℕ;  hb : b < nB
  rw [XPM]
  --> ⊢ Near (∑ k ∈ range nF, PG a k * PH b k) (qPGS * qPHS * ((↑(XPT a b) - ↑(XPW b)) / 72057594037927936)) (XPR a b)
  rw [XPT, if_pos le_rfl]
  --> ⊢ Near (∑ k ∈ range nF, PG a k * PH b k) (qPGS * qPHS * ((↑(∑ k ∈ range nF, trmN (qPG a k) (qPH b k)) - ↑(XPW b)) / 72057594037927936)) (XPR a b)
  have h_ := mmR' (K := Numerics.nF) (fun k hk => (qPG_ hF a ha k hk)) (fun k hk => (qPH_ hF b hb k hk))
  --> h_ : Near (∑ k ∈ range nF, PG a k * PH b k) (qPGS * qPHS * ((↑(∑ k ∈ range nF, trmN (qPG a k) (qPH b k)) - ↑(∑ k ∈ range nF, magN (qPH b k))) / 72057594037927936)) (mradN qPGS qPGE qPHS qPHE ↑nF ↑(∑ k ∈ range nF, magN (qPG a k)) ↑(∑ k ∈ range nF, magN (qPH b k)))
  refine Near.cast h_ ?_
  --> ⊢ ∑ k ∈ range nF, PG a k * PH b k = ∑ k ∈ range nF, PG a k * PH b k
  rfl
def TL (y d : ℕ → ℝ) : ℝ := qf nB (fun a b => ∑ q ∈ range 64, wpM q * ⟪Fp q a, Fp q b⟫) y +
  ∑ k ∈ range nF, (2 * (dt nB y (PG · k) * dt nB d (PH · k)) - dt nB y (PG · k) * dt nB y (PG · k))
theorem pieces (hF : Facts) (y d e') (o : ∀ a < nB, ⟪δ * (δ * χ a), e'⟫ = 0) :
    2 * ⟪Ut * lc nB y χ, lc nB d χ + e'⟫ ≤ ⟪Dl * (lc nB d χ + e'), lc nB d χ + e'⟫ + TL y d := by
  have o' (a) (ha : a < nB) : ⟪ξ a, lc nB d χ + e'⟫ = dt nB d (Sm a) := by
    rw [inner_add_right, show ⟪ξ a, e'⟫ = 0 from o a ha, add_zero, inner_lc]; /-> ⊢ ∑ i ∈ range nB, d i * ⟪ξ a, χ i⟫ = dt nB d (Sm a) -/ exact sum_cg fun b hb => by rw [Sm_eq hF ha hb]
  generalize lc nB d χ + e' = e at *
  --> e : F1;  o' : ∀ a < nB, ⟪ξ a, e⟫ = dt nB d (Sm a)  ⊢ 2 * ⟪Ut * lc nB y χ, e⟫ ≤ ⟪Dl * e, e⟫ + TL y d
  have F := fF_ hF
  --> F : Fib nF 64 fFKey fFPos fFCnt fFLst
  have xP {j} (h : j < nF) : Pos (xf j) := (f_fit hF j h).2
  obtain ⟨v, hv⟩ : ∃ v : ℕ → ℕ → F1, ∀ q i, v q i = lc (i + 1) (FC (fFLst q i)) fun k => gN (xf (fFLst q k)) := ⟨_, fun _ _ => rfl⟩
  have one (q) (hq : q < 64) : 2 * ⟪Up q * lc nB y χ, e⟫ ≤ nd q * ⟪Dp q * e, e⟫ + (wpM q * qf nB (fun a b => ⟪Fp q a, Fp q b⟫) y +
      ∑ i ∈ range (fFCnt q), (2 * (⟪v q i, lc nB y (Fp q)⟫ * ⟪v q i, gN (hw q) * e⟫) - ⟪v q i, lc nB y (Fp q)⟫ ^ 2 / nd q)) := by
    have L := F.2 q hq
    --> L : ∀ i < fFCnt q, fFLst q i < nF ∧ fFKey (fFLst q i) = q ∧ fFPos (fFLst q i) = i
    have := tail' (v := v q) (Bess.of bil_inner (f_fitJ hF q hq) fun i hi j hj => by
      --> i : ℕ;  hi : i < fFCnt q;  j : ℕ;  hj : j < fFCnt q
      --> ⊢ ∑ k ∈ range (i + 1), FC (fFLst q i) k * FO2 (fFLst q k) j = ⟪v q i, v q j⟫
      rw [hv, hv, lc_inner]; refine sum_cg fun k hk => ?_
      --> k : ℕ;  hk : k < i + 1
      --> ⊢ … = FC (fFLst q i) k * ⟪gN (xf (fFLst q k)), lc (j + 1) (FC (fFLst q j)) fun k => gN (xf (fFLst q k))⟫
      rw [inner_lc, FO2]; congr 1; refine sum_cg fun l hl => ?_
      --> l : ℕ;  hl : l < j + 1
      --> ⊢ FC (fFLst (fFKey (fFLst q k)) j) l * FO (fFLst q k) l = FC (fFLst q j) l * ⟪gN (xf (fFLst q k)), gN (xf (fFLst q l))⟫
      rw [gN_inner (xP (L k (by omega)).1) (xP (L l (by omega)).1), FO, (L k (by omega)).2.1]; rfl) (gN (hw q) * e) (lc nB y (Fp q)) ((f_pc hF).2 q hq).1 1
    --> this : 2 * 1 * (⟪lc nB y (Fp q), gN (hw q) * e⟫ - ∑ j ∈ range (fFCnt q), ⟪v q j, lc nB y (Fp q)⟫ * ⟪v q j, gN (hw q) * e⟫) ≤ nd q * ⟪gN (hw q) * e, gN (hw q) * e⟫ + 1 ^ 2 * ((⟪lc nB y (Fp q), lc nB y (Fp q)⟫ - ∑ j ∈ range (fFCnt q), ⟪v q j, lc nB y (Fp q)⟫ ^ 2) / nd q)
    have e1 : gN (hw q) * lc nB y (Fp q) = Up q * lc nB y χ := by
      rw [mul_lc, mul_lc]; refine lc_cg fun a ha => ?_
      --> a : ℕ;  ha : a < nB  ⊢ gN (hw q) * Fp q a = Up q * χ a
      rw [mul_comm (Up q), Up, Fp, mul_lc, mul_lc]; refine lc_cg fun k hk => ?_
      --> k : ℕ;  hk : k < nt q  ⊢ gN (hw q) * gN (gh q k + ch a) = χ a * gN (gp q k)
      rw [χ, gN_mul (hwP hF hq) ((ghP hF hq hk).add (chP hF ha)), gN_mul (chP hF ha) (gpP hF hq k hk), gp_eq]; congr 1; /-> ⊢ hw q + (gh q k + ch a) = ch a + (hw q + gh q k) -/ abel
    rw [← inner_mul _ (lc nB y (Fp q)), ← inner_mul _ (gN (hw q) * e), e1, ← mul_assoc (gN _), ← Dp, lc_lc nB nB] at this
    --> this : 2 * 1 * (⟪Up q * lc nB y χ, e⟫ - …) ≤ nd q * ⟪Dp q * e, e⟫ + 1 ^ 2 * ((∑ i ∈ range nB, ∑ j ∈ range nB, y i * ⟪Fp q i, Fp q j⟫ * y j - …) / nd q)
    rw [wpM, qf, sum_sub_distrib, ← mul_sum, ← sum_div]; /-> ⊢ 2 * ⟪Up q * lc nB y χ, e⟫ ≤ nd q * ⟪Dp q * e, e⟫ + (1 / nd q * ∑ i ∈ range nB, ∑ j ∈ range nB, y i * ⟪Fp q i, Fp q j⟫ * y j + (2 * ∑ i ∈ range (fFCnt q), ⟪v q i, lc nB y (Fp q)⟫ * ⟪v q i, gN (hw q) * e⟫ - (∑ i ∈ range (fFCnt q), ⟪v q i, lc nB y (Fp q)⟫ ^ 2) / nd q)) -/ linear_combination this
  have s := sum_le one
  --> s : ∑ i ∈ range 64, 2 * ⟪Up i * lc nB y χ, e⟫ ≤ ∑ i ∈ range 64, (nd i * ⟪Dp i * e, e⟫ + (wpM i * qf nB (fun a b => ⟪Fp i a, Fp i b⟫) y + ∑ i_1 ∈ range (fFCnt i), (2 * (⟪v i i_1, lc nB y (Fp i)⟫ * ⟪v i i_1, gN (hw i) * e⟫) - ⟪v i i_1, lc nB y (Fp i)⟫ ^ 2 / nd i)))
  simp only [sum_add_distrib] at s
  --> s : … ≤ ∑ x ∈ range 64, nd x * ⟪Dp x * e, e⟫ + (∑ x ∈ range 64, wpM x * qf nB (fun a b => ⟪Fp x a, Fp x b⟫) y + ∑ x ∈ range 64, ∑ i ∈ range (fFCnt x), (2 * (⟪v x i, lc nB y (Fp x)⟫ * ⟪v x i, gN (hw x) * e⟫) - ⟪v x i, lc nB y (Fp x)⟫ ^ 2 / nd x))
  rw [F.sum (g := fun k => 2 * (dt nB y (PG · k) * dt nB d (PH · k)) - dt nB y (PG · k) * dt nB y (PG · k)) fun j hj lj => ?_] at s
  --> s : … ≤ … + (… + ∑ p ∈ range nF, (2 * ((dt nB y fun x => PG x p) * dt nB d fun x => PH x p) - (dt nB y fun x => PG x p) * dt nB y fun x => PG x p))
  · rw [TL, qf_sum]
    --> ⊢ 2 * ⟪Ut * lc nB y χ, e⟫ ≤ ⟪Dl * e, e⟫ + (∑ k ∈ range 64, qf nB (fun a b => wpM k * ⟪Fp k a, Fp k b⟫) y + ∑ k ∈ range nF, (2 * ((dt nB y fun x => PG x k) * dt nB d fun x => PH x k) - (dt nB y fun x => PG x k) * dt nB y fun x => PG x k))
    simpa only [qf_mul, Ut, Dl, lc.eq_1 64, sum_mul, sum_inner, mul_sum, smul_mul_assoc, real_inner_smul_left] using s
  --> j : ℕ;  hj : j < nF;  lj : fFLst (fFKey j) (fFPos j) = j
  --> ⊢ 2 * (⟪v (fFKey j) (fFPos j), lc nB y (Fp (fFKey j))⟫ * ⟪v (fFKey j) (fFPos j), gN (hw (fFKey j)) * e⟫) - ⟪v (fFKey j) (fFPos j), lc nB y (Fp (fFKey j))⟫ ^ 2 / nd (fFKey j) = 2 * ((dt nB y fun x => PG x j) * dt nB d fun x => PH x j) - (dt nB y fun x => PG x j) * dt nB y fun x => PG x j
  obtain ⟨hq, hp, _⟩ := F.1 j hj
  --> hq : fFKey j < 64;  hp : fFPos j < fFCnt (fFKey j)
  have e1 : dt nB y (PG · j) = ⟪v (fFKey j) (fFPos j), lc nB y (Fp (fFKey j))⟫ / rnd (fFKey j) := by
    rw [inner_lc, sum_div]; refine sum_cg fun a ha => ?_
    --> a : ℕ;  ha : a < nB
    --> ⊢ y a * (fun x => PG x j) a = y a * ⟪v (fFKey j) (fFPos j), Fp (fFKey j) a⟫ / rnd (fFKey j)
    rw [mul_div_assoc, hv, lc_inner, lj]; simp only [PG]; congr 2; refine sum_cg fun k hk => ?_
    --> k : ℕ;  hk : k < fFPos j + 1
    --> ⊢ FC j k * PB a (fFLst (fFKey j) k) = FC j k * ⟪gN (xf (fFLst (fFKey j) k)), Fp (fFKey j) a⟫
    obtain ⟨c, d, _⟩ := F.2 _ hq k (by omega)
    --> o' : ∀ a < nB, ⟪ξ a, e⟫ = dt nB d✝ (Sm a);  c : fFLst (fFKey j) k < nF
    --> d : fFKey (fFLst (fFKey j) k) = fFKey j;  right✝ : fFPos (fFLst (fFKey j) k) = k
    rw [Fp, inner_lc, PB, d]; congr 1; refine sum_cg fun l hl => ?_
    --> l : ℕ;  hl : l < nt (fFKey j)  ⊢ (long)
    rw [gN_inner (xP c) ((ghP hF hq hl).add (chP hF ha))]; rfl
  have e2 : dt nB d (PH · j) = ⟪v (fFKey j) (fFPos j), gN (hw (fFKey j)) * e⟫ * rnd (fFKey j) := by
    rw [hv, lc_inner, lj]; simp only [dt, PH, ← mul_assoc, ← sum_mul]; congr 1; simp only [mul_sum]; rw [sum_comm]; refine sum_cg fun k hk => ?_
    --> k : ℕ;  hk : k < fFPos j + 1
    --> ⊢ ∑ x ∈ range nB, d x * (FC j k * Sm (fa (fFLst (fFKey j) k)) x) = FC j k * ⟪gN (xf (fFLst (fFKey j) k)), gN (hw (fFKey j)) * e⟫
    obtain ⟨a, b, _⟩ := F.2 _ hq k (by omega)
    --> a : fFLst (fFKey j) k < nF;  b : fFKey (fFLst (fFKey j) k) = fFKey j
    --> right✝ : fFPos (fFLst (fFKey j) k) = k
    have : hw (fFKey j) + xf (fFLst (fFKey j) k) = xi (fa (fFLst (fFKey j) k)) := by funext d; /-> o' : ∀ a < nB, ⟪ξ a, e⟫ = dt nB d✝ (Sm a);  d : ℕ  ⊢ (hw (fFKey j) + xf (fFLst (fFKey j) k)) d = xi (fa (fFLst (fFKey j) k)) d -/ simp [xf, b]
    rw [← inner_mul, gN_mul (hwP hF hq) (xP a), this, ← ξ_eq hF (f_fit hF _ a).1, o' _ (f_fit hF _ a).1, dt, mul_sum]; /-> ⊢ … = ∑ i ∈ range nB, FC j k * (d i * Sm (fa (fFLst (fFKey j) k)) i) -/ simp only [mul_left_comm]
  have p := ((f_pc hF).2 _ hq).1
  --> p : 0 < nd (fFKey j)
  rw [e1, e2, rnd]; nth_rw 1 [← Real.mul_self_sqrt p.le]; /-> ⊢ … - … / (√(nd (fFKey j)) * √(nd (fFKey j))) = 2 * (⟪v (fFKey j) (fFPos j), lc nB y (Fp (fFKey j))⟫ / √(nd (fFKey j)) * (⟪v (fFKey j) (fFPos j), gN (hw (fFKey j)) * e⟫ * √(nd (fFKey j)))) - ⟪v (fFKey j) (fFPos j), lc nB y (Fp (fFKey j))⟫ / √(nd (fFKey j)) * (⟪v (fFKey j) (fFPos j), lc nB y (Fp (fFKey j))⟫ / √(nd (fFKey j))) -/ field_simp

end Sol
end
noncomputable section
namespace Sol
open MeasureTheory Finset Numerics
open scoped RealInnerProductSpace
set_option autoImplicit false

def cv (c : ℕ) : F1 := cw c • ind (lo c) (hi c)
theorem lohi (hF : Facts) {c} (h : c < nC) (d) (k : d < 3) : lo c d < hi c d := ((f_box hF).1 c h d k).2.1
theorem H_bil (hF : Facts) : Bil (GG nH cH sH eH tk) := GG_bil (f_tk hF).1 fun l hl => (f_majHP hF l hl).2
theorem Gc_eq (hF : Facts) {a b} (h : a < nC) (k : b < nC) : Gc a b = GG nH cH sH eH tk (cv a) (cv b) := by
  have e : ⟪ind (lo a) (hi a), ind (lo b) (hi b)⟫ = if a = b then bv a else 0 := by
    split_ifs with e
    --> e : a = b  ⊢ ⟪ind (lo a) (hi a), ind (lo b) (hi b)⟫ = bv a
    · subst e; /-> k : a < nC  ⊢ ⟪ind (lo a) (hi a), ind (lo a) (hi a)⟫ = bv a -/ exact (Fn.has _ _).eq (ind_has (lohi hF h)) fun x => by by_cases m : x ∈ box (lo a) (hi a) <;> simp [ind, m]
    --> e : ¬a = b  ⊢ ⟪ind (lo a) (hi a), ind (lo b) (hi b)⟫ = 0
    · refine integral_eq_zero_of_ae (ae_of_all _ fun x => ?_)
      --> x : Space  ⊢ (fun x => Fn.ev (ind (lo a) (hi a)) x * Fn.ev (ind (lo b) (hi b)) x) x = 0 x
      by_cases m : x ∈ box (lo a) (hi a)
      --> m : x ∈ box (lo a) (hi a)
      · simp [ind_out (Apart.out (l' := lo b) (h' := hi b) (((f_box hF).2.1 a h b k).resolve_left e) m)]
      --> m : x ∉ box (lo a) (hi a)
      · simp [ind_out m]
  rw [cv, cv, ((H_bil hF).l _).2, ((H_bil hF).r _).2, GG, e]; simp only [Gc, smul_eq_mul]; congr 3; refine sum_cg fun l hl => ?_
  --> l : ℕ;  hl : l < nH  ⊢ (long)
  have E {y : ℕ} (h : y ≤ 20480) (x : ℕ) : E2 (x + 20480 - y) l = e2 (rH l) ((x : ℝ) / 512 - 20 - ((y : ℝ) / 512 - 20)) := by
    show e2 _ _ = _; rw [Nat.cast_sub (by omega)]; congr 1; push_cast; /-> ⊢ (↑x + 20480 - ↑y - 20480) / 512 = ↑x / 512 - 20 - (↑y / 512 - 20) -/ ring
  have B := (f_box hF).2.2.2.2 a h
  --> B : ∀ d < 3, bl a d ≤ 20480 ∧ bh a d ≤ 20480  ⊢ (long)
  rw [Hk_ind (by have := (f_tk hF).1; have := (f_majHP hF l hl).2; positivity) (lohi hF h) (lohi hF k)]
  simp only [E (B 0 (by omega)).1, E (B 0 (by omega)).2, E (B 1 (by omega)).1, E (B 1 (by omega)).2, E (B 2 (by omega)).1, E (B 2 (by omega)).2,
    prod_range_succ, prod_range_zero, one_mul, ef2, lo, hi, rH, bH]
theorem qSC_ (hF : Facts) : ∀ c : ℕ, c < Numerics.nC → ∀ k : ℕ, k < Numerics.nB → QN (wT k * ⟪χ k, cv c⟫) (qSC c k) qSCS qSCE := by
  intro c hc k hk
  --> c : ℕ;  hc : c < nC;  k : ℕ;  hk : k < nB
  refine QN.of ?_ (f_qSC hF).1 ((f_qSC hF).2 c hc k hk)
  --> ⊢ Near (wT k * ⟪χ k, cv c⟫) (qSCM c k) 0
  rw [qSCM]
  --> ⊢ Near (wT k * ⟪χ k, cv c⟫) (SC c k) 0
  refine Near.cast (Near.rfl' _) ?_
  --> ⊢ wT k * ⟪χ k, cv c⟫ = SC c k
  rw [cv, real_inner_smul_right, χ, gN_ind (chP hF hk) (lohi hF hc), SC]; congr 3
  --> ⊢ ∏ d ∈ range 3, ef (ch k d) (ch k (d + 3)) (lo c d) (hi c d) = ∏ d ∈ range 3, (ER d (bih c d) k - ER d (bil c d) k) / 2
  refine prod_congr rfl fun d hd => ?_
  --> d : ℕ;  hd : d ∈ range 3
  --> ⊢ ef (ch k d) (ch k (d + 3)) (lo c d) (hi c d) = (ER d (bih c d) k - ER d (bil c d) k) / 2
  rw [ER, ER, (f_br hF c hc d (mem_range.1 hd)).1, (f_br hF c hc d (mem_range.1 hd)).2]; /-> ⊢ … = (erf (√(ch k d) * (↑(bh c d) / 512 - 20 - ch k (d + 3) / ch k d)) - erf (√(ch k d) * (↑(bl c d) / 512 - 20 - ch k (d + 3) / ch k d))) / 2 -/ rfl
theorem BC_ (hF : Facts) : ∀ c : ℕ, c < Numerics.nC → ∀ j : ℕ, j < Numerics.nB → QN (⟪tri (wC wT CTf) χ j, cv c⟫) (BC c j) BCS BCE := by
  intro c hc j hj
  --> c : ℕ;  hc : c < nC;  j : ℕ;  hj : j < nB
  have eq_ : BC c j = BCB c j := by
    rw [BC, BCF, fl_div hj, fl_mod hj]
  have h_ := mmQ' (K := (j + (1 : ℕ))) (fun k hk => (qSC_ hF c hc k (by omega))) (fun k hk => (qCT_ hF j hj k (by omega))) (f_BCP hF) (f_BCL hF j hj) eq_ (f_BC hF _ (fl_lt hc hj))
  --> h_ : QN (∑ k ∈ range (j + 1), wT k * ⟪χ k, cv c⟫ * CTf j k) (BC c j) (16 * qSCS * qCTS / ↑BCY) (mradN qSCS qSCE qCTS qCTE (↑nB) (↑nB * 72057594037927936) ↑BCL)
  refine QN.cast h_ ?_
  --> ⊢ ⟪tri (wC wT CTf) χ j, cv c⟫ = ∑ k ∈ range (j + 1), wT k * ⟪χ k, cv c⟫ * CTf j k
  exact tri_inner ..
theorem GC_ (hF : Facts) : ∀ a : ℕ, a < Numerics.nC → ∀ b : ℕ, b < Numerics.nC → Near (∑ k ∈ range nB, ⟪tri (wC wT CTf) χ k, cv a⟫ * ⟪tri (wC wT CTf) χ k, cv b⟫) (GCM a b) (GCR a b) := by
  refine Near.symm2 (t := fun a b => ∑ k ∈ range nB, ⟪tri (wC wT CTf) χ k, cv a⟫ * ⟪tri (wC wT CTf) χ k, cv b⟫) (m := GCM0) (r := GCR0) (fun a b => sum_cg fun _ _ => mul_comm _ _) ?_
  --> ⊢ ∀ i < nC, ∀ j < nC, j ≤ i → Near (∑ k ∈ range nB, ⟪tri (wC wT CTf) χ k, cv i⟫ * ⟪tri (wC wT CTf) χ k, cv j⟫) (GCM0 i j) (GCR0 i j)
  intro a ha b hb le_
  --> a : ℕ;  ha : a < nC;  b : ℕ;  hb : b < nC;  le_ : b ≤ a
  --> ⊢ Near (∑ k ∈ range nB, ⟪tri (wC wT CTf) χ k, cv a⟫ * ⟪tri (wC wT CTf) χ k, cv b⟫) (GCM0 a b) (GCR0 a b)
  rw [GCM0, if_pos le_]
  --> ⊢ Near … (BCS * BCS * ((↑(GCT a b) - ↑(GCW b)) / 72057594037927936)) (GCR0 a b)
  rw [GCT, if_pos le_]
  --> ⊢ Near … (BCS * BCS * ((↑(∑ k ∈ range nB, trmN (BC a k) (BC b k)) - ↑(GCW b)) / 72057594037927936)) (GCR0 a b)
  have h_ := mmR' (K := Numerics.nB) (fun k hk => (BC_ hF a ha k hk)) (fun k hk => (BC_ hF b hb k hk))
  --> h_ : Near (∑ k ∈ range nB, ⟪tri (wC wT CTf) χ k, cv a⟫ * ⟪tri (wC wT CTf) χ k, cv b⟫) (BCS * BCS * ((↑(∑ k ∈ range nB, trmN (BC a k) (BC b k)) - ↑(∑ k ∈ range nB, magN (BC b k))) / 72057594037927936)) (mradN BCS BCE BCS BCE ↑nB ↑(∑ k ∈ range nB, magN (BC a k)) ↑(∑ k ∈ range nB, magN (BC b k)))
  refine Near.cast h_ ?_
  --> ⊢ ∑ k ∈ range nB, … = ∑ k ∈ range nB, ⟪tri (wC wT CTf) χ k, cv a⟫ * ⟪tri (wC wT CTf) χ k, cv b⟫
  rfl
theorem NC_ (hF : Facts) : ∀ a : ℕ, a < Numerics.nC → ∀ b : ℕ, b < Numerics.nC → Near (GQ (GG nH cH sH eH tk) nB (tri (wC wT CTf) χ) (cv a) (cv b)) (NCM a b) (NCR a b) := by
  refine Near.symm2 (t := fun a b => GQ (GG nH cH sH eH tk) nB (tri (wC wT CTf) χ) (cv a) (cv b)) (m := NCM0) (r := NCR0) (fun a b => by simp only [GQ, GG_symm _ _ _ _ _ (cv a), mul_comm]) ?_
  --> ⊢ ∀ i < nC, ∀ j < nC, j ≤ i → Near (GQ (GG nH cH sH eH tk) nB (tri (wC wT CTf) χ) (cv i) (cv j)) (NCM0 i j) (NCR0 i j)
  intro a ha b hb le_
  --> a : ℕ;  ha : a < nC;  b : ℕ;  hb : b < nC;  le_ : b ≤ a
  --> ⊢ Near (GQ (GG nH cH sH eH tk) nB (tri (wC wT CTf) χ) (cv a) (cv b)) (NCM0 a b) (NCR0 a b)
  rw [NCM0, if_pos le_]
  --> ⊢ Near (GQ (GG nH cH sH eH tk) nB (tri (wC wT CTf) χ) (cv a) (cv b)) (Gc a b - GCM a b) (NCR0 a b)
  rw [Gc_eq hF ha hb]; /-> ⊢ Near … (GG nH cH sH eH tk (cv a) (cv b) - GCM a b) (NCR0 a b) -/ exact ((GC_ hF a ha b hb).csub _).mono (f_radC hF a ha b (by omega))
theorem IC_ (hF : Facts) : ∀ i : ℕ, i < Numerics.nC → ∀ j : ℕ, j < Numerics.nC → Near ((if i = j then 1 else 0) - GQ (GG nH cH sH eH tk) nB (tri (wC wT CTf) χ) (cv i) (cv j)) (ICM i j) (ICR i j) := by
  intro i hi j hj
  --> i : ℕ;  hi : i < nC;  j : ℕ;  hj : j < nC
  rw [ICM]
  --> ⊢ Near … ((if i = j then 1 else 0) - NCM i j) (ICR i j)
  exact (NC_ hF i hi j hj).csub _
theorem IC_psd (hF : Facts) : psd Numerics.nC fun i j => (if i = j then 1 else 0) - GQ (GG nH cH sH eH tk) nB (tri (wC wT CTf) χ) (cv i) (cv j) := fun x => le_trans (f_IC hF x) (lower (IC_ hF) x)
theorem bessC (hF : Facts) : Bess (GQ (GG nH cH sH eH tk) nB (tri (wC wT CTf) χ)) nC cv := Bess.of (GQ_bil (H_bil hF) _ _) (IC_psd hF) fun _ _ _ _ => rfl
theorem pf_cvx (hF : Facts) {q} (hq : q < 64) {b : ℝ} (h : b < pw (q % 4) ∧ ∀ k < nt q, b < na q k) : Cvx (pf q b) := by
  have P := (f_pc hF).2 q hq
  --> P : 0 < nd q ∧ 0 < pw (q % 4) / 2 ∧ ∀ k < nt q, 0 < nc q k ∧ pw (q % 4) / 2 < na q k
  have := (f_sh hF).2.2.2.1.ge; have := P.1
  --> this✝ : 0 ≤ tau;  this : 0 < nd q
  exact (Cvx.sum fun k hk => (Cvx.exp (sub_pos.2 (h.2 k hk)).le).mul (P.2.2 k hk).1.le).add ((Cvx.exp (sub_pos.2 h.1).le).mul (by positivity))
theorem soft_cvx (hF : Facts) {a} (ha : a < 16) : Cvx (soft a) := by
  obtain ⟨b0, m0, z0, _⟩ := (f_hyd hF).1 a ha
  --> b0 : 0 < hb a;  m0 : 0 < hm a;  z0 : 0 < hz a
  --> right✝ : ∀ p < 4, p < ns a ∨ hb a < pw ((a * 4 + p) % 4) ∧ ∀ k < nt (a * 4 + p), hb a < na (a * 4 + p) k
  have := (f_hyd hF).2.2
  --> this : 0 < epsH
  refine ((Cvx.sum fun p hp => ?_).add ((Cvx.exp b0.le).mul (by unfold hk1; positivity))).add ((Cvx.exp (by positivity)).mul (by unfold hk2; /-> ⊢ 0 ≤ hz a * √(hb a / 2) -/ positivity))
  --> p : ℕ;  hp : p < 4  ⊢ Cvx fun t => if p < ns a then pf (a * 4 + p) 0 t else 0
  have P := (f_pc hF).2 (a * 4 + p) (by omega)
  --> P : 0 < nd (a * 4 + p) ∧ 0 < pw ((a * 4 + p) % 4) / 2 ∧ ∀ k < nt (a * 4 + p), 0 < nc (a * 4 + p) k ∧ pw ((a * 4 + p) % 4) / 2 < na (a * 4 + p) k
  split_ifs
  --> h✝ : p < ns a  ⊢ Cvx fun t => pf (a * 4 + p) 0 t
  exacts [pf_cvx hF (by omega) ⟨by linarith [P.2.1], fun k hk => P.2.1.trans (P.2.2 k hk).2⟩, .const 0]
def Wf (x : Space) : ℝ := ∑ j ∈ range nU, -uu j * Real.exp (-ue (ul j) * ‖x - pt (ux j)‖ ^ 2) + gs de x ^ 2 + ∑ a ∈ range 16, soft a (‖x - pt (Rn a)‖ ^ 2)
def mf (x : Space) : ℝ := ∑ a ∈ range 16, hm a * Real.exp (-hb a * ‖x - pt (Rn a)‖ ^ 2)
theorem m_cvx (hF : Facts) {a} (ha : a < 16) : Cvx fun t => hm a * Real.exp (-hb a * t) := (Cvx.exp ((f_hyd hF).1 a ha).1.le).mul ((f_hyd hF).1 a ha).2.1.le
theorem W_in (hF : Facts) (c) (hc : c < nC) (x) (hx : x ∈ box (lo c) (hi c)) : Wf x ≤ bw c + sh2 * kap ∧ bw c * (bsz c / 3.14) ^ 2 + mf x ≤ sh2 * tk := by
  refine ⟨?_, le_trans (add_le_add le_rfl (sum_le fun a ha => (m_cvx hF ha).anti (dnr0 ..) (dnr_le hx (Rn a)))) (f_Win hF c hc).2⟩
  --> ⊢ Wf x ≤ bw c + sh2 * kap
  obtain ⟨s, hs, m⟩ := sub_box hx
  --> s : ℕ;  hs : s < 27
  --> m : x ∈ box (fun d => lo c d + (hi c d - lo c d) * ↑(s / 3 ^ d % 3) / 3) fun d => lo c d + (hi c d - lo c d) * ↑(s / 3 ^ d % 3 + 1) / 3
  refine le_trans ?_ ((f_Win hF c hc).1 s hs)
  --> ⊢ Wf x ≤ Wsup c s
  simp only [Wsup]
  refine add_le_add (add_le_add (sum_le fun j hj => ?_) (pow_le_pow_left₀ (gs_pos _ _).le (gs_le (deP hF) fun d => near1 (m d) _) 2)) (sum_le fun a ha => ?_)
  --> j : ℕ;  hj : j < nU
  --> ⊢ -uu j * Real.exp (-ue (ul j) * ‖x - pt (ux j)‖ ^ 2) ≤ -uu j * Real.exp (-ue (ul j) * if uu j < 0 then ∑ x ∈ range 3, max (max (lo c x + (hi c x - lo c x) * ↑(s / 3 ^ x % 3) / 3 - ux j x) (ux j x - (lo c x + (hi c x - lo c x) * ↑(s / 3 ^ x % 3 + 1) / 3))) 0 ^ 2 else ∑ x ∈ range 3, max (ux j x - (lo c x + (hi c x - lo c x) * ↑(s / 3 ^ x % 3) / 3)) (lo c x + (hi c x - lo c x) * ↑(s / 3 ^ x % 3 + 1) / 3 - ux j x) ^ 2)
  · have C := Cvx.exp ((f_us hF).1 j hj).2.le
    --> C : Cvx fun t => Real.exp (-ue (ul j) * t)
    split_ifs with e
    --> e : uu j < 0  ⊢ … ≤ -uu j * Real.exp (-ue (ul j) * …)
    · exact mul_le_mul_of_nonneg_left (C.anti (dnr0 ..) (dnr_le m (ux j))) (by linarith)
    --> e : ¬uu j < 0  ⊢ … ≤ -uu j * Real.exp (-ue (ul j) * …)
    · exact mul_le_mul_of_nonpos_left (C.anti (sq_nonneg _) (le_dfr m (ux j))) (by linarith)
  --> a : ℕ;  ha : a < 16
  --> ⊢ soft a (‖x - pt (Rn a)‖ ^ 2) ≤ if 9.0000001 < ∑ x ∈ range 3, max (max (lo c x + (hi c x - lo c x) * ↑(s / 3 ^ x % 3) / 3 - RnT a x) (RnT a x - (lo c x + (hi c x - lo c x) * ↑(s / 3 ^ x % 3 + 1) / 3))) 0 ^ 2 then softF a else soft a (∑ x ∈ range 3, max (max (lo c x + (hi c x - lo c x) * ↑(s / 3 ^ x % 3) / 3 - RnT a x) (RnT a x - (lo c x + (hi c x - lo c x) * ↑(s / 3 ^ x % 3 + 1) / 3))) 0 ^ 2)
  · split_ifs with e
    --> e : 9.0000001 < ∑ x ∈ range 3, max (max (lo c x + (hi c x - lo c x) * ↑(s / 3 ^ x % 3) / 3 - RnT a x) (RnT a x - (lo c x + (hi c x - lo c x) * ↑(s / 3 ^ x % 3 + 1) / 3))) 0 ^ 2
    --> ⊢ soft a (‖x - pt (Rn a)‖ ^ 2) ≤ softF a
    · exact (soft_cvx hF ha).anti (by norm_num) (le_trans (le_trans (by norm_num) e.le) (dnr_le m (Rn a)))
    --> e : ¬9.0000001 < ∑ x ∈ range 3, max (max (lo c x + (hi c x - lo c x) * ↑(s / 3 ^ x % 3) / 3 - RnT a x) (RnT a x - (lo c x + (hi c x - lo c x) * ↑(s / 3 ^ x % 3 + 1) / 3))) 0 ^ 2
    --> ⊢ soft a (‖x - pt (Rn a)‖ ^ 2) ≤ …
    · exact (soft_cvx hF ha).anti (dnr0 ..) (dnr_le m (Rn a))
theorem W_out (hF : Facts) (x) (hx : x ∉ box (fun _ => -20) fun _ => 20) : Wf x ≤ sh2 * kap ∧ mf x ≤ sh2 * tk := by
  obtain ⟨d, hd⟩ := not_forall.1 hx
  --> d : Fin 3;  hd : x.ofLp d ∉ Set.Ioc ((fun x => -20) ↑d) ((fun x => 20) ↑d)
  have f1 {r : ℝ} (h : |r| ≤ 6) : 196 ≤ (x d - r) ^ 2 := by
    rw [abs_le] at h; by_contra k; /-> h : -6 ≤ r ∧ r ≤ 6;  k : ¬196 ≤ (x.ofLp d - r) ^ 2  ⊢ False -/ exact hd ⟨by nlinarith, by nlinarith⟩
  have f2 {R : ℕ → ℝ} (h : |R d| ≤ 6) : 196 ≤ ‖x - pt R‖ ^ 2 := by
    rw [nsq_sum]; /-> ⊢ 196 ≤ ∑ d, (x.ofLp d - R ↑d) ^ 2 -/ exact (f1 h).trans (single_le_sum (f := fun d : Fin 3 => (x d - R d) ^ 2) (fun _ _ => sq_nonneg _) (mem_univ d))
  obtain ⟨a, b, c, e⟩ := (f_Wout hF).1 d d.2
  --> a : |de (↑d + 3) / de ↑d| ≤ 6;  b : ∀ a < 16, |Rn a ↑d| ≤ 6;  c : ∀ j < nU, |ux j ↑d| ≤ 6
  --> e : ∑ j ∈ range nU, |uu j| * Real.exp (-ue (ul j) * 196) + Real.exp (de 6 + ∑ d_1 ∈ range 3, (de (d_1 + 3) * de (d_1 + 3) / de d_1 - de d_1 * if d_1 = ↑d then 196 else 0)) ^ 2 + ∑ a ∈ range 16, soft a 196 ≤ sh2 * kap
  refine ⟨le_trans ?_ e, le_trans (sum_le fun a ha => (m_cvx hF ha).anti (by norm_num) (f2 (b a ha))) (f_Wout hF).2⟩
  --> ⊢ Wf x ≤ ∑ j ∈ range nU, |uu j| * Real.exp (-ue (ul j) * 196) + Real.exp (de 6 + ∑ d_1 ∈ range 3, (de (d_1 + 3) * de (d_1 + 3) / de d_1 - de d_1 * if d_1 = ↑d then 196 else 0)) ^ 2 + ∑ a ∈ range 16, soft a 196
  refine add_le_add (add_le_add (sum_le fun j hj => ?_) (pow_le_pow_left₀ (gs_pos _ _).le (gs_le (deP hF) fun k => ?_) 2)) (sum_le fun a ha => (soft_cvx hF ha).anti (by norm_num) (f2 (b a ha)))
  --> j : ℕ;  hj : j < nU
  --> ⊢ -uu j * Real.exp (-ue (ul j) * ‖x - pt (ux j)‖ ^ 2) ≤ |uu j| * Real.exp (-ue (ul j) * 196)
  · exact mul_le_mul (neg_le_abs _) ((Cvx.exp ((f_us hF).1 j hj).2.le).anti (by norm_num) (f2 (c j hj))) (Real.exp_pos _).le (abs_nonneg _)
  --> k : Fin 3  ⊢ (if ↑k = ↑d then 196 else 0) ≤ (x.ofLp k - de (↑k + 3) / de ↑k) ^ 2
  · split_ifs with e
    --> e : ↑k = ↑d  ⊢ 196 ≤ (x.ofLp k - de (↑k + 3) / de ↑k) ^ 2
    · rw [Fin.ext e]; /-> ⊢ 196 ≤ (x.ofLp d - de (↑d + 3) / de ↑d) ^ 2 -/ exact f1 a
    --> e : ¬↑k = ↑d  ⊢ 0 ≤ (x.ofLp k - de (↑k + 3) / de ↑k) ^ 2
    · positivity
theorem W_bd (hF : Facts) (e g) (G : Grad e g) : ⟪(Ut - Us + δ * δ + (1 + tau) • Dl) * e, e⟫ ≤ sh2 * TT tk kap e g e g + sh1 * ∑ c ∈ range nC, ⟪cv c, e⟫ ^ 2 := by
  have H := (f_hyd hF).1
  --> H : ∀ a < 16, 0 < hb a ∧ 0 < hm a ∧ 0 < hz a ∧ ∀ p < 4, p < ns a ∨ hb a < pw ((a * 4 + p) % 4) ∧ ∀ k < nt (a * 4 + p), hb a < na (a * 4 + p) k
  choose! F F0 FH using fun a ha => hydrogen G (pt (Rn a)) (f_hyd hF).2.1 (H a ha).1 (H a ha).2.1 (H a ha).2.2.1.le
  --> F : ℕ → Space → ℝ;  F0 : ∀ a < 16, HasInt (F a) 0
  --> FH : ∀ a < 16, ∀ (x : Space), hz a * (Real.exp (-hb a * ‖x - pt (Rn a)‖ ^ 2) / √(‖x - pt (Rn a)‖ ^ 2 + tiny)) * Fn.ev e x ^ 2 ≤ F a x + hm a * Real.exp (-hb a * ‖x - pt (Rn a)‖ ^ 2) * ∑ d, Fn.ev (g d) x * Fn.ev (g d) x + (hz a ^ 2 / (4 * hm a) * Real.exp (-hb a * ‖x - pt (Rn a)‖ ^ 2) + hz a * √(hb a / 2) * Real.exp (-(hb a / 2) * ‖x - pt (Rn a)‖ ^ 2)) * Fn.ev e x ^ 2
  obtain ⟨b1, b2, b3, b4, _⟩ := f_box hF
  --> b1 : ∀ c < nC, ∀ d < 3, -20 ≤ lo c d ∧ lo c d < hi c d ∧ hi c d ≤ 20 ∧ hi c d - lo c d ≤ bsz c
  --> b2 : ∀ c < nC, ∀ e < nC, c = e ∨ hi c 0 ≤ lo e 0 ∨ hi e 0 ≤ lo c 0 ∨ hi c 1 ≤ lo e 1 ∨ hi e 1 ≤ lo c 1 ∨ hi c 2 ≤ lo e 2 ∨ hi e 2 ≤ lo c 2
  --> b3 : ∑ c ∈ range nC, bv c = 64000;  b4 : ∀ c < nC, 0 ≤ bw c
  --> right✝ : ∀ c < nC, ∀ d < 3, bl c d ≤ 20480 ∧ bh c d ≤ 20480
  have := boxes (l := fun _ => -20) (h := fun _ => 20) (lo := lo) (hi := hi) (fun _ _ => by norm_num) b1 b2 (b3.trans (by norm_num [vol])) b4 (W_in hF) (W_out hF) G
    ((Fn.has ((Ut - Us + δ * δ + (1 + tau) • Dl) * e) e).sub (HasInt.sum (range 16) fun a ha => F0 a (mem_range.1 ha))) fun x => by
    --> x : Space
    --> ⊢ Fn.ev ((Ut - Us + δ * δ + (1 + tau) • Dl) * e) x * Fn.ev e x - ∑ i ∈ range 16, F i x ≤ Wf x * Fn.ev e x ^ 2 + mf x * ∑ d, Fn.ev (g d) x * Fn.ev (g d) x
    have one (a) (ha : a < 16) : (∑ p ∈ range 4, pf (a * 4 + p) 0 (‖x - pt (Rn a)‖ ^ 2)) * e x ^ 2 ≤
        F a x + soft a (‖x - pt (Rn a)‖ ^ 2) * e x ^ 2 + hm a * Real.exp (-hb a * ‖x - pt (Rn a)‖ ^ 2) * ∑ d, g d x * g d x := by
      obtain ⟨b0, m0, z0, hp⟩ := H a ha
      --> b0 : 0 < hb a;  m0 : 0 < hm a;  z0 : 0 < hz a
      --> hp : ∀ p < 4, p < ns a ∨ hb a < pw ((a * 4 + p) % 4) ∧ ∀ k < nt (a * 4 + p), hb a < na (a * 4 + p) k
      have C : Cvx (hard a) := (Cvx.sum fun p h => by split_ifs with e; exacts [.const 0, pf_cvx hF (by omega) ((hp p h).resolve_left e)]).mul (by positivity)
      obtain ⟨_, _, _, _, k⟩ := minor C (a := hdA) (q := hdQ) (N := hdN) (ε := epsH) (x := fun _ => 0) (f_hyd hF).2.1 (f_hard hF a ha) _ (sq_nonneg ‖x - pt (Rn a)‖)
      --> left✝² : w✝ ≤ hdN;  left✝¹ : grid hdA hdQ w✝ ≤ ‖x - pt (Rn a)‖ ^ 2
      --> left✝ : w✝ < hdN → ‖x - pt (Rn a)‖ ^ 2 ≤ grid hdA hdQ (w✝ + 1)
      --> k : hard a (‖x - pt (Rn a)‖ ^ 2) + 0 ≤ 1 / √(‖x - pt (Rn a)‖ ^ 2 + tiny) + epsH
      have f := FH a ha x
      --> f : hz a * (Real.exp (-hb a * ‖x - pt (Rn a)‖ ^ 2) / √(‖x - pt (Rn a)‖ ^ 2 + tiny)) * Fn.ev e x ^ 2 ≤ F a x + hm a * Real.exp (-hb a * ‖x - pt (Rn a)‖ ^ 2) * ∑ d, Fn.ev (g d) x * Fn.ev (g d) x + (hz a ^ 2 / (4 * hm a) * Real.exp (-hb a * ‖x - pt (Rn a)‖ ^ 2) + hz a * √(hb a / 2) * Real.exp (-(hb a / 2) * ‖x - pt (Rn a)‖ ^ 2)) * Fn.ev e x ^ 2
      generalize ‖x - pt (Rn a)‖ ^ 2 = t at *
      --> t : ℝ;  left✝¹ : grid hdA hdQ w✝ ≤ t;  left✝ : w✝ < hdN → t ≤ grid hdA hdQ (w✝ + 1)
      --> k : hard a t + 0 ≤ 1 / √(t + tiny) + epsH
      --> f : hz a * (Real.exp (-hb a * t) / √(t + tiny)) * Fn.ev e x ^ 2 ≤ F a x + hm a * Real.exp (-hb a * t) * ∑ d, Fn.ev (g d) x * Fn.ev (g d) x + (hz a ^ 2 / (4 * hm a) * Real.exp (-hb a * t) + hz a * √(hb a / 2) * Real.exp (-(hb a / 2) * t)) * Fn.ev e x ^ 2
      --> ⊢ (∑ p ∈ range 4, pf (a * 4 + p) 0 t) * Fn.ev e x ^ 2 ≤ F a x + soft a t * Fn.ev e x ^ 2 + hm a * Real.exp (-hb a * t) * ∑ d, Fn.ev (g d) x * Fn.ev (g d) x
      have sp : ∑ p ∈ range 4, pf (a * 4 + p) 0 t = ∑ p ∈ range 4, (if p < ns a then pf (a * 4 + p) 0 t else 0) + Real.exp (-hb a * t) * (hz a * hard a t) := by
        rw [hard, ← mul_assoc (hz a), mul_one_div_cancel z0.ne', one_mul, mul_sum, ← sum_add_distrib]
        --> ⊢ ∑ p ∈ range 4, pf (a * 4 + p) 0 t = ∑ x ∈ range 4, ((if x < ns a then pf (a * 4 + x) 0 t else 0) + Real.exp (-hb a * t) * if x < ns a then 0 else pf (a * 4 + x) (hb a) t)
        refine sum_cg fun p _ => ?_
        --> p : ℕ;  x✝ : p < 4
        --> ⊢ pf (a * 4 + p) 0 t = (if p < ns a then pf (a * 4 + p) 0 t else 0) + Real.exp (-hb a * t) * if p < ns a then 0 else pf (a * 4 + p) (hb a) t
        have ex (b : ℝ) : Real.exp (-hb a * t) * Real.exp (-(b - hb a) * t) = Real.exp (-(b - 0) * t) := by rw [← Real.exp_add]; congr 1; /-> ⊢ -hb a * t + -(b - hb a) * t = -(b - 0) * t -/ ring
        split_ifs
        --> h✝ : p < ns a  ⊢ pf (a * 4 + p) 0 t = pf (a * 4 + p) 0 t + Real.exp (-hb a * t) * 0
        · ring
        --> h✝ : ¬p < ns a  ⊢ pf (a * 4 + p) 0 t = 0 + Real.exp (-hb a * t) * pf (a * 4 + p) (hb a) t
        · simp only [pf, mul_add (Real.exp _), mul_sum, mul_left_comm (Real.exp _), ex, zero_add]
      rw [sp, soft, hk1, hk2]
      --> ⊢ ((∑ p ∈ range 4, if p < ns a then pf (a * 4 + p) 0 t else 0) + Real.exp (-hb a * t) * (hz a * hard a t)) * Fn.ev e x ^ 2 ≤ F a x + ((∑ p ∈ range 4, if p < ns a then pf (a * 4 + p) 0 t else 0) + (hz a ^ 2 / (4 * hm a) + hz a * epsH) * Real.exp (-hb a * t) + hz a * √(hb a / 2) * Real.exp (-(hb a / 2) * t)) * Fn.ev e x ^ 2 + …
      linear_combination f + mul_le_mul_of_nonneg_right k (show 0 ≤ Real.exp (-hb a * t) * hz a * e x ^ 2 by positivity)
    have s := sum_le one
    --> s : ∑ i ∈ range 16, (∑ p ∈ range 4, pf (i * 4 + p) 0 (‖x - pt (Rn i)‖ ^ 2)) * Fn.ev e x ^ 2 ≤ ∑ i ∈ range 16, (F i x + soft i (‖x - pt (Rn i)‖ ^ 2) * Fn.ev e x ^ 2 + hm i * Real.exp (-hb i * ‖x - pt (Rn i)‖ ^ 2) * ∑ d, Fn.ev (g d) x * Fn.ev (g d) x)
    have u : ∑ a ∈ range 16, ∑ p ∈ range 4, pf (a * 4 + p) 0 (‖x - pt (Rn a)‖ ^ 2) = Ut x + (1 + tau) * Dl x := by
      rw [← sum_flat, Ut, Dl, lc_ev, Fn.sum_ev, mul_sum, ← sum_add_distrib]
      --> ⊢ ∑ I ∈ range (16 * 4), pf (I / 4 * 4 + I % 4) 0 (‖x - pt (Rn (I / 4))‖ ^ 2) = ∑ x_1 ∈ range 64, (Fn.ev (Up x_1) x + (1 + tau) * (nd x_1 * Fn.ev (Dp x_1) x))
      exact sum_cg fun q hq => by rw [Up_ev hF hq, Dp_ev hF hq, Nat.div_add_mod']; /-> q : ℕ;  hq : q < 16 * 4  ⊢ pf q 0 (‖x - pt (Rn (q / 4))‖ ^ 2) = es (nt q) (nc q) (na q) (‖x - pt (Rn (q / 4))‖ ^ 2) + (1 + tau) * (nd q * Real.exp (-pw (q % 4) * ‖x - pt (Rn (q / 4))‖ ^ 2)) -/ simp only [pf, es, sub_zero, mul_assoc]
    simp only [sum_add_distrib, ← sum_mul, u] at s
    --> s : (Fn.ev Ut x + (1 + tau) * Fn.ev Dl x) * Fn.ev e x ^ 2 ≤ ∑ x_1 ∈ range 16, F x_1 x + (∑ i ∈ range 16, soft i (‖x - pt (Rn i)‖ ^ 2)) * Fn.ev e x ^ 2 + (∑ i ∈ range 16, …) * ∑ d, Fn.ev (g d) x * Fn.ev (g d) x
    simp only [Wf, mf, Fn.mul_ev, Fn.add_ev, Fn.sub_ev, Fn.smul_ev, Us_ev hF, δ, gN_ev (deP hF), neg_mul (uu _), sum_neg_distrib]; linarith
  --> this : ⟪(Ut - Us + δ * δ + (1 + tau) • Dl) * e, e⟫ - ∑ i ∈ range 16, 0 ≤ TT (sh2 * tk) (sh2 * kap) e g e g + ∑ c ∈ range nC, bw c * (⟪ind (lo c) (hi c), e⟫ ^ 2 / vol (lo c) (hi c))
  rw [sum_const_zero, sub_zero] at this
  --> this : ⟪(Ut - Us + δ * δ + (1 + tau) • Dl) * e, e⟫ ≤ TT (sh2 * tk) (sh2 * kap) e g e g + ∑ c ∈ range nC, bw c * (⟪ind (lo c) (hi c), e⟫ ^ 2 / vol (lo c) (hi c))
  refine this.trans_eq ?_
  --> ⊢ TT (sh2 * tk) (sh2 * kap) e g e g + ∑ c ∈ range nC, bw c * (⟪ind (lo c) (hi c), e⟫ ^ 2 / vol (lo c) (hi c)) = …
  rw [mul_sum]; congr 1
  --> ⊢ TT (sh2 * tk) (sh2 * kap) e g e g = sh2 * TT tk kap e g e g
  · unfold TT; /-> ⊢ sh2 * tk * ∑ d, ⟪g d, g d⟫ + sh2 * kap * ⟪e, e⟫ = sh2 * (tk * ∑ d, ⟪g d, g d⟫ + kap * ⟪e, e⟫) -/ ring
  --> ⊢ ∑ c ∈ range nC, bw c * (⟪ind (lo c) (hi c), e⟫ ^ 2 / vol (lo c) (hi c)) = ∑ i ∈ range nC, sh1 * ⟪cv i, e⟫ ^ 2
  refine sum_cg fun c hc => ?_
  --> c : ℕ;  hc : c < nC  ⊢ bw c * (⟪ind (lo c) (hi c), e⟫ ^ 2 / vol (lo c) (hi c)) = sh1 * ⟪cv c, e⟫ ^ 2
  have v : 0 < vol (lo c) (hi c) := prod_pos fun d hd => sub_pos.2 (lohi hF hc d (mem_range.1 hd))
  have := b4 c hc; have := (f_sh hF).2.1
  --> this✝ : 0 ≤ bw c;  this : 0 < sh1
  rw [cv, real_inner_smul_left, mul_pow, cw, show bv c = vol (lo c) (hi c) from rfl, Real.sq_sqrt (by positivity)]; /-> ⊢ … = sh1 * (bw c / (vol (lo c) (hi c) * sh1) * ⟪ind (lo c) (hi c), e⟫ ^ 2) -/ field_simp

end Sol
end
noncomputable section
namespace Sol
open MeasureTheory Finset Numerics
open scoped RealInnerProductSpace
set_option autoImplicit false

theorem cX_ (hF : Facts) : Fib Numerics.nX Numerics.ncoX cXKey cXPos cXCnt cXLst := f_cX hF
theorem pX_ (hF : Facts) : Fib Numerics.ncoX (Numerics.n1X (0 : ℕ)) pXKey pXPos pXCnt pXLst := f_pX hF
def tX (d u : ℕ) : T3 := t3 (faX d u) (fcX d u)
def aX (nd : ℕ → ℕ → ℝ) (c : ℕ → ℝ) : AA := lc nX c fun p => atom nd fun d => tX d (idX p d)
def gX (c : ℕ → ℝ) : F1 := lc nX c fun p => gN (parX p)
theorem parXP (hF : Facts) {p} (h : p < nX) : Pos (parX p) := iso_pos ((f_famX hF).2.2 p h).1 (poX p)
theorem idX_lt (hF : Facts) {p d} (h : p < nX) (k : d < 3) : idX p d < n1X d := (((f_famX hF).2.2 p h).2 d k).1
theorem aX_ev (hF : Facts) (nd c x) : (aX nd c).1 x = gX c x := by
  rw [aX, gX, AA_fst, lc_ev]
  --> ⊢ ∑ i ∈ range nX, c i * (atom nd fun d => tX d (idX i d)).1 x = ∑ i ∈ range nX, c i * Fn.ev (gN (parX i)) x
  exact sum_cg fun p hp => congrArg _ (atom_iso ((f_famX hF).2.2 p hp).1 (fun d hd => (((f_famX hF).2.2 p hp).2 d hd).2) nd (poX p) x)
theorem cZ_ (hF : Facts) : Fib Numerics.nZ Numerics.ncoZ cZKey cZPos cZCnt cZLst := f_cZ hF
theorem pZ_ (hF : Facts) : Fib Numerics.ncoZ (Numerics.n1Z (0 : ℕ)) pZKey pZPos pZCnt pZLst := f_pZ hF
def tZ (d u : ℕ) : T3 := t3 (faZ d u) (fcZ d u)
def aZ (nd : ℕ → ℕ → ℝ) (c : ℕ → ℝ) : AA := lc nZ c fun p => atom nd fun d => tZ d (idZ p d)
def gZ (c : ℕ → ℝ) : F1 := lc nZ c fun p => gN (parZ p)
theorem parZP (hF : Facts) {p} (h : p < nZ) : Pos (parZ p) := iso_pos ((f_famZ hF).2.2 p h).1 (poZ p)
theorem idZ_lt (hF : Facts) {p d} (h : p < nZ) (k : d < 3) : idZ p d < n1Z d := (((f_famZ hF).2.2 p h).2 d k).1
theorem aZ_ev (hF : Facts) (nd c x) : (aZ nd c).1 x = gZ c x := by
  rw [aZ, gZ, AA_fst, lc_ev]
  --> ⊢ ∑ i ∈ range nZ, c i * (atom nd fun d => tZ d (idZ i d)).1 x = ∑ i ∈ range nZ, c i * Fn.ev (gN (parZ i)) x
  exact sum_cg fun p hp => congrArg _ (atom_iso ((f_famZ hF).2.2 p hp).1 (fun d hd => (((f_famZ hF).2.2 p hp).2 d hd).2) nd (poZ p) x)
theorem qXc_ (hF : Facts) : ∀ m : ℕ, m < Numerics.nM → ∀ p : ℕ, p < Numerics.nX → QN (Xc m p) (qXc m p) qXcS qXcE := by
  intro m hm p hp
  --> m : ℕ;  hm : m < nM;  p : ℕ;  hp : p < nX
  refine QN.of ?_ (f_qXc hF).1 ((f_qXc hF).2 m hm p hp)
  --> ⊢ Near (Xc m p) (qXcM m p) 0
  rw [qXcM]
  --> ⊢ Near (Xc m p) (Xc m p) 0
  refine Near.cast (Near.rfl' _) ?_
  --> ⊢ Xc m p = Xc m p
  rfl
theorem qZc_ (hF : Facts) : ∀ m : ℕ, m < Numerics.nM → ∀ p : ℕ, p < Numerics.nZ → QN (Zc m p) (qZc m p) qZcS qZcE := by
  intro m hm p hp
  --> m : ℕ;  hm : m < nM;  p : ℕ;  hp : p < nZ
  refine QN.of ?_ (f_qZc hF).1 ((f_qZc hF).2 m hm p hp)
  --> ⊢ Near (Zc m p) (qZcM m p) 0
  rw [qZcM]
  --> ⊢ Near (Zc m p) (Zc m p) 0
  refine Near.cast (Near.rfl' _) ?_
  --> ⊢ Zc m p = Zc m p
  rfl
theorem qHc_ (hF : Facts) : ∀ m : ℕ, m < Numerics.nM → ∀ p : ℕ, p < Numerics.nZ → QN (Hc m p) (qHc m p) qHcS qHcE := by
  intro m hm p hp
  --> m : ℕ;  hm : m < nM;  p : ℕ;  hp : p < nZ
  refine QN.of ?_ (f_qHc hF).1 ((f_qHc hF).2 m hm p hp)
  --> ⊢ Near (Hc m p) (qHcM m p) 0
  rw [qHcM]
  --> ⊢ Near (Hc m p) (Hc m p) 0
  refine Near.cast (Near.rfl' _) ?_
  --> ⊢ Hc m p = Hc m p
  rfl
theorem qHm_ (hF : Facts) : ∀ e : ℕ, e < Numerics.nE → ∀ m : ℕ, m < Numerics.nM → QN (Hm m e) (qHm e m) qHmS qHmE := by
  intro e he m hm
  --> e : ℕ;  he : e < nE;  m : ℕ;  hm : m < nM
  refine QN.of ?_ (f_qHm hF).1 ((f_qHm hF).2 e he m hm)
  --> ⊢ Near (Hm m e) (qHmM e m) 0
  rw [qHmM]
  --> ⊢ Near (Hm m e) (Hm m e) 0
  refine Near.cast (Near.rfl' _) ?_
  --> ⊢ Hm m e = Hm m e
  rfl
def aP (nd : ℕ → ℕ → ℝ) (m : ℕ) : AA := aX nd (Xc m) * aZ nd (Hc m)
def aR (nd : ℕ → ℕ → ℝ) (e : ℕ) : AA := lc nM (Hm · e) fun m => aX nd (Xc m) * aZ nd (Zc m)
def fP (m : ℕ) : F1 := gX (Xc m) * gZ (Hc m)
def fR (e : ℕ) : F1 := lc nM (Hm · e) fun m => gX (Xc m) * gZ (Zc m)
theorem aP_ev (hF : Facts) (nd m x) : (aP nd m).1 x = fP m x := by simp only [aP, fP, Prod.fst_mul, Pi.mul_apply, Fn.mul_ev, aX_ev hF, aZ_ev hF]
theorem aR_ev (hF : Facts) (nd m x) : (aR nd m).1 x = fR m x := by simp only [aR, fR, AA_fst, lc_ev, Prod.fst_mul, Pi.mul_apply, Fn.mul_ev, aX_ev hF, aZ_ev hF]
def Base (p : Par) (N : ℕ → ℕ) (nd w : ℕ → ℕ → ℝ) (k : AA) (e : ℝ) : Prop :=
  ∀ i < nX, ∀ j < nZ, Good p N w ((atom nd fun d => tX d (idX i d)) * (atom nd fun d => tZ d (idZ j d)) * k) e
theorem Base.P {p N nd w k e} (h : Base p N nd w k e) (m) : Good p N w (aP nd m * k) (l1P m * e) := Good.two (Xc m) (Hc m) h
theorem Base.R {p N nd w k e} (h : Base p N nd w k e) (i) : Good p N w (aR nd i * k) (l1R i * e) :=
  (Good.lin (n := nM) (Hm · i) fun m _ => Good.two (Xc m) (Zc m) h).cg rfl (by rw [l1R, sum_mul]; /-> ⊢ ∑ i_1 ∈ range nM, |Hm i_1 i| * (l1 nX (Xc i_1) * l1 nZ (Zc i_1) * e) ≤ ∑ i_1 ∈ range nM, |Hm i_1 i| * (l1X i_1 * l1Z i_1) * e -/ exact sum_le fun _ _ => (mul_assoc _ _ _).ge)
theorem base1 (hF : Facts) {p N nd w ε B} (h : ∀ d < 3, ∀ u < n1X d, ∀ v < n1Z d, Ok p N nd w ε B d (tX d u + tZ d v)) : Base p N nd w 1 (3 * ε * B ^ 2) := fun i hi j hj => by
  --> ⊢ Good p N w (((atom nd fun d => tX d (idX i d)) * atom nd fun d => tZ d (idZ j d)) * 1) (3 * ε * B ^ 2)
  rw [mul_one, atom_mul]; /-> ⊢ Good p N w (atom nd fun d => tX d (idX i d) + tZ d (idZ j d)) (3 * ε * B ^ 2) -/ exact good_atom fun d hd => h d hd _ (idX_lt hF hi hd) _ (idZ_lt hF hj hd)
theorem base2 (hF : Facts) {p N nd w ε B} (h : ∀ d < 3, ∀ u < n1X d, ∀ u' < u + 1, ∀ v < n1Z d, ∀ v' < v + 1, Ok p N nd w ε B d (tX d u + tX d u' + (tZ d v + tZ d v')))
    (i) (hi : i < nX) (j) (hj : j < nZ) : Base p N nd w ((atom nd fun d => tX d (idX i d)) * (atom nd fun d => tZ d (idZ j d))) (3 * ε * B ^ 2) := fun i' hi' j' hj' => by
  --> ⊢ Good p N w (((atom nd fun d => tX d (idX i' d)) * atom nd fun d => tZ d (idZ j' d)) * ((atom nd fun d => tX d (idX i d)) * atom nd fun d => tZ d (idZ j d))) (3 * ε * B ^ 2)
  simp only [atom_mul]; refine good_atom fun d hd => ?_
  --> d : ℕ;  hd : d < 3
  --> ⊢ Ok p N nd w ε B d (tX d (idX i' d) + tZ d (idZ j' d) + (tX d (idX i d) + tZ d (idZ j d)))
  have k (u) (hu : u < n1X d) (u') (l : u' ≤ u) : Ok p N nd w ε B d (tX d u + tX d u' + (tZ d (idZ j' d) + tZ d (idZ j d))) := by
    rcases le_total (idZ j d) (idZ j' d) with e | e
    --> e : idZ j d ≤ idZ j' d
    · exact h d hd u hu u' (by omega) _ (idZ_lt hF hj' hd) _ (by omega)
    --> e : idZ j' d ≤ idZ j d
    · rw [add_comm (tZ _ _)]; /-> ⊢ Ok p N nd w ε B d (tX d u + tX d u' + (tZ d (idZ j d) + tZ d (idZ j' d))) -/ exact h d hd u hu u' (by omega) _ (idZ_lt hF hj hd) _ (by omega)
  rw [add_add_add_comm]
  --> ⊢ Ok p N nd w ε B d (tX d (idX i' d) + tX d (idX i d) + (tZ d (idZ j' d) + tZ d (idZ j d)))
  rcases le_total (idX i d) (idX i' d) with e | e
  --> e : idX i d ≤ idX i' d
  · exact k _ (idX_lt hF hi' hd) _ e
  --> e : idX i' d ≤ idX i d
  · rw [add_comm (tX _ _)]; /-> ⊢ Ok p N nd w ε B d (tX d (idX i d) + tX d (idX i' d) + (tZ d (idZ j' d) + tZ d (idZ j d))) -/ exact k _ (idX_lt hF hi hd) _ e
theorem Good.test (hF : Facts) {a} (ha : a < nB) {N w u e} (h : Good (tp a) N w (u * 1) e) {f : F1} (k : ∀ x, u.1 x = f x) {m r} (n : Near (cub N w u.2) m r) :
    Near ⟪f, χ a⟫ (tsc a * m) (|tsc a| * (e + r)) := by
  rw [mul_one] at h
  --> h : Good (tp a) N w u e
  refine ((h.near (f := f) (g := Real.exp (tl a) • χ a) (fun x => ?_) n).cmul _).cast ?_
  --> x : Space  ⊢ Fn.ev f x * Fn.ev (Real.exp (tl a) • χ a) x = gs (tp a) x * u.1 x
  · rw [k, mul_comm, Fn.smul_ev, χ, gN_ev (chP hF ha), gs, gs, ← Real.exp_add]; congr 2; simp [tp]; /-> ⊢ tl a + (-(ch a 0 * x.ofLp 0 ^ 2) + 2 * ch a 3 * x.ofLp 0 + (-(ch a 1 * x.ofLp 1 ^ 2) + 2 * ch a 4 * x.ofLp 1) + (-(ch a 2 * x.ofLp 2 ^ 2) + 2 * ch a 5 * x.ofLp 2) + ch a 6) = -(ch a 0 * x.ofLp 0 ^ 2) + 2 * ch a 3 * x.ofLp 0 + (-(ch a 1 * x.ofLp 1 ^ 2) + 2 * ch a 4 * x.ofLp 1) + (-(ch a 2 * x.ofLp 2 ^ 2) + 2 * ch a 5 * x.ofLp 2) + (ch a 6 + tl a) -/ ring
  --> ⊢ ⟪f, χ a⟫ = tsc a * ⟪f, Real.exp (tl a) • χ a⟫
  · rw [real_inner_smul_right, tsc, ← mul_assoc, ← Real.exp_add]; /-> ⊢ ⟪f, χ a⟫ = Real.exp (-tl a + tl a) * ⟪f, χ a⟫ -/ simp
theorem n1X_le (hF : Facts) {d u} (h : u < n1X d) (k : d < 3 := by omega) : u < n1M := h.trans_le ((f_dual hF).2.2 d k).1
theorem n1Z_le (hF : Facts) {d u} (h : u < n1Z d) (k : d < 3 := by omega) : u < n1M := h.trans_le ((f_dual hF).2.2 d k).2

end Sol
end
noncomputable section
namespace Sol
open MeasureTheory Finset Numerics
open scoped RealInnerProductSpace
set_option autoImplicit false

theorem qvXA_ (hF : Facts) : ∀ c : ℕ, c < Numerics.nKA → ∀ d : ℕ, d < (3 : ℕ) → ∀ g : ℕ, g < Numerics.NAm → ∀ u : ℕ, u < Numerics.n1M → QN (v3 (tX d u) (ndA c d g)) (qvXA c d g u) qvXAS qvXAE := by
  intro c hc d hd g hg u hu
  --> c : ℕ;  hc : c < nKA;  d : ℕ;  hd : d < 3;  g : ℕ;  hg : g < NAm;  u : ℕ;  hu : u < n1M
  refine QN.of ?_ (f_qvXA hF).1 ((f_qvXA hF).2 c hc d hd g hg u hu)
  --> ⊢ Near (v3 (tX d u) (ndA c d g)) (qvXAM c d g u) 0
  rw [qvXAM]
  --> ⊢ Near (v3 (tX d u) (ndA c d g)) (vXA c d g u) 0
  refine Near.cast (Near.rfl' _) ?_
  --> ⊢ v3 (tX d u) (ndA c d g) = vXA c d g u
  exact v3_t3 ..
theorem qvZA_ (hF : Facts) : ∀ c : ℕ, c < Numerics.nKA → ∀ d : ℕ, d < (3 : ℕ) → ∀ g : ℕ, g < Numerics.NAm → ∀ u : ℕ, u < Numerics.n1M → QN (v3 (tZ d u) (ndA c d g)) (qvZA c d g u) qvZAS qvZAE := by
  intro c hc d hd g hg u hu
  --> c : ℕ;  hc : c < nKA;  d : ℕ;  hd : d < 3;  g : ℕ;  hg : g < NAm;  u : ℕ;  hu : u < n1M
  refine QN.of ?_ (f_qvZA hF).1 ((f_qvZA hF).2 c hc d hd g hg u hu)
  --> ⊢ Near (v3 (tZ d u) (ndA c d g)) (qvZAM c d g u) 0
  rw [qvZAM]
  --> ⊢ Near (v3 (tZ d u) (ndA c d g)) (vZA c d g u) 0
  refine Near.cast (Near.rfl' _) ?_
  --> ⊢ v3 (tZ d u) (ndA c d g) = vZA c d g u
  exact v3_t3 ..
theorem X1A_ (hF : Facts) : ∀ c : ℕ, c < Numerics.nKA → ∀ m : ℕ, m < Numerics.nM → ∀ g2 : ℕ, g2 < Numerics.NA2 → ∀ o : ℕ, o < Numerics.ncoX → QN (∑ k ∈ range (cXCnt o), Xc m (cXLst o k) * v3 (tX 2 (u2X (cXLst o k))) (ndA c 2 g2)) (X1A c m g2 o) X1AS X1AE := by
  intro c hc m hm g2 hg2 o ho
  --> c : ℕ;  hc : c < nKA;  m : ℕ;  hm : m < nM;  g2 : ℕ;  hg2 : g2 < NA2;  o : ℕ;  ho : o < ncoX
  have eq_ : X1A c m g2 o = X1AB c m g2 o := by
    rw [X1A, X1AF, fl_div ho, fl_mod ho, fl_div hg2, fl_mod hg2, fl_div hm, fl_mod hm]
  have h_ := mmQ' (K := (Numerics.cXCnt o)) (fun k hk => (qXc_ hF m hm (Numerics.cXLst o k) (((cX_ hF).2 o ho k hk).1))) (fun k hk => (qvXA_ hF c hc (2 : ℕ) (by omega) g2 (hg2.trans_le (f_NA hF).2.2) (Numerics.u2X (Numerics.cXLst o k)) (n1X_le hF ((f_famX hF).1 _ ((cX_ hF).2 o ho k hk).1)))) (f_X1AP hF) (f_X1AL hF c hc g2 hg2 o ho) eq_ (f_X1A hF _ (fl_lt (fl_lt (fl_lt hc hm) hg2) ho))
  --> h_ : QN (∑ k ∈ range (cXCnt o), Xc m (cXLst o k) * v3 (tX 2 (u2X (cXLst o k))) (ndA c 2 g2)) (X1A c m g2 o) (16 * qXcS * qvXAS / ↑X1AY) (mradN qXcS qXcE qvXAS qvXAE (↑16) (↑16 * 72057594037927936) ↑X1AL)
  refine QN.cast h_ ?_
  --> ⊢ ∑ k ∈ range (cXCnt o), … = ∑ k ∈ range (cXCnt o), Xc m (cXLst o k) * v3 (tX 2 (u2X (cXLst o k))) (ndA c 2 g2)
  rfl
theorem X2A_ (hF : Facts) : ∀ c : ℕ, c < Numerics.nKA → ∀ m : ℕ, m < Numerics.nM → ∀ g2 : ℕ, g2 < Numerics.NA2 → ∀ g1 : ℕ, g1 < Numerics.NA1 → ∀ u : ℕ, u < (Numerics.n1X (0 : ℕ)) → QN (∑ k ∈ range (pXCnt u), (∑ l ∈ range (cXCnt (pXLst u k)), Xc m (cXLst (pXLst u k) l) * v3 (tX 2 (u2X (cXLst (pXLst u k) l))) (ndA c 2 g2)) * v3 (tX 1 (u1X (pXLst u k))) (ndA c 1 g1)) (X2A c m g2 g1 u) X2AS X2AE := by
  intro c hc m hm g2 hg2 g1 hg1 u hu
  --> c : ℕ;  hc : c < nKA;  m : ℕ;  hm : m < nM;  g2 : ℕ;  hg2 : g2 < NA2;  g1 : ℕ;  hg1 : g1 < NA1;  u : ℕ
  --> hu : u < n1X 0
  have eq_ : X2A c m g2 g1 u = X2AB c m g2 g1 u := by
    rw [X2A, X2AF, fl_div hu, fl_mod hu, fl_div hg1, fl_mod hg1, fl_div hg2, fl_mod hg2, fl_div hm, fl_mod hm]
  have h_ := mmQ' (K := (Numerics.pXCnt u)) (fun k hk => (X1A_ hF c hc m hm g2 hg2 (Numerics.pXLst u k) (((pX_ hF).2 u hu k hk).1))) (fun k hk => (qvXA_ hF c hc (1 : ℕ) (by omega) g1 (hg1.trans_le (f_NA hF).2.1) (Numerics.u1X (Numerics.pXLst u k)) (n1X_le hF ((f_famX hF).2.1 _ ((pX_ hF).2 u hu k hk).1)))) (f_X2AP hF) (f_X2AL hF c hc g1 hg1 u hu) eq_ (f_X2A hF _ (fl_lt (fl_lt (fl_lt (fl_lt hc hm) hg2) hg1) hu))
  --> h_ : QN (∑ k ∈ range (pXCnt u), (∑ k_1 ∈ range (cXCnt (pXLst u k)), Xc m (cXLst (pXLst u k) k_1) * v3 (tX 2 (u2X (cXLst (pXLst u k) k_1))) (ndA c 2 g2)) * v3 (tX 1 (u1X (pXLst u k))) (ndA c 1 g1)) (X2A c m g2 g1 u) (16 * X1AS * qvXAS / ↑X2AY) (mradN X1AS X1AE qvXAS qvXAE (↑32) (↑32 * 72057594037927936) ↑X2AL)
  refine QN.cast h_ ?_
  --> ⊢ ∑ k ∈ range (pXCnt u), … = ∑ k ∈ range (pXCnt u), (∑ k_1 ∈ range (cXCnt (pXLst u k)), Xc m (cXLst (pXLst u k) k_1) * v3 (tX 2 (u2X (cXLst (pXLst u k) k_1))) (ndA c 2 g2)) * v3 (tX 1 (u1X (pXLst u k))) (ndA c 1 g1)
  rfl
theorem X3A_ (hF : Facts) : ∀ c : ℕ, c < Numerics.nKA → ∀ m : ℕ, m < Numerics.nM → ∀ g2 : ℕ, g2 < Numerics.NA2 → ∀ g1 : ℕ, g1 < Numerics.NA1 → ∀ g0 : ℕ, g0 < Numerics.NA0 → QN ((aX (ndA c) (Xc m)).2 g0 g1 g2) (X3A c m g2 g1 g0) X3AS X3AE := by
  intro c hc m hm g2 hg2 g1 hg1 g0 hg0
  --> c : ℕ;  hc : c < nKA;  m : ℕ;  hm : m < nM;  g2 : ℕ;  hg2 : g2 < NA2;  g1 : ℕ;  hg1 : g1 < NA1
  --> g0 : ℕ;  hg0 : g0 < NA0
  have eq_ : X3A c m g2 g1 g0 = X3AB c m g2 g1 g0 := by
    rw [X3A, X3AF, fl_div hg0, fl_mod hg0, fl_div hg1, fl_mod hg1, fl_div hg2, fl_mod hg2, fl_div hm, fl_mod hm]
  have h_ := mmQ' (K := (Numerics.n1X (0 : ℕ))) (fun k hk => (X2A_ hF c hc m hm g2 hg2 g1 hg1 k hk)) (fun k hk => (qvXA_ hF c hc (0 : ℕ) (by omega) g0 (hg0.trans_le (f_NA hF).1) k (n1X_le hF hk))) (f_X3AP hF) (f_X3AL hF c hc g0 hg0) eq_ (f_X3A hF _ (fl_lt (fl_lt (fl_lt (fl_lt hc hm) hg2) hg1) hg0))
  --> h_ : QN (∑ k ∈ range (n1X 0), (∑ k_1 ∈ range (pXCnt k), (∑ l ∈ range (cXCnt (pXLst k k_1)), Xc m (cXLst (pXLst k k_1) l) * v3 (tX 2 (u2X (cXLst (pXLst k k_1) l))) (ndA c 2 g2)) * v3 (tX 1 (u1X (pXLst k k_1))) (ndA c 1 g1)) * v3 (tX 0 k) (ndA c 0 g0)) (X3A c m g2 g1 g0) (16 * X2AS * qvXAS / ↑X3AY) (mradN X2AS X2AE qvXAS qvXAE (↑(n1X 0)) (↑(n1X 0) * 72057594037927936) ↑X3AL)
  refine QN.cast h_ ?_
  --> ⊢ (aX (ndA c) (Xc m)).2 g0 g1 g2 = ∑ k ∈ range (n1X 0), (∑ k_1 ∈ range (pXCnt k), (∑ l ∈ range (cXCnt (pXLst k k_1)), Xc m (cXLst (pXLst k k_1) l) * v3 (tX 2 (u2X (cXLst (pXLst k k_1) l))) (ndA c 2 g2)) * v3 (tX 1 (u1X (pXLst k k_1))) (ndA c 1 g1)) * v3 (tX 0 k) (ndA c 0 g0)
  rw [aX, AA_snd, eq_comm]; simp only [sum_mul]
  --> ⊢ ∑ x ∈ range (n1X 0), ∑ x_1 ∈ range (pXCnt x), ∑ i ∈ range (cXCnt (pXLst x x_1)), Xc m (cXLst (pXLst x x_1) i) * v3 (tX 2 (u2X (cXLst (pXLst x x_1) i))) (ndA c 2 g2) * v3 (tX 1 (u1X (pXLst x x_1))) (ndA c 1 g1) * v3 (tX 0 x) (ndA c 0 g0) = ∑ i ∈ range nX, Xc m i * (atom (ndA c) fun d => tX d (idX i d)).2 g0 g1 g2
  refine ((pX_ hF).sum (g := fun o => ∑ l ∈ range (cXCnt o), Xc m (cXLst o l) * v3 (tX 2 (u2X (cXLst o l))) (ndA c 2 g2) * v3 (tX 1 (u1X o)) (ndA c 1 g1) * v3 (tX 0 (pXKey o)) (ndA c 0 g0)) fun o _ e => by rw [e]).trans ((cX_ hF).sum fun p _ e => ?_)
  --> p : ℕ;  x✝ : p < nX;  e : cXLst (cXKey p) (cXPos p) = p
  --> ⊢ Xc m (cXLst (cXKey p) (cXPos p)) * v3 (tX 2 (u2X (cXLst (cXKey p) (cXPos p)))) (ndA c 2 g2) * v3 (tX 1 (u1X (cXKey p))) (ndA c 1 g1) * v3 (tX 0 (pXKey (cXKey p))) (ndA c 0 g0) = Xc m p * (atom (ndA c) fun d => tX d (idX p d)).2 g0 g1 g2
  rw [e]; simp only [atom, idX, reduceIte, Nat.reduceEqDiff]; /-> ⊢ Xc m p * v3 (tX 2 (u2X p)) (ndA c 2 g2) * … * … = Xc m p * (v3 (tX 0 (pXKey (cXKey p))) (ndA c 0 g0) * v3 (tX 1 (u1X (cXKey p))) (ndA c 1 g1) * v3 (tX 2 (u2X p)) (ndA c 2 g2)) -/ ring
theorem Z1A_ (hF : Facts) : ∀ c : ℕ, c < Numerics.nKA → ∀ m : ℕ, m < Numerics.nM → ∀ g2 : ℕ, g2 < Numerics.NA2 → ∀ o : ℕ, o < Numerics.ncoZ → QN (∑ k ∈ range (cZCnt o), Zc m (cZLst o k) * v3 (tZ 2 (u2Z (cZLst o k))) (ndA c 2 g2)) (Z1A c m g2 o) Z1AS Z1AE := by
  intro c hc m hm g2 hg2 o ho
  --> c : ℕ;  hc : c < nKA;  m : ℕ;  hm : m < nM;  g2 : ℕ;  hg2 : g2 < NA2;  o : ℕ;  ho : o < ncoZ
  have eq_ : Z1A c m g2 o = Z1AB c m g2 o := by
    rw [Z1A, Z1AF, fl_div ho, fl_mod ho, fl_div hg2, fl_mod hg2, fl_div hm, fl_mod hm]
  have h_ := mmQ' (K := (Numerics.cZCnt o)) (fun k hk => (qZc_ hF m hm (Numerics.cZLst o k) (((cZ_ hF).2 o ho k hk).1))) (fun k hk => (qvZA_ hF c hc (2 : ℕ) (by omega) g2 (hg2.trans_le (f_NA hF).2.2) (Numerics.u2Z (Numerics.cZLst o k)) (n1Z_le hF ((f_famZ hF).1 _ ((cZ_ hF).2 o ho k hk).1)))) (f_Z1AP hF) (f_Z1AL hF c hc g2 hg2 o ho) eq_ (f_Z1A hF _ (fl_lt (fl_lt (fl_lt hc hm) hg2) ho))
  --> h_ : QN (∑ k ∈ range (cZCnt o), Zc m (cZLst o k) * v3 (tZ 2 (u2Z (cZLst o k))) (ndA c 2 g2)) (Z1A c m g2 o) (16 * qZcS * qvZAS / ↑Z1AY) (mradN qZcS qZcE qvZAS qvZAE (↑16) (↑16 * 72057594037927936) ↑Z1AL)
  refine QN.cast h_ ?_
  --> ⊢ ∑ k ∈ range (cZCnt o), … = ∑ k ∈ range (cZCnt o), Zc m (cZLst o k) * v3 (tZ 2 (u2Z (cZLst o k))) (ndA c 2 g2)
  rfl
theorem Z2A_ (hF : Facts) : ∀ c : ℕ, c < Numerics.nKA → ∀ m : ℕ, m < Numerics.nM → ∀ g2 : ℕ, g2 < Numerics.NA2 → ∀ g1 : ℕ, g1 < Numerics.NA1 → ∀ u : ℕ, u < (Numerics.n1Z (0 : ℕ)) → QN (∑ k ∈ range (pZCnt u), (∑ l ∈ range (cZCnt (pZLst u k)), Zc m (cZLst (pZLst u k) l) * v3 (tZ 2 (u2Z (cZLst (pZLst u k) l))) (ndA c 2 g2)) * v3 (tZ 1 (u1Z (pZLst u k))) (ndA c 1 g1)) (Z2A c m g2 g1 u) Z2AS Z2AE := by
  intro c hc m hm g2 hg2 g1 hg1 u hu
  --> c : ℕ;  hc : c < nKA;  m : ℕ;  hm : m < nM;  g2 : ℕ;  hg2 : g2 < NA2;  g1 : ℕ;  hg1 : g1 < NA1;  u : ℕ
  --> hu : u < n1Z 0
  have eq_ : Z2A c m g2 g1 u = Z2AB c m g2 g1 u := by
    rw [Z2A, Z2AF, fl_div hu, fl_mod hu, fl_div hg1, fl_mod hg1, fl_div hg2, fl_mod hg2, fl_div hm, fl_mod hm]
  have h_ := mmQ' (K := (Numerics.pZCnt u)) (fun k hk => (Z1A_ hF c hc m hm g2 hg2 (Numerics.pZLst u k) (((pZ_ hF).2 u hu k hk).1))) (fun k hk => (qvZA_ hF c hc (1 : ℕ) (by omega) g1 (hg1.trans_le (f_NA hF).2.1) (Numerics.u1Z (Numerics.pZLst u k)) (n1Z_le hF ((f_famZ hF).2.1 _ ((pZ_ hF).2 u hu k hk).1)))) (f_Z2AP hF) (f_Z2AL hF c hc g1 hg1 u hu) eq_ (f_Z2A hF _ (fl_lt (fl_lt (fl_lt (fl_lt hc hm) hg2) hg1) hu))
  --> h_ : QN (∑ k ∈ range (pZCnt u), (∑ k_1 ∈ range (cZCnt (pZLst u k)), Zc m (cZLst (pZLst u k) k_1) * v3 (tZ 2 (u2Z (cZLst (pZLst u k) k_1))) (ndA c 2 g2)) * v3 (tZ 1 (u1Z (pZLst u k))) (ndA c 1 g1)) (Z2A c m g2 g1 u) (16 * Z1AS * qvZAS / ↑Z2AY) (mradN Z1AS Z1AE qvZAS qvZAE (↑32) (↑32 * 72057594037927936) ↑Z2AL)
  refine QN.cast h_ ?_
  --> ⊢ ∑ k ∈ range (pZCnt u), … = ∑ k ∈ range (pZCnt u), (∑ k_1 ∈ range (cZCnt (pZLst u k)), Zc m (cZLst (pZLst u k) k_1) * v3 (tZ 2 (u2Z (cZLst (pZLst u k) k_1))) (ndA c 2 g2)) * v3 (tZ 1 (u1Z (pZLst u k))) (ndA c 1 g1)
  rfl
theorem Z3A_ (hF : Facts) : ∀ c : ℕ, c < Numerics.nKA → ∀ m : ℕ, m < Numerics.nM → ∀ g2 : ℕ, g2 < Numerics.NA2 → ∀ g1 : ℕ, g1 < Numerics.NA1 → ∀ g0 : ℕ, g0 < Numerics.NA0 → 0 < Z3A c m g2 g1 g0 ∧ Z3A c m g2 g1 g0 < 2305843009213693952 → QN ((aZ (ndA c) (Zc m)).2 g0 g1 g2) (Z3A c m g2 g1 g0) Z3AS Z3AE := by
  intro c hc m hm g2 hg2 g1 hg1 g0 hg0 rg_
  --> c : ℕ;  hc : c < nKA;  m : ℕ;  hm : m < nM;  g2 : ℕ;  hg2 : g2 < NA2;  g1 : ℕ;  hg1 : g1 < NA1
  --> g0 : ℕ;  hg0 : g0 < NA0;  rg_ : 0 < Z3A c m g2 g1 g0 ∧ Z3A c m g2 g1 g0 < 2305843009213693952
  have h_ := mmQ' (K := (Numerics.n1Z (0 : ℕ))) (o := Z3A c m g2 g1 g0) (fun k hk => (Z2A_ hF c hc m hm g2 hg2 g1 hg1 k hk)) (fun k hk => (qvZA_ hF c hc (0 : ℕ) (by omega) g0 (hg0.trans_le (f_NA hF).1) k (n1Z_le hF hk))) (f_Z3AP hF) (f_Z3AL hF c hc g0 hg0) (by rw [Z3A, Z3AW]) rg_
  --> h_ : QN (∑ k ∈ range (n1Z 0), (∑ k_1 ∈ range (pZCnt k), (∑ l ∈ range (cZCnt (pZLst k k_1)), Zc m (cZLst (pZLst k k_1) l) * v3 (tZ 2 (u2Z (cZLst (pZLst k k_1) l))) (ndA c 2 g2)) * v3 (tZ 1 (u1Z (pZLst k k_1))) (ndA c 1 g1)) * v3 (tZ 0 k) (ndA c 0 g0)) (Z3A c m g2 g1 g0) (16 * Z2AS * qvZAS / ↑Z3AY) (mradN Z2AS Z2AE qvZAS qvZAE (↑(n1Z 0)) (↑(n1Z 0) * 72057594037927936) ↑Z3AL)
  refine QN.cast h_ ?_
  --> ⊢ (aZ (ndA c) (Zc m)).2 g0 g1 g2 = ∑ k ∈ range (n1Z 0), (∑ k_1 ∈ range (pZCnt k), (∑ l ∈ range (cZCnt (pZLst k k_1)), Zc m (cZLst (pZLst k k_1) l) * v3 (tZ 2 (u2Z (cZLst (pZLst k k_1) l))) (ndA c 2 g2)) * v3 (tZ 1 (u1Z (pZLst k k_1))) (ndA c 1 g1)) * v3 (tZ 0 k) (ndA c 0 g0)
  rw [aZ, AA_snd, eq_comm]; simp only [sum_mul]
  --> ⊢ ∑ x ∈ range (n1Z 0), ∑ x_1 ∈ range (pZCnt x), ∑ i ∈ range (cZCnt (pZLst x x_1)), Zc m (cZLst (pZLst x x_1) i) * v3 (tZ 2 (u2Z (cZLst (pZLst x x_1) i))) (ndA c 2 g2) * v3 (tZ 1 (u1Z (pZLst x x_1))) (ndA c 1 g1) * v3 (tZ 0 x) (ndA c 0 g0) = ∑ i ∈ range nZ, Zc m i * (atom (ndA c) fun d => tZ d (idZ i d)).2 g0 g1 g2
  refine ((pZ_ hF).sum (g := fun o => ∑ l ∈ range (cZCnt o), Zc m (cZLst o l) * v3 (tZ 2 (u2Z (cZLst o l))) (ndA c 2 g2) * v3 (tZ 1 (u1Z o)) (ndA c 1 g1) * v3 (tZ 0 (pZKey o)) (ndA c 0 g0)) fun o _ e => by rw [e]).trans ((cZ_ hF).sum fun p _ e => ?_)
  --> p : ℕ;  x✝ : p < nZ;  e : cZLst (cZKey p) (cZPos p) = p
  --> ⊢ Zc m (cZLst (cZKey p) (cZPos p)) * v3 (tZ 2 (u2Z (cZLst (cZKey p) (cZPos p)))) (ndA c 2 g2) * v3 (tZ 1 (u1Z (cZKey p))) (ndA c 1 g1) * v3 (tZ 0 (pZKey (cZKey p))) (ndA c 0 g0) = Zc m p * (atom (ndA c) fun d => tZ d (idZ p d)).2 g0 g1 g2
  rw [e]; simp only [atom, idZ, reduceIte, Nat.reduceEqDiff]; /-> ⊢ Zc m p * v3 (tZ 2 (u2Z p)) (ndA c 2 g2) * … * … = Zc m p * (v3 (tZ 0 (pZKey (cZKey p))) (ndA c 0 g0) * v3 (tZ 1 (u1Z (cZKey p))) (ndA c 1 g1) * v3 (tZ 2 (u2Z p)) (ndA c 2 g2)) -/ ring
theorem H1A_ (hF : Facts) : ∀ c : ℕ, c < Numerics.nKA → ∀ m : ℕ, m < Numerics.nM → ∀ g2 : ℕ, g2 < Numerics.NA2 → ∀ o : ℕ, o < Numerics.ncoZ → QN (∑ k ∈ range (cZCnt o), Hc m (cZLst o k) * v3 (tZ 2 (u2Z (cZLst o k))) (ndA c 2 g2)) (H1A c m g2 o) H1AS H1AE := by
  intro c hc m hm g2 hg2 o ho
  --> c : ℕ;  hc : c < nKA;  m : ℕ;  hm : m < nM;  g2 : ℕ;  hg2 : g2 < NA2;  o : ℕ;  ho : o < ncoZ
  have eq_ : H1A c m g2 o = H1AB c m g2 o := by
    rw [H1A, H1AF, fl_div ho, fl_mod ho, fl_div hg2, fl_mod hg2, fl_div hm, fl_mod hm]
  have h_ := mmQ' (K := (Numerics.cZCnt o)) (fun k hk => (qHc_ hF m hm (Numerics.cZLst o k) (((cZ_ hF).2 o ho k hk).1))) (fun k hk => (qvZA_ hF c hc (2 : ℕ) (by omega) g2 (hg2.trans_le (f_NA hF).2.2) (Numerics.u2Z (Numerics.cZLst o k)) (n1Z_le hF ((f_famZ hF).1 _ ((cZ_ hF).2 o ho k hk).1)))) (f_H1AP hF) (f_H1AL hF c hc g2 hg2 o ho) eq_ (f_H1A hF _ (fl_lt (fl_lt (fl_lt hc hm) hg2) ho))
  --> h_ : QN (∑ k ∈ range (cZCnt o), Hc m (cZLst o k) * v3 (tZ 2 (u2Z (cZLst o k))) (ndA c 2 g2)) (H1A c m g2 o) (16 * qHcS * qvZAS / ↑H1AY) (mradN qHcS qHcE qvZAS qvZAE (↑16) (↑16 * 72057594037927936) ↑H1AL)
  refine QN.cast h_ ?_
  --> ⊢ ∑ k ∈ range (cZCnt o), … = ∑ k ∈ range (cZCnt o), Hc m (cZLst o k) * v3 (tZ 2 (u2Z (cZLst o k))) (ndA c 2 g2)
  rfl
theorem H2A_ (hF : Facts) : ∀ c : ℕ, c < Numerics.nKA → ∀ m : ℕ, m < Numerics.nM → ∀ g2 : ℕ, g2 < Numerics.NA2 → ∀ g1 : ℕ, g1 < Numerics.NA1 → ∀ u : ℕ, u < (Numerics.n1Z (0 : ℕ)) → QN (∑ k ∈ range (pZCnt u), (∑ l ∈ range (cZCnt (pZLst u k)), Hc m (cZLst (pZLst u k) l) * v3 (tZ 2 (u2Z (cZLst (pZLst u k) l))) (ndA c 2 g2)) * v3 (tZ 1 (u1Z (pZLst u k))) (ndA c 1 g1)) (H2A c m g2 g1 u) H2AS H2AE := by
  intro c hc m hm g2 hg2 g1 hg1 u hu
  --> c : ℕ;  hc : c < nKA;  m : ℕ;  hm : m < nM;  g2 : ℕ;  hg2 : g2 < NA2;  g1 : ℕ;  hg1 : g1 < NA1;  u : ℕ
  --> hu : u < n1Z 0
  have eq_ : H2A c m g2 g1 u = H2AB c m g2 g1 u := by
    rw [H2A, H2AF, fl_div hu, fl_mod hu, fl_div hg1, fl_mod hg1, fl_div hg2, fl_mod hg2, fl_div hm, fl_mod hm]
  have h_ := mmQ' (K := (Numerics.pZCnt u)) (fun k hk => (H1A_ hF c hc m hm g2 hg2 (Numerics.pZLst u k) (((pZ_ hF).2 u hu k hk).1))) (fun k hk => (qvZA_ hF c hc (1 : ℕ) (by omega) g1 (hg1.trans_le (f_NA hF).2.1) (Numerics.u1Z (Numerics.pZLst u k)) (n1Z_le hF ((f_famZ hF).2.1 _ ((pZ_ hF).2 u hu k hk).1)))) (f_H2AP hF) (f_H2AL hF c hc g1 hg1 u hu) eq_ (f_H2A hF _ (fl_lt (fl_lt (fl_lt (fl_lt hc hm) hg2) hg1) hu))
  --> h_ : QN (∑ k ∈ range (pZCnt u), (∑ k_1 ∈ range (cZCnt (pZLst u k)), Hc m (cZLst (pZLst u k) k_1) * v3 (tZ 2 (u2Z (cZLst (pZLst u k) k_1))) (ndA c 2 g2)) * v3 (tZ 1 (u1Z (pZLst u k))) (ndA c 1 g1)) (H2A c m g2 g1 u) (16 * H1AS * qvZAS / ↑H2AY) (mradN H1AS H1AE qvZAS qvZAE (↑32) (↑32 * 72057594037927936) ↑H2AL)
  refine QN.cast h_ ?_
  --> ⊢ ∑ k ∈ range (pZCnt u), … = ∑ k ∈ range (pZCnt u), (∑ k_1 ∈ range (cZCnt (pZLst u k)), Hc m (cZLst (pZLst u k) k_1) * v3 (tZ 2 (u2Z (cZLst (pZLst u k) k_1))) (ndA c 2 g2)) * v3 (tZ 1 (u1Z (pZLst u k))) (ndA c 1 g1)
  rfl
theorem H3A_ (hF : Facts) : ∀ c : ℕ, c < Numerics.nKA → ∀ m : ℕ, m < Numerics.nM → ∀ g2 : ℕ, g2 < Numerics.NA2 → ∀ g1 : ℕ, g1 < Numerics.NA1 → ∀ g0 : ℕ, g0 < Numerics.NA0 → 0 < H3A c m g2 g1 g0 ∧ H3A c m g2 g1 g0 < 2305843009213693952 → QN ((aZ (ndA c) (Hc m)).2 g0 g1 g2) (H3A c m g2 g1 g0) H3AS H3AE := by
  intro c hc m hm g2 hg2 g1 hg1 g0 hg0 rg_
  --> c : ℕ;  hc : c < nKA;  m : ℕ;  hm : m < nM;  g2 : ℕ;  hg2 : g2 < NA2;  g1 : ℕ;  hg1 : g1 < NA1
  --> g0 : ℕ;  hg0 : g0 < NA0;  rg_ : 0 < H3A c m g2 g1 g0 ∧ H3A c m g2 g1 g0 < 2305843009213693952
  have h_ := mmQ' (K := (Numerics.n1Z (0 : ℕ))) (o := H3A c m g2 g1 g0) (fun k hk => (H2A_ hF c hc m hm g2 hg2 g1 hg1 k hk)) (fun k hk => (qvZA_ hF c hc (0 : ℕ) (by omega) g0 (hg0.trans_le (f_NA hF).1) k (n1Z_le hF hk))) (f_H3AP hF) (f_H3AL hF c hc g0 hg0) (by rw [H3A, H3AW]) rg_
  --> h_ : QN (∑ k ∈ range (n1Z 0), (∑ k_1 ∈ range (pZCnt k), (∑ l ∈ range (cZCnt (pZLst k k_1)), Hc m (cZLst (pZLst k k_1) l) * v3 (tZ 2 (u2Z (cZLst (pZLst k k_1) l))) (ndA c 2 g2)) * v3 (tZ 1 (u1Z (pZLst k k_1))) (ndA c 1 g1)) * v3 (tZ 0 k) (ndA c 0 g0)) (H3A c m g2 g1 g0) (16 * H2AS * qvZAS / ↑H3AY) (mradN H2AS H2AE qvZAS qvZAE (↑(n1Z 0)) (↑(n1Z 0) * 72057594037927936) ↑H3AL)
  refine QN.cast h_ ?_
  --> ⊢ (aZ (ndA c) (Hc m)).2 g0 g1 g2 = ∑ k ∈ range (n1Z 0), (∑ k_1 ∈ range (pZCnt k), (∑ l ∈ range (cZCnt (pZLst k k_1)), Hc m (cZLst (pZLst k k_1) l) * v3 (tZ 2 (u2Z (cZLst (pZLst k k_1) l))) (ndA c 2 g2)) * v3 (tZ 1 (u1Z (pZLst k k_1))) (ndA c 1 g1)) * v3 (tZ 0 k) (ndA c 0 g0)
  rw [aZ, AA_snd, eq_comm]; simp only [sum_mul]
  --> ⊢ ∑ x ∈ range (n1Z 0), ∑ x_1 ∈ range (pZCnt x), ∑ i ∈ range (cZCnt (pZLst x x_1)), Hc m (cZLst (pZLst x x_1) i) * v3 (tZ 2 (u2Z (cZLst (pZLst x x_1) i))) (ndA c 2 g2) * v3 (tZ 1 (u1Z (pZLst x x_1))) (ndA c 1 g1) * v3 (tZ 0 x) (ndA c 0 g0) = ∑ i ∈ range nZ, Hc m i * (atom (ndA c) fun d => tZ d (idZ i d)).2 g0 g1 g2
  refine ((pZ_ hF).sum (g := fun o => ∑ l ∈ range (cZCnt o), Hc m (cZLst o l) * v3 (tZ 2 (u2Z (cZLst o l))) (ndA c 2 g2) * v3 (tZ 1 (u1Z o)) (ndA c 1 g1) * v3 (tZ 0 (pZKey o)) (ndA c 0 g0)) fun o _ e => by rw [e]).trans ((cZ_ hF).sum fun p _ e => ?_)
  --> p : ℕ;  x✝ : p < nZ;  e : cZLst (cZKey p) (cZPos p) = p
  --> ⊢ Hc m (cZLst (cZKey p) (cZPos p)) * v3 (tZ 2 (u2Z (cZLst (cZKey p) (cZPos p)))) (ndA c 2 g2) * v3 (tZ 1 (u1Z (cZKey p))) (ndA c 1 g1) * v3 (tZ 0 (pZKey (cZKey p))) (ndA c 0 g0) = Hc m p * (atom (ndA c) fun d => tZ d (idZ p d)).2 g0 g1 g2
  rw [e]; simp only [atom, idZ, reduceIte, Nat.reduceEqDiff]; /-> ⊢ Hc m p * v3 (tZ 2 (u2Z p)) (ndA c 2 g2) * … * … = Hc m p * (v3 (tZ 0 (pZKey (cZKey p))) (ndA c 0 g0) * v3 (tZ 1 (u1Z (cZKey p))) (ndA c 1 g1) * v3 (tZ 2 (u2Z p)) (ndA c 2 g2)) -/ ring
theorem P4A_ (hF : Facts) : ∀ c : ℕ, c < Numerics.nKA → ∀ m : ℕ, m < Numerics.nM → ∀ g2 : ℕ, g2 < Numerics.NA2 → ∀ g1 : ℕ, g1 < Numerics.NA1 → ∀ g0 : ℕ, g0 < Numerics.NA0 → QN ((aP (ndA c) m).2 g0 g1 g2) (P4A c m g2 g1 g0) P4AS P4AE := by
  intro c hc m hm g2 hg2 g1 hg1 g0 hg0
  --> c : ℕ;  hc : c < nKA;  m : ℕ;  hm : m < nM;  g2 : ℕ;  hg2 : g2 < NA2;  g1 : ℕ;  hg1 : g1 < NA1
  --> g0 : ℕ;  hg0 : g0 < NA0
  have eq_ : P4A c m g2 g1 g0 = P4AB c m g2 g1 g0 := by
    rw [P4A, P4AF, fl_div hg0, fl_mod hg0, fl_div hg1, fl_mod hg1, fl_div hg2, fl_mod hg2, fl_div hm, fl_mod hm]
  have h_ := mulQ'' (X3A_ hF c hc m hm g2 hg2 g1 hg1 g0 hg0) ((H3A_ hF c hc m hm g2 hg2 g1 hg1 g0 hg0)) (f_P4AP hF) eq_ (f_P4A hF _ (fl_lt (fl_lt (fl_lt (fl_lt hc hm) hg2) hg1) hg0))
  --> h_ : QN ((aX (ndA c) (Xc m)).2 g0 g1 g2 * (aZ (ndA c) (Hc m)).2 g0 g1 g2) (P4A c m g2 g1 g0) (16 * X3AS * H3AS / ↑P4AY) (mradN X3AS X3AE H3AS H3AE 1 72057594037927936 72057594037927936)
  refine QN.cast h_ ?_
  --> ⊢ (aP (ndA c) m).2 g0 g1 g2 = (aX (ndA c) (Xc m)).2 g0 g1 g2 * (aZ (ndA c) (Hc m)).2 g0 g1 g2
  rfl
theorem Y4A_ (hF : Facts) : ∀ c : ℕ, c < Numerics.nKA → ∀ m : ℕ, m < Numerics.nM → ∀ g2 : ℕ, g2 < Numerics.NA2 → ∀ g1 : ℕ, g1 < Numerics.NA1 → ∀ g0 : ℕ, g0 < Numerics.NA0 → QN ((aX (ndA c) (Xc m) * aZ (ndA c) (Zc m)).2 g0 g1 g2) (Y4A c m g2 g1 g0) Y4AS Y4AE := by
  intro c hc m hm g2 hg2 g1 hg1 g0 hg0
  --> c : ℕ;  hc : c < nKA;  m : ℕ;  hm : m < nM;  g2 : ℕ;  hg2 : g2 < NA2;  g1 : ℕ;  hg1 : g1 < NA1
  --> g0 : ℕ;  hg0 : g0 < NA0
  have eq_ : Y4A c m g2 g1 g0 = Y4AB c m g2 g1 g0 := by
    rw [Y4A, Y4AF, fl_div hg0, fl_mod hg0, fl_div hg1, fl_mod hg1, fl_div hg2, fl_mod hg2, fl_div hm, fl_mod hm]
  have h_ := mulQ'' (X3A_ hF c hc m hm g2 hg2 g1 hg1 g0 hg0) ((Z3A_ hF c hc m hm g2 hg2 g1 hg1 g0 hg0)) (f_Y4AP hF) eq_ (f_Y4A hF _ (fl_lt (fl_lt (fl_lt (fl_lt hc hm) hg2) hg1) hg0))
  --> h_ : QN ((aX (ndA c) (Xc m)).2 g0 g1 g2 * (aZ (ndA c) (Zc m)).2 g0 g1 g2) (Y4A c m g2 g1 g0) (16 * X3AS * Z3AS / ↑Y4AY) (mradN X3AS X3AE Z3AS Z3AE 1 72057594037927936 72057594037927936)
  refine QN.cast h_ ?_
  --> ⊢ … g0 g1 g2 = (aX (ndA c) (Xc m)).2 g0 g1 g2 * (aZ (ndA c) (Zc m)).2 g0 g1 g2
  rfl
theorem R4A_ (hF : Facts) : ∀ c : ℕ, c < Numerics.nKA → ∀ g2 : ℕ, g2 < Numerics.NA2 → ∀ g1 : ℕ, g1 < Numerics.NA1 → ∀ m : ℕ, m < Numerics.nE → ∀ g0 : ℕ, g0 < Numerics.NA0 → QN ((aR (ndA c) m).2 g0 g1 g2) (R4A c g2 g1 m g0) R4AS R4AE := by
  intro c hc g2 hg2 g1 hg1 m hm g0 hg0
  --> c : ℕ;  hc : c < nKA;  g2 : ℕ;  hg2 : g2 < NA2;  g1 : ℕ;  hg1 : g1 < NA1;  m : ℕ;  hm : m < nE
  --> g0 : ℕ;  hg0 : g0 < NA0
  have eq_ : R4A c g2 g1 m g0 = R4AB c g2 g1 m g0 := by
    rw [R4A, R4AF, fl_div hg0, fl_mod hg0, fl_div hm, fl_mod hm, fl_div hg1, fl_mod hg1, fl_div hg2, fl_mod hg2]
  have h_ := mmQ' (K := Numerics.nM) (fun k hk => (Y4A_ hF c hc k hk g2 hg2 g1 hg1 g0 hg0)) (fun k hk => (qHm_ hF m hm k hk)) (f_R4AP hF) (f_R4AL hF m hm) eq_ (f_R4A hF _ (fl_lt (fl_lt (fl_lt (fl_lt hc hg2) hg1) hm) hg0))
  --> h_ : QN (∑ k ∈ range nM, (aX (ndA c) (Xc k) * aZ (ndA c) (Zc k)).2 g0 g1 g2 * Hm k m) (R4A c g2 g1 m g0) (16 * Y4AS * qHmS / ↑R4AY) (mradN Y4AS Y4AE qHmS qHmE (↑nM) (↑nM * 72057594037927936) ↑R4AL)
  refine QN.cast h_ ?_
  --> ⊢ (aR (ndA c) m).2 g0 g1 g2 = ∑ k ∈ range nM, (aX (ndA c) (Xc k) * aZ (ndA c) (Zc k)).2 g0 g1 g2 * Hm k m
  rw [aR, AA_snd]; /-> ⊢ ∑ i ∈ range nM, Hm i m * (aX (ndA c) (Xc i) * aZ (ndA c) (Zc i)).2 g0 g1 g2 = … -/ exact sum_cg fun _ _ => mul_comm _ _
theorem qw0A_ (hF : Facts) : ∀ p : ℕ, p < Numerics.nPA → ∀ g : ℕ, g < Numerics.NA0 → QN (w0A p g) (qw0A p g) qw0AS qw0AE := by
  intro p hp g hg
  --> p : ℕ;  hp : p < nPA;  g : ℕ;  hg : g < NA0
  refine QN.of ?_ (f_qw0A hF).1 ((f_qw0A hF).2 p hp g hg)
  --> ⊢ Near (w0A p g) (qw0AM p g) 0
  rw [qw0AM]
  --> ⊢ Near (w0A p g) (w0A p g) 0
  refine Near.cast (Near.rfl' _) ?_
  --> ⊢ w0A p g = w0A p g
  rfl
theorem qw1A_ (hF : Facts) : ∀ p : ℕ, p < Numerics.nOA → ∀ g : ℕ, g < Numerics.NA1 → QN (w1A p g) (qw1A p g) qw1AS qw1AE := …  -- left out, as it's much like another proof
theorem qw2A_ (hF : Facts) : ∀ p : ℕ, p < Numerics.nTA → ∀ g : ℕ, g < Numerics.NA2 → QN (w2A p g) (qw2A p g) qw2AS qw2AE := …  -- left out, as it's much like another proof
theorem baseA (hF : Facts) {t} (ht : t < nTA) : Base (tp (taA t)) NAd (ndA (tcA t)) (wtA t) 1 (3 * epA t * mxA t ^ 2) := base1 hF fun d hd u hu v hv => by
  --> ⊢ Ok (tp (taA t)) NAd (ndA (tcA t)) (wtA t) (epA t) (mxA t) d (tX d u + tZ d v)
  rw [Ok, sum_cg (g := fun g => vZA (tcA t) d g v * wvA t d u g) fun g hg => by rw [wvA, if_pos ⟨hg, hu⟩, v3_add, tX, tZ, v3_t3, v3_t3, vXA, vZA]; /-> g : ℕ;  hg : g < NAd d  ⊢ Real.exp (-faX d u * (ndA (tcA t) d g - fcX d u) ^ 2) * Real.exp (-faZ d v * (ndA (tcA t) d g - fcZ d v) ^ 2) * wtA t d g = Real.exp (-faZ d v * (ndA (tcA t) d g - fcZ d v) ^ 2) * (Real.exp (-faX d u * (ndA (tcA t) d g - fcX d u) ^ 2) * wtA t d g) -/ ring]
  --> ⊢ okv (tp (taA t) d + (tX d u + tZ d v).1) (tp (taA t) (d + 3) + (tX d u + tZ d v).2.1) (cax (tp (taA t)) d + (tX d u + tZ d v).2.2) (∑ i ∈ range (NAd d), vZA (tcA t) d i v * wvA t d u i) (epA t) (mxA t) < 0
  exact f_okA hF t ht d hd u hu v hv
theorem P5A_ (hF : Facts) : ∀ m : ℕ, m < Numerics.nM → ∀ g2 : ℕ, g2 < Numerics.NA2 → ∀ p : ℕ, p < Numerics.nPA → ∀ g1 : ℕ, g1 < Numerics.NA1 → QN (∑ g0 ∈ range NA0, (aP (ndA (pcA p)) m).2 g0 g1 g2 * w0A p g0) (P5A m g2 p g1) P5AS P5AE := by
  intro m hm g2 hg2 p hp g1 hg1
  --> m : ℕ;  hm : m < nM;  g2 : ℕ;  hg2 : g2 < NA2;  p : ℕ;  hp : p < nPA;  g1 : ℕ;  hg1 : g1 < NA1
  have eq_ : P5A m g2 p g1 = P5AB m g2 p g1 := by
    rw [P5A, P5AF, fl_div hg1, fl_mod hg1, fl_div hp, fl_mod hp, fl_div hg2, fl_mod hg2]
  have h_ := mmQ' (K := Numerics.NA0) (fun k hk => (P4A_ hF (Numerics.pcA p) (f_pcA hF p hp) m hm g2 hg2 g1 hg1 k hk)) (fun k hk => (qw0A_ hF p hp k hk)) (f_P5AP hF) (f_P5AL hF p hp) eq_ (f_P5A hF _ (fl_lt (fl_lt (fl_lt hm hg2) hp) hg1))
  --> h_ : QN (∑ k ∈ range NA0, (aP (ndA (pcA p)) m).2 k g1 g2 * w0A p k) (P5A m g2 p g1) (16 * P4AS * qw0AS / ↑P5AY) (mradN P4AS P4AE qw0AS qw0AE (↑NA0) (↑NA0 * 72057594037927936) ↑P5AL)
  refine QN.cast h_ ?_
  --> ⊢ ∑ g0 ∈ range NA0, … = ∑ k ∈ range NA0, (aP (ndA (pcA p)) m).2 k g1 g2 * w0A p k
  rfl
theorem P6A_ (hF : Facts) : ∀ m : ℕ, m < Numerics.nM → ∀ o : ℕ, o < Numerics.nOA → ∀ g2 : ℕ, g2 < Numerics.NA2 → QN (∑ g1 ∈ range NA1, (∑ g0 ∈ range NA0, (aP (ndA (pcA (opA o))) m).2 g0 g1 g2 * w0A (opA o) g0) * w1A o g1) (P6A m o g2) P6AS P6AE := by
  intro m hm o ho g2 hg2
  --> m : ℕ;  hm : m < nM;  o : ℕ;  ho : o < nOA;  g2 : ℕ;  hg2 : g2 < NA2
  have eq_ : P6A m o g2 = P6AB m o g2 := by
    rw [P6A, P6AF, fl_div hg2, fl_mod hg2, fl_div ho, fl_mod ho]
  have h_ := mmQ' (K := Numerics.NA1) (fun k hk => (P5A_ hF m hm g2 hg2 (Numerics.opA o) (f_opA hF o ho) k hk)) (fun k hk => (qw1A_ hF o ho k hk)) (f_P6AP hF) (f_P6AL hF o ho) eq_ (f_P6A hF _ (fl_lt (fl_lt hm ho) hg2))
  --> h_ : QN (∑ k ∈ range NA1, (∑ g0 ∈ range NA0, (aP (ndA (pcA (opA o))) m).2 g0 k g2 * w0A (opA o) g0) * w1A o k) (P6A m o g2) (16 * P5AS * qw1AS / ↑P6AY) (mradN P5AS P5AE qw1AS qw1AE (↑NA1) (↑NA1 * 72057594037927936) ↑P6AL)
  refine QN.cast h_ ?_
  --> ⊢ ∑ g1 ∈ range NA1, … = ∑ k ∈ range NA1, (∑ g0 ∈ range NA0, (aP (ndA (pcA (opA o))) m).2 g0 k g2 * w0A (opA o) g0) * w1A o k
  rfl
theorem P7A_ (hF : Facts) : ∀ m : ℕ, m < Numerics.nM → ∀ t : ℕ, t < Numerics.nTA → QN (cub NAd (wtA t) (aP (ndA (tcA t)) m).2) (P7A m t) P7AS P7AE := by
  intro m hm t ht
  --> m : ℕ;  hm : m < nM;  t : ℕ;  ht : t < nTA
  have eq_ : P7A m t = P7AB m t := by
    rw [P7A, P7AF, fl_div ht, fl_mod ht]
  have h_ := mmQ' (K := Numerics.NA2) (fun k hk => (P6A_ hF m hm (Numerics.toA t) (f_toA hF t ht) k hk)) (fun k hk => (qw2A_ hF t ht k hk)) (f_P7AP hF) (f_P7AL hF t ht) eq_ (f_P7A hF _ (fl_lt hm ht))
  --> h_ : QN (∑ k ∈ range NA2, (∑ g1 ∈ range NA1, (∑ g0 ∈ range NA0, (aP (ndA (pcA (opA (toA t)))) m).2 g0 g1 k * w0A (opA (toA t)) g0) * w1A (toA t) g1) * w2A t k) (P7A m t) (16 * P6AS * qw2AS / ↑P7AY) (mradN P6AS P6AE qw2AS qw2AE (↑NA2) (↑NA2 * 72057594037927936) ↑P7AL)
  refine QN.cast h_ ?_
  --> ⊢ cub NAd (wtA t) (aP (ndA (tcA t)) m).2 = ∑ k ∈ range NA2, (∑ g1 ∈ range NA1, (∑ g0 ∈ range NA0, (aP (ndA (pcA (opA (toA t)))) m).2 g0 g1 k * w0A (opA (toA t)) g0) * w1A (toA t) g1) * w2A t k
  rfl
theorem R5A_ (hF : Facts) : ∀ m : ℕ, m < Numerics.nE → ∀ g2 : ℕ, g2 < Numerics.NA2 → ∀ p : ℕ, p < Numerics.nPA → ∀ g1 : ℕ, g1 < Numerics.NA1 → QN (∑ g0 ∈ range NA0, (aR (ndA (pcA p)) m).2 g0 g1 g2 * w0A p g0) (R5A m g2 p g1) R5AS R5AE := by
  intro m hm g2 hg2 p hp g1 hg1
  --> m : ℕ;  hm : m < nE;  g2 : ℕ;  hg2 : g2 < NA2;  p : ℕ;  hp : p < nPA;  g1 : ℕ;  hg1 : g1 < NA1
  have eq_ : R5A m g2 p g1 = R5AB m g2 p g1 := by
    rw [R5A, R5AF, fl_div hg1, fl_mod hg1, fl_div hp, fl_mod hp, fl_div hg2, fl_mod hg2]
  have h_ := mmQ' (K := Numerics.NA0) (fun k hk => (R4A_ hF (Numerics.pcA p) (f_pcA hF p hp) g2 hg2 g1 hg1 m hm k hk)) (fun k hk => (qw0A_ hF p hp k hk)) (f_R5AP hF) (f_R5AL hF p hp) eq_ (f_R5A hF _ (fl_lt (fl_lt (fl_lt hm hg2) hp) hg1))
  --> h_ : QN (∑ k ∈ range NA0, (aR (ndA (pcA p)) m).2 k g1 g2 * w0A p k) (R5A m g2 p g1) (16 * R4AS * qw0AS / ↑R5AY) (mradN R4AS R4AE qw0AS qw0AE (↑NA0) (↑NA0 * 72057594037927936) ↑R5AL)
  refine QN.cast h_ ?_
  --> ⊢ ∑ g0 ∈ range NA0, … = ∑ k ∈ range NA0, (aR (ndA (pcA p)) m).2 k g1 g2 * w0A p k
  rfl
theorem R6A_ (hF : Facts) : ∀ m : ℕ, m < Numerics.nE → ∀ o : ℕ, o < Numerics.nOA → ∀ g2 : ℕ, g2 < Numerics.NA2 → QN (∑ g1 ∈ range NA1, (∑ g0 ∈ range NA0, (aR (ndA (pcA (opA o))) m).2 g0 g1 g2 * w0A (opA o) g0) * w1A o g1) (R6A m o g2) R6AS R6AE := by
  intro m hm o ho g2 hg2
  --> m : ℕ;  hm : m < nE;  o : ℕ;  ho : o < nOA;  g2 : ℕ;  hg2 : g2 < NA2
  have eq_ : R6A m o g2 = R6AB m o g2 := by
    rw [R6A, R6AF, fl_div hg2, fl_mod hg2, fl_div ho, fl_mod ho]
  have h_ := mmQ' (K := Numerics.NA1) (fun k hk => (R5A_ hF m hm g2 hg2 (Numerics.opA o) (f_opA hF o ho) k hk)) (fun k hk => (qw1A_ hF o ho k hk)) (f_R6AP hF) (f_R6AL hF o ho) eq_ (f_R6A hF _ (fl_lt (fl_lt hm ho) hg2))
  --> h_ : QN (∑ k ∈ range NA1, (∑ g0 ∈ range NA0, (aR (ndA (pcA (opA o))) m).2 g0 k g2 * w0A (opA o) g0) * w1A o k) (R6A m o g2) (16 * R5AS * qw1AS / ↑R6AY) (mradN R5AS R5AE qw1AS qw1AE (↑NA1) (↑NA1 * 72057594037927936) ↑R6AL)
  refine QN.cast h_ ?_
  --> ⊢ ∑ g1 ∈ range NA1, … = ∑ k ∈ range NA1, (∑ g0 ∈ range NA0, (aR (ndA (pcA (opA o))) m).2 g0 k g2 * w0A (opA o) g0) * w1A o k
  rfl
theorem R7A_ (hF : Facts) : ∀ m : ℕ, m < Numerics.nE → ∀ t : ℕ, t < Numerics.nTA → QN (cub NAd (wtA t) (aR (ndA (tcA t)) m).2) (R7A m t) R7AS R7AE := by
  intro m hm t ht
  --> m : ℕ;  hm : m < nE;  t : ℕ;  ht : t < nTA
  have eq_ : R7A m t = R7AB m t := by
    rw [R7A, R7AF, fl_div ht, fl_mod ht]
  have h_ := mmQ' (K := Numerics.NA2) (fun k hk => (R6A_ hF m hm (Numerics.toA t) (f_toA hF t ht) k hk)) (fun k hk => (qw2A_ hF t ht k hk)) (f_R7AP hF) (f_R7AL hF t ht) eq_ (f_R7A hF _ (fl_lt hm ht))
  --> h_ : QN (∑ k ∈ range NA2, (∑ g1 ∈ range NA1, (∑ g0 ∈ range NA0, (aR (ndA (pcA (opA (toA t)))) m).2 g0 g1 k * w0A (opA (toA t)) g0) * w1A (toA t) g1) * w2A t k) (R7A m t) (16 * R6AS * qw2AS / ↑R7AY) (mradN R6AS R6AE qw2AS qw2AE (↑NA2) (↑NA2 * 72057594037927936) ↑R7AL)
  refine QN.cast h_ ?_
  --> ⊢ cub NAd (wtA t) (aR (ndA (tcA t)) m).2 = ∑ k ∈ range NA2, (∑ g1 ∈ range NA1, (∑ g0 ∈ range NA0, (aR (ndA (pcA (opA (toA t)))) m).2 g0 g1 k * w0A (opA (toA t)) g0) * w1A (toA t) g1) * w2A t k
  rfl

end Sol
end
noncomputable section
namespace Sol
open MeasureTheory Finset Numerics
open scoped RealInnerProductSpace
set_option autoImplicit false

theorem qvXB_ (hF : Facts) : ∀ c : ℕ, c < Numerics.nKB → ∀ d : ℕ, d < (3 : ℕ) → ∀ g : ℕ, g < Numerics.NBm → ∀ u : ℕ, u < Numerics.n1M → QN (v3 (tX d u) (ndB c d g)) (qvXB c d g u) qvXBS qvXBE := by
  intro c hc d hd g hg u hu
  --> c : ℕ;  hc : c < nKB;  d : ℕ;  hd : d < 3;  g : ℕ;  hg : g < NBm;  u : ℕ;  hu : u < n1M
  refine QN.of ?_ (f_qvXB hF).1 ((f_qvXB hF).2 c hc d hd g hg u hu)
  --> ⊢ Near (v3 (tX d u) (ndB c d g)) (qvXBM c d g u) 0
  rw [qvXBM]
  --> ⊢ Near (v3 (tX d u) (ndB c d g)) (vXB c d g u) 0
  refine Near.cast (Near.rfl' _) ?_
  --> ⊢ v3 (tX d u) (ndB c d g) = vXB c d g u
  exact v3_t3 ..
theorem qvZB_ (hF : Facts) : ∀ c : ℕ, c < Numerics.nKB → ∀ d : ℕ, d < (3 : ℕ) → ∀ g : ℕ, g < Numerics.NBm → ∀ u : ℕ, u < Numerics.n1M → QN (v3 (tZ d u) (ndB c d g)) (qvZB c d g u) qvZBS qvZBE := by
  intro c hc d hd g hg u hu
  --> c : ℕ;  hc : c < nKB;  d : ℕ;  hd : d < 3;  g : ℕ;  hg : g < NBm;  u : ℕ;  hu : u < n1M
  refine QN.of ?_ (f_qvZB hF).1 ((f_qvZB hF).2 c hc d hd g hg u hu)
  --> ⊢ Near (v3 (tZ d u) (ndB c d g)) (qvZBM c d g u) 0
  rw [qvZBM]
  --> ⊢ Near (v3 (tZ d u) (ndB c d g)) (vZB c d g u) 0
  refine Near.cast (Near.rfl' _) ?_
  --> ⊢ v3 (tZ d u) (ndB c d g) = vZB c d g u
  exact v3_t3 ..
theorem X1B_ (hF : Facts) : ∀ c : ℕ, c < Numerics.nKB → ∀ m : ℕ, m < Numerics.nM → ∀ g2 : ℕ, g2 < Numerics.NB2 → ∀ o : ℕ, o < Numerics.ncoX → QN (∑ k ∈ range (cXCnt o), Xc m (cXLst o k) * v3 (tX 2 (u2X (cXLst o k))) (ndB c 2 g2)) (X1B c m g2 o) X1BS X1BE := by
  intro c hc m hm g2 hg2 o ho
  --> c : ℕ;  hc : c < nKB;  m : ℕ;  hm : m < nM;  g2 : ℕ;  hg2 : g2 < NB2;  o : ℕ;  ho : o < ncoX
  have eq_ : X1B c m g2 o = X1BB c m g2 o := by
    rw [X1B, X1BF, fl_div ho, fl_mod ho, fl_div hg2, fl_mod hg2, fl_div hm, fl_mod hm]
  have h_ := mmQ' (K := (Numerics.cXCnt o)) (fun k hk => (qXc_ hF m hm (Numerics.cXLst o k) (((cX_ hF).2 o ho k hk).1))) (fun k hk => (qvXB_ hF c hc (2 : ℕ) (by omega) g2 (hg2.trans_le (f_NB hF).2.2) (Numerics.u2X (Numerics.cXLst o k)) (n1X_le hF ((f_famX hF).1 _ ((cX_ hF).2 o ho k hk).1)))) (f_X1BP hF) (f_X1BL hF c hc g2 hg2 o ho) eq_ (f_X1B hF _ (fl_lt (fl_lt (fl_lt hc hm) hg2) ho))
  --> h_ : QN (∑ k ∈ range (cXCnt o), Xc m (cXLst o k) * v3 (tX 2 (u2X (cXLst o k))) (ndB c 2 g2)) (X1B c m g2 o) (16 * qXcS * qvXBS / ↑X1BY) (mradN qXcS qXcE qvXBS qvXBE (↑16) (↑16 * 72057594037927936) ↑X1BL)
  refine QN.cast h_ ?_
  --> ⊢ ∑ k ∈ range (cXCnt o), … = ∑ k ∈ range (cXCnt o), Xc m (cXLst o k) * v3 (tX 2 (u2X (cXLst o k))) (ndB c 2 g2)
  rfl
theorem X2B_ (hF : Facts) : ∀ c : ℕ, c < Numerics.nKB → ∀ m : ℕ, m < Numerics.nM → ∀ g2 : ℕ, g2 < Numerics.NB2 → ∀ g1 : ℕ, g1 < Numerics.NB1 → ∀ u : ℕ, u < (Numerics.n1X (0 : ℕ)) → QN (∑ k ∈ range (pXCnt u), (∑ l ∈ range (cXCnt (pXLst u k)), Xc m (cXLst (pXLst u k) l) * v3 (tX 2 (u2X (cXLst (pXLst u k) l))) (ndB c 2 g2)) * v3 (tX 1 (u1X (pXLst u k))) (ndB c 1 g1)) (X2B c m g2 g1 u) X2BS X2BE := by
  intro c hc m hm g2 hg2 g1 hg1 u hu
  --> c : ℕ;  hc : c < nKB;  m : ℕ;  hm : m < nM;  g2 : ℕ;  hg2 : g2 < NB2;  g1 : ℕ;  hg1 : g1 < NB1;  u : ℕ
  --> hu : u < n1X 0
  have eq_ : X2B c m g2 g1 u = X2BB c m g2 g1 u := by
    rw [X2B, X2BF, fl_div hu, fl_mod hu, fl_div hg1, fl_mod hg1, fl_div hg2, fl_mod hg2, fl_div hm, fl_mod hm]
  have h_ := mmQ' (K := (Numerics.pXCnt u)) (fun k hk => (X1B_ hF c hc m hm g2 hg2 (Numerics.pXLst u k) (((pX_ hF).2 u hu k hk).1))) (fun k hk => (qvXB_ hF c hc (1 : ℕ) (by omega) g1 (hg1.trans_le (f_NB hF).2.1) (Numerics.u1X (Numerics.pXLst u k)) (n1X_le hF ((f_famX hF).2.1 _ ((pX_ hF).2 u hu k hk).1)))) (f_X2BP hF) (f_X2BL hF c hc g1 hg1 u hu) eq_ (f_X2B hF _ (fl_lt (fl_lt (fl_lt (fl_lt hc hm) hg2) hg1) hu))
  --> h_ : QN (∑ k ∈ range (pXCnt u), (∑ k_1 ∈ range (cXCnt (pXLst u k)), Xc m (cXLst (pXLst u k) k_1) * v3 (tX 2 (u2X (cXLst (pXLst u k) k_1))) (ndB c 2 g2)) * v3 (tX 1 (u1X (pXLst u k))) (ndB c 1 g1)) (X2B c m g2 g1 u) (16 * X1BS * qvXBS / ↑X2BY) (mradN X1BS X1BE qvXBS qvXBE (↑32) (↑32 * 72057594037927936) ↑X2BL)
  refine QN.cast h_ ?_
  --> ⊢ ∑ k ∈ range (pXCnt u), … = ∑ k ∈ range (pXCnt u), (∑ k_1 ∈ range (cXCnt (pXLst u k)), Xc m (cXLst (pXLst u k) k_1) * v3 (tX 2 (u2X (cXLst (pXLst u k) k_1))) (ndB c 2 g2)) * v3 (tX 1 (u1X (pXLst u k))) (ndB c 1 g1)
  rfl
theorem X3B_ (hF : Facts) : ∀ c : ℕ, c < Numerics.nKB → ∀ m : ℕ, m < Numerics.nM → ∀ g2 : ℕ, g2 < Numerics.NB2 → ∀ g1 : ℕ, g1 < Numerics.NB1 → ∀ g0 : ℕ, g0 < Numerics.NB0 → QN ((aX (ndB c) (Xc m)).2 g0 g1 g2) (X3B c m g2 g1 g0) X3BS X3BE := by
  intro c hc m hm g2 hg2 g1 hg1 g0 hg0
  --> c : ℕ;  hc : c < nKB;  m : ℕ;  hm : m < nM;  g2 : ℕ;  hg2 : g2 < NB2;  g1 : ℕ;  hg1 : g1 < NB1
  --> g0 : ℕ;  hg0 : g0 < NB0
  have eq_ : X3B c m g2 g1 g0 = X3BB c m g2 g1 g0 := by
    rw [X3B, X3BF, fl_div hg0, fl_mod hg0, fl_div hg1, fl_mod hg1, fl_div hg2, fl_mod hg2, fl_div hm, fl_mod hm]
  have h_ := mmQ' (K := (Numerics.n1X (0 : ℕ))) (fun k hk => (X2B_ hF c hc m hm g2 hg2 g1 hg1 k hk)) (fun k hk => (qvXB_ hF c hc (0 : ℕ) (by omega) g0 (hg0.trans_le (f_NB hF).1) k (n1X_le hF hk))) (f_X3BP hF) (f_X3BL hF c hc g0 hg0) eq_ (f_X3B hF _ (fl_lt (fl_lt (fl_lt (fl_lt hc hm) hg2) hg1) hg0))
  --> h_ : QN (∑ k ∈ range (n1X 0), (∑ k_1 ∈ range (pXCnt k), (∑ l ∈ range (cXCnt (pXLst k k_1)), Xc m (cXLst (pXLst k k_1) l) * v3 (tX 2 (u2X (cXLst (pXLst k k_1) l))) (ndB c 2 g2)) * v3 (tX 1 (u1X (pXLst k k_1))) (ndB c 1 g1)) * v3 (tX 0 k) (ndB c 0 g0)) (X3B c m g2 g1 g0) (16 * X2BS * qvXBS / ↑X3BY) (mradN X2BS X2BE qvXBS qvXBE (↑(n1X 0)) (↑(n1X 0) * 72057594037927936) ↑X3BL)
  refine QN.cast h_ ?_
  --> ⊢ (aX (ndB c) (Xc m)).2 g0 g1 g2 = ∑ k ∈ range (n1X 0), (∑ k_1 ∈ range (pXCnt k), (∑ l ∈ range (cXCnt (pXLst k k_1)), Xc m (cXLst (pXLst k k_1) l) * v3 (tX 2 (u2X (cXLst (pXLst k k_1) l))) (ndB c 2 g2)) * v3 (tX 1 (u1X (pXLst k k_1))) (ndB c 1 g1)) * v3 (tX 0 k) (ndB c 0 g0)
  rw [aX, AA_snd, eq_comm]; simp only [sum_mul]
  --> ⊢ ∑ x ∈ range (n1X 0), ∑ x_1 ∈ range (pXCnt x), ∑ i ∈ range (cXCnt (pXLst x x_1)), Xc m (cXLst (pXLst x x_1) i) * v3 (tX 2 (u2X (cXLst (pXLst x x_1) i))) (ndB c 2 g2) * v3 (tX 1 (u1X (pXLst x x_1))) (ndB c 1 g1) * v3 (tX 0 x) (ndB c 0 g0) = ∑ i ∈ range nX, Xc m i * (atom (ndB c) fun d => tX d (idX i d)).2 g0 g1 g2
  refine ((pX_ hF).sum (g := fun o => ∑ l ∈ range (cXCnt o), Xc m (cXLst o l) * v3 (tX 2 (u2X (cXLst o l))) (ndB c 2 g2) * v3 (tX 1 (u1X o)) (ndB c 1 g1) * v3 (tX 0 (pXKey o)) (ndB c 0 g0)) fun o _ e => by rw [e]).trans ((cX_ hF).sum fun p _ e => ?_)
  --> p : ℕ;  x✝ : p < nX;  e : cXLst (cXKey p) (cXPos p) = p
  --> ⊢ Xc m (cXLst (cXKey p) (cXPos p)) * v3 (tX 2 (u2X (cXLst (cXKey p) (cXPos p)))) (ndB c 2 g2) * v3 (tX 1 (u1X (cXKey p))) (ndB c 1 g1) * v3 (tX 0 (pXKey (cXKey p))) (ndB c 0 g0) = Xc m p * (atom (ndB c) fun d => tX d (idX p d)).2 g0 g1 g2
  rw [e]; simp only [atom, idX, reduceIte, Nat.reduceEqDiff]; /-> ⊢ Xc m p * v3 (tX 2 (u2X p)) (ndB c 2 g2) * … * … = Xc m p * (v3 (tX 0 (pXKey (cXKey p))) (ndB c 0 g0) * v3 (tX 1 (u1X (cXKey p))) (ndB c 1 g1) * v3 (tX 2 (u2X p)) (ndB c 2 g2)) -/ ring
theorem Z1B_ (hF : Facts) : ∀ c : ℕ, c < Numerics.nKB → ∀ m : ℕ, m < Numerics.nM → ∀ g2 : ℕ, g2 < Numerics.NB2 → ∀ o : ℕ, o < Numerics.ncoZ → QN (∑ k ∈ range (cZCnt o), Zc m (cZLst o k) * v3 (tZ 2 (u2Z (cZLst o k))) (ndB c 2 g2)) (Z1B c m g2 o) Z1BS Z1BE := by
  intro c hc m hm g2 hg2 o ho
  --> c : ℕ;  hc : c < nKB;  m : ℕ;  hm : m < nM;  g2 : ℕ;  hg2 : g2 < NB2;  o : ℕ;  ho : o < ncoZ
  have eq_ : Z1B c m g2 o = Z1BB c m g2 o := by
    rw [Z1B, Z1BF, fl_div ho, fl_mod ho, fl_div hg2, fl_mod hg2, fl_div hm, fl_mod hm]
  have h_ := mmQ' (K := (Numerics.cZCnt o)) (fun k hk => (qZc_ hF m hm (Numerics.cZLst o k) (((cZ_ hF).2 o ho k hk).1))) (fun k hk => (qvZB_ hF c hc (2 : ℕ) (by omega) g2 (hg2.trans_le (f_NB hF).2.2) (Numerics.u2Z (Numerics.cZLst o k)) (n1Z_le hF ((f_famZ hF).1 _ ((cZ_ hF).2 o ho k hk).1)))) (f_Z1BP hF) (f_Z1BL hF c hc g2 hg2 o ho) eq_ (f_Z1B hF _ (fl_lt (fl_lt (fl_lt hc hm) hg2) ho))
  --> h_ : QN (∑ k ∈ range (cZCnt o), Zc m (cZLst o k) * v3 (tZ 2 (u2Z (cZLst o k))) (ndB c 2 g2)) (Z1B c m g2 o) (16 * qZcS * qvZBS / ↑Z1BY) (mradN qZcS qZcE qvZBS qvZBE (↑16) (↑16 * 72057594037927936) ↑Z1BL)
  refine QN.cast h_ ?_
  --> ⊢ ∑ k ∈ range (cZCnt o), … = ∑ k ∈ range (cZCnt o), Zc m (cZLst o k) * v3 (tZ 2 (u2Z (cZLst o k))) (ndB c 2 g2)
  rfl
theorem Z2B_ (hF : Facts) : ∀ c : ℕ, c < Numerics.nKB → ∀ m : ℕ, m < Numerics.nM → ∀ g2 : ℕ, g2 < Numerics.NB2 → ∀ g1 : ℕ, g1 < Numerics.NB1 → ∀ u : ℕ, u < (Numerics.n1Z (0 : ℕ)) → QN (∑ k ∈ range (pZCnt u), (∑ l ∈ range (cZCnt (pZLst u k)), Zc m (cZLst (pZLst u k) l) * v3 (tZ 2 (u2Z (cZLst (pZLst u k) l))) (ndB c 2 g2)) * v3 (tZ 1 (u1Z (pZLst u k))) (ndB c 1 g1)) (Z2B c m g2 g1 u) Z2BS Z2BE := by
  intro c hc m hm g2 hg2 g1 hg1 u hu
  --> c : ℕ;  hc : c < nKB;  m : ℕ;  hm : m < nM;  g2 : ℕ;  hg2 : g2 < NB2;  g1 : ℕ;  hg1 : g1 < NB1;  u : ℕ
  --> hu : u < n1Z 0
  have eq_ : Z2B c m g2 g1 u = Z2BB c m g2 g1 u := by
    rw [Z2B, Z2BF, fl_div hu, fl_mod hu, fl_div hg1, fl_mod hg1, fl_div hg2, fl_mod hg2, fl_div hm, fl_mod hm]
  have h_ := mmQ' (K := (Numerics.pZCnt u)) (fun k hk => (Z1B_ hF c hc m hm g2 hg2 (Numerics.pZLst u k) (((pZ_ hF).2 u hu k hk).1))) (fun k hk => (qvZB_ hF c hc (1 : ℕ) (by omega) g1 (hg1.trans_le (f_NB hF).2.1) (Numerics.u1Z (Numerics.pZLst u k)) (n1Z_le hF ((f_famZ hF).2.1 _ ((pZ_ hF).2 u hu k hk).1)))) (f_Z2BP hF) (f_Z2BL hF c hc g1 hg1 u hu) eq_ (f_Z2B hF _ (fl_lt (fl_lt (fl_lt (fl_lt hc hm) hg2) hg1) hu))
  --> h_ : QN (∑ k ∈ range (pZCnt u), (∑ k_1 ∈ range (cZCnt (pZLst u k)), Zc m (cZLst (pZLst u k) k_1) * v3 (tZ 2 (u2Z (cZLst (pZLst u k) k_1))) (ndB c 2 g2)) * v3 (tZ 1 (u1Z (pZLst u k))) (ndB c 1 g1)) (Z2B c m g2 g1 u) (16 * Z1BS * qvZBS / ↑Z2BY) (mradN Z1BS Z1BE qvZBS qvZBE (↑32) (↑32 * 72057594037927936) ↑Z2BL)
  refine QN.cast h_ ?_
  --> ⊢ ∑ k ∈ range (pZCnt u), … = ∑ k ∈ range (pZCnt u), (∑ k_1 ∈ range (cZCnt (pZLst u k)), Zc m (cZLst (pZLst u k) k_1) * v3 (tZ 2 (u2Z (cZLst (pZLst u k) k_1))) (ndB c 2 g2)) * v3 (tZ 1 (u1Z (pZLst u k))) (ndB c 1 g1)
  rfl
theorem Z3B_ (hF : Facts) : ∀ c : ℕ, c < Numerics.nKB → ∀ m : ℕ, m < Numerics.nM → ∀ g2 : ℕ, g2 < Numerics.NB2 → ∀ g1 : ℕ, g1 < Numerics.NB1 → ∀ g0 : ℕ, g0 < Numerics.NB0 → 0 < Z3B c m g2 g1 g0 ∧ Z3B c m g2 g1 g0 < 2305843009213693952 → QN ((aZ (ndB c) (Zc m)).2 g0 g1 g2) (Z3B c m g2 g1 g0) Z3BS Z3BE := by
  intro c hc m hm g2 hg2 g1 hg1 g0 hg0 rg_
  --> c : ℕ;  hc : c < nKB;  m : ℕ;  hm : m < nM;  g2 : ℕ;  hg2 : g2 < NB2;  g1 : ℕ;  hg1 : g1 < NB1
  --> g0 : ℕ;  hg0 : g0 < NB0;  rg_ : 0 < Z3B c m g2 g1 g0 ∧ Z3B c m g2 g1 g0 < 2305843009213693952
  have h_ := mmQ' (K := (Numerics.n1Z (0 : ℕ))) (o := Z3B c m g2 g1 g0) (fun k hk => (Z2B_ hF c hc m hm g2 hg2 g1 hg1 k hk)) (fun k hk => (qvZB_ hF c hc (0 : ℕ) (by omega) g0 (hg0.trans_le (f_NB hF).1) k (n1Z_le hF hk))) (f_Z3BP hF) (f_Z3BL hF c hc g0 hg0) (by rw [Z3B, Z3BW]) rg_
  --> h_ : QN (∑ k ∈ range (n1Z 0), (∑ k_1 ∈ range (pZCnt k), (∑ l ∈ range (cZCnt (pZLst k k_1)), Zc m (cZLst (pZLst k k_1) l) * v3 (tZ 2 (u2Z (cZLst (pZLst k k_1) l))) (ndB c 2 g2)) * v3 (tZ 1 (u1Z (pZLst k k_1))) (ndB c 1 g1)) * v3 (tZ 0 k) (ndB c 0 g0)) (Z3B c m g2 g1 g0) (16 * Z2BS * qvZBS / ↑Z3BY) (mradN Z2BS Z2BE qvZBS qvZBE (↑(n1Z 0)) (↑(n1Z 0) * 72057594037927936) ↑Z3BL)
  refine QN.cast h_ ?_
  --> ⊢ (aZ (ndB c) (Zc m)).2 g0 g1 g2 = ∑ k ∈ range (n1Z 0), (∑ k_1 ∈ range (pZCnt k), (∑ l ∈ range (cZCnt (pZLst k k_1)), Zc m (cZLst (pZLst k k_1) l) * v3 (tZ 2 (u2Z (cZLst (pZLst k k_1) l))) (ndB c 2 g2)) * v3 (tZ 1 (u1Z (pZLst k k_1))) (ndB c 1 g1)) * v3 (tZ 0 k) (ndB c 0 g0)
  rw [aZ, AA_snd, eq_comm]; simp only [sum_mul]
  --> ⊢ ∑ x ∈ range (n1Z 0), ∑ x_1 ∈ range (pZCnt x), ∑ i ∈ range (cZCnt (pZLst x x_1)), Zc m (cZLst (pZLst x x_1) i) * v3 (tZ 2 (u2Z (cZLst (pZLst x x_1) i))) (ndB c 2 g2) * v3 (tZ 1 (u1Z (pZLst x x_1))) (ndB c 1 g1) * v3 (tZ 0 x) (ndB c 0 g0) = ∑ i ∈ range nZ, Zc m i * (atom (ndB c) fun d => tZ d (idZ i d)).2 g0 g1 g2
  refine ((pZ_ hF).sum (g := fun o => ∑ l ∈ range (cZCnt o), Zc m (cZLst o l) * v3 (tZ 2 (u2Z (cZLst o l))) (ndB c 2 g2) * v3 (tZ 1 (u1Z o)) (ndB c 1 g1) * v3 (tZ 0 (pZKey o)) (ndB c 0 g0)) fun o _ e => by rw [e]).trans ((cZ_ hF).sum fun p _ e => ?_)
  --> p : ℕ;  x✝ : p < nZ;  e : cZLst (cZKey p) (cZPos p) = p
  --> ⊢ Zc m (cZLst (cZKey p) (cZPos p)) * v3 (tZ 2 (u2Z (cZLst (cZKey p) (cZPos p)))) (ndB c 2 g2) * v3 (tZ 1 (u1Z (cZKey p))) (ndB c 1 g1) * v3 (tZ 0 (pZKey (cZKey p))) (ndB c 0 g0) = Zc m p * (atom (ndB c) fun d => tZ d (idZ p d)).2 g0 g1 g2
  rw [e]; simp only [atom, idZ, reduceIte, Nat.reduceEqDiff]; /-> ⊢ Zc m p * v3 (tZ 2 (u2Z p)) (ndB c 2 g2) * … * … = Zc m p * (v3 (tZ 0 (pZKey (cZKey p))) (ndB c 0 g0) * v3 (tZ 1 (u1Z (cZKey p))) (ndB c 1 g1) * v3 (tZ 2 (u2Z p)) (ndB c 2 g2)) -/ ring
theorem H1B_ (hF : Facts) : ∀ c : ℕ, c < Numerics.nKB → ∀ m : ℕ, m < Numerics.nM → ∀ g2 : ℕ, g2 < Numerics.NB2 → ∀ o : ℕ, o < Numerics.ncoZ → QN (∑ k ∈ range (cZCnt o), Hc m (cZLst o k) * v3 (tZ 2 (u2Z (cZLst o k))) (ndB c 2 g2)) (H1B c m g2 o) H1BS H1BE := …  -- left out, as it's much like another proof
theorem H2B_ (hF : Facts) : ∀ c : ℕ, c < Numerics.nKB → ∀ m : ℕ, m < Numerics.nM → ∀ g2 : ℕ, g2 < Numerics.NB2 → ∀ g1 : ℕ, g1 < Numerics.NB1 → ∀ u : ℕ, u < (Numerics.n1Z (0 : ℕ)) → QN (∑ k ∈ range (pZCnt u), (∑ l ∈ range (cZCnt (pZLst u k)), Hc m (cZLst (pZLst u k) l) * v3 (tZ 2 (u2Z (cZLst (pZLst u k) l))) (ndB c 2 g2)) * v3 (tZ 1 (u1Z (pZLst u k))) (ndB c 1 g1)) (H2B c m g2 g1 u) H2BS H2BE := by
  intro c hc m hm g2 hg2 g1 hg1 u hu
  --> c : ℕ;  hc : c < nKB;  m : ℕ;  hm : m < nM;  g2 : ℕ;  hg2 : g2 < NB2;  g1 : ℕ;  hg1 : g1 < NB1;  u : ℕ
  --> hu : u < n1Z 0
  have eq_ : H2B c m g2 g1 u = H2BB c m g2 g1 u := by
    rw [H2B, H2BF, fl_div hu, fl_mod hu, fl_div hg1, fl_mod hg1, fl_div hg2, fl_mod hg2, fl_div hm, fl_mod hm]
  have h_ := mmQ' (K := (Numerics.pZCnt u)) (fun k hk => (H1B_ hF c hc m hm g2 hg2 (Numerics.pZLst u k) (((pZ_ hF).2 u hu k hk).1))) (fun k hk => (qvZB_ hF c hc (1 : ℕ) (by omega) g1 (hg1.trans_le (f_NB hF).2.1) (Numerics.u1Z (Numerics.pZLst u k)) (n1Z_le hF ((f_famZ hF).2.1 _ ((pZ_ hF).2 u hu k hk).1)))) (f_H2BP hF) (f_H2BL hF c hc g1 hg1 u hu) eq_ (f_H2B hF _ (fl_lt (fl_lt (fl_lt (fl_lt hc hm) hg2) hg1) hu))
  --> h_ : QN (∑ k ∈ range (pZCnt u), (∑ k_1 ∈ range (cZCnt (pZLst u k)), Hc m (cZLst (pZLst u k) k_1) * v3 (tZ 2 (u2Z (cZLst (pZLst u k) k_1))) (ndB c 2 g2)) * v3 (tZ 1 (u1Z (pZLst u k))) (ndB c 1 g1)) (H2B c m g2 g1 u) (16 * H1BS * qvZBS / ↑H2BY) (mradN H1BS H1BE qvZBS qvZBE (↑32) (↑32 * 72057594037927936) ↑H2BL)
  refine QN.cast h_ ?_
  --> ⊢ ∑ k ∈ range (pZCnt u), … = ∑ k ∈ range (pZCnt u), (∑ k_1 ∈ range (cZCnt (pZLst u k)), Hc m (cZLst (pZLst u k) k_1) * v3 (tZ 2 (u2Z (cZLst (pZLst u k) k_1))) (ndB c 2 g2)) * v3 (tZ 1 (u1Z (pZLst u k))) (ndB c 1 g1)
  rfl
theorem H3B_ (hF : Facts) : ∀ c : ℕ, c < Numerics.nKB → ∀ m : ℕ, m < Numerics.nM → ∀ g2 : ℕ, g2 < Numerics.NB2 → ∀ g1 : ℕ, g1 < Numerics.NB1 → ∀ g0 : ℕ, g0 < Numerics.NB0 → 0 < H3B c m g2 g1 g0 ∧ H3B c m g2 g1 g0 < 2305843009213693952 → QN ((aZ (ndB c) (Hc m)).2 g0 g1 g2) (H3B c m g2 g1 g0) H3BS H3BE := by
  intro c hc m hm g2 hg2 g1 hg1 g0 hg0 rg_
  --> c : ℕ;  hc : c < nKB;  m : ℕ;  hm : m < nM;  g2 : ℕ;  hg2 : g2 < NB2;  g1 : ℕ;  hg1 : g1 < NB1
  --> g0 : ℕ;  hg0 : g0 < NB0;  rg_ : 0 < H3B c m g2 g1 g0 ∧ H3B c m g2 g1 g0 < 2305843009213693952
  have h_ := mmQ' (K := (Numerics.n1Z (0 : ℕ))) (o := H3B c m g2 g1 g0) (fun k hk => (H2B_ hF c hc m hm g2 hg2 g1 hg1 k hk)) (fun k hk => (qvZB_ hF c hc (0 : ℕ) (by omega) g0 (hg0.trans_le (f_NB hF).1) k (n1Z_le hF hk))) (f_H3BP hF) (f_H3BL hF c hc g0 hg0) (by rw [H3B, H3BW]) rg_
  --> h_ : QN (∑ k ∈ range (n1Z 0), (∑ k_1 ∈ range (pZCnt k), (∑ l ∈ range (cZCnt (pZLst k k_1)), Hc m (cZLst (pZLst k k_1) l) * v3 (tZ 2 (u2Z (cZLst (pZLst k k_1) l))) (ndB c 2 g2)) * v3 (tZ 1 (u1Z (pZLst k k_1))) (ndB c 1 g1)) * v3 (tZ 0 k) (ndB c 0 g0)) (H3B c m g2 g1 g0) (16 * H2BS * qvZBS / ↑H3BY) (mradN H2BS H2BE qvZBS qvZBE (↑(n1Z 0)) (↑(n1Z 0) * 72057594037927936) ↑H3BL)
  refine QN.cast h_ ?_
  --> ⊢ (aZ (ndB c) (Hc m)).2 g0 g1 g2 = ∑ k ∈ range (n1Z 0), (∑ k_1 ∈ range (pZCnt k), (∑ l ∈ range (cZCnt (pZLst k k_1)), Hc m (cZLst (pZLst k k_1) l) * v3 (tZ 2 (u2Z (cZLst (pZLst k k_1) l))) (ndB c 2 g2)) * v3 (tZ 1 (u1Z (pZLst k k_1))) (ndB c 1 g1)) * v3 (tZ 0 k) (ndB c 0 g0)
  rw [aZ, AA_snd, eq_comm]; simp only [sum_mul]
  --> ⊢ ∑ x ∈ range (n1Z 0), ∑ x_1 ∈ range (pZCnt x), ∑ i ∈ range (cZCnt (pZLst x x_1)), Hc m (cZLst (pZLst x x_1) i) * v3 (tZ 2 (u2Z (cZLst (pZLst x x_1) i))) (ndB c 2 g2) * v3 (tZ 1 (u1Z (pZLst x x_1))) (ndB c 1 g1) * v3 (tZ 0 x) (ndB c 0 g0) = ∑ i ∈ range nZ, Hc m i * (atom (ndB c) fun d => tZ d (idZ i d)).2 g0 g1 g2
  refine ((pZ_ hF).sum (g := fun o => ∑ l ∈ range (cZCnt o), Hc m (cZLst o l) * v3 (tZ 2 (u2Z (cZLst o l))) (ndB c 2 g2) * v3 (tZ 1 (u1Z o)) (ndB c 1 g1) * v3 (tZ 0 (pZKey o)) (ndB c 0 g0)) fun o _ e => by rw [e]).trans ((cZ_ hF).sum fun p _ e => ?_)
  --> p : ℕ;  x✝ : p < nZ;  e : cZLst (cZKey p) (cZPos p) = p
  --> ⊢ Hc m (cZLst (cZKey p) (cZPos p)) * v3 (tZ 2 (u2Z (cZLst (cZKey p) (cZPos p)))) (ndB c 2 g2) * v3 (tZ 1 (u1Z (cZKey p))) (ndB c 1 g1) * v3 (tZ 0 (pZKey (cZKey p))) (ndB c 0 g0) = Hc m p * (atom (ndB c) fun d => tZ d (idZ p d)).2 g0 g1 g2
  rw [e]; simp only [atom, idZ, reduceIte, Nat.reduceEqDiff]; /-> ⊢ Hc m p * v3 (tZ 2 (u2Z p)) (ndB c 2 g2) * … * … = Hc m p * (v3 (tZ 0 (pZKey (cZKey p))) (ndB c 0 g0) * v3 (tZ 1 (u1Z (cZKey p))) (ndB c 1 g1) * v3 (tZ 2 (u2Z p)) (ndB c 2 g2)) -/ ring
theorem P4B_ (hF : Facts) : ∀ c : ℕ, c < Numerics.nKB → ∀ m : ℕ, m < Numerics.nM → ∀ g2 : ℕ, g2 < Numerics.NB2 → ∀ g1 : ℕ, g1 < Numerics.NB1 → ∀ g0 : ℕ, g0 < Numerics.NB0 → QN ((aP (ndB c) m).2 g0 g1 g2) (P4B c m g2 g1 g0) P4BS P4BE := by
  intro c hc m hm g2 hg2 g1 hg1 g0 hg0
  --> c : ℕ;  hc : c < nKB;  m : ℕ;  hm : m < nM;  g2 : ℕ;  hg2 : g2 < NB2;  g1 : ℕ;  hg1 : g1 < NB1
  --> g0 : ℕ;  hg0 : g0 < NB0
  have eq_ : P4B c m g2 g1 g0 = P4BB c m g2 g1 g0 := by
    rw [P4B, P4BF, fl_div hg0, fl_mod hg0, fl_div hg1, fl_mod hg1, fl_div hg2, fl_mod hg2, fl_div hm, fl_mod hm]
  have h_ := mulQ'' (X3B_ hF c hc m hm g2 hg2 g1 hg1 g0 hg0) ((H3B_ hF c hc m hm g2 hg2 g1 hg1 g0 hg0)) (f_P4BP hF) eq_ (f_P4B hF _ (fl_lt (fl_lt (fl_lt (fl_lt hc hm) hg2) hg1) hg0))
  --> h_ : QN ((aX (ndB c) (Xc m)).2 g0 g1 g2 * (aZ (ndB c) (Hc m)).2 g0 g1 g2) (P4B c m g2 g1 g0) (16 * X3BS * H3BS / ↑P4BY) (mradN X3BS X3BE H3BS H3BE 1 72057594037927936 72057594037927936)
  refine QN.cast h_ ?_
  --> ⊢ (aP (ndB c) m).2 g0 g1 g2 = (aX (ndB c) (Xc m)).2 g0 g1 g2 * (aZ (ndB c) (Hc m)).2 g0 g1 g2
  rfl
theorem Y4B_ (hF : Facts) : ∀ c : ℕ, c < Numerics.nKB → ∀ m : ℕ, m < Numerics.nM → ∀ g2 : ℕ, g2 < Numerics.NB2 → ∀ g1 : ℕ, g1 < Numerics.NB1 → ∀ g0 : ℕ, g0 < Numerics.NB0 → QN ((aX (ndB c) (Xc m) * aZ (ndB c) (Zc m)).2 g0 g1 g2) (Y4B c m g2 g1 g0) Y4BS Y4BE := by
  intro c hc m hm g2 hg2 g1 hg1 g0 hg0
  --> c : ℕ;  hc : c < nKB;  m : ℕ;  hm : m < nM;  g2 : ℕ;  hg2 : g2 < NB2;  g1 : ℕ;  hg1 : g1 < NB1
  --> g0 : ℕ;  hg0 : g0 < NB0
  have eq_ : Y4B c m g2 g1 g0 = Y4BB c m g2 g1 g0 := by
    rw [Y4B, Y4BF, fl_div hg0, fl_mod hg0, fl_div hg1, fl_mod hg1, fl_div hg2, fl_mod hg2, fl_div hm, fl_mod hm]
  have h_ := mulQ'' (X3B_ hF c hc m hm g2 hg2 g1 hg1 g0 hg0) ((Z3B_ hF c hc m hm g2 hg2 g1 hg1 g0 hg0)) (f_Y4BP hF) eq_ (f_Y4B hF _ (fl_lt (fl_lt (fl_lt (fl_lt hc hm) hg2) hg1) hg0))
  --> h_ : QN ((aX (ndB c) (Xc m)).2 g0 g1 g2 * (aZ (ndB c) (Zc m)).2 g0 g1 g2) (Y4B c m g2 g1 g0) (16 * X3BS * Z3BS / ↑Y4BY) (mradN X3BS X3BE Z3BS Z3BE 1 72057594037927936 72057594037927936)
  refine QN.cast h_ ?_
  --> ⊢ … g0 g1 g2 = (aX (ndB c) (Xc m)).2 g0 g1 g2 * (aZ (ndB c) (Zc m)).2 g0 g1 g2
  rfl
theorem R4B_ (hF : Facts) : ∀ c : ℕ, c < Numerics.nKB → ∀ g2 : ℕ, g2 < Numerics.NB2 → ∀ g1 : ℕ, g1 < Numerics.NB1 → ∀ m : ℕ, m < Numerics.nE → ∀ g0 : ℕ, g0 < Numerics.NB0 → QN ((aR (ndB c) m).2 g0 g1 g2) (R4B c g2 g1 m g0) R4BS R4BE := by
  intro c hc g2 hg2 g1 hg1 m hm g0 hg0
  --> c : ℕ;  hc : c < nKB;  g2 : ℕ;  hg2 : g2 < NB2;  g1 : ℕ;  hg1 : g1 < NB1;  m : ℕ;  hm : m < nE
  --> g0 : ℕ;  hg0 : g0 < NB0
  have eq_ : R4B c g2 g1 m g0 = R4BB c g2 g1 m g0 := by
    rw [R4B, R4BF, fl_div hg0, fl_mod hg0, fl_div hm, fl_mod hm, fl_div hg1, fl_mod hg1, fl_div hg2, fl_mod hg2]
  have h_ := mmQ' (K := Numerics.nM) (fun k hk => (Y4B_ hF c hc k hk g2 hg2 g1 hg1 g0 hg0)) (fun k hk => (qHm_ hF m hm k hk)) (f_R4BP hF) (f_R4BL hF m hm) eq_ (f_R4B hF _ (fl_lt (fl_lt (fl_lt (fl_lt hc hg2) hg1) hm) hg0))
  --> h_ : QN (∑ k ∈ range nM, (aX (ndB c) (Xc k) * aZ (ndB c) (Zc k)).2 g0 g1 g2 * Hm k m) (R4B c g2 g1 m g0) (16 * Y4BS * qHmS / ↑R4BY) (mradN Y4BS Y4BE qHmS qHmE (↑nM) (↑nM * 72057594037927936) ↑R4BL)
  refine QN.cast h_ ?_
  --> ⊢ (aR (ndB c) m).2 g0 g1 g2 = ∑ k ∈ range nM, (aX (ndB c) (Xc k) * aZ (ndB c) (Zc k)).2 g0 g1 g2 * Hm k m
  rw [aR, AA_snd]; /-> ⊢ ∑ i ∈ range nM, Hm i m * (aX (ndB c) (Xc i) * aZ (ndB c) (Zc i)).2 g0 g1 g2 = … -/ exact sum_cg fun _ _ => mul_comm _ _
theorem qw0B_ (hF : Facts) : ∀ p : ℕ, p < Numerics.nPB → ∀ g : ℕ, g < Numerics.NB0 → QN (w0B p g) (qw0B p g) qw0BS qw0BE := …  -- left out, as it's much like another proof
theorem qw1B_ (hF : Facts) : ∀ p : ℕ, p < Numerics.nOB → ∀ g : ℕ, g < Numerics.NB1 → QN (w1B p g) (qw1B p g) qw1BS qw1BE := …  -- left out, as it's much like another proof
theorem qw2B_ (hF : Facts) : ∀ p : ℕ, p < Numerics.nTB → ∀ g : ℕ, g < Numerics.NB2 → QN (w2B p g) (qw2B p g) qw2BS qw2BE := …  -- left out, as it's much like another proof
theorem baseB (hF : Facts) {t} (ht : t < nTB) : Base (tp (taB t)) NBd (ndB (tcB t)) (wtB t) 1 (3 * epB t * mxB t ^ 2) := base1 hF fun d hd u hu v hv => by
  --> ⊢ Ok (tp (taB t)) NBd (ndB (tcB t)) (wtB t) (epB t) (mxB t) d (tX d u + tZ d v)
  rw [Ok, sum_cg (g := fun g => vZB (tcB t) d g v * wvB t d u g) fun g hg => by rw [wvB, if_pos ⟨hg, hu⟩, v3_add, tX, tZ, v3_t3, v3_t3, vXB, vZB]; /-> g : ℕ;  hg : g < NBd d  ⊢ Real.exp (-faX d u * (ndB (tcB t) d g - fcX d u) ^ 2) * Real.exp (-faZ d v * (ndB (tcB t) d g - fcZ d v) ^ 2) * wtB t d g = Real.exp (-faZ d v * (ndB (tcB t) d g - fcZ d v) ^ 2) * (Real.exp (-faX d u * (ndB (tcB t) d g - fcX d u) ^ 2) * wtB t d g) -/ ring]
  --> ⊢ okv (tp (taB t) d + (tX d u + tZ d v).1) (tp (taB t) (d + 3) + (tX d u + tZ d v).2.1) (cax (tp (taB t)) d + (tX d u + tZ d v).2.2) (∑ i ∈ range (NBd d), vZB (tcB t) d i v * wvB t d u i) (epB t) (mxB t) < 0
  exact f_okB hF t ht d hd u hu v hv
theorem P5B_ (hF : Facts) : ∀ m : ℕ, m < Numerics.nM → ∀ g2 : ℕ, g2 < Numerics.NB2 → ∀ p : ℕ, p < Numerics.nPB → ∀ g1 : ℕ, g1 < Numerics.NB1 → QN (∑ g0 ∈ range NB0, (aP (ndB (pcB p)) m).2 g0 g1 g2 * w0B p g0) (P5B m g2 p g1) P5BS P5BE := by
  intro m hm g2 hg2 p hp g1 hg1
  --> m : ℕ;  hm : m < nM;  g2 : ℕ;  hg2 : g2 < NB2;  p : ℕ;  hp : p < nPB;  g1 : ℕ;  hg1 : g1 < NB1
  have eq_ : P5B m g2 p g1 = P5BB m g2 p g1 := by
    rw [P5B, P5BF, fl_div hg1, fl_mod hg1, fl_div hp, fl_mod hp, fl_div hg2, fl_mod hg2]
  have h_ := mmQ' (K := Numerics.NB0) (fun k hk => (P4B_ hF (Numerics.pcB p) (f_pcB hF p hp) m hm g2 hg2 g1 hg1 k hk)) (fun k hk => (qw0B_ hF p hp k hk)) (f_P5BP hF) (f_P5BL hF p hp) eq_ (f_P5B hF _ (fl_lt (fl_lt (fl_lt hm hg2) hp) hg1))
  --> h_ : QN (∑ k ∈ range NB0, (aP (ndB (pcB p)) m).2 k g1 g2 * w0B p k) (P5B m g2 p g1) (16 * P4BS * qw0BS / ↑P5BY) (mradN P4BS P4BE qw0BS qw0BE (↑NB0) (↑NB0 * 72057594037927936) ↑P5BL)
  refine QN.cast h_ ?_
  --> ⊢ ∑ g0 ∈ range NB0, … = ∑ k ∈ range NB0, (aP (ndB (pcB p)) m).2 k g1 g2 * w0B p k
  rfl
theorem P6B_ (hF : Facts) : ∀ m : ℕ, m < Numerics.nM → ∀ o : ℕ, o < Numerics.nOB → ∀ g2 : ℕ, g2 < Numerics.NB2 → QN (∑ g1 ∈ range NB1, (∑ g0 ∈ range NB0, (aP (ndB (pcB (opB o))) m).2 g0 g1 g2 * w0B (opB o) g0) * w1B o g1) (P6B m o g2) P6BS P6BE := by
  intro m hm o ho g2 hg2
  --> m : ℕ;  hm : m < nM;  o : ℕ;  ho : o < nOB;  g2 : ℕ;  hg2 : g2 < NB2
  have eq_ : P6B m o g2 = P6BB m o g2 := by
    rw [P6B, P6BF, fl_div hg2, fl_mod hg2, fl_div ho, fl_mod ho]
  have h_ := mmQ' (K := Numerics.NB1) (fun k hk => (P5B_ hF m hm g2 hg2 (Numerics.opB o) (f_opB hF o ho) k hk)) (fun k hk => (qw1B_ hF o ho k hk)) (f_P6BP hF) (f_P6BL hF o ho) eq_ (f_P6B hF _ (fl_lt (fl_lt hm ho) hg2))
  --> h_ : QN (∑ k ∈ range NB1, (∑ g0 ∈ range NB0, (aP (ndB (pcB (opB o))) m).2 g0 k g2 * w0B (opB o) g0) * w1B o k) (P6B m o g2) (16 * P5BS * qw1BS / ↑P6BY) (mradN P5BS P5BE qw1BS qw1BE (↑NB1) (↑NB1 * 72057594037927936) ↑P6BL)
  refine QN.cast h_ ?_
  --> ⊢ ∑ g1 ∈ range NB1, … = ∑ k ∈ range NB1, (∑ g0 ∈ range NB0, (aP (ndB (pcB (opB o))) m).2 g0 k g2 * w0B (opB o) g0) * w1B o k
  rfl
theorem P7B_ (hF : Facts) : ∀ m : ℕ, m < Numerics.nM → ∀ t : ℕ, t < Numerics.nTB → QN (cub NBd (wtB t) (aP (ndB (tcB t)) m).2) (P7B m t) P7BS P7BE := by
  intro m hm t ht
  --> m : ℕ;  hm : m < nM;  t : ℕ;  ht : t < nTB
  have eq_ : P7B m t = P7BB m t := by
    rw [P7B, P7BF, fl_div ht, fl_mod ht]
  have h_ := mmQ' (K := Numerics.NB2) (fun k hk => (P6B_ hF m hm (Numerics.toB t) (f_toB hF t ht) k hk)) (fun k hk => (qw2B_ hF t ht k hk)) (f_P7BP hF) (f_P7BL hF t ht) eq_ (f_P7B hF _ (fl_lt hm ht))
  --> h_ : QN (∑ k ∈ range NB2, (∑ g1 ∈ range NB1, (∑ g0 ∈ range NB0, (aP (ndB (pcB (opB (toB t)))) m).2 g0 g1 k * w0B (opB (toB t)) g0) * w1B (toB t) g1) * w2B t k) (P7B m t) (16 * P6BS * qw2BS / ↑P7BY) (mradN P6BS P6BE qw2BS qw2BE (↑NB2) (↑NB2 * 72057594037927936) ↑P7BL)
  refine QN.cast h_ ?_
  --> ⊢ cub NBd (wtB t) (aP (ndB (tcB t)) m).2 = ∑ k ∈ range NB2, (∑ g1 ∈ range NB1, (∑ g0 ∈ range NB0, (aP (ndB (pcB (opB (toB t)))) m).2 g0 g1 k * w0B (opB (toB t)) g0) * w1B (toB t) g1) * w2B t k
  rfl
theorem R5B_ (hF : Facts) : ∀ m : ℕ, m < Numerics.nE → ∀ g2 : ℕ, g2 < Numerics.NB2 → ∀ p : ℕ, p < Numerics.nPB → ∀ g1 : ℕ, g1 < Numerics.NB1 → QN (∑ g0 ∈ range NB0, (aR (ndB (pcB p)) m).2 g0 g1 g2 * w0B p g0) (R5B m g2 p g1) R5BS R5BE := by
  intro m hm g2 hg2 p hp g1 hg1
  --> m : ℕ;  hm : m < nE;  g2 : ℕ;  hg2 : g2 < NB2;  p : ℕ;  hp : p < nPB;  g1 : ℕ;  hg1 : g1 < NB1
  have eq_ : R5B m g2 p g1 = R5BB m g2 p g1 := by
    rw [R5B, R5BF, fl_div hg1, fl_mod hg1, fl_div hp, fl_mod hp, fl_div hg2, fl_mod hg2]
  have h_ := mmQ' (K := Numerics.NB0) (fun k hk => (R4B_ hF (Numerics.pcB p) (f_pcB hF p hp) g2 hg2 g1 hg1 m hm k hk)) (fun k hk => (qw0B_ hF p hp k hk)) (f_R5BP hF) (f_R5BL hF p hp) eq_ (f_R5B hF _ (fl_lt (fl_lt (fl_lt hm hg2) hp) hg1))
  --> h_ : QN (∑ k ∈ range NB0, (aR (ndB (pcB p)) m).2 k g1 g2 * w0B p k) (R5B m g2 p g1) (16 * R4BS * qw0BS / ↑R5BY) (mradN R4BS R4BE qw0BS qw0BE (↑NB0) (↑NB0 * 72057594037927936) ↑R5BL)
  refine QN.cast h_ ?_
  --> ⊢ ∑ g0 ∈ range NB0, … = ∑ k ∈ range NB0, (aR (ndB (pcB p)) m).2 k g1 g2 * w0B p k
  rfl
theorem R6B_ (hF : Facts) : ∀ m : ℕ, m < Numerics.nE → ∀ o : ℕ, o < Numerics.nOB → ∀ g2 : ℕ, g2 < Numerics.NB2 → QN (∑ g1 ∈ range NB1, (∑ g0 ∈ range NB0, (aR (ndB (pcB (opB o))) m).2 g0 g1 g2 * w0B (opB o) g0) * w1B o g1) (R6B m o g2) R6BS R6BE := by
  intro m hm o ho g2 hg2
  --> m : ℕ;  hm : m < nE;  o : ℕ;  ho : o < nOB;  g2 : ℕ;  hg2 : g2 < NB2
  have eq_ : R6B m o g2 = R6BB m o g2 := by
    rw [R6B, R6BF, fl_div hg2, fl_mod hg2, fl_div ho, fl_mod ho]
  have h_ := mmQ' (K := Numerics.NB1) (fun k hk => (R5B_ hF m hm g2 hg2 (Numerics.opB o) (f_opB hF o ho) k hk)) (fun k hk => (qw1B_ hF o ho k hk)) (f_R6BP hF) (f_R6BL hF o ho) eq_ (f_R6B hF _ (fl_lt (fl_lt hm ho) hg2))
  --> h_ : QN (∑ k ∈ range NB1, (∑ g0 ∈ range NB0, (aR (ndB (pcB (opB o))) m).2 g0 k g2 * w0B (opB o) g0) * w1B o k) (R6B m o g2) (16 * R5BS * qw1BS / ↑R6BY) (mradN R5BS R5BE qw1BS qw1BE (↑NB1) (↑NB1 * 72057594037927936) ↑R6BL)
  refine QN.cast h_ ?_
  --> ⊢ ∑ g1 ∈ range NB1, … = ∑ k ∈ range NB1, (∑ g0 ∈ range NB0, (aR (ndB (pcB (opB o))) m).2 g0 k g2 * w0B (opB o) g0) * w1B o k
  rfl
theorem R7B_ (hF : Facts) : ∀ m : ℕ, m < Numerics.nE → ∀ t : ℕ, t < Numerics.nTB → QN (cub NBd (wtB t) (aR (ndB (tcB t)) m).2) (R7B m t) R7BS R7BE := by
  intro m hm t ht
  --> m : ℕ;  hm : m < nE;  t : ℕ;  ht : t < nTB
  have eq_ : R7B m t = R7BB m t := by
    rw [R7B, R7BF, fl_div ht, fl_mod ht]
  have h_ := mmQ' (K := Numerics.NB2) (fun k hk => (R6B_ hF m hm (Numerics.toB t) (f_toB hF t ht) k hk)) (fun k hk => (qw2B_ hF t ht k hk)) (f_R7BP hF) (f_R7BL hF t ht) eq_ (f_R7B hF _ (fl_lt hm ht))
  --> h_ : QN (∑ k ∈ range NB2, (∑ g1 ∈ range NB1, (∑ g0 ∈ range NB0, (aR (ndB (pcB (opB (toB t)))) m).2 g0 g1 k * w0B (opB (toB t)) g0) * w1B (toB t) g1) * w2B t k) (R7B m t) (16 * R6BS * qw2BS / ↑R7BY) (mradN R6BS R6BE qw2BS qw2BE (↑NB2) (↑NB2 * 72057594037927936) ↑R7BL)
  refine QN.cast h_ ?_
  --> ⊢ cub NBd (wtB t) (aR (ndB (tcB t)) m).2 = ∑ k ∈ range NB2, (∑ g1 ∈ range NB1, (∑ g0 ∈ range NB0, (aR (ndB (pcB (opB (toB t)))) m).2 g0 g1 k * w0B (opB (toB t)) g0) * w1B (toB t) g1) * w2B t k
  rfl

end Sol
end
noncomputable section
namespace Sol
open MeasureTheory Finset Numerics
open scoped RealInnerProductSpace
set_option autoImplicit false

theorem qvXC_ (hF : Facts) : ∀ c : ℕ, c < Numerics.nKC → ∀ d : ℕ, d < (3 : ℕ) → ∀ g : ℕ, g < Numerics.NCm → ∀ u : ℕ, u < Numerics.n1M → QN (v3 (tX d u) (ndC c d g)) (qvXC c d g u) qvXCS qvXCE := by
  intro c hc d hd g hg u hu
  --> c : ℕ;  hc : c < nKC;  d : ℕ;  hd : d < 3;  g : ℕ;  hg : g < NCm;  u : ℕ;  hu : u < n1M
  refine QN.of ?_ (f_qvXC hF).1 ((f_qvXC hF).2 c hc d hd g hg u hu)
  --> ⊢ Near (v3 (tX d u) (ndC c d g)) (qvXCM c d g u) 0
  rw [qvXCM]
  --> ⊢ Near (v3 (tX d u) (ndC c d g)) (vXC c d g u) 0
  refine Near.cast (Near.rfl' _) ?_
  --> ⊢ v3 (tX d u) (ndC c d g) = vXC c d g u
  exact v3_t3 ..
theorem qvZC_ (hF : Facts) : ∀ c : ℕ, c < Numerics.nKC → ∀ d : ℕ, d < (3 : ℕ) → ∀ g : ℕ, g < Numerics.NCm → ∀ u : ℕ, u < Numerics.n1M → QN (v3 (tZ d u) (ndC c d g)) (qvZC c d g u) qvZCS qvZCE := by
  intro c hc d hd g hg u hu
  --> c : ℕ;  hc : c < nKC;  d : ℕ;  hd : d < 3;  g : ℕ;  hg : g < NCm;  u : ℕ;  hu : u < n1M
  refine QN.of ?_ (f_qvZC hF).1 ((f_qvZC hF).2 c hc d hd g hg u hu)
  --> ⊢ Near (v3 (tZ d u) (ndC c d g)) (qvZCM c d g u) 0
  rw [qvZCM]
  --> ⊢ Near (v3 (tZ d u) (ndC c d g)) (vZC c d g u) 0
  refine Near.cast (Near.rfl' _) ?_
  --> ⊢ v3 (tZ d u) (ndC c d g) = vZC c d g u
  exact v3_t3 ..
theorem X1C_ (hF : Facts) : ∀ c : ℕ, c < Numerics.nKC → ∀ m : ℕ, m < Numerics.nM → ∀ g2 : ℕ, g2 < Numerics.NC2 → ∀ o : ℕ, o < Numerics.ncoX → QN (∑ k ∈ range (cXCnt o), Xc m (cXLst o k) * v3 (tX 2 (u2X (cXLst o k))) (ndC c 2 g2)) (X1C c m g2 o) X1CS X1CE := by
  intro c hc m hm g2 hg2 o ho
  --> c : ℕ;  hc : c < nKC;  m : ℕ;  hm : m < nM;  g2 : ℕ;  hg2 : g2 < NC2;  o : ℕ;  ho : o < ncoX
  have eq_ : X1C c m g2 o = X1CB c m g2 o := by
    rw [X1C, X1CF, fl_div ho, fl_mod ho, fl_div hg2, fl_mod hg2, fl_div hm, fl_mod hm]
  have h_ := mmQ' (K := (Numerics.cXCnt o)) (fun k hk => (qXc_ hF m hm (Numerics.cXLst o k) (((cX_ hF).2 o ho k hk).1))) (fun k hk => (qvXC_ hF c hc (2 : ℕ) (by omega) g2 (hg2.trans_le (f_NC hF).2.2) (Numerics.u2X (Numerics.cXLst o k)) (n1X_le hF ((f_famX hF).1 _ ((cX_ hF).2 o ho k hk).1)))) (f_X1CP hF) (f_X1CL hF c hc g2 hg2 o ho) eq_ (f_X1C hF _ (fl_lt (fl_lt (fl_lt hc hm) hg2) ho))
  --> h_ : QN (∑ k ∈ range (cXCnt o), Xc m (cXLst o k) * v3 (tX 2 (u2X (cXLst o k))) (ndC c 2 g2)) (X1C c m g2 o) (16 * qXcS * qvXCS / ↑X1CY) (mradN qXcS qXcE qvXCS qvXCE (↑16) (↑16 * 72057594037927936) ↑X1CL)
  refine QN.cast h_ ?_
  --> ⊢ ∑ k ∈ range (cXCnt o), … = ∑ k ∈ range (cXCnt o), Xc m (cXLst o k) * v3 (tX 2 (u2X (cXLst o k))) (ndC c 2 g2)
  rfl
theorem X2C_ (hF : Facts) : ∀ c : ℕ, c < Numerics.nKC → ∀ m : ℕ, m < Numerics.nM → ∀ g2 : ℕ, g2 < Numerics.NC2 → ∀ g1 : ℕ, g1 < Numerics.NC1 → ∀ u : ℕ, u < (Numerics.n1X (0 : ℕ)) → QN (∑ k ∈ range (pXCnt u), (∑ l ∈ range (cXCnt (pXLst u k)), Xc m (cXLst (pXLst u k) l) * v3 (tX 2 (u2X (cXLst (pXLst u k) l))) (ndC c 2 g2)) * v3 (tX 1 (u1X (pXLst u k))) (ndC c 1 g1)) (X2C c m g2 g1 u) X2CS X2CE := by
  intro c hc m hm g2 hg2 g1 hg1 u hu
  --> c : ℕ;  hc : c < nKC;  m : ℕ;  hm : m < nM;  g2 : ℕ;  hg2 : g2 < NC2;  g1 : ℕ;  hg1 : g1 < NC1;  u : ℕ
  --> hu : u < n1X 0
  have eq_ : X2C c m g2 g1 u = X2CB c m g2 g1 u := by
    rw [X2C, X2CF, fl_div hu, fl_mod hu, fl_div hg1, fl_mod hg1, fl_div hg2, fl_mod hg2, fl_div hm, fl_mod hm]
  have h_ := mmQ' (K := (Numerics.pXCnt u)) (fun k hk => (X1C_ hF c hc m hm g2 hg2 (Numerics.pXLst u k) (((pX_ hF).2 u hu k hk).1))) (fun k hk => (qvXC_ hF c hc (1 : ℕ) (by omega) g1 (hg1.trans_le (f_NC hF).2.1) (Numerics.u1X (Numerics.pXLst u k)) (n1X_le hF ((f_famX hF).2.1 _ ((pX_ hF).2 u hu k hk).1)))) (f_X2CP hF) (f_X2CL hF c hc g1 hg1 u hu) eq_ (f_X2C hF _ (fl_lt (fl_lt (fl_lt (fl_lt hc hm) hg2) hg1) hu))
  --> h_ : QN (∑ k ∈ range (pXCnt u), (∑ k_1 ∈ range (cXCnt (pXLst u k)), Xc m (cXLst (pXLst u k) k_1) * v3 (tX 2 (u2X (cXLst (pXLst u k) k_1))) (ndC c 2 g2)) * v3 (tX 1 (u1X (pXLst u k))) (ndC c 1 g1)) (X2C c m g2 g1 u) (16 * X1CS * qvXCS / ↑X2CY) (mradN X1CS X1CE qvXCS qvXCE (↑32) (↑32 * 72057594037927936) ↑X2CL)
  refine QN.cast h_ ?_
  --> ⊢ ∑ k ∈ range (pXCnt u), … = ∑ k ∈ range (pXCnt u), (∑ k_1 ∈ range (cXCnt (pXLst u k)), Xc m (cXLst (pXLst u k) k_1) * v3 (tX 2 (u2X (cXLst (pXLst u k) k_1))) (ndC c 2 g2)) * v3 (tX 1 (u1X (pXLst u k))) (ndC c 1 g1)
  rfl
theorem X3C_ (hF : Facts) : ∀ c : ℕ, c < Numerics.nKC → ∀ m : ℕ, m < Numerics.nM → ∀ g2 : ℕ, g2 < Numerics.NC2 → ∀ g1 : ℕ, g1 < Numerics.NC1 → ∀ g0 : ℕ, g0 < Numerics.NC0 → QN ((aX (ndC c) (Xc m)).2 g0 g1 g2) (X3C c m g2 g1 g0) X3CS X3CE := by
  intro c hc m hm g2 hg2 g1 hg1 g0 hg0
  --> c : ℕ;  hc : c < nKC;  m : ℕ;  hm : m < nM;  g2 : ℕ;  hg2 : g2 < NC2;  g1 : ℕ;  hg1 : g1 < NC1
  --> g0 : ℕ;  hg0 : g0 < NC0
  have eq_ : X3C c m g2 g1 g0 = X3CB c m g2 g1 g0 := by
    rw [X3C, X3CF, fl_div hg0, fl_mod hg0, fl_div hg1, fl_mod hg1, fl_div hg2, fl_mod hg2, fl_div hm, fl_mod hm]
  have h_ := mmQ' (K := (Numerics.n1X (0 : ℕ))) (fun k hk => (X2C_ hF c hc m hm g2 hg2 g1 hg1 k hk)) (fun k hk => (qvXC_ hF c hc (0 : ℕ) (by omega) g0 (hg0.trans_le (f_NC hF).1) k (n1X_le hF hk))) (f_X3CP hF) (f_X3CL hF c hc g0 hg0) eq_ (f_X3C hF _ (fl_lt (fl_lt (fl_lt (fl_lt hc hm) hg2) hg1) hg0))
  --> h_ : QN (∑ k ∈ range (n1X 0), (∑ k_1 ∈ range (pXCnt k), (∑ l ∈ range (cXCnt (pXLst k k_1)), Xc m (cXLst (pXLst k k_1) l) * v3 (tX 2 (u2X (cXLst (pXLst k k_1) l))) (ndC c 2 g2)) * v3 (tX 1 (u1X (pXLst k k_1))) (ndC c 1 g1)) * v3 (tX 0 k) (ndC c 0 g0)) (X3C c m g2 g1 g0) (16 * X2CS * qvXCS / ↑X3CY) (mradN X2CS X2CE qvXCS qvXCE (↑(n1X 0)) (↑(n1X 0) * 72057594037927936) ↑X3CL)
  refine QN.cast h_ ?_
  --> ⊢ (aX (ndC c) (Xc m)).2 g0 g1 g2 = ∑ k ∈ range (n1X 0), (∑ k_1 ∈ range (pXCnt k), (∑ l ∈ range (cXCnt (pXLst k k_1)), Xc m (cXLst (pXLst k k_1) l) * v3 (tX 2 (u2X (cXLst (pXLst k k_1) l))) (ndC c 2 g2)) * v3 (tX 1 (u1X (pXLst k k_1))) (ndC c 1 g1)) * v3 (tX 0 k) (ndC c 0 g0)
  rw [aX, AA_snd, eq_comm]; simp only [sum_mul]
  --> ⊢ ∑ x ∈ range (n1X 0), ∑ x_1 ∈ range (pXCnt x), ∑ i ∈ range (cXCnt (pXLst x x_1)), Xc m (cXLst (pXLst x x_1) i) * v3 (tX 2 (u2X (cXLst (pXLst x x_1) i))) (ndC c 2 g2) * v3 (tX 1 (u1X (pXLst x x_1))) (ndC c 1 g1) * v3 (tX 0 x) (ndC c 0 g0) = ∑ i ∈ range nX, Xc m i * (atom (ndC c) fun d => tX d (idX i d)).2 g0 g1 g2
  refine ((pX_ hF).sum (g := fun o => ∑ l ∈ range (cXCnt o), Xc m (cXLst o l) * v3 (tX 2 (u2X (cXLst o l))) (ndC c 2 g2) * v3 (tX 1 (u1X o)) (ndC c 1 g1) * v3 (tX 0 (pXKey o)) (ndC c 0 g0)) fun o _ e => by rw [e]).trans ((cX_ hF).sum fun p _ e => ?_)
  --> p : ℕ;  x✝ : p < nX;  e : cXLst (cXKey p) (cXPos p) = p
  --> ⊢ Xc m (cXLst (cXKey p) (cXPos p)) * v3 (tX 2 (u2X (cXLst (cXKey p) (cXPos p)))) (ndC c 2 g2) * v3 (tX 1 (u1X (cXKey p))) (ndC c 1 g1) * v3 (tX 0 (pXKey (cXKey p))) (ndC c 0 g0) = Xc m p * (atom (ndC c) fun d => tX d (idX p d)).2 g0 g1 g2
  rw [e]; simp only [atom, idX, reduceIte, Nat.reduceEqDiff]; /-> ⊢ Xc m p * v3 (tX 2 (u2X p)) (ndC c 2 g2) * … * … = Xc m p * (v3 (tX 0 (pXKey (cXKey p))) (ndC c 0 g0) * v3 (tX 1 (u1X (cXKey p))) (ndC c 1 g1) * v3 (tX 2 (u2X p)) (ndC c 2 g2)) -/ ring
theorem Z1C_ (hF : Facts) : ∀ c : ℕ, c < Numerics.nKC → ∀ m : ℕ, m < Numerics.nM → ∀ g2 : ℕ, g2 < Numerics.NC2 → ∀ o : ℕ, o < Numerics.ncoZ → QN (∑ k ∈ range (cZCnt o), Zc m (cZLst o k) * v3 (tZ 2 (u2Z (cZLst o k))) (ndC c 2 g2)) (Z1C c m g2 o) Z1CS Z1CE := by
  intro c hc m hm g2 hg2 o ho
  --> c : ℕ;  hc : c < nKC;  m : ℕ;  hm : m < nM;  g2 : ℕ;  hg2 : g2 < NC2;  o : ℕ;  ho : o < ncoZ
  have eq_ : Z1C c m g2 o = Z1CB c m g2 o := by
    rw [Z1C, Z1CF, fl_div ho, fl_mod ho, fl_div hg2, fl_mod hg2, fl_div hm, fl_mod hm]
  have h_ := mmQ' (K := (Numerics.cZCnt o)) (fun k hk => (qZc_ hF m hm (Numerics.cZLst o k) (((cZ_ hF).2 o ho k hk).1))) (fun k hk => (qvZC_ hF c hc (2 : ℕ) (by omega) g2 (hg2.trans_le (f_NC hF).2.2) (Numerics.u2Z (Numerics.cZLst o k)) (n1Z_le hF ((f_famZ hF).1 _ ((cZ_ hF).2 o ho k hk).1)))) (f_Z1CP hF) (f_Z1CL hF c hc g2 hg2 o ho) eq_ (f_Z1C hF _ (fl_lt (fl_lt (fl_lt hc hm) hg2) ho))
  --> h_ : QN (∑ k ∈ range (cZCnt o), Zc m (cZLst o k) * v3 (tZ 2 (u2Z (cZLst o k))) (ndC c 2 g2)) (Z1C c m g2 o) (16 * qZcS * qvZCS / ↑Z1CY) (mradN qZcS qZcE qvZCS qvZCE (↑16) (↑16 * 72057594037927936) ↑Z1CL)
  refine QN.cast h_ ?_
  --> ⊢ ∑ k ∈ range (cZCnt o), … = ∑ k ∈ range (cZCnt o), Zc m (cZLst o k) * v3 (tZ 2 (u2Z (cZLst o k))) (ndC c 2 g2)
  rfl
theorem Z2C_ (hF : Facts) : ∀ c : ℕ, c < Numerics.nKC → ∀ m : ℕ, m < Numerics.nM → ∀ g2 : ℕ, g2 < Numerics.NC2 → ∀ g1 : ℕ, g1 < Numerics.NC1 → ∀ u : ℕ, u < (Numerics.n1Z (0 : ℕ)) → QN (∑ k ∈ range (pZCnt u), (∑ l ∈ range (cZCnt (pZLst u k)), Zc m (cZLst (pZLst u k) l) * v3 (tZ 2 (u2Z (cZLst (pZLst u k) l))) (ndC c 2 g2)) * v3 (tZ 1 (u1Z (pZLst u k))) (ndC c 1 g1)) (Z2C c m g2 g1 u) Z2CS Z2CE := by
  intro c hc m hm g2 hg2 g1 hg1 u hu
  --> c : ℕ;  hc : c < nKC;  m : ℕ;  hm : m < nM;  g2 : ℕ;  hg2 : g2 < NC2;  g1 : ℕ;  hg1 : g1 < NC1;  u : ℕ
  --> hu : u < n1Z 0
  have eq_ : Z2C c m g2 g1 u = Z2CB c m g2 g1 u := by
    rw [Z2C, Z2CF, fl_div hu, fl_mod hu, fl_div hg1, fl_mod hg1, fl_div hg2, fl_mod hg2, fl_div hm, fl_mod hm]
  have h_ := mmQ' (K := (Numerics.pZCnt u)) (fun k hk => (Z1C_ hF c hc m hm g2 hg2 (Numerics.pZLst u k) (((pZ_ hF).2 u hu k hk).1))) (fun k hk => (qvZC_ hF c hc (1 : ℕ) (by omega) g1 (hg1.trans_le (f_NC hF).2.1) (Numerics.u1Z (Numerics.pZLst u k)) (n1Z_le hF ((f_famZ hF).2.1 _ ((pZ_ hF).2 u hu k hk).1)))) (f_Z2CP hF) (f_Z2CL hF c hc g1 hg1 u hu) eq_ (f_Z2C hF _ (fl_lt (fl_lt (fl_lt (fl_lt hc hm) hg2) hg1) hu))
  --> h_ : QN (∑ k ∈ range (pZCnt u), (∑ k_1 ∈ range (cZCnt (pZLst u k)), Zc m (cZLst (pZLst u k) k_1) * v3 (tZ 2 (u2Z (cZLst (pZLst u k) k_1))) (ndC c 2 g2)) * v3 (tZ 1 (u1Z (pZLst u k))) (ndC c 1 g1)) (Z2C c m g2 g1 u) (16 * Z1CS * qvZCS / ↑Z2CY) (mradN Z1CS Z1CE qvZCS qvZCE (↑32) (↑32 * 72057594037927936) ↑Z2CL)
  refine QN.cast h_ ?_
  --> ⊢ ∑ k ∈ range (pZCnt u), … = ∑ k ∈ range (pZCnt u), (∑ k_1 ∈ range (cZCnt (pZLst u k)), Zc m (cZLst (pZLst u k) k_1) * v3 (tZ 2 (u2Z (cZLst (pZLst u k) k_1))) (ndC c 2 g2)) * v3 (tZ 1 (u1Z (pZLst u k))) (ndC c 1 g1)
  rfl
theorem Z3C_ (hF : Facts) : ∀ c : ℕ, c < Numerics.nKC → ∀ m : ℕ, m < Numerics.nM → ∀ g2 : ℕ, g2 < Numerics.NC2 → ∀ g1 : ℕ, g1 < Numerics.NC1 → ∀ g0 : ℕ, g0 < Numerics.NC0 → 0 < Z3C c m g2 g1 g0 ∧ Z3C c m g2 g1 g0 < 2305843009213693952 → QN ((aZ (ndC c) (Zc m)).2 g0 g1 g2) (Z3C c m g2 g1 g0) Z3CS Z3CE := by
  intro c hc m hm g2 hg2 g1 hg1 g0 hg0 rg_
  --> c : ℕ;  hc : c < nKC;  m : ℕ;  hm : m < nM;  g2 : ℕ;  hg2 : g2 < NC2;  g1 : ℕ;  hg1 : g1 < NC1
  --> g0 : ℕ;  hg0 : g0 < NC0;  rg_ : 0 < Z3C c m g2 g1 g0 ∧ Z3C c m g2 g1 g0 < 2305843009213693952
  have h_ := mmQ' (K := (Numerics.n1Z (0 : ℕ))) (o := Z3C c m g2 g1 g0) (fun k hk => (Z2C_ hF c hc m hm g2 hg2 g1 hg1 k hk)) (fun k hk => (qvZC_ hF c hc (0 : ℕ) (by omega) g0 (hg0.trans_le (f_NC hF).1) k (n1Z_le hF hk))) (f_Z3CP hF) (f_Z3CL hF c hc g0 hg0) (by rw [Z3C, Z3CW]) rg_
  --> h_ : QN (∑ k ∈ range (n1Z 0), (∑ k_1 ∈ range (pZCnt k), (∑ l ∈ range (cZCnt (pZLst k k_1)), Zc m (cZLst (pZLst k k_1) l) * v3 (tZ 2 (u2Z (cZLst (pZLst k k_1) l))) (ndC c 2 g2)) * v3 (tZ 1 (u1Z (pZLst k k_1))) (ndC c 1 g1)) * v3 (tZ 0 k) (ndC c 0 g0)) (Z3C c m g2 g1 g0) (16 * Z2CS * qvZCS / ↑Z3CY) (mradN Z2CS Z2CE qvZCS qvZCE (↑(n1Z 0)) (↑(n1Z 0) * 72057594037927936) ↑Z3CL)
  refine QN.cast h_ ?_
  --> ⊢ (aZ (ndC c) (Zc m)).2 g0 g1 g2 = ∑ k ∈ range (n1Z 0), (∑ k_1 ∈ range (pZCnt k), (∑ l ∈ range (cZCnt (pZLst k k_1)), Zc m (cZLst (pZLst k k_1) l) * v3 (tZ 2 (u2Z (cZLst (pZLst k k_1) l))) (ndC c 2 g2)) * v3 (tZ 1 (u1Z (pZLst k k_1))) (ndC c 1 g1)) * v3 (tZ 0 k) (ndC c 0 g0)
  rw [aZ, AA_snd, eq_comm]; simp only [sum_mul]
  --> ⊢ ∑ x ∈ range (n1Z 0), ∑ x_1 ∈ range (pZCnt x), ∑ i ∈ range (cZCnt (pZLst x x_1)), Zc m (cZLst (pZLst x x_1) i) * v3 (tZ 2 (u2Z (cZLst (pZLst x x_1) i))) (ndC c 2 g2) * v3 (tZ 1 (u1Z (pZLst x x_1))) (ndC c 1 g1) * v3 (tZ 0 x) (ndC c 0 g0) = ∑ i ∈ range nZ, Zc m i * (atom (ndC c) fun d => tZ d (idZ i d)).2 g0 g1 g2
  refine ((pZ_ hF).sum (g := fun o => ∑ l ∈ range (cZCnt o), Zc m (cZLst o l) * v3 (tZ 2 (u2Z (cZLst o l))) (ndC c 2 g2) * v3 (tZ 1 (u1Z o)) (ndC c 1 g1) * v3 (tZ 0 (pZKey o)) (ndC c 0 g0)) fun o _ e => by rw [e]).trans ((cZ_ hF).sum fun p _ e => ?_)
  --> p : ℕ;  x✝ : p < nZ;  e : cZLst (cZKey p) (cZPos p) = p
  --> ⊢ Zc m (cZLst (cZKey p) (cZPos p)) * v3 (tZ 2 (u2Z (cZLst (cZKey p) (cZPos p)))) (ndC c 2 g2) * v3 (tZ 1 (u1Z (cZKey p))) (ndC c 1 g1) * v3 (tZ 0 (pZKey (cZKey p))) (ndC c 0 g0) = Zc m p * (atom (ndC c) fun d => tZ d (idZ p d)).2 g0 g1 g2
  rw [e]; simp only [atom, idZ, reduceIte, Nat.reduceEqDiff]; /-> ⊢ Zc m p * v3 (tZ 2 (u2Z p)) (ndC c 2 g2) * … * … = Zc m p * (v3 (tZ 0 (pZKey (cZKey p))) (ndC c 0 g0) * v3 (tZ 1 (u1Z (cZKey p))) (ndC c 1 g1) * v3 (tZ 2 (u2Z p)) (ndC c 2 g2)) -/ ring
theorem H1C_ (hF : Facts) : ∀ c : ℕ, c < Numerics.nKC → ∀ m : ℕ, m < Numerics.nM → ∀ g2 : ℕ, g2 < Numerics.NC2 → ∀ o : ℕ, o < Numerics.ncoZ → QN (∑ k ∈ range (cZCnt o), Hc m (cZLst o k) * v3 (tZ 2 (u2Z (cZLst o k))) (ndC c 2 g2)) (H1C c m g2 o) H1CS H1CE := …  -- left out, as it's much like another proof
theorem H2C_ (hF : Facts) : ∀ c : ℕ, c < Numerics.nKC → ∀ m : ℕ, m < Numerics.nM → ∀ g2 : ℕ, g2 < Numerics.NC2 → ∀ g1 : ℕ, g1 < Numerics.NC1 → ∀ u : ℕ, u < (Numerics.n1Z (0 : ℕ)) → QN (∑ k ∈ range (pZCnt u), (∑ l ∈ range (cZCnt (pZLst u k)), Hc m (cZLst (pZLst u k) l) * v3 (tZ 2 (u2Z (cZLst (pZLst u k) l))) (ndC c 2 g2)) * v3 (tZ 1 (u1Z (pZLst u k))) (ndC c 1 g1)) (H2C c m g2 g1 u) H2CS H2CE := …  -- left out, as it's much like another proof
theorem H3C_ (hF : Facts) : ∀ c : ℕ, c < Numerics.nKC → ∀ m : ℕ, m < Numerics.nM → ∀ g2 : ℕ, g2 < Numerics.NC2 → ∀ g1 : ℕ, g1 < Numerics.NC1 → ∀ g0 : ℕ, g0 < Numerics.NC0 → 0 < H3C c m g2 g1 g0 ∧ H3C c m g2 g1 g0 < 2305843009213693952 → QN ((aZ (ndC c) (Hc m)).2 g0 g1 g2) (H3C c m g2 g1 g0) H3CS H3CE := by
  intro c hc m hm g2 hg2 g1 hg1 g0 hg0 rg_
  --> c : ℕ;  hc : c < nKC;  m : ℕ;  hm : m < nM;  g2 : ℕ;  hg2 : g2 < NC2;  g1 : ℕ;  hg1 : g1 < NC1
  --> g0 : ℕ;  hg0 : g0 < NC0;  rg_ : 0 < H3C c m g2 g1 g0 ∧ H3C c m g2 g1 g0 < 2305843009213693952
  have h_ := mmQ' (K := (Numerics.n1Z (0 : ℕ))) (o := H3C c m g2 g1 g0) (fun k hk => (H2C_ hF c hc m hm g2 hg2 g1 hg1 k hk)) (fun k hk => (qvZC_ hF c hc (0 : ℕ) (by omega) g0 (hg0.trans_le (f_NC hF).1) k (n1Z_le hF hk))) (f_H3CP hF) (f_H3CL hF c hc g0 hg0) (by rw [H3C, H3CW]) rg_
  --> h_ : QN (∑ k ∈ range (n1Z 0), (∑ k_1 ∈ range (pZCnt k), (∑ l ∈ range (cZCnt (pZLst k k_1)), Hc m (cZLst (pZLst k k_1) l) * v3 (tZ 2 (u2Z (cZLst (pZLst k k_1) l))) (ndC c 2 g2)) * v3 (tZ 1 (u1Z (pZLst k k_1))) (ndC c 1 g1)) * v3 (tZ 0 k) (ndC c 0 g0)) (H3C c m g2 g1 g0) (16 * H2CS * qvZCS / ↑H3CY) (mradN H2CS H2CE qvZCS qvZCE (↑(n1Z 0)) (↑(n1Z 0) * 72057594037927936) ↑H3CL)
  refine QN.cast h_ ?_
  --> ⊢ (aZ (ndC c) (Hc m)).2 g0 g1 g2 = ∑ k ∈ range (n1Z 0), (∑ k_1 ∈ range (pZCnt k), (∑ l ∈ range (cZCnt (pZLst k k_1)), Hc m (cZLst (pZLst k k_1) l) * v3 (tZ 2 (u2Z (cZLst (pZLst k k_1) l))) (ndC c 2 g2)) * v3 (tZ 1 (u1Z (pZLst k k_1))) (ndC c 1 g1)) * v3 (tZ 0 k) (ndC c 0 g0)
  rw [aZ, AA_snd, eq_comm]; simp only [sum_mul]
  --> ⊢ ∑ x ∈ range (n1Z 0), ∑ x_1 ∈ range (pZCnt x), ∑ i ∈ range (cZCnt (pZLst x x_1)), Hc m (cZLst (pZLst x x_1) i) * v3 (tZ 2 (u2Z (cZLst (pZLst x x_1) i))) (ndC c 2 g2) * v3 (tZ 1 (u1Z (pZLst x x_1))) (ndC c 1 g1) * v3 (tZ 0 x) (ndC c 0 g0) = ∑ i ∈ range nZ, Hc m i * (atom (ndC c) fun d => tZ d (idZ i d)).2 g0 g1 g2
  refine ((pZ_ hF).sum (g := fun o => ∑ l ∈ range (cZCnt o), Hc m (cZLst o l) * v3 (tZ 2 (u2Z (cZLst o l))) (ndC c 2 g2) * v3 (tZ 1 (u1Z o)) (ndC c 1 g1) * v3 (tZ 0 (pZKey o)) (ndC c 0 g0)) fun o _ e => by rw [e]).trans ((cZ_ hF).sum fun p _ e => ?_)
  --> p : ℕ;  x✝ : p < nZ;  e : cZLst (cZKey p) (cZPos p) = p
  --> ⊢ Hc m (cZLst (cZKey p) (cZPos p)) * v3 (tZ 2 (u2Z (cZLst (cZKey p) (cZPos p)))) (ndC c 2 g2) * v3 (tZ 1 (u1Z (cZKey p))) (ndC c 1 g1) * v3 (tZ 0 (pZKey (cZKey p))) (ndC c 0 g0) = Hc m p * (atom (ndC c) fun d => tZ d (idZ p d)).2 g0 g1 g2
  rw [e]; simp only [atom, idZ, reduceIte, Nat.reduceEqDiff]; /-> ⊢ Hc m p * v3 (tZ 2 (u2Z p)) (ndC c 2 g2) * … * … = Hc m p * (v3 (tZ 0 (pZKey (cZKey p))) (ndC c 0 g0) * v3 (tZ 1 (u1Z (cZKey p))) (ndC c 1 g1) * v3 (tZ 2 (u2Z p)) (ndC c 2 g2)) -/ ring
theorem P4C_ (hF : Facts) : ∀ c : ℕ, c < Numerics.nKC → ∀ m : ℕ, m < Numerics.nM → ∀ g2 : ℕ, g2 < Numerics.NC2 → ∀ g1 : ℕ, g1 < Numerics.NC1 → ∀ g0 : ℕ, g0 < Numerics.NC0 → QN ((aP (ndC c) m).2 g0 g1 g2) (P4C c m g2 g1 g0) P4CS P4CE := by
  intro c hc m hm g2 hg2 g1 hg1 g0 hg0
  --> c : ℕ;  hc : c < nKC;  m : ℕ;  hm : m < nM;  g2 : ℕ;  hg2 : g2 < NC2;  g1 : ℕ;  hg1 : g1 < NC1
  --> g0 : ℕ;  hg0 : g0 < NC0
  have eq_ : P4C c m g2 g1 g0 = P4CB c m g2 g1 g0 := by
    rw [P4C, P4CF, fl_div hg0, fl_mod hg0, fl_div hg1, fl_mod hg1, fl_div hg2, fl_mod hg2, fl_div hm, fl_mod hm]
  have h_ := mulQ'' (X3C_ hF c hc m hm g2 hg2 g1 hg1 g0 hg0) ((H3C_ hF c hc m hm g2 hg2 g1 hg1 g0 hg0)) (f_P4CP hF) eq_ (f_P4C hF _ (fl_lt (fl_lt (fl_lt (fl_lt hc hm) hg2) hg1) hg0))
  --> h_ : QN ((aX (ndC c) (Xc m)).2 g0 g1 g2 * (aZ (ndC c) (Hc m)).2 g0 g1 g2) (P4C c m g2 g1 g0) (16 * X3CS * H3CS / ↑P4CY) (mradN X3CS X3CE H3CS H3CE 1 72057594037927936 72057594037927936)
  refine QN.cast h_ ?_
  --> ⊢ (aP (ndC c) m).2 g0 g1 g2 = (aX (ndC c) (Xc m)).2 g0 g1 g2 * (aZ (ndC c) (Hc m)).2 g0 g1 g2
  rfl
theorem Y4C_ (hF : Facts) : ∀ c : ℕ, c < Numerics.nKC → ∀ m : ℕ, m < Numerics.nM → ∀ g2 : ℕ, g2 < Numerics.NC2 → ∀ g1 : ℕ, g1 < Numerics.NC1 → ∀ g0 : ℕ, g0 < Numerics.NC0 → QN ((aX (ndC c) (Xc m) * aZ (ndC c) (Zc m)).2 g0 g1 g2) (Y4C c m g2 g1 g0) Y4CS Y4CE := by
  intro c hc m hm g2 hg2 g1 hg1 g0 hg0
  --> c : ℕ;  hc : c < nKC;  m : ℕ;  hm : m < nM;  g2 : ℕ;  hg2 : g2 < NC2;  g1 : ℕ;  hg1 : g1 < NC1
  --> g0 : ℕ;  hg0 : g0 < NC0
  have eq_ : Y4C c m g2 g1 g0 = Y4CB c m g2 g1 g0 := by
    rw [Y4C, Y4CF, fl_div hg0, fl_mod hg0, fl_div hg1, fl_mod hg1, fl_div hg2, fl_mod hg2, fl_div hm, fl_mod hm]
  have h_ := mulQ'' (X3C_ hF c hc m hm g2 hg2 g1 hg1 g0 hg0) ((Z3C_ hF c hc m hm g2 hg2 g1 hg1 g0 hg0)) (f_Y4CP hF) eq_ (f_Y4C hF _ (fl_lt (fl_lt (fl_lt (fl_lt hc hm) hg2) hg1) hg0))
  --> h_ : QN ((aX (ndC c) (Xc m)).2 g0 g1 g2 * (aZ (ndC c) (Zc m)).2 g0 g1 g2) (Y4C c m g2 g1 g0) (16 * X3CS * Z3CS / ↑Y4CY) (mradN X3CS X3CE Z3CS Z3CE 1 72057594037927936 72057594037927936)
  refine QN.cast h_ ?_
  --> ⊢ … g0 g1 g2 = (aX (ndC c) (Xc m)).2 g0 g1 g2 * (aZ (ndC c) (Zc m)).2 g0 g1 g2
  rfl
theorem R4C_ (hF : Facts) : ∀ c : ℕ, c < Numerics.nKC → ∀ g2 : ℕ, g2 < Numerics.NC2 → ∀ g1 : ℕ, g1 < Numerics.NC1 → ∀ m : ℕ, m < Numerics.nE → ∀ g0 : ℕ, g0 < Numerics.NC0 → QN ((aR (ndC c) m).2 g0 g1 g2) (R4C c g2 g1 m g0) R4CS R4CE := by
  intro c hc g2 hg2 g1 hg1 m hm g0 hg0
  --> c : ℕ;  hc : c < nKC;  g2 : ℕ;  hg2 : g2 < NC2;  g1 : ℕ;  hg1 : g1 < NC1;  m : ℕ;  hm : m < nE
  --> g0 : ℕ;  hg0 : g0 < NC0
  have eq_ : R4C c g2 g1 m g0 = R4CB c g2 g1 m g0 := by
    rw [R4C, R4CF, fl_div hg0, fl_mod hg0, fl_div hm, fl_mod hm, fl_div hg1, fl_mod hg1, fl_div hg2, fl_mod hg2]
  have h_ := mmQ' (K := Numerics.nM) (fun k hk => (Y4C_ hF c hc k hk g2 hg2 g1 hg1 g0 hg0)) (fun k hk => (qHm_ hF m hm k hk)) (f_R4CP hF) (f_R4CL hF m hm) eq_ (f_R4C hF _ (fl_lt (fl_lt (fl_lt (fl_lt hc hg2) hg1) hm) hg0))
  --> h_ : QN (∑ k ∈ range nM, (aX (ndC c) (Xc k) * aZ (ndC c) (Zc k)).2 g0 g1 g2 * Hm k m) (R4C c g2 g1 m g0) (16 * Y4CS * qHmS / ↑R4CY) (mradN Y4CS Y4CE qHmS qHmE (↑nM) (↑nM * 72057594037927936) ↑R4CL)
  refine QN.cast h_ ?_
  --> ⊢ (aR (ndC c) m).2 g0 g1 g2 = ∑ k ∈ range nM, (aX (ndC c) (Xc k) * aZ (ndC c) (Zc k)).2 g0 g1 g2 * Hm k m
  rw [aR, AA_snd]; /-> ⊢ ∑ i ∈ range nM, Hm i m * (aX (ndC c) (Xc i) * aZ (ndC c) (Zc i)).2 g0 g1 g2 = … -/ exact sum_cg fun _ _ => mul_comm _ _
theorem qw0C_ (hF : Facts) : ∀ p : ℕ, p < Numerics.nPC → ∀ g : ℕ, g < Numerics.NC0 → QN (w0C p g) (qw0C p g) qw0CS qw0CE := …  -- left out, as it's much like another proof
theorem qw1C_ (hF : Facts) : ∀ p : ℕ, p < Numerics.nOC → ∀ g : ℕ, g < Numerics.NC1 → QN (w1C p g) (qw1C p g) qw1CS qw1CE := …  -- left out, as it's much like another proof
theorem qw2C_ (hF : Facts) : ∀ p : ℕ, p < Numerics.nTC → ∀ g : ℕ, g < Numerics.NC2 → QN (w2C p g) (qw2C p g) qw2CS qw2CE := …  -- left out, as it's much like another proof
theorem baseC (hF : Facts) {t} (ht : t < nTC) : Base (tp (taC t)) NCd (ndC (tcC t)) (wtC t) 1 (3 * epC t * mxC t ^ 2) := base1 hF fun d hd u hu v hv => by
  --> ⊢ Ok (tp (taC t)) NCd (ndC (tcC t)) (wtC t) (epC t) (mxC t) d (tX d u + tZ d v)
  rw [Ok, sum_cg (g := fun g => vZC (tcC t) d g v * wvC t d u g) fun g hg => by rw [wvC, if_pos ⟨hg, hu⟩, v3_add, tX, tZ, v3_t3, v3_t3, vXC, vZC]; /-> g : ℕ;  hg : g < NCd d  ⊢ Real.exp (-faX d u * (ndC (tcC t) d g - fcX d u) ^ 2) * Real.exp (-faZ d v * (ndC (tcC t) d g - fcZ d v) ^ 2) * wtC t d g = Real.exp (-faZ d v * (ndC (tcC t) d g - fcZ d v) ^ 2) * (Real.exp (-faX d u * (ndC (tcC t) d g - fcX d u) ^ 2) * wtC t d g) -/ ring]
  --> ⊢ okv (tp (taC t) d + (tX d u + tZ d v).1) (tp (taC t) (d + 3) + (tX d u + tZ d v).2.1) (cax (tp (taC t)) d + (tX d u + tZ d v).2.2) (∑ i ∈ range (NCd d), vZC (tcC t) d i v * wvC t d u i) (epC t) (mxC t) < 0
  exact f_okC hF t ht d hd u hu v hv
theorem P5C_ (hF : Facts) : ∀ m : ℕ, m < Numerics.nM → ∀ g2 : ℕ, g2 < Numerics.NC2 → ∀ p : ℕ, p < Numerics.nPC → ∀ g1 : ℕ, g1 < Numerics.NC1 → QN (∑ g0 ∈ range NC0, (aP (ndC (pcC p)) m).2 g0 g1 g2 * w0C p g0) (P5C m g2 p g1) P5CS P5CE := by
  intro m hm g2 hg2 p hp g1 hg1
  --> m : ℕ;  hm : m < nM;  g2 : ℕ;  hg2 : g2 < NC2;  p : ℕ;  hp : p < nPC;  g1 : ℕ;  hg1 : g1 < NC1
  have eq_ : P5C m g2 p g1 = P5CB m g2 p g1 := by
    rw [P5C, P5CF, fl_div hg1, fl_mod hg1, fl_div hp, fl_mod hp, fl_div hg2, fl_mod hg2]
  have h_ := mmQ' (K := Numerics.NC0) (fun k hk => (P4C_ hF (Numerics.pcC p) (f_pcC hF p hp) m hm g2 hg2 g1 hg1 k hk)) (fun k hk => (qw0C_ hF p hp k hk)) (f_P5CP hF) (f_P5CL hF p hp) eq_ (f_P5C hF _ (fl_lt (fl_lt (fl_lt hm hg2) hp) hg1))
  --> h_ : QN (∑ k ∈ range NC0, (aP (ndC (pcC p)) m).2 k g1 g2 * w0C p k) (P5C m g2 p g1) (16 * P4CS * qw0CS / ↑P5CY) (mradN P4CS P4CE qw0CS qw0CE (↑NC0) (↑NC0 * 72057594037927936) ↑P5CL)
  refine QN.cast h_ ?_
  --> ⊢ ∑ g0 ∈ range NC0, … = ∑ k ∈ range NC0, (aP (ndC (pcC p)) m).2 k g1 g2 * w0C p k
  rfl
theorem P6C_ (hF : Facts) : ∀ m : ℕ, m < Numerics.nM → ∀ o : ℕ, o < Numerics.nOC → ∀ g2 : ℕ, g2 < Numerics.NC2 → QN (∑ g1 ∈ range NC1, (∑ g0 ∈ range NC0, (aP (ndC (pcC (opC o))) m).2 g0 g1 g2 * w0C (opC o) g0) * w1C o g1) (P6C m o g2) P6CS P6CE := by
  intro m hm o ho g2 hg2
  --> m : ℕ;  hm : m < nM;  o : ℕ;  ho : o < nOC;  g2 : ℕ;  hg2 : g2 < NC2
  have eq_ : P6C m o g2 = P6CB m o g2 := by
    rw [P6C, P6CF, fl_div hg2, fl_mod hg2, fl_div ho, fl_mod ho]
  have h_ := mmQ' (K := Numerics.NC1) (fun k hk => (P5C_ hF m hm g2 hg2 (Numerics.opC o) (f_opC hF o ho) k hk)) (fun k hk => (qw1C_ hF o ho k hk)) (f_P6CP hF) (f_P6CL hF o ho) eq_ (f_P6C hF _ (fl_lt (fl_lt hm ho) hg2))
  --> h_ : QN (∑ k ∈ range NC1, (∑ g0 ∈ range NC0, (aP (ndC (pcC (opC o))) m).2 g0 k g2 * w0C (opC o) g0) * w1C o k) (P6C m o g2) (16 * P5CS * qw1CS / ↑P6CY) (mradN P5CS P5CE qw1CS qw1CE (↑NC1) (↑NC1 * 72057594037927936) ↑P6CL)
  refine QN.cast h_ ?_
  --> ⊢ ∑ g1 ∈ range NC1, … = ∑ k ∈ range NC1, (∑ g0 ∈ range NC0, (aP (ndC (pcC (opC o))) m).2 g0 k g2 * w0C (opC o) g0) * w1C o k
  rfl
theorem P7C_ (hF : Facts) : ∀ m : ℕ, m < Numerics.nM → ∀ t : ℕ, t < Numerics.nTC → QN (cub NCd (wtC t) (aP (ndC (tcC t)) m).2) (P7C m t) P7CS P7CE := by
  intro m hm t ht
  --> m : ℕ;  hm : m < nM;  t : ℕ;  ht : t < nTC
  have eq_ : P7C m t = P7CB m t := by
    rw [P7C, P7CF, fl_div ht, fl_mod ht]
  have h_ := mmQ' (K := Numerics.NC2) (fun k hk => (P6C_ hF m hm (Numerics.toC t) (f_toC hF t ht) k hk)) (fun k hk => (qw2C_ hF t ht k hk)) (f_P7CP hF) (f_P7CL hF t ht) eq_ (f_P7C hF _ (fl_lt hm ht))
  --> h_ : QN (∑ k ∈ range NC2, (∑ g1 ∈ range NC1, (∑ g0 ∈ range NC0, (aP (ndC (pcC (opC (toC t)))) m).2 g0 g1 k * w0C (opC (toC t)) g0) * w1C (toC t) g1) * w2C t k) (P7C m t) (16 * P6CS * qw2CS / ↑P7CY) (mradN P6CS P6CE qw2CS qw2CE (↑NC2) (↑NC2 * 72057594037927936) ↑P7CL)
  refine QN.cast h_ ?_
  --> ⊢ cub NCd (wtC t) (aP (ndC (tcC t)) m).2 = ∑ k ∈ range NC2, (∑ g1 ∈ range NC1, (∑ g0 ∈ range NC0, (aP (ndC (pcC (opC (toC t)))) m).2 g0 g1 k * w0C (opC (toC t)) g0) * w1C (toC t) g1) * w2C t k
  rfl
theorem R5C_ (hF : Facts) : ∀ m : ℕ, m < Numerics.nE → ∀ g2 : ℕ, g2 < Numerics.NC2 → ∀ p : ℕ, p < Numerics.nPC → ∀ g1 : ℕ, g1 < Numerics.NC1 → QN (∑ g0 ∈ range NC0, (aR (ndC (pcC p)) m).2 g0 g1 g2 * w0C p g0) (R5C m g2 p g1) R5CS R5CE := by
  intro m hm g2 hg2 p hp g1 hg1
  --> m : ℕ;  hm : m < nE;  g2 : ℕ;  hg2 : g2 < NC2;  p : ℕ;  hp : p < nPC;  g1 : ℕ;  hg1 : g1 < NC1
  have eq_ : R5C m g2 p g1 = R5CB m g2 p g1 := by
    rw [R5C, R5CF, fl_div hg1, fl_mod hg1, fl_div hp, fl_mod hp, fl_div hg2, fl_mod hg2]
  have h_ := mmQ' (K := Numerics.NC0) (fun k hk => (R4C_ hF (Numerics.pcC p) (f_pcC hF p hp) g2 hg2 g1 hg1 m hm k hk)) (fun k hk => (qw0C_ hF p hp k hk)) (f_R5CP hF) (f_R5CL hF p hp) eq_ (f_R5C hF _ (fl_lt (fl_lt (fl_lt hm hg2) hp) hg1))
  --> h_ : QN (∑ k ∈ range NC0, (aR (ndC (pcC p)) m).2 k g1 g2 * w0C p k) (R5C m g2 p g1) (16 * R4CS * qw0CS / ↑R5CY) (mradN R4CS R4CE qw0CS qw0CE (↑NC0) (↑NC0 * 72057594037927936) ↑R5CL)
  refine QN.cast h_ ?_
  --> ⊢ ∑ g0 ∈ range NC0, … = ∑ k ∈ range NC0, (aR (ndC (pcC p)) m).2 k g1 g2 * w0C p k
  rfl
theorem R6C_ (hF : Facts) : ∀ m : ℕ, m < Numerics.nE → ∀ o : ℕ, o < Numerics.nOC → ∀ g2 : ℕ, g2 < Numerics.NC2 → QN (∑ g1 ∈ range NC1, (∑ g0 ∈ range NC0, (aR (ndC (pcC (opC o))) m).2 g0 g1 g2 * w0C (opC o) g0) * w1C o g1) (R6C m o g2) R6CS R6CE := by
  intro m hm o ho g2 hg2
  --> m : ℕ;  hm : m < nE;  o : ℕ;  ho : o < nOC;  g2 : ℕ;  hg2 : g2 < NC2
  have eq_ : R6C m o g2 = R6CB m o g2 := by
    rw [R6C, R6CF, fl_div hg2, fl_mod hg2, fl_div ho, fl_mod ho]
  have h_ := mmQ' (K := Numerics.NC1) (fun k hk => (R5C_ hF m hm g2 hg2 (Numerics.opC o) (f_opC hF o ho) k hk)) (fun k hk => (qw1C_ hF o ho k hk)) (f_R6CP hF) (f_R6CL hF o ho) eq_ (f_R6C hF _ (fl_lt (fl_lt hm ho) hg2))
  --> h_ : QN (∑ k ∈ range NC1, (∑ g0 ∈ range NC0, (aR (ndC (pcC (opC o))) m).2 g0 k g2 * w0C (opC o) g0) * w1C o k) (R6C m o g2) (16 * R5CS * qw1CS / ↑R6CY) (mradN R5CS R5CE qw1CS qw1CE (↑NC1) (↑NC1 * 72057594037927936) ↑R6CL)
  refine QN.cast h_ ?_
  --> ⊢ ∑ g1 ∈ range NC1, … = ∑ k ∈ range NC1, (∑ g0 ∈ range NC0, (aR (ndC (pcC (opC o))) m).2 g0 k g2 * w0C (opC o) g0) * w1C o k
  rfl
theorem R7C_ (hF : Facts) : ∀ m : ℕ, m < Numerics.nE → ∀ t : ℕ, t < Numerics.nTC → QN (cub NCd (wtC t) (aR (ndC (tcC t)) m).2) (R7C m t) R7CS R7CE := by
  intro m hm t ht
  --> m : ℕ;  hm : m < nE;  t : ℕ;  ht : t < nTC
  have eq_ : R7C m t = R7CB m t := by
    rw [R7C, R7CF, fl_div ht, fl_mod ht]
  have h_ := mmQ' (K := Numerics.NC2) (fun k hk => (R6C_ hF m hm (Numerics.toC t) (f_toC hF t ht) k hk)) (fun k hk => (qw2C_ hF t ht k hk)) (f_R7CP hF) (f_R7CL hF t ht) eq_ (f_R7C hF _ (fl_lt hm ht))
  --> h_ : QN (∑ k ∈ range NC2, (∑ g1 ∈ range NC1, (∑ g0 ∈ range NC0, (aR (ndC (pcC (opC (toC t)))) m).2 g0 g1 k * w0C (opC (toC t)) g0) * w1C (toC t) g1) * w2C t k) (R7C m t) (16 * R6CS * qw2CS / ↑R7CY) (mradN R6CS R6CE qw2CS qw2CE (↑NC2) (↑NC2 * 72057594037927936) ↑R7CL)
  refine QN.cast h_ ?_
  --> ⊢ cub NCd (wtC t) (aR (ndC (tcC t)) m).2 = ∑ k ∈ range NC2, (∑ g1 ∈ range NC1, (∑ g0 ∈ range NC0, (aR (ndC (pcC (opC (toC t)))) m).2 g0 g1 k * w0C (opC (toC t)) g0) * w1C (toC t) g1) * w2C t k
  rfl

end Sol
end
noncomputable section
namespace Sol
open MeasureTheory Finset Numerics
open scoped RealInnerProductSpace
set_option autoImplicit false

theorem qwG_ (hF : Facts) : ∀ d : ℕ, d < (3 : ℕ) → ∀ g : ℕ, g < Numerics.NAm → QN (wG d g) (qwG d g) qwGS qwGE := by
  intro d hd g hg
  --> d : ℕ;  hd : d < 3;  g : ℕ;  hg : g < NAm
  refine QN.of ?_ (f_qwG hF).1 ((f_qwG hF).2 d hd g hg)
  --> ⊢ Near (wG d g) (qwGM d g) 0
  rw [qwGM]
  --> ⊢ Near (wG d g) (wG d g) 0
  refine Near.cast (Near.rfl' _) ?_
  --> ⊢ wG d g = wG d g
  rfl
theorem baseG (hF : Facts) (i) (hi : i < nX) (j) (hj : j < nZ) :
    Base gpar NAd (ndA 0) wG ((atom (ndA 0) fun d => tX d (idX i d)) * (atom (ndA 0) fun d => tZ d (idZ j d))) (3 * epG * mxG ^ 2) := base2 hF (fun d hd u hu x hx v hv y hy => by
  --> ⊢ Ok gpar NAd (ndA 0) wG epG mxG d (tX d u + tX d x + (tZ d v + tZ d y))
  rw [Ok, sum_cg (g := fun g => vXX d u x g * vZZ d v y g) fun g hg => by simp only [vXX, vZZ, v3_add, tX, tZ, v3_t3, vXA, vZA]; ring]
  --> ⊢ okv (gpar d + ….1) (gpar (d + 3) + (tX d u + tX d x + (tZ d v + tZ d y)).2.1) (cax gpar d + (tX d u + tX d x + (tZ d v + tZ d y)).2.2) (∑ i ∈ range (NAd d), vXX d u x i * vZZ d v y i) epG mxG < 0
  exact f_okG hF d hd u hu x hx v hv y hy) i hi j hj
def gZ' (c : ℕ → ℝ) : F1 := lc nZ c fun b => Real.exp (parZ b 6 - xi b 6) • (δ * χ b)
theorem gZ_eq (hF : Facts) (c) : δ * gZ' c = gZ c := by
  rw [gZ', mul_lc]; refine lc_cg fun b hb => ?_
  --> b : ℕ;  hb : b < nZ  ⊢ δ * Real.exp (parZ b 6 - xi b 6) • (δ * χ b) = gN (parZ b)
  have h := hb.trans_le (f_dual hF).1
  --> h : b < nB
  have e := (f_dual hF).2.1 b hb
  --> e : ∀ k < 6, parZ b k = xi b k
  rw [mul_smul_comm, ← ξ, ξ_eq hF h]; ext x
  --> x : Space  ⊢ Fn.ev (Real.exp (parZ b 6 - xi b 6) • gN (xi b)) x = Fn.ev (gN (parZ b)) x
  rw [Fn.smul_ev, gN_ev (xiI hF h).pos, gN_ev (parZP hF hb), gs, gs, ← Real.exp_add, e 0 (by omega), e 1 (by omega), e 2 (by omega), e 3 (by omega), e 4 (by omega), e 5 (by omega)]
  --> ⊢ Real.exp (parZ b 6 - xi b 6 + (-xi b 0 * x.ofLp 0 ^ 2 + 2 * xi b 3 * x.ofLp 0 + (-xi b 1 * x.ofLp 1 ^ 2 + 2 * xi b 4 * x.ofLp 1) + (-xi b 2 * x.ofLp 2 ^ 2 + 2 * xi b 5 * x.ofLp 2) + xi b 6)) = Real.exp (-xi b 0 * x.ofLp 0 ^ 2 + 2 * xi b 3 * x.ofLp 0 + (-xi b 1 * x.ofLp 1 ^ 2 + 2 * xi b 4 * x.ofLp 1) + (-xi b 2 * x.ofLp 2 ^ 2 + 2 * xi b 5 * x.ofLp 2) + parZ b 6)
  congr 1; /-> ⊢ parZ b 6 - xi b 6 + … = … + parZ b 6 -/ ring
def yP (m : ℕ) : F1 := gX (Xc m) * gZ' (Hc m)
def yR (e : ℕ) : F1 := lc nM (Hm · e) fun m => gX (Xc m) * gZ' (Zc m)
theorem yP_eq (hF : Facts) (m) : δ * yP m = fP m := by rw [yP, mul_left_comm, gZ_eq hF, fP]
theorem yR_eq (hF : Facts) (m) : δ * yR m = fR m := by simp only [yR, mul_lc, mul_left_comm δ, gZ_eq hF, fR]
theorem gpar_eq (hF : Facts) (f g : F1) (x) : f x * g x = gs gpar x * ((δ * f) x * (δ * g) x) := by
  have := gs_pos de x
  --> this : 0 < gs de x
  rw [show gpar = 0 - (de + de) from (zero_sub (de + de)).symm, gs_sub, gs_add, Fn.mul_ev, Fn.mul_ev, δ, gN_ev (deP hF), show gs 0 x = 1 by simp [gs]]; /-> ⊢ Fn.ev f x * Fn.ev g x = 1 / (gs de x * gs de x) * (gs de x * Fn.ev f x * (gs de x * Fn.ev g x)) -/ field_simp
theorem Near.mul {t m r t' m' r' : ℝ} (h : Near t m r) (k : Near t' m' r') : Near (t * t') (m * m') (|m| * r' + |m'| * r + r * r') := by
  have a := k.cmul m; have b := h.cmul m'; have c := (k.cmul (t - m)).mono (mul_le_mul_of_nonneg_right h k.r0)
  --> a : Near (m * t') (m * m') (|m| * r');  b : Near (m' * t) (m' * m) (|m'| * r)
  --> c : Near ((t - m) * t') ((t - m) * m') (r * r')
  exact abs_le.2 ⟨by linarith [a.ge, b.ge, c.ge], by linarith [a.le, b.le, c.le]⟩
def gt : F1 → F1 → ℝ := GQ (fun f g => ⟪f, g⟫) nB (tri (wC wS CS) fun a => δ * χ a)
theorem YP_ (hF : Facts) : ∀ m : ℕ, m < Numerics.nM → ∀ a : ℕ, a < Numerics.nB → Near (⟪fP m, χ a⟫) (YPM m a) (YPR m a) := by
  intro m hm a ha
  --> m : ℕ;  hm : m < nM;  a : ℕ;  ha : a < nB
  rw [YPM]
  --> ⊢ Near ⟪fP m, χ a⟫ (if inst a = 0 then tsc a * (P7AS * qvN (P7A m (tix a))) else if inst a = 1 then tsc a * (P7BS * qvN (P7B m (tix a))) else tsc a * (P7CS * qvN (P7C m (tix a)))) (YPR m a)
  obtain ⟨iA, iB, iC⟩ := (f_inst hF).1 a ha
  --> iA : ¬inst a = 0 ∨ tix a < nTA ∧ taA (tix a) = a;  iB : ¬inst a = 1 ∨ tix a < nTB ∧ taB (tix a) = a
  --> iC : inst a < 2 ∨ tix a < nTC ∧ taC (tix a) = a
  rw [YPR]; split_ifs
  --> h✝ : inst a = 0
  --> ⊢ Near ⟪fP m, χ a⟫ (tsc a * (P7AS * qvN (P7A m (tix a)))) (|tsc a| * (l1P m * (3 * epA (tix a) * mxA (tix a) ^ 2) + P7AE))
  · obtain ⟨ht, e⟩ := iA.resolve_left (by omega)
    --> ht : tix a < nTA;  e : taA (tix a) = a
    have := (baseA hF ht).P m
    --> this : Good (tp (taA (tix a))) NAd (wtA (tix a)) (aP (ndA (tcA (tix a))) m * 1) (l1P m * (3 * epA (tix a) * mxA (tix a) ^ 2))
    rw [e] at this; /-> this : Good (tp a) NAd (wtA (tix a)) (aP (ndA (tcA (tix a))) m * 1) (l1P m * (3 * epA (tix a) * mxA (tix a) ^ 2)) -/ exact this.test hF ha (aP_ev hF _ m) (P7A_ hF m hm _ ht).near
  --> h✝¹ : ¬inst a = 0;  h✝ : inst a = 1
  --> ⊢ Near ⟪fP m, χ a⟫ (tsc a * (P7BS * qvN (P7B m (tix a)))) (|tsc a| * (l1P m * (3 * epB (tix a) * mxB (tix a) ^ 2) + P7BE))
  · obtain ⟨ht, e⟩ := iB.resolve_left (by omega)
    --> ht : tix a < nTB;  e : taB (tix a) = a
    have := (baseB hF ht).P m
    --> this : Good (tp (taB (tix a))) NBd (wtB (tix a)) (aP (ndB (tcB (tix a))) m * 1) (l1P m * (3 * epB (tix a) * mxB (tix a) ^ 2))
    rw [e] at this; /-> this : Good (tp a) NBd (wtB (tix a)) (aP (ndB (tcB (tix a))) m * 1) (l1P m * (3 * epB (tix a) * mxB (tix a) ^ 2)) -/ exact this.test hF ha (aP_ev hF _ m) (P7B_ hF m hm _ ht).near
  --> h✝¹ : ¬inst a = 0;  h✝ : ¬inst a = 1
  --> ⊢ Near ⟪fP m, χ a⟫ (tsc a * (P7CS * qvN (P7C m (tix a)))) (|tsc a| * (l1P m * (3 * epC (tix a) * mxC (tix a) ^ 2) + P7CE))
  · obtain ⟨ht, e⟩ := iC.resolve_left (by omega)
    --> ht : tix a < nTC;  e : taC (tix a) = a
    have := (baseC hF ht).P m
    --> this : Good (tp (taC (tix a))) NCd (wtC (tix a)) (aP (ndC (tcC (tix a))) m * 1) (l1P m * (3 * epC (tix a) * mxC (tix a) ^ 2))
    rw [e] at this; /-> this : Good (tp a) NCd (wtC (tix a)) (aP (ndC (tcC (tix a))) m * 1) (l1P m * (3 * epC (tix a) * mxC (tix a) ^ 2)) -/ exact this.test hF ha (aP_ev hF _ m) (P7C_ hF m hm _ ht).near
theorem qYP_ (hF : Facts) : ∀ a : ℕ, a < Numerics.nB → ∀ m : ℕ, m < Numerics.nM → QN (⟪fP m, χ a⟫) (qYP a m) qYPS qYPE := by
  intro a ha m hm
  --> a : ℕ;  ha : a < nB;  m : ℕ;  hm : m < nM
  refine QN.of ?_ (f_qYP hF).1 ((f_qYP hF).2 a ha m hm)
  --> ⊢ Near ⟪fP m, χ a⟫ (qYPM a m) (YPR m a)
  rw [qYPM]
  --> ⊢ Near ⟪fP m, χ a⟫ (YPM m a) (YPR m a)
  exact YP_ hF m hm a ha
theorem qWP_ (hF : Facts) : ∀ m : ℕ, m < Numerics.nM → ∀ k : ℕ, k < Numerics.nB → QN (wS k * ⟪δ * χ k, yP m⟫) (qWP m k) qWPS qWPE := by
  intro m hm k hk
  --> m : ℕ;  hm : m < nM;  k : ℕ;  hk : k < nB
  refine QN.of ?_ (f_qWP hF).1 ((f_qWP hF).2 m hm k hk)
  --> ⊢ Near (wS k * ⟪δ * χ k, yP m⟫) (qWPM m k) (|wS k| * YPR m k)
  rw [qWPM]
  --> ⊢ Near (wS k * ⟪δ * χ k, yP m⟫) (wS k * YPM m k) (|wS k| * YPR m k)
  refine ((YP_ hF m hm k hk).cmul _).cast ?_
  --> ⊢ wS k * ⟪δ * χ k, yP m⟫ = wS k * ⟪fP m, χ k⟫
  rw [pot_symm, yP_eq hF]
theorem VP_ (hF : Facts) : ∀ m : ℕ, m < Numerics.nM → ∀ j : ℕ, j < Numerics.nB → Near (⟪tri (wC wS CS) (fun a => δ * χ a) j, yP m⟫) (VPM m j) (VPR m j) := by
  intro m hm j hj
  --> m : ℕ;  hm : m < nM;  j : ℕ;  hj : j < nB
  rw [VPM]
  --> ⊢ Near … (qWPS * qCSS * ((↑(VPT m j) - ↑(VPW j)) / 72057594037927936)) (VPR m j)
  rw [VPT, if_pos le_rfl]
  --> ⊢ Near … (qWPS * qCSS * ((↑(∑ k ∈ range (j + 1), trmN (qWP m k) (qCS j k)) - ↑(VPW j)) / 72057594037927936)) (VPR m j)
  have h_ := mmR' (K := (j + (1 : ℕ))) (fun k hk => (qWP_ hF m hm k (by omega))) (fun k hk => (qCS_ hF j hj k (by omega)))
  --> h_ : Near (∑ k ∈ range (j + 1), wS k * ⟪δ * χ k, yP m⟫ * CS j k) (qWPS * qCSS * ((↑(∑ k ∈ range (j + 1), trmN (qWP m k) (qCS j k)) - ↑(∑ k ∈ range (j + 1), magN (qCS j k))) / 72057594037927936)) (mradN qWPS qWPE qCSS qCSE ↑(j + 1) ↑(∑ k ∈ range (j + 1), magN (qWP m k)) ↑(∑ k ∈ range (j + 1), magN (qCS j k)))
  refine Near.cast h_ ?_
  --> ⊢ ⟪tri (wC wS CS) (fun a => δ * χ a) j, yP m⟫ = ∑ k ∈ range (j + 1), wS k * ⟪δ * χ k, yP m⟫ * CS j k
  exact tri_inner ..
theorem PG0_ (hF : Facts) : ∀ m : ℕ, m < Numerics.nM → ∀ g2 : ℕ, g2 < Numerics.NA2 → ∀ g1 : ℕ, g1 < Numerics.NA1 → ∀ g0 : ℕ, g0 < Numerics.NA0 → QN ((aP (ndA 0) m).2 g0 g1 g2 * wG 0 g0) (PG0 m g2 g1 g0) PG0S PG0E := by
  intro m hm g2 hg2 g1 hg1 g0 hg0
  --> m : ℕ;  hm : m < nM;  g2 : ℕ;  hg2 : g2 < NA2;  g1 : ℕ;  hg1 : g1 < NA1;  g0 : ℕ;  hg0 : g0 < NA0
  have eq_ : PG0 m g2 g1 g0 = PG0B m g2 g1 g0 := by
    rw [PG0, PG0F, fl_div hg0, fl_mod hg0, fl_div hg1, fl_mod hg1, fl_div hg2, fl_mod hg2]
  have h_ := mulQ'' (P4A_ hF (0 : ℕ) ((f_inst hF).2) m hm g2 hg2 g1 hg1 g0 hg0) (fun _ => (qwG_ hF (0 : ℕ) (by omega) g0 (hg0.trans_le (f_NA hF).1))) (f_PG0P hF) eq_ (f_PG0 hF _ (fl_lt (fl_lt (fl_lt hm hg2) hg1) hg0))
  --> h_ : QN ((aP (ndA 0) m).2 g0 g1 g2 * wG 0 g0) (PG0 m g2 g1 g0) (16 * P4AS * qwGS / ↑PG0Y) (mradN P4AS P4AE qwGS qwGE 1 72057594037927936 72057594037927936)
  refine QN.cast h_ ?_
  --> ⊢ (aP (ndA 0) m).2 g0 g1 g2 * wG 0 g0 = (aP (ndA 0) m).2 g0 g1 g2 * wG 0 g0
  rfl
theorem PG1_ (hF : Facts) : ∀ m : ℕ, m < Numerics.nM → ∀ g2 : ℕ, g2 < Numerics.NA2 → ∀ g1 : ℕ, g1 < Numerics.NA1 → QN (∑ g0 ∈ range NA0, (aP (ndA 0) m * aP (ndA 0) m).2 g0 g1 g2 * wG 0 g0) (PG1 m g2 g1) PG1S PG1E := by
  intro m hm g2 hg2 g1 hg1
  --> m : ℕ;  hm : m < nM;  g2 : ℕ;  hg2 : g2 < NA2;  g1 : ℕ;  hg1 : g1 < NA1
  have eq_ : PG1 m g2 g1 = PG1B m g2 g1 := by
    rw [PG1, PG1F, fl_div hg1, fl_mod hg1, fl_div hg2, fl_mod hg2]
  have h_ := mmQ' (K := Numerics.NA0) (fun k hk => (PG0_ hF m hm g2 hg2 g1 hg1 k hk)) (fun k hk => (P4A_ hF (0 : ℕ) ((f_inst hF).2) m hm g2 hg2 g1 hg1 k hk)) (f_PG1P hF) (f_PG1L hF m hm g2 hg2 g1 hg1) eq_ (f_PG1 hF _ (fl_lt (fl_lt hm hg2) hg1))
  --> h_ : QN (∑ k ∈ range NA0, (aP (ndA 0) m).2 k g1 g2 * wG 0 k * (aP (ndA 0) m).2 k g1 g2) (PG1 m g2 g1) (16 * PG0S * P4AS / ↑PG1Y) (mradN PG0S PG0E P4AS P4AE (↑NA0) (↑NA0 * 72057594037927936) ↑PG1L)
  refine QN.cast h_ ?_
  --> ⊢ ∑ g0 ∈ range NA0, … = ∑ k ∈ range NA0, (aP (ndA 0) m).2 k g1 g2 * wG 0 k * (aP (ndA 0) m).2 k g1 g2
  exact sum_cg fun _ _ => mul_rotate _ _ _
theorem PG2_ (hF : Facts) : ∀ m : ℕ, m < Numerics.nM → ∀ g2 : ℕ, g2 < Numerics.NA2 → QN (∑ g1 ∈ range NA1, (∑ g0 ∈ range NA0, (aP (ndA 0) m * aP (ndA 0) m).2 g0 g1 g2 * wG 0 g0) * wG 1 g1) (PG2 m g2) PG2S PG2E := by
  intro m hm g2 hg2
  --> m : ℕ;  hm : m < nM;  g2 : ℕ;  hg2 : g2 < NA2
  have eq_ : PG2 m g2 = PG2B m g2 := by
    rw [PG2, PG2F, fl_div hg2, fl_mod hg2]
  have h_ := mmQ' (K := Numerics.NA1) (fun k hk => (PG1_ hF m hm g2 hg2 k hk)) (fun k hk => (qwG_ hF (1 : ℕ) (by omega) k (hk.trans_le (f_NA hF).2.1))) (f_PG2P hF) (f_PG2L hF ) eq_ (f_PG2 hF _ (fl_lt hm hg2))
  --> h_ : QN (∑ k ∈ range NA1, (∑ g0 ∈ range NA0, (aP (ndA 0) m * aP (ndA 0) m).2 g0 k g2 * wG 0 g0) * wG 1 k) (PG2 m g2) (16 * PG1S * qwGS / ↑PG2Y) (mradN PG1S PG1E qwGS qwGE (↑NA1) (↑NA1 * 72057594037927936) ↑PG2L)
  refine QN.cast h_ ?_
  --> ⊢ ∑ g1 ∈ range NA1, … = ∑ k ∈ range NA1, (∑ g0 ∈ range NA0, (aP (ndA 0) m * aP (ndA 0) m).2 g0 k g2 * wG 0 g0) * wG 1 k
  rfl
theorem PG3_ (hF : Facts) : ∀ m : ℕ, m < Numerics.nM → QN (cub NAd wG (aP (ndA 0) m * aP (ndA 0) m).2) (PG3 m) PG3S PG3E := by
  intro m hm
  --> m : ℕ;  hm : m < nM
  have eq_ : PG3 m = PG3B m := by
    rw [PG3, PG3F]
  have h_ := mmQ' (K := Numerics.NA2) (fun k hk => (PG2_ hF m hm k hk)) (fun k hk => (qwG_ hF (2 : ℕ) (by omega) k (hk.trans_le (f_NA hF).2.2))) (f_PG3P hF) (f_PG3L hF ) eq_ (f_PG3 hF _ hm)
  --> h_ : QN (∑ k ∈ range NA2, (∑ g1 ∈ range NA1, (∑ g0 ∈ range NA0, (aP (ndA 0) m * aP (ndA 0) m).2 g0 g1 k * wG 0 g0) * wG 1 g1) * wG 2 k) (PG3 m) (16 * PG2S * qwGS / ↑PG3Y) (mradN PG2S PG2E qwGS qwGE (↑NA2) (↑NA2 * 72057594037927936) ↑PG3L)
  refine QN.cast h_ ?_
  --> ⊢ cub NAd wG (aP (ndA 0) m * aP (ndA 0) m).2 = ∑ k ∈ range NA2, (∑ g1 ∈ range NA1, (∑ g0 ∈ range NA0, (aP (ndA 0) m * aP (ndA 0) m).2 g0 g1 k * wG 0 g0) * wG 1 g1) * wG 2 k
  rfl
theorem TP_ (hF : Facts) : ∀ m : ℕ, m < Numerics.nM → Near (gt (yP m) (yP m)) (TPM m) (TPR m) := by
  intro m hm
  --> m : ℕ;  hm : m < nM
  rw [TPM]
  --> ⊢ Near (gt (yP m) (yP m)) (PG3S * qvN (PG3 m) - ∑ j ∈ range nB, VPM m j * VPM m j) (TPR m)
  have g := (Base.P (k := aP (ndA 0) m) (fun i hi j hj => ((baseG hF i hi j hj).P m).cg (mul_comm _ _) le_rfl) m).cg (mul_comm _ _) le_rfl
  --> g : Good gpar NAd wG (aP (ndA 0) m * aP (ndA 0) m) (l1P m * (l1P m * (3 * epG * mxG ^ 2)))
  exact (g.near (f := yP m) (g := yP m) (fun x => by rw [gpar_eq hF, yP_eq hF, Prod.fst_mul, Pi.mul_apply]; simp only [aP_ev hF]) (PG3_ hF m hm).near).sub
    (Near.sum fun j hj => (VP_ hF m hm j hj).mul (VP_ hF m hm j hj))
theorem YR_ (hF : Facts) : ∀ m : ℕ, m < Numerics.nE → ∀ a : ℕ, a < Numerics.nB → Near (⟪fR m, χ a⟫) (YRM m a) (YRR m a) := by
  intro m hm a ha
  --> m : ℕ;  hm : m < nE;  a : ℕ;  ha : a < nB
  rw [YRM]
  --> ⊢ Near ⟪fR m, χ a⟫ (if inst a = 0 then tsc a * (R7AS * qvN (R7A m (tix a))) else if inst a = 1 then tsc a * (R7BS * qvN (R7B m (tix a))) else tsc a * (R7CS * qvN (R7C m (tix a)))) (YRR m a)
  obtain ⟨iA, iB, iC⟩ := (f_inst hF).1 a ha
  --> iA : ¬inst a = 0 ∨ tix a < nTA ∧ taA (tix a) = a;  iB : ¬inst a = 1 ∨ tix a < nTB ∧ taB (tix a) = a
  --> iC : inst a < 2 ∨ tix a < nTC ∧ taC (tix a) = a
  rw [YRR]; split_ifs
  --> h✝ : inst a = 0
  --> ⊢ Near ⟪fR m, χ a⟫ (tsc a * (R7AS * qvN (R7A m (tix a)))) (|tsc a| * (l1R m * (3 * epA (tix a) * mxA (tix a) ^ 2) + R7AE))
  · obtain ⟨ht, e⟩ := iA.resolve_left (by omega)
    --> ht : tix a < nTA;  e : taA (tix a) = a
    have := (baseA hF ht).R m
    --> this : Good (tp (taA (tix a))) NAd (wtA (tix a)) (aR (ndA (tcA (tix a))) m * 1) (l1R m * (3 * epA (tix a) * mxA (tix a) ^ 2))
    rw [e] at this; /-> this : Good (tp a) NAd (wtA (tix a)) (aR (ndA (tcA (tix a))) m * 1) (l1R m * (3 * epA (tix a) * mxA (tix a) ^ 2)) -/ exact this.test hF ha (aR_ev hF _ m) (R7A_ hF m hm _ ht).near
  --> h✝¹ : ¬inst a = 0;  h✝ : inst a = 1
  --> ⊢ Near ⟪fR m, χ a⟫ (tsc a * (R7BS * qvN (R7B m (tix a)))) (|tsc a| * (l1R m * (3 * epB (tix a) * mxB (tix a) ^ 2) + R7BE))
  · obtain ⟨ht, e⟩ := iB.resolve_left (by omega)
    --> ht : tix a < nTB;  e : taB (tix a) = a
    have := (baseB hF ht).R m
    --> this : Good (tp (taB (tix a))) NBd (wtB (tix a)) (aR (ndB (tcB (tix a))) m * 1) (l1R m * (3 * epB (tix a) * mxB (tix a) ^ 2))
    rw [e] at this; /-> this : Good (tp a) NBd (wtB (tix a)) (aR (ndB (tcB (tix a))) m * 1) (l1R m * (3 * epB (tix a) * mxB (tix a) ^ 2)) -/ exact this.test hF ha (aR_ev hF _ m) (R7B_ hF m hm _ ht).near
  --> h✝¹ : ¬inst a = 0;  h✝ : ¬inst a = 1
  --> ⊢ Near ⟪fR m, χ a⟫ (tsc a * (R7CS * qvN (R7C m (tix a)))) (|tsc a| * (l1R m * (3 * epC (tix a) * mxC (tix a) ^ 2) + R7CE))
  · obtain ⟨ht, e⟩ := iC.resolve_left (by omega)
    --> ht : tix a < nTC;  e : taC (tix a) = a
    have := (baseC hF ht).R m
    --> this : Good (tp (taC (tix a))) NCd (wtC (tix a)) (aR (ndC (tcC (tix a))) m * 1) (l1R m * (3 * epC (tix a) * mxC (tix a) ^ 2))
    rw [e] at this; /-> this : Good (tp a) NCd (wtC (tix a)) (aR (ndC (tcC (tix a))) m * 1) (l1R m * (3 * epC (tix a) * mxC (tix a) ^ 2)) -/ exact this.test hF ha (aR_ev hF _ m) (R7C_ hF m hm _ ht).near
theorem qYR_ (hF : Facts) : ∀ a : ℕ, a < Numerics.nB → ∀ m : ℕ, m < Numerics.nE → QN (⟪fR m, χ a⟫) (qYR a m) qYRS qYRE := by
  intro a ha m hm
  --> a : ℕ;  ha : a < nB;  m : ℕ;  hm : m < nE
  refine QN.of ?_ (f_qYR hF).1 ((f_qYR hF).2 a ha m hm)
  --> ⊢ Near ⟪fR m, χ a⟫ (qYRM a m) (YRR m a)
  rw [qYRM]
  --> ⊢ Near ⟪fR m, χ a⟫ (YRM m a) (YRR m a)
  exact YR_ hF m hm a ha
theorem qWR_ (hF : Facts) : ∀ m : ℕ, m < Numerics.nE → ∀ k : ℕ, k < Numerics.nB → QN (wS k * ⟪δ * χ k, yR m⟫) (qWR m k) qWRS qWRE := by
  intro m hm k hk
  --> m : ℕ;  hm : m < nE;  k : ℕ;  hk : k < nB
  refine QN.of ?_ (f_qWR hF).1 ((f_qWR hF).2 m hm k hk)
  --> ⊢ Near (wS k * ⟪δ * χ k, yR m⟫) (qWRM m k) (|wS k| * YRR m k)
  rw [qWRM]
  --> ⊢ Near (wS k * ⟪δ * χ k, yR m⟫) (wS k * YRM m k) (|wS k| * YRR m k)
  refine ((YR_ hF m hm k hk).cmul _).cast ?_
  --> ⊢ wS k * ⟪δ * χ k, yR m⟫ = wS k * ⟪fR m, χ k⟫
  rw [pot_symm, yR_eq hF]
theorem VR_ (hF : Facts) : ∀ m : ℕ, m < Numerics.nE → ∀ j : ℕ, j < Numerics.nB → Near (⟪tri (wC wS CS) (fun a => δ * χ a) j, yR m⟫) (VRM m j) (VRR m j) := by
  intro m hm j hj
  --> m : ℕ;  hm : m < nE;  j : ℕ;  hj : j < nB
  rw [VRM]
  --> ⊢ Near … (qWRS * qCSS * ((↑(VRT m j) - ↑(VRW j)) / 72057594037927936)) (VRR m j)
  rw [VRT, if_pos le_rfl]
  --> ⊢ Near … (qWRS * qCSS * ((↑(∑ k ∈ range (j + 1), trmN (qWR m k) (qCS j k)) - ↑(VRW j)) / 72057594037927936)) (VRR m j)
  have h_ := mmR' (K := (j + (1 : ℕ))) (fun k hk => (qWR_ hF m hm k (by omega))) (fun k hk => (qCS_ hF j hj k (by omega)))
  --> h_ : Near (∑ k ∈ range (j + 1), wS k * ⟪δ * χ k, yR m⟫ * CS j k) (qWRS * qCSS * ((↑(∑ k ∈ range (j + 1), trmN (qWR m k) (qCS j k)) - ↑(∑ k ∈ range (j + 1), magN (qCS j k))) / 72057594037927936)) (mradN qWRS qWRE qCSS qCSE ↑(j + 1) ↑(∑ k ∈ range (j + 1), magN (qWR m k)) ↑(∑ k ∈ range (j + 1), magN (qCS j k)))
  refine Near.cast h_ ?_
  --> ⊢ ⟪tri (wC wS CS) (fun a => δ * χ a) j, yR m⟫ = ∑ k ∈ range (j + 1), wS k * ⟪δ * χ k, yR m⟫ * CS j k
  exact tri_inner ..
theorem RG0_ (hF : Facts) : ∀ m : ℕ, m < Numerics.nE → ∀ g2 : ℕ, g2 < Numerics.NA2 → ∀ g1 : ℕ, g1 < Numerics.NA1 → ∀ g0 : ℕ, g0 < Numerics.NA0 → QN ((aR (ndA 0) m).2 g0 g1 g2 * wG 0 g0) (RG0 m g2 g1 g0) RG0S RG0E := by
  intro m hm g2 hg2 g1 hg1 g0 hg0
  --> m : ℕ;  hm : m < nE;  g2 : ℕ;  hg2 : g2 < NA2;  g1 : ℕ;  hg1 : g1 < NA1;  g0 : ℕ;  hg0 : g0 < NA0
  have eq_ : RG0 m g2 g1 g0 = RG0B m g2 g1 g0 := by
    rw [RG0, RG0F, fl_div hg0, fl_mod hg0, fl_div hg1, fl_mod hg1, fl_div hg2, fl_mod hg2]
  have h_ := mulQ'' (R4A_ hF (0 : ℕ) ((f_inst hF).2) g2 hg2 g1 hg1 m hm g0 hg0) (fun _ => (qwG_ hF (0 : ℕ) (by omega) g0 (hg0.trans_le (f_NA hF).1))) (f_RG0P hF) eq_ (f_RG0 hF _ (fl_lt (fl_lt (fl_lt hm hg2) hg1) hg0))
  --> h_ : QN ((aR (ndA 0) m).2 g0 g1 g2 * wG 0 g0) (RG0 m g2 g1 g0) (16 * R4AS * qwGS / ↑RG0Y) (mradN R4AS R4AE qwGS qwGE 1 72057594037927936 72057594037927936)
  refine QN.cast h_ ?_
  --> ⊢ (aR (ndA 0) m).2 g0 g1 g2 * wG 0 g0 = (aR (ndA 0) m).2 g0 g1 g2 * wG 0 g0
  rfl
theorem RG1_ (hF : Facts) : ∀ m : ℕ, m < Numerics.nE → ∀ e : ℕ, e < Numerics.nE → ∀ g2 : ℕ, g2 < Numerics.NA2 → ∀ g1 : ℕ, g1 < Numerics.NA1 → QN (∑ g0 ∈ range NA0, (aR (ndA 0) m * aR (ndA 0) e).2 g0 g1 g2 * wG 0 g0) (RG1 m e g2 g1) RG1S RG1E := by
  intro m hm e he g2 hg2 g1 hg1
  --> m : ℕ;  hm : m < nE;  e : ℕ;  he : e < nE;  g2 : ℕ;  hg2 : g2 < NA2;  g1 : ℕ;  hg1 : g1 < NA1
  have eq_ : RG1 m e g2 g1 = RG1B m e g2 g1 := by
    rw [RG1, RG1F, fl_div hg1, fl_mod hg1, fl_div hg2, fl_mod hg2, fl_div he, fl_mod he]
  have h_ := mmQ' (K := Numerics.NA0) (fun k hk => (RG0_ hF e he g2 hg2 g1 hg1 k hk)) (fun k hk => (R4A_ hF (0 : ℕ) ((f_inst hF).2) g2 hg2 g1 hg1 m hm k hk)) (f_RG1P hF) (f_RG1L hF m hm g2 hg2 g1 hg1) eq_ (f_RG1 hF _ (fl_lt (fl_lt (fl_lt hm he) hg2) hg1))
  --> h_ : QN (∑ k ∈ range NA0, (aR (ndA 0) e).2 k g1 g2 * wG 0 k * (aR (ndA 0) m).2 k g1 g2) (RG1 m e g2 g1) (16 * RG0S * R4AS / ↑RG1Y) (mradN RG0S RG0E R4AS R4AE (↑NA0) (↑NA0 * 72057594037927936) ↑RG1L)
  refine QN.cast h_ ?_
  --> ⊢ ∑ g0 ∈ range NA0, … = ∑ k ∈ range NA0, (aR (ndA 0) e).2 k g1 g2 * wG 0 k * (aR (ndA 0) m).2 k g1 g2
  exact sum_cg fun _ _ => mul_rotate _ _ _
theorem RG2_ (hF : Facts) : ∀ m : ℕ, m < Numerics.nE → ∀ e : ℕ, e < Numerics.nE → ∀ g2 : ℕ, g2 < Numerics.NA2 → QN (∑ g1 ∈ range NA1, (∑ g0 ∈ range NA0, (aR (ndA 0) m * aR (ndA 0) e).2 g0 g1 g2 * wG 0 g0) * wG 1 g1) (RG2 m e g2) RG2S RG2E := by
  intro m hm e he g2 hg2
  --> m : ℕ;  hm : m < nE;  e : ℕ;  he : e < nE;  g2 : ℕ;  hg2 : g2 < NA2
  have eq_ : RG2 m e g2 = RG2B m e g2 := by
    rw [RG2, RG2F, fl_div hg2, fl_mod hg2, fl_div he, fl_mod he]
  have h_ := mmQ' (K := Numerics.NA1) (fun k hk => (RG1_ hF m hm e he g2 hg2 k hk)) (fun k hk => (qwG_ hF (1 : ℕ) (by omega) k (hk.trans_le (f_NA hF).2.1))) (f_RG2P hF) (f_RG2L hF ) eq_ (f_RG2 hF _ (fl_lt (fl_lt hm he) hg2))
  --> h_ : QN (∑ k ∈ range NA1, (∑ g0 ∈ range NA0, (aR (ndA 0) m * aR (ndA 0) e).2 g0 k g2 * wG 0 g0) * wG 1 k) (RG2 m e g2) (16 * RG1S * qwGS / ↑RG2Y) (mradN RG1S RG1E qwGS qwGE (↑NA1) (↑NA1 * 72057594037927936) ↑RG2L)
  refine QN.cast h_ ?_
  --> ⊢ ∑ g1 ∈ range NA1, … = ∑ k ∈ range NA1, (∑ g0 ∈ range NA0, (aR (ndA 0) m * aR (ndA 0) e).2 g0 k g2 * wG 0 g0) * wG 1 k
  rfl
theorem RG3_ (hF : Facts) : ∀ m : ℕ, m < Numerics.nE → ∀ e : ℕ, e < Numerics.nE → QN (cub NAd wG (aR (ndA 0) m * aR (ndA 0) e).2) (RG3 m e) RG3S RG3E := by
  intro m hm e he
  --> m : ℕ;  hm : m < nE;  e : ℕ;  he : e < nE
  have eq_ : RG3 m e = RG3B m e := by
    rw [RG3, RG3F, fl_div he, fl_mod he]
  have h_ := mmQ' (K := Numerics.NA2) (fun k hk => (RG2_ hF m hm e he k hk)) (fun k hk => (qwG_ hF (2 : ℕ) (by omega) k (hk.trans_le (f_NA hF).2.2))) (f_RG3P hF) (f_RG3L hF ) eq_ (f_RG3 hF _ (fl_lt hm he))
  --> h_ : QN (∑ k ∈ range NA2, (∑ g1 ∈ range NA1, (∑ g0 ∈ range NA0, (aR (ndA 0) m * aR (ndA 0) e).2 g0 g1 k * wG 0 g0) * wG 1 g1) * wG 2 k) (RG3 m e) (16 * RG2S * qwGS / ↑RG3Y) (mradN RG2S RG2E qwGS qwGE (↑NA2) (↑NA2 * 72057594037927936) ↑RG3L)
  refine QN.cast h_ ?_
  --> ⊢ cub NAd wG (aR (ndA 0) m * aR (ndA 0) e).2 = ∑ k ∈ range NA2, (∑ g1 ∈ range NA1, (∑ g0 ∈ range NA0, (aR (ndA 0) m * aR (ndA 0) e).2 g0 g1 k * wG 0 g0) * wG 1 g1) * wG 2 k
  rfl
theorem TR_ (hF : Facts) : ∀ m : ℕ, m < Numerics.nE → ∀ e : ℕ, e < Numerics.nE → Near (gt (yR m) (yR e)) (TRM m e) (TRR m e) := by
  intro m hm e he
  --> m : ℕ;  hm : m < nE;  e : ℕ;  he : e < nE
  rw [TRM]
  --> ⊢ Near (gt (yR m) (yR e)) (RG3S * qvN (RG3 m e) - ∑ j ∈ range nB, VRM m j * VRM e j) (TRR m e)
  have g := (Base.R (k := aR (ndA 0) m) (fun i hi j hj => ((baseG hF i hi j hj).R m).cg (mul_comm _ _) le_rfl) e).cg (mul_comm _ _) le_rfl
  --> g : Good gpar NAd wG (aR (ndA 0) m * aR (ndA 0) e) (l1R e * (l1R m * (3 * epG * mxG ^ 2)))
  exact (g.near (f := yR m) (g := yR e) (fun x => by rw [gpar_eq hF, yR_eq hF, yR_eq hF, Prod.fst_mul, Pi.mul_apply]; simp only [aR_ev hF]) (RG3_ hF m hm e he).near).sub
    (Near.sum fun j hj => (VR_ hF m hm j hj).mul (VR_ hF e he j hj))
theorem gZ_inner (c f) : ⟪gZ c, f⟫ = ∑ k ∈ range nZ, ⟪gN (parZ k), f⟫ * c k := by rw [gZ, lc_inner]; /-> ⊢ ∑ i ∈ range nZ, c i * ⟪gN (parZ i), f⟫ = ∑ k ∈ range nZ, ⟪gN (parZ k), f⟫ * c k -/ simp only [mul_comm]
theorem Cf_lt {j} (h : j < nM) : Cf j = Hc j := funext fun _ => if_pos h
theorem Cf_add (j) : Cf (nM + j) = Zc j := funext fun _ => by simp [Cf]
theorem Cf_cat : (fun j => gZ (Cf j)) = cat nM (fun m => gZ (Hc m)) fun m => gZ (Zc m) := by
  funext j; unfold Cf cat; /-> j : ℕ  ⊢ (gZ fun b => if j < nM then Hc j b else Zc (j - nM) b) = if j < nM then (fun m => gZ (Hc m)) j else (fun m => gZ (Zc m)) (j - nM) -/ split_ifs <;> rfl
def RK (m : ℕ) (f : ℕ → F1) (F : ℕ → ℕ → ℝ) (a b : ℕ) : ℝ := ∑ i ∈ range m, ⟪f i, χ a⟫ * ∑ k ∈ range m, ⟪f k, χ b⟫ * F i k
theorem qCf_ (hF : Facts) : ∀ j : ℕ, j < Numerics.nW → ∀ b : ℕ, b < Numerics.nZ → QN (Cf j b) (qCf j b) qCfS qCfE := …  -- left out, as it's much like another proof
theorem qEc_ (hF : Facts) : ∀ j : ℕ, j < Numerics.nE → ∀ b : ℕ, b < Numerics.nZ → QN (Ec j b) (qEc j b) qEcS qEcE := …  -- left out, as it's much like another proof
theorem qSZ_ (hF : Facts) : ∀ a : ℕ, a < Numerics.nB → ∀ b : ℕ, b < Numerics.nZ → QN (⟪gN (parZ b), χ a⟫) (qSZ a b) qSZS qSZE := by
  intro a ha b hb
  --> a : ℕ;  ha : a < nB;  b : ℕ;  hb : b < nZ
  refine QN.of ?_ (f_qSZ hF).1 ((f_qSZ hF).2 a ha b hb)
  --> ⊢ Near ⟪gN (parZ b), χ a⟫ (qSZM a b) 0
  rw [qSZM]
  --> ⊢ Near ⟪gN (parZ b), χ a⟫ (SZm a b) 0
  refine Near.cast (Near.rfl' _) ?_
  --> ⊢ ⟪gN (parZ b), χ a⟫ = SZm a b
  exact gN_inner (parZP hF hb) (chP hF ha)
theorem qZZ_ (hF : Facts) : ∀ a : ℕ, a < Numerics.nZ → ∀ b : ℕ, b < Numerics.nZ → QN (⟪gN (parZ b), gN (parZ a)⟫) (qZZ a b) qZZS qZZE := by
  intro a ha b hb
  --> a : ℕ;  ha : a < nZ;  b : ℕ;  hb : b < nZ
  refine QN.of ?_ (f_qZZ hF).1 ((f_qZZ hF).2 a ha b hb)
  --> ⊢ Near ⟪gN (parZ b), gN (parZ a)⟫ (qZZM a b) 0
  rw [qZZM]
  --> ⊢ Near ⟪gN (parZ b), gN (parZ a)⟫ (ZZm a b) 0
  refine Near.cast (Near.rfl' _) ?_
  --> ⊢ ⟪gN (parZ b), gN (parZ a)⟫ = ZZm a b
  exact gN_inner (parZP hF hb) (parZP hF ha)
theorem LG_ (hF : Facts) : ∀ a : ℕ, a < Numerics.nB → ∀ j : ℕ, j < Numerics.nW → QN (⟪gZ (Cf j), χ a⟫) (LG a j) LGS LGE := by
  intro a ha j hj
  --> a : ℕ;  ha : a < nB;  j : ℕ;  hj : j < nW
  have eq_ : LG a j = LGB a j := by
    rw [LG, LGF, fl_div hj, fl_mod hj]
  have h_ := mmQ' (K := Numerics.nZ) (fun k hk => (qSZ_ hF a ha k hk)) (fun k hk => (qCf_ hF j hj k hk)) (f_LGP hF) (f_LGL hF j hj) eq_ (f_LG hF _ (fl_lt ha hj))
  --> h_ : QN (∑ k ∈ range nZ, ⟪gN (parZ k), χ a⟫ * Cf j k) (LG a j) (16 * qSZS * qCfS / ↑LGY) (mradN qSZS qSZE qCfS qCfE (↑nZ) (↑nZ * 72057594037927936) ↑LGL)
  refine QN.cast h_ ?_
  --> ⊢ ⟪gZ (Cf j), χ a⟫ = ∑ k ∈ range nZ, ⟪gN (parZ k), χ a⟫ * Cf j k
  exact gZ_inner ..
theorem LEe_ (hF : Facts) : ∀ a : ℕ, a < Numerics.nB → ∀ j : ℕ, j < Numerics.nE → QN (⟪gZ (Ec j), χ a⟫) (LEe a j) LEeS LEeE := by
  intro a ha j hj
  --> a : ℕ;  ha : a < nB;  j : ℕ;  hj : j < nE
  have eq_ : LEe a j = LEeB a j := by
    rw [LEe, LEeF, fl_div hj, fl_mod hj]
  have h_ := mmQ' (K := Numerics.nZ) (fun k hk => (qSZ_ hF a ha k hk)) (fun k hk => (qEc_ hF j hj k hk)) (f_LEeP hF) (f_LEeL hF j hj) eq_ (f_LEe hF _ (fl_lt ha hj))
  --> h_ : QN (∑ k ∈ range nZ, ⟪gN (parZ k), χ a⟫ * Ec j k) (LEe a j) (16 * qSZS * qEcS / ↑LEeY) (mradN qSZS qSZE qEcS qEcE (↑nZ) (↑nZ * 72057594037927936) ↑LEeL)
  refine QN.cast h_ ?_
  --> ⊢ ⟪gZ (Ec j), χ a⟫ = ∑ k ∈ range nZ, ⟪gN (parZ k), χ a⟫ * Ec j k
  exact gZ_inner ..
theorem OG1_ (hF : Facts) : ∀ j : ℕ, j < Numerics.nW → ∀ a : ℕ, a < Numerics.nZ → QN (⟪gZ (Cf j), gN (parZ a)⟫) (OG1 j a) OG1S OG1E := by
  intro j hj a ha
  --> j : ℕ;  hj : j < nW;  a : ℕ;  ha : a < nZ
  have eq_ : OG1 j a = OG1B j a := by
    rw [OG1, OG1F, fl_div ha, fl_mod ha]
  have h_ := mmQ' (K := Numerics.nZ) (fun k hk => (qZZ_ hF a ha k hk)) (fun k hk => (qCf_ hF j hj k hk)) (f_OG1P hF) (f_OG1L hF j hj) eq_ (f_OG1 hF _ (fl_lt hj ha))
  --> h_ : QN (∑ k ∈ range nZ, ⟪gN (parZ k), gN (parZ a)⟫ * Cf j k) (OG1 j a) (16 * qZZS * qCfS / ↑OG1Y) (mradN qZZS qZZE qCfS qCfE (↑nZ) (↑nZ * 72057594037927936) ↑OG1L)
  refine QN.cast h_ ?_
  --> ⊢ ⟪gZ (Cf j), gN (parZ a)⟫ = ∑ k ∈ range nZ, ⟪gN (parZ k), gN (parZ a)⟫ * Cf j k
  exact gZ_inner ..
theorem OG_ (hF : Facts) : ∀ i : ℕ, i < Numerics.nW → ∀ j : ℕ, j < Numerics.nW → Near (⟪gZ (Cf i), gZ (Cf j)⟫) (OGM i j) (OGR i j) := by
  refine Near.symm2 (t := fun i j => ⟪gZ (Cf i), gZ (Cf j)⟫) (m := OGM0) (r := OGR0) (fun i j => real_inner_comm ..) ?_
  --> ⊢ ∀ i < nW, ∀ j < nW, j ≤ i → Near ⟪gZ (Cf i), gZ (Cf j)⟫ (OGM0 i j) (OGR0 i j)
  intro i hi j hj le_
  --> i : ℕ;  hi : i < nW;  j : ℕ;  hj : j < nW;  le_ : j ≤ i
  rw [OGM0, if_pos le_]
  --> ⊢ Near ⟪gZ (Cf i), gZ (Cf j)⟫ (OG1S * qCfS * ((↑(OGT i j) - ↑(OGW j)) / 72057594037927936)) (OGR0 i j)
  rw [OGT, if_pos le_]
  --> ⊢ Near ⟪gZ (Cf i), gZ (Cf j)⟫ (OG1S * qCfS * ((↑(∑ k ∈ range nZ, trmN (OG1 i k) (qCf j k)) - ↑(OGW j)) / 72057594037927936)) (OGR0 i j)
  have h_ := mmR' (K := Numerics.nZ) (fun k hk => (OG1_ hF i hi k hk)) (fun k hk => (qCf_ hF j hj k hk))
  --> h_ : Near (∑ k ∈ range nZ, ⟪gZ (Cf i), gN (parZ k)⟫ * Cf j k) (OG1S * qCfS * ((↑(∑ k ∈ range nZ, trmN (OG1 i k) (qCf j k)) - ↑(∑ k ∈ range nZ, magN (qCf j k))) / 72057594037927936)) (mradN OG1S OG1E qCfS qCfE ↑nZ ↑(∑ k ∈ range nZ, magN (OG1 i k)) ↑(∑ k ∈ range nZ, magN (qCf j k)))
  refine Near.cast h_ ?_
  --> ⊢ ⟪gZ (Cf i), gZ (Cf j)⟫ = ∑ k ∈ range nZ, ⟪gZ (Cf i), gN (parZ k)⟫ * Cf j k
  rw [real_inner_comm, gZ_inner]; /-> ⊢ ∑ k ∈ range nZ, ⟪gN (parZ k), gZ (Cf i)⟫ * Cf j k = ∑ k ∈ range nZ, ⟪gZ (Cf i), gN (parZ k)⟫ * Cf j k -/ exact sum_cg fun _ _ => by rw [real_inner_comm]
theorem Near.blk {n : ℕ} {A B C D a b c d p q r s : ℕ → ℕ → ℝ} (h : ∀ i < n, ∀ j < n, Near (A i j) (a i j) (p i j) ∧ Near (B i j) (b i j) (q i j) ∧ Near (C i j) (c i j) (r i j) ∧ Near (D i j) (d i j) (s i j))
    {i j} (hi : i < n + n) (hj : j < n + n) : Near (blk n A B C D i j) (blk n a b c d i j) (blk n p q r s i j) := by
  unfold Sol.blk; split_ifs
  --> h✝¹ : i < n;  h✝ : j < n  ⊢ Near (A i j) (a i j) (p i j)
  exacts [(h _ (by omega) _ (by omega)).1, (h _ (by omega) _ (by omega)).2.1, (h _ (by omega) _ (by omega)).2.2.1, (h _ (by omega) _ (by omega)).2.2.2]
def FGt : ℕ → ℕ → ℝ := blk nM (Ghh sv Mm fun i j => ⟪gZ (Zc i), gZ (Zc j)⟫) (Ghz sv Mm fun i j => ⟪gZ (Hc i), gZ (Zc j)⟫) (fun _ _ => 0) (Gzz sv Mm fun i j => ⟪gZ (Hc i), gZ (Hc j)⟫)
theorem FG_ (hF : Facts) : ∀ i : ℕ, i < Numerics.nW → ∀ j : ℕ, j < Numerics.nW → Near (FGt i j) (FGM i j) (FGR i j) := by
  intro i hi j hj
  --> i : ℕ;  hi : i < nW;  j : ℕ;  hj : j < nW
  rw [FGM]
  --> ⊢ Near (FGt i j) (if i < nM then if j < nM then gc1 i j * OGM (nM + i) (nM + j) else gc2 i (j - nM) * OGM (j - nM) (nM + i) else if j < nM then 0 else gc3 (i - nM) (j - nM) * OGM (i - nM) (j - nM)) (FGR i j)
  refine Near.blk (n := nM) (a := fun i j => ((Numerics.gc1 i j) * (Numerics.OGM (Numerics.nM + i) (Numerics.nM + j)))) (b := fun i j => ((Numerics.gc2 i j) * (Numerics.OGM j (Numerics.nM + i)))) (c := fun i j => ((0 : ℝ))) (d := fun i j => ((Numerics.gc3 i j) * (Numerics.OGM i j))) (p := fun i j => ((|(Numerics.gc1 i j)|) * (Numerics.OGR (Numerics.nM + i) (Numerics.nM + j)))) (q := fun i j => ((|(Numerics.gc2 i j)|) * (Numerics.OGR j (Numerics.nM + i)))) (r := fun i j => ((0 : ℝ))) (s := fun i j => ((|(Numerics.gc3 i j)|) * (Numerics.OGR i j))) (fun i hi j hj => ?_) hi hj
  --> hi✝ : i✝ < nW;  hj✝ : j✝ < nW;  hi : i < nM;  hj : j < nM
  --> ⊢ Near (Ghh sv Mm (fun i j => ⟪gZ (Zc i), gZ (Zc j)⟫) i j) (gc1 i j * OGM (nM + i) (nM + j)) (|gc1 i j| * OGR (nM + i) (nM + j)) ∧ Near (Ghz sv Mm (fun i j => ⟪gZ (Hc i), gZ (Zc j)⟫) i j) (gc2 i j * OGM j (nM + i)) (|gc2 i j| * OGR j (nM + i)) ∧ Near 0 0 0 ∧ Near (Gzz sv Mm (fun i j => ⟪gZ (Hc i), gZ (Hc j)⟫) i j) (gc3 i j * OGM i j) (|gc3 i j| * OGR i j)
  have O (i j) (h : i < nM + nM) (k : j < nM + nM) := OG_ hF i h j k
  --> O : ∀ (i j : ℕ), i < nM + nM → j < nM + nM → Near ⟪gZ (Cf i), gZ (Cf j)⟫ (OGM i j) (OGR i j)
  have a := O (nM + i) (nM + j) (by omega) (by omega); have b := O j (nM + i) (by omega) (by omega); have c := O i j (by omega) (by omega)
  --> a : Near ⟪gZ (Cf (nM + i)), gZ (Cf (nM + j))⟫ (OGM (nM + i) (nM + j)) (OGR (nM + i) (nM + j))
  --> b : Near ⟪gZ (Cf j), gZ (Cf (nM + i))⟫ (OGM j (nM + i)) (OGR j (nM + i))
  --> c : Near ⟪gZ (Cf i), gZ (Cf j)⟫ (OGM i j) (OGR i j)
  simp only [Cf_add, Cf_lt hi, Cf_lt hj] at a b c
  --> a : Near ⟪gZ (Zc i), gZ (Zc j)⟫ (OGM (nM + i) (nM + j)) (OGR (nM + i) (nM + j))
  --> b : Near ⟪gZ (Hc j), gZ (Zc i)⟫ (OGM j (nM + i)) (OGR j (nM + i))
  --> c : Near ⟪gZ (Hc i), gZ (Hc j)⟫ (OGM i j) (OGR i j)
  exact ⟨a.cmul (gc1 i j), b.cmul (gc2 i j), Near.rfl' 0, c.cmul (gc3 i j)⟩
theorem FE_ (hF : Facts) : ∀ i : ℕ, i < Numerics.nE → ∀ j : ℕ, j < Numerics.nE → Near (-(1 / dR / 4) * gt (yR i) (yR j)) (FEM i j) (FER i j) := by
  intro i hi j hj
  --> i : ℕ;  hi : i < nE;  j : ℕ;  hj : j < nE
  rw [FEM]
  --> ⊢ Near (-(1 / dR / 4) * gt (yR i) (yR j)) (-(1 / dR / 4) * TRM i j) (FER i j)
  exact (TR_ hF i hi j hj).cmul _
theorem qFg_ (hF : Facts) : ∀ i : ℕ, i < Numerics.nW → ∀ k : ℕ, k < Numerics.nW → QN (FGx i k) (qFg i k) qFgS qFgE := by
  intro i hi k hk
  --> i : ℕ;  hi : i < nW;  k : ℕ;  hk : k < nW
  refine QN.of ?_ (f_qFg hF).1 ((f_qFg hF).2 i hi k hk)
  --> ⊢ Near (FGx i k) (qFgM i k) 0
  rw [qFgM]
  --> ⊢ Near (FGx i k) (FGx i k) 0
  refine Near.cast (Near.rfl' _) ?_
  --> ⊢ FGx i k = FGx i k
  rfl
theorem UFg_ (hF : Facts) : ∀ a : ℕ, a < Numerics.nB → ∀ i : ℕ, i < Numerics.nW → QN (∑ k ∈ range nW, ⟪gZ (Cf k), χ a⟫ * FGx i k) (UFg a i) UFgS UFgE := by
  intro a ha i hi
  --> a : ℕ;  ha : a < nB;  i : ℕ;  hi : i < nW
  have eq_ : UFg a i = UFgB a i := by
    rw [UFg, UFgF, fl_div hi, fl_mod hi]
  have h_ := mmQ' (K := Numerics.nW) (fun k hk => (LG_ hF a ha k hk)) (fun k hk => (qFg_ hF i hi k hk)) (f_UFgP hF) (f_UFgL hF i hi) eq_ (f_UFg hF _ (fl_lt ha hi))
  --> h_ : QN (∑ k ∈ range nW, ⟪gZ (Cf k), χ a⟫ * FGx i k) (UFg a i) (16 * LGS * qFgS / ↑UFgY) (mradN LGS LGE qFgS qFgE (↑nW) (↑nW * 72057594037927936) ↑UFgL)
  refine QN.cast h_ ?_
  --> ⊢ ∑ k ∈ range nW, ⟪gZ (Cf k), χ a⟫ * FGx i k = ∑ k ∈ range nW, ⟪gZ (Cf k), χ a⟫ * FGx i k
  rfl
theorem RKg_ (hF : Facts) : ∀ a : ℕ, a < Numerics.nB → ∀ b : ℕ, b < Numerics.nB → Near (RK nW (fun k => gZ (Cf k)) FGx a b) (RKgM a b) (RKgR a b) := by
  intro a ha b hb
  --> a : ℕ;  ha : a < nB;  b : ℕ;  hb : b < nB
  rw [RKgM]
  --> ⊢ Near … (LGS * UFgS * ((↑(RKgT a b) - ↑(RKgW b)) / 72057594037927936)) (RKgR a b)
  rw [RKgT, if_pos le_rfl]
  --> ⊢ Near … (LGS * UFgS * ((↑(∑ k ∈ range nW, trmN (LG a k) (UFg b k)) - ↑(RKgW b)) / 72057594037927936)) (RKgR a b)
  have h_ := mmR' (K := Numerics.nW) (fun k hk => (LG_ hF a ha k hk)) (fun k hk => (UFg_ hF b hb k hk))
  --> h_ : Near (∑ k ∈ range nW, ⟪gZ (Cf k), χ a⟫ * ∑ k_1 ∈ range nW, ⟪gZ (Cf k_1), χ b⟫ * FGx k k_1) (LGS * UFgS * ((↑(∑ k ∈ range nW, trmN (LG a k) (UFg b k)) - ↑(∑ k ∈ range nW, magN (UFg b k))) / 72057594037927936)) (mradN LGS LGE UFgS UFgE ↑nW ↑(∑ k ∈ range nW, magN (LG a k)) ↑(∑ k ∈ range nW, magN (UFg b k)))
  refine Near.cast h_ ?_
  --> ⊢ RK nW (fun k => gZ (Cf k)) FGx a b = ∑ k ∈ range nW, ⟪gZ (Cf k), χ a⟫ * ∑ k_1 ∈ range nW, ⟪gZ (Cf k_1), χ b⟫ * FGx k k_1
  rfl
theorem qFe_ (hF : Facts) : ∀ i : ℕ, i < Numerics.nE → ∀ k : ℕ, k < Numerics.nE → QN (FELo i k) (qFe i k) qFeS qFeE := by
  intro i hi k hk
  --> i : ℕ;  hi : i < nE;  k : ℕ;  hk : k < nE
  refine QN.of ?_ (f_qFe hF).1 ((f_qFe hF).2 i hi k hk)
  --> ⊢ Near (FELo i k) (qFeM i k) 0
  rw [qFeM]
  --> ⊢ Near (FELo i k) (FELo i k) 0
  refine Near.cast (Near.rfl' _) ?_
  --> ⊢ FELo i k = FELo i k
  rfl
theorem UFe_ (hF : Facts) : ∀ a : ℕ, a < Numerics.nB → ∀ i : ℕ, i < Numerics.nE → QN (∑ k ∈ range nE, ⟪gZ (Ec k), χ a⟫ * FELo i k) (UFe a i) UFeS UFeE := by
  intro a ha i hi
  --> a : ℕ;  ha : a < nB;  i : ℕ;  hi : i < nE
  have eq_ : UFe a i = UFeB a i := by
    rw [UFe, UFeF, fl_div hi, fl_mod hi]
  have h_ := mmQ' (K := Numerics.nE) (fun k hk => (LEe_ hF a ha k hk)) (fun k hk => (qFe_ hF i hi k hk)) (f_UFeP hF) (f_UFeL hF i hi) eq_ (f_UFe hF _ (fl_lt ha hi))
  --> h_ : QN (∑ k ∈ range nE, ⟪gZ (Ec k), χ a⟫ * FELo i k) (UFe a i) (16 * LEeS * qFeS / ↑UFeY) (mradN LEeS LEeE qFeS qFeE (↑nE) (↑nE * 72057594037927936) ↑UFeL)
  refine QN.cast h_ ?_
  --> ⊢ ∑ k ∈ range nE, ⟪gZ (Ec k), χ a⟫ * FELo i k = ∑ k ∈ range nE, ⟪gZ (Ec k), χ a⟫ * FELo i k
  rfl
theorem RKe_ (hF : Facts) : ∀ a : ℕ, a < Numerics.nB → ∀ b : ℕ, b < Numerics.nB → Near (RK nE (fun k => gZ (Ec k)) FELo a b) (RKeM a b) (RKeR a b) := by
  intro a ha b hb
  --> a : ℕ;  ha : a < nB;  b : ℕ;  hb : b < nB
  rw [RKeM]
  --> ⊢ Near … (LEeS * UFeS * ((↑(RKeT a b) - ↑(RKeW b)) / 72057594037927936)) (RKeR a b)
  rw [RKeT, if_pos le_rfl]
  --> ⊢ Near … (LEeS * UFeS * ((↑(∑ k ∈ range nE, trmN (LEe a k) (UFe b k)) - ↑(RKeW b)) / 72057594037927936)) (RKeR a b)
  have h_ := mmR' (K := Numerics.nE) (fun k hk => (LEe_ hF a ha k hk)) (fun k hk => (UFe_ hF b hb k hk))
  --> h_ : Near (∑ k ∈ range nE, ⟪gZ (Ec k), χ a⟫ * ∑ k_1 ∈ range nE, ⟪gZ (Ec k_1), χ b⟫ * FELo k k_1) (LEeS * UFeS * ((↑(∑ k ∈ range nE, trmN (LEe a k) (UFe b k)) - ↑(∑ k ∈ range nE, magN (UFe b k))) / 72057594037927936)) (mradN LEeS LEeE UFeS UFeE ↑nE ↑(∑ k ∈ range nE, magN (LEe a k)) ↑(∑ k ∈ range nE, magN (UFe b k)))
  refine Near.cast h_ ?_
  --> ⊢ RK nE (fun k => gZ (Ec k)) FELo a b = ∑ k ∈ range nE, ⟪gZ (Ec k), χ a⟫ * ∑ k_1 ∈ range nE, ⟪gZ (Ec k_1), χ b⟫ * FELo k k_1
  rfl
theorem qYPx_ (hF : Facts) : ∀ a : ℕ, a < Numerics.nB → ∀ m : ℕ, m < Numerics.nM → QN (qYPS * qv (qYP a m)) (qYPx a m) qYPxS qYPxE := by
  intro a ha m hm
  --> a : ℕ;  ha : a < nB;  m : ℕ;  hm : m < nM
  rw [qYPx, qYPxS, qYPxE]; /-> ⊢ QN (qYPS * qv (qYP a m)) (qYP a m) qYPS 0 -/ exact ⟨(qYP_ hF a ha m hm).1, (qYP_ hF a ha m hm).2.1, Near.rfl' _⟩
theorem XTP_ (hF : Facts) : ∀ a : ℕ, a < Numerics.nB → ∀ b : ℕ, b < Numerics.nB → Near (∑ k ∈ range nM, (qYPS * qv (qYP a k)) * ⟪gZ (Zc k), χ b⟫) (XTPM a b) (XTPR a b) := by
  intro a ha b hb
  --> a : ℕ;  ha : a < nB;  b : ℕ;  hb : b < nB
  rw [XTPM]
  --> ⊢ Near … (qYPxS * LGS * ((↑(XTPT a b) - ↑(XTPW b)) / 72057594037927936)) (XTPR a b)
  rw [XTPT, if_pos le_rfl]
  --> ⊢ Near … (qYPxS * LGS * ((↑(∑ k ∈ range nM, trmN (qYPx a k) (LG b (nM + k))) - ↑(XTPW b)) / 72057594037927936)) (XTPR a b)
  have h_ := mmR' (K := Numerics.nM) (fun k hk => (qYPx_ hF a ha k hk)) (fun k hk => (LG_ hF b hb (Numerics.nM + k) (Nat.add_lt_add_left hk _)))
  --> h_ : Near (∑ k ∈ range nM, qYPS * qv (qYP a k) * ⟪gZ (Cf (nM + k)), χ b⟫) (qYPxS * LGS * ((↑(∑ k ∈ range nM, trmN (qYPx a k) (LG b (nM + k))) - ↑(∑ k ∈ range nM, magN (LG b (nM + k)))) / 72057594037927936)) (mradN qYPxS qYPxE LGS LGE ↑nM ↑(∑ k ∈ range nM, magN (qYPx a k)) ↑(∑ k ∈ range nM, magN (LG b (nM + k))))
  refine Near.cast h_ ?_
  --> ⊢ ∑ k ∈ range nM, … = ∑ k ∈ range nM, qYPS * qv (qYP a k) * ⟪gZ (Cf (nM + k)), χ b⟫
  simp only [Cf_add]
theorem GZz_ (hF : Facts) : ∀ a : ℕ, a < Numerics.nB → ∀ b : ℕ, b < Numerics.nB → Near (∑ k ∈ range nM, ⟪gZ (Zc k), χ a⟫ * ⟪gZ (Zc k), χ b⟫) (GZzM a b) (GZzR a b) := by
  refine Near.symm2 (t := fun a b => ∑ k ∈ range nM, ⟪gZ (Zc k), χ a⟫ * ⟪gZ (Zc k), χ b⟫) (m := GZzM0) (r := GZzR0) (fun a b => sum_cg fun _ _ => mul_comm _ _) ?_
  --> ⊢ ∀ i < nB, ∀ j < nB, j ≤ i → Near (∑ k ∈ range nM, ⟪gZ (Zc k), χ i⟫ * ⟪gZ (Zc k), χ j⟫) (GZzM0 i j) (GZzR0 i j)
  intro a ha b hb le_
  --> a : ℕ;  ha : a < nB;  b : ℕ;  hb : b < nB;  le_ : b ≤ a
  --> ⊢ Near (∑ k ∈ range nM, ⟪gZ (Zc k), χ a⟫ * ⟪gZ (Zc k), χ b⟫) (GZzM0 a b) (GZzR0 a b)
  rw [GZzM0, if_pos le_]
  --> ⊢ Near … (LGS * LGS * ((↑(GZzT a b) - ↑(GZzW b)) / 72057594037927936)) (GZzR0 a b)
  rw [GZzT, if_pos le_]
  --> ⊢ Near … (LGS * LGS * ((↑(∑ k ∈ range nM, trmN (LG a (nM + k)) (LG b (nM + k))) - ↑(GZzW b)) / 72057594037927936)) (GZzR0 a b)
  have h_ := mmR' (K := Numerics.nM) (fun k hk => (LG_ hF a ha (Numerics.nM + k) (Nat.add_lt_add_left hk _))) (fun k hk => (LG_ hF b hb (Numerics.nM + k) (Nat.add_lt_add_left hk _)))
  --> h_ : Near (∑ k ∈ range nM, ⟪gZ (Cf (nM + k)), χ a⟫ * ⟪gZ (Cf (nM + k)), χ b⟫) (LGS * LGS * ((↑(∑ k ∈ range nM, trmN (LG a (nM + k)) (LG b (nM + k))) - ↑(∑ k ∈ range nM, magN (LG b (nM + k)))) / 72057594037927936)) (mradN LGS LGE LGS LGE ↑nM ↑(∑ k ∈ range nM, magN (LG a (nM + k))) ↑(∑ k ∈ range nM, magN (LG b (nM + k))))
  refine Near.cast h_ ?_
  --> ⊢ ∑ k ∈ range nM, ⟪gZ (Zc k), χ a⟫ * ⟪gZ (Zc k), χ b⟫ = ∑ k ∈ range nM, ⟪gZ (Cf (nM + k)), χ a⟫ * ⟪gZ (Cf (nM + k)), χ b⟫
  simp only [Cf_add]
theorem qYRx_ (hF : Facts) : ∀ a : ℕ, a < Numerics.nB → ∀ m : ℕ, m < Numerics.nE → QN (qYRS * qv (qYR a m)) (qYRx a m) qYRxS qYRxE := by
  intro a ha m hm
  --> a : ℕ;  ha : a < nB;  m : ℕ;  hm : m < nE
  rw [qYRx, qYRxS, qYRxE]; /-> ⊢ QN (qYRS * qv (qYR a m)) (qYR a m) qYRS 0 -/ exact ⟨(qYR_ hF a ha m hm).1, (qYR_ hF a ha m hm).2.1, Near.rfl' _⟩
theorem XTR_ (hF : Facts) : ∀ a : ℕ, a < Numerics.nB → ∀ b : ℕ, b < Numerics.nB → Near (∑ k ∈ range nE, (qYRS * qv (qYR a k)) * ⟪gZ (Ec k), χ b⟫) (XTRM a b) (XTRR a b) := by
  intro a ha b hb
  --> a : ℕ;  ha : a < nB;  b : ℕ;  hb : b < nB
  rw [XTRM]
  --> ⊢ Near … (qYRxS * LEeS * ((↑(XTRT a b) - ↑(XTRW b)) / 72057594037927936)) (XTRR a b)
  rw [XTRT, if_pos le_rfl]
  --> ⊢ Near … (qYRxS * LEeS * ((↑(∑ k ∈ range nE, trmN (qYRx a k) (LEe b k)) - ↑(XTRW b)) / 72057594037927936)) (XTRR a b)
  have h_ := mmR' (K := Numerics.nE) (fun k hk => (qYRx_ hF a ha k hk)) (fun k hk => (LEe_ hF b hb k hk))
  --> h_ : Near (∑ k ∈ range nE, qYRS * qv (qYR a k) * ⟪gZ (Ec k), χ b⟫) (qYRxS * LEeS * ((↑(∑ k ∈ range nE, trmN (qYRx a k) (LEe b k)) - ↑(∑ k ∈ range nE, magN (LEe b k))) / 72057594037927936)) (mradN qYRxS qYRxE LEeS LEeE ↑nE ↑(∑ k ∈ range nE, magN (qYRx a k)) ↑(∑ k ∈ range nE, magN (LEe b k)))
  refine Near.cast h_ ?_
  --> ⊢ ∑ k ∈ range nE, … = ∑ k ∈ range nE, qYRS * qv (qYR a k) * ⟪gZ (Ec k), χ b⟫
  rfl
theorem GEe_ (hF : Facts) : ∀ a : ℕ, a < Numerics.nB → ∀ b : ℕ, b < Numerics.nB → Near (∑ k ∈ range nE, ⟪gZ (Ec k), χ a⟫ * ⟪gZ (Ec k), χ b⟫) (GEeM a b) (GEeR a b) := by
  refine Near.symm2 (t := fun a b => ∑ k ∈ range nE, ⟪gZ (Ec k), χ a⟫ * ⟪gZ (Ec k), χ b⟫) (m := GEeM0) (r := GEeR0) (fun a b => sum_cg fun _ _ => mul_comm _ _) ?_
  --> ⊢ ∀ i < nB, ∀ j < nB, j ≤ i → Near (∑ k ∈ range nE, ⟪gZ (Ec k), χ i⟫ * ⟪gZ (Ec k), χ j⟫) (GEeM0 i j) (GEeR0 i j)
  intro a ha b hb le_
  --> a : ℕ;  ha : a < nB;  b : ℕ;  hb : b < nB;  le_ : b ≤ a
  --> ⊢ Near (∑ k ∈ range nE, ⟪gZ (Ec k), χ a⟫ * ⟪gZ (Ec k), χ b⟫) (GEeM0 a b) (GEeR0 a b)
  rw [GEeM0, if_pos le_]
  --> ⊢ Near … (LEeS * LEeS * ((↑(GEeT a b) - ↑(GEeW b)) / 72057594037927936)) (GEeR0 a b)
  rw [GEeT, if_pos le_]
  --> ⊢ Near … (LEeS * LEeS * ((↑(∑ k ∈ range nE, trmN (LEe a k) (LEe b k)) - ↑(GEeW b)) / 72057594037927936)) (GEeR0 a b)
  have h_ := mmR' (K := Numerics.nE) (fun k hk => (LEe_ hF a ha k hk)) (fun k hk => (LEe_ hF b hb k hk))
  --> h_ : Near (∑ k ∈ range nE, ⟪gZ (Ec k), χ a⟫ * ⟪gZ (Ec k), χ b⟫) (LEeS * LEeS * ((↑(∑ k ∈ range nE, trmN (LEe a k) (LEe b k)) - ↑(∑ k ∈ range nE, magN (LEe b k))) / 72057594037927936)) (mradN LEeS LEeE LEeS LEeE ↑nE ↑(∑ k ∈ range nE, magN (LEe a k)) ↑(∑ k ∈ range nE, magN (LEe b k)))
  refine Near.cast h_ ?_
  --> ⊢ ∑ k ∈ range nE, ⟪gZ (Ec k), χ a⟫ * ⟪gZ (Ec k), χ b⟫ = ∑ k ∈ range nE, ⟪gZ (Ec k), χ a⟫ * ⟪gZ (Ec k), χ b⟫
  rfl

end Sol
end
noncomputable section
namespace Sol
open MeasureTheory Finset Numerics
open scoped RealInnerProductSpace
set_option autoImplicit false

def zv (z : ℕ) : ℕ → F1 := cat nL (fun p => ξ (zi z p)) fun i => lc nB (Cp z i) ξ
def zφ (z i : ℕ) : F1 := lc nb (Cph i) (zv z)
theorem zi_lt (hF : Facts) {z p} (hz : z < 6) (hp : p < nL) : zi z p < nB := ((f_zi hF).2.2.1 z hz p hp).1
theorem tb_eq (hF : Facts) {z a} (hz : z < 6) (ha : a < nB) (j) : tb z j a = ⟪zv z j, ξ a⟫ := by
  rw [tb, zv, cat]; split_ifs with h
  --> h : j < nL  ⊢ S2 (zi z j) a = ⟪ξ (zi z j), ξ a⟫
  · exact S2_eq hF (zi_lt hF hz h) ha
  --> h : ¬j < nL  ⊢ ∑ b ∈ range nB, Cp z (j - nL) b * S2 b a = ⟪lc nB (Cp z (j - nL)) ξ, ξ a⟫
  · rw [lc_inner]; /-> ⊢ ∑ b ∈ range nB, Cp z (j - nL) b * S2 b a = ∑ i ∈ range nB, Cp z (j - nL) i * ⟪ξ i, ξ a⟫ -/ exact sum_cg fun b hb => by rw [S2_eq hF hb ha]
theorem lb_eq (hF : Facts) {z a} (hz : z < 6) (ha : a < nB) (j) : lb z j a = ⟪zv z j, χ a⟫ := by
  rw [lb, zv, cat]; split_ifs with h
  --> h : j < nL  ⊢ Sm (zi z j) a = ⟪ξ (zi z j), χ a⟫
  · exact Sm_eq hF (zi_lt hF hz h) ha
  --> h : ¬j < nL  ⊢ ∑ b ∈ range nB, Cp z (j - nL) b * Sm b a = ⟪lc nB (Cp z (j - nL)) ξ, χ a⟫
  · rw [lc_inner]; /-> ⊢ ∑ b ∈ range nB, Cp z (j - nL) b * Sm b a = ∑ i ∈ range nB, Cp z (j - nL) i * ⟪ξ i, χ a⟫ -/ exact sum_cg fun b hb => by rw [Sm_eq hF hb ha]
theorem Ob_eq (hF : Facts) {z} (hz : z < 6) (j k) : Ob z j k = ⟪zv z j, zv z k⟫ := by
  rw [Ob, show zv z k = if k < nL then ξ (zi z k) else lc nB (Cp z (k - nL)) ξ from rfl]; split_ifs with h
  --> h : k < nL  ⊢ tb z j (zi z k) = ⟪zv z j, ξ (zi z k)⟫
  · exact tb_eq hF hz (zi_lt hF hz h) j
  --> h : ¬k < nL  ⊢ ∑ a ∈ range nB, Cp z (k - nL) a * tb z j a = ⟪zv z j, lc nB (Cp z (k - nL)) ξ⟫
  · rw [inner_lc]; /-> ⊢ ∑ a ∈ range nB, Cp z (k - nL) a * tb z j a = ∑ i ∈ range nB, Cp z (k - nL) i * ⟪zv z j, ξ i⟫ -/ exact sum_cg fun b hb => by rw [tb_eq hF hz hb]
theorem Ob_lc (hF : Facts) {z} (hz : z < 6) (u v : ℕ → ℝ) : ∑ x ∈ range nb, u x * ∑ y ∈ range nb, v y * Ob z x y = ⟪lc nb u (zv z), lc nb v (zv z)⟫ := by
  rw [lc_inner]; /-> ⊢ ∑ x ∈ range nb, u x * ∑ y ∈ range nb, v y * Ob z x y = ∑ i ∈ range nb, u i * ⟪zv z i, lc nb v (zv z)⟫ -/ simp only [inner_lc, Ob_eq hF hz]
def zp (z x : ℕ) : Par := xi (zi z (za z x))
def zp' (z x : ℕ) : Par := xi (zi z (zb z x))
theorem ob_le (hF : Facts) (k) (h : k < nO) : -beta ≤ ob k := by have := (f_zi hF).2.1 k h; rw [ob]; /-> this : 0 ≤ og k  ⊢ -beta ≤ og k - beta -/ linarith
theorem NN_symm (p q r s : Par) : NN nO oc ob (p + q) (r + s) = NN nO oc ob (q + p) (s + r) := by rw [add_comm p, add_comm r]
def NZ (z x y w : ℕ) : ℝ := NN nO oc ob (zp z x + zp y w) (zp' z x + zp' y w)
theorem Nz_near (hF : Facts) {z x y w} (hz : z < 6) (hx : x < nP) (hy : y < 6) (hw : w < nP) {r : ℝ} (r0 : 0 ≤ r) : Near (NZ z x y w) (Nz z x y w r) r := by
  obtain ⟨b0, _, I, P, _⟩ := f_zi hF
  --> b0 : 0 < beta;  left✝ : ∀ k < nO, 0 ≤ og k
  --> I : ∀ z < 6, ∀ p < nL, zi z p < nB ∧ ∀ d < 3, beta < xi (zi z p) d
  --> P : ∀ z < 6, ∀ p < nP, za z p < nL ∧ zb z p < nL
  --> right✝ : (∀ z < 6, ∀ j < nb, 0 < zs z j) ∧ ∀ i < nI, 0 < nw i
  have p := I z hz _ (P z hz x hx).1; have q := I y hy _ (P y hy w hw).1; have s := I z hz _ (P z hz x hx).2; have t := I y hy _ (P y hy w hw).2
  --> p : zi z (za z x) < nB ∧ ∀ d < 3, beta < xi (zi z (za z x)) d
  --> q : zi y (za y w) < nB ∧ ∀ d < 3, beta < xi (zi y (za y w)) d
  --> s : zi z (zb z x) < nB ∧ ∀ d < 3, beta < xi (zi z (zb z x)) d
  --> t : zi y (zb y w) < nB ∧ ∀ d < 3, beta < xi (zi y (zb y w)) d
  have := Near.scr (NN_le (oc := oc) (p := zp z x + zp y w) (q := zp' z x + zp' y w) b0.le (ob_le hF) (fun d hd => (two_mul _).trans_lt (add_lt_add (p.2 d hd) (q.2 d hd)))
    (fun d hd => (two_mul _).trans_lt (add_lt_add (s.2 d hd) (t.2 d hd))) (Rn z)) r0
  --> this : Near (NN nO oc ob (zp z x + zp y w) (zp' z x + zp' y w)) (if (∑ k ∈ range nO, |oc k|) * (ov (zp z x + zp y w + iso (-2 * beta) (Rn z)) * ov (zp' z x + zp' y w + iso (-2 * beta) (Rn z))) < r then 0 else NN nO oc ob (zp z x + zp y w) (zp' z x + zp' y w)) r
  simp only [NZ, NN, zp, zp', gem_iso' ((xiI hF p.1).add (xiI hF q.1)) ((xiI hF s.1).add (xiI hF t.1))] at this ⊢
  --> ⊢ Near (ov (xi (zi z (za z x)) + xi (zi y (za y w))) * ov (xi (zi z (zb z x)) + xi (zi y (zb y w))) * ∑ x_1 ∈ range nO, oc x_1 * gm1 (1 / (xi (zi z (za z x)) + xi (zi y (za y w))) 0 + 1 / (xi (zi z (zb z x)) + xi (zi y (zb y w))) 0) (dd (xi (zi z (za z x)) + xi (zi y (za y w))) (xi (zi z (zb z x)) + xi (zi y (zb y w)))) (ob x_1)) (Nz z x y w r) r
  exact this
theorem dm_lt {i a b : ℕ} (h : i < a * b) : i / b < a ∧ i % b < b := ⟨Nat.div_lt_of_lt_mul (by rwa [mul_comm]), Nat.mod_lt _ (Nat.pos_of_ne_zero fun e => by simp [e] at h)⟩
theorem NI_ (hF : Facts) : ∀ i : ℕ, i < Numerics.nI → ∀ j : ℕ, j < Numerics.nI → Near (NZ (i / nP) (i % nP) (j / nP) (j % nP)) (NIM i j) (NIR i j) := by
  refine Near.symm2 (t := fun i j => NZ (i / nP) (i % nP) (j / nP) (j % nP)) (m := NIM0) (r := NIR0) (fun i j => NN_symm ..) ?_
  --> ⊢ ∀ i < nI, ∀ j < nI, j ≤ i → Near (NZ (i / nP) (i % nP) (j / nP) (j % nP)) (NIM0 i j) (NIR0 i j)
  intro i hi j hj le_
  --> i : ℕ;  hi : i < nI;  j : ℕ;  hj : j < nI;  le_ : j ≤ i
  rw [NIM0, if_pos le_]
  --> ⊢ Near … (Nz (i / nP) (i % nP) (j / nP) (j % nP) (nw i * nw j)) (NIR0 i j)
  exact Nz_near hF (dm_lt hi).1 (dm_lt hi).2 (dm_lt hj).1 (dm_lt hj).2 (mul_pos ((f_zi hF).2.2.2.2.2 i hi) ((f_zi hF).2.2.2.2.2 j hj)).le
theorem NF_ (hF : Facts) : ∀ z : ℕ, z < (6 : ℕ) → ∀ x : ℕ, x < Numerics.nP → ∀ y : ℕ, y < (6 : ℕ) → ∀ g : ℕ, g < Numerics.nGr → Near (∑ w ∈ range nP, zf y g w * NZ z x y w) (NFM z x y g) (NFR z x y g) := by
  intro z hz x hx y hy g hg
  --> z : ℕ;  hz : z < 6;  x : ℕ;  hx : x < nP;  y : ℕ;  hy : y < 6;  g : ℕ;  hg : g < nGr
  rw [NFM]
  --> ⊢ Near … (∑ w ∈ range nP, zf y g w * NIM (z * nP + x) (y * nP + w)) (NFR z x y g)
  refine ((Near.sum fun w hw => (NI_ hF _ (fl_lt hz hx) _ (fl_lt hy hw)).cmul (zf y g w)).cast (sum_cg fun w hw => ?_)).mono ?_
  --> w : ℕ;  hw : w < nP
  --> ⊢ zf y g w * NZ z x y w = zf y g w * NZ ((z * nP + x) / nP) ((z * nP + x) % nP) ((y * nP + w) / nP) ((y * nP + w) % nP)
  · rw [fl_div hx, fl_mod hx, fl_div hw, fl_mod hw]
  --> ⊢ ∑ i ∈ range nP, |zf y g i| * NIR (z * nP + x) (y * nP + i) ≤ NFR z x y g
  rw [NFR, zfw, mul_sum]; refine sum_le fun w _ => le_of_eq ?_
  --> w : ℕ;  x✝ : w < nP
  --> ⊢ |zf y g w| * NIR (z * nP + x) (y * nP + w) = nw (z * nP + x) * (|zf y g w| * nw (y * nP + w))
  rw [NIR, NIR0, fn_max_mul_fn_min nw]; /-> ⊢ |zf y g w| * (nw (z * nP + x) * nw (y * nP + w)) = nw (z * nP + x) * (|zf y g w| * nw (y * nP + w)) -/ ring
theorem NH_ (hF : Facts) : ∀ z : ℕ, z < (6 : ℕ) → ∀ f : ℕ, f < Numerics.nGr → ∀ y : ℕ, y < (6 : ℕ) → ∀ g : ℕ, g < Numerics.nGr → Near (∑ x ∈ range nP, zf z f x * ∑ w ∈ range nP, zf y g w * NZ z x y w) (NHM z f y g) (NHR z f y g) := by
  intro z hz f hf y hy g hg
  --> z : ℕ;  hz : z < 6;  f : ℕ;  hf : f < nGr;  y : ℕ;  hy : y < 6;  g : ℕ;  hg : g < nGr
  rw [NHM]
  --> ⊢ Near … (∑ x ∈ range nP, zf z f x * NFM z x y g) (NHR z f y g)
  exact Near.sum fun x hx => (NF_ hF z hz x hx y hy g hg).cmul _
theorem IN_ (hF : Facts) : ∀ i : ℕ, i < Numerics.nGG → ∀ j : ℕ, j < Numerics.nGG → Near ((if i / nGr = j / nGr then zN (i / nGr) (i % nGr) (j % nGr) else 0) - ∑ x ∈ range nP, zf (i / nGr) (i % nGr) x * ∑ w ∈ range nP, zf (j / nGr) (j % nGr) w * NZ (i / nGr) x (j / nGr) w) (INM i j) (INR i j) := by
  intro i hi j hj
  --> i : ℕ;  hi : i < nGG;  j : ℕ;  hj : j < nGG
  rw [INM]
  --> ⊢ Near … ((if i / nGr = j / nGr then zN (i / nGr) (i % nGr) (j % nGr) else 0) - NHM (i / nGr) (i % nGr) (j / nGr) (j % nGr)) (INR i j)
  exact (NH_ hF _ (dm_lt hi).1 _ (dm_lt hi).2 _ (dm_lt hj).1 _ (dm_lt hj).2).csub _
theorem IN_psd (hF : Facts) : psd Numerics.nGG fun i j => (if i / nGr = j / nGr then zN (i / nGr) (i % nGr) (j % nGr) else 0) - ∑ x ∈ range nP, zf (i / nGr) (i % nGr) x * ∑ w ∈ range nP, zf (j / nGr) (j % nGr) w * NZ (i / nGr) x (j / nGr) w := fun x => le_trans (f_IN hF x) (lower (IN_ hF) x)
theorem qzU_ (hF : Facts) : ∀ a : ℕ, a < Numerics.nB → ∀ j : ℕ, j < Numerics.nJ → QN (zU a j) (qzU a j) qzUS qzUE := …  -- left out, as it's much like another proof
theorem qzL_ (hF : Facts) : ∀ a : ℕ, a < Numerics.nB → ∀ j : ℕ, j < Numerics.nJ → QN (zL a j) (qzL a j) qzLS qzLE := …  -- left out, as it's much like another proof
theorem RKz_ (hF : Facts) : ∀ a : ℕ, a < Numerics.nB → ∀ b : ℕ, b < Numerics.nB → Near (∑ z ∈ range 6, ∑ i ∈ range nb, ⟪zv z i, χ a⟫ * ∑ k ∈ range nb, ⟪zv z k, χ b⟫ * FZ z i k) (RKzM a b) (RKzR a b) := by
  intro a ha b hb
  --> a : ℕ;  ha : a < nB;  b : ℕ;  hb : b < nB
  rw [RKzM]
  --> ⊢ Near … (qzLS * qzUS * ((↑(RKzT a b) - ↑(RKzW b)) / 72057594037927936)) (RKzR a b)
  rw [RKzT, if_pos le_rfl]
  --> ⊢ Near … (qzLS * qzUS * ((↑(∑ k ∈ range nJ, trmN (qzL a k) (qzU b k)) - ↑(RKzW b)) / 72057594037927936)) (RKzR a b)
  have h_ := mmR' (K := Numerics.nJ) (fun k hk => (qzL_ hF a ha k hk)) (fun k hk => (qzU_ hF b hb k hk))
  --> h_ : Near (∑ k ∈ range nJ, zL a k * zU b k) (qzLS * qzUS * ((↑(∑ k ∈ range nJ, trmN (qzL a k) (qzU b k)) - ↑(∑ k ∈ range nJ, magN (qzU b k))) / 72057594037927936)) (mradN qzLS qzLE qzUS qzUE ↑nJ ↑(∑ k ∈ range nJ, magN (qzL a k)) ↑(∑ k ∈ range nJ, magN (qzU b k)))
  refine Near.cast h_ ?_
  --> ⊢ ∑ z ∈ range 6, … = ∑ k ∈ range nJ, zL a k * zU b k
  rw [← sum_flat]; refine sum_cg fun j hj => ?_
  --> j : ℕ;  hj : j < 6 * nb
  --> ⊢ ⟪zv (j / nb) (j % nb), χ a⟫ * ∑ k ∈ range nb, ⟪zv (j / nb) k, χ b⟫ * FZ (j / nb) (j % nb) k = zL a j * zU b j
  have := (f_zi hF).2.2.2.2.1 _ (dm_lt hj).1 _ (dm_lt hj).2
  --> this : 0 < zs (j / nb) (j % nb)
  simp only [zL, zU, lb_eq hF (dm_lt hj).1 ha, lb_eq hF (dm_lt hj).1 hb]; /-> ⊢ … = ⟪zv (j / nb) (j % nb), χ a⟫ * zs (j / nb) (j % nb) * ((∑ k ∈ range nb, ⟪zv (j / nb) k, χ b⟫ * FZ (j / nb) (j % nb) k) / zs (j / nb) (j % nb)) -/ rw [mul_assoc, mul_div_cancel₀ _ this.ne']
def zu (z g : ℕ) : F1 := lc nA (ze1 z g) (zφ z)
def zu' (z g : ℕ) : F1 := lc nA (ze2 z g) (zφ z)
theorem Z_blk (hF : Facts) (R : RDM) (z) (hz : z < 6) : zC z + tr nb (FZ z) (fun i j => R.ρ (zv z i) (zv z j)) ≤
    ∑ g ∈ range nGr, ∑ x ∈ range nP, zf z g x * R.Γ (gN (zp z x)) (gN (zp' z x)) (zu z g) (zu' z g) -
      1 / 2 * tr nGr (zN z) fun f g => R.Γ (zu z f) (zu' z f) (zu z g) (zu' z g) := by
  have O (i j) : Opp z i j = ⟪zφ z i, zφ z j⟫ := Ob_lc hF hz (Cph i) (Cph j)
  have W (i j) : Owp z i j = ⟪lc nb (Cw z i) (zv z), zφ z j⟫ := Ob_lc hF hz (Cw z i) (Cph j)
  obtain ⟨pq, pg, pt, pp⟩ := f_z4 hF z hz
  --> pq : psd (nA * nA) fun i j => zq z (i / nA) (i % nA) (j / nA) (j % nA)
  --> pg : psd (nA * nA) fun i j => zg z (i / nA) (i % nA) (j / nA) (j % nA)
  --> pt : psd (nA * nA) fun i j => zt z (i / nA) (i % nA) (j / nA) (j % nA)
  --> pp : psd (nA * nA) fun i j => zP z (i / nA) (i % nA) (j / nA) (j % nA) + zP z (i % nA) (i / nA) (j % nA) (j / nA)
  have := Z_alg R (L := nL) (M := nA) (nG := nGr) (g := fun p => lc nb (Cg p) (zv z)) (z := fun p => lc nb (Cz z p) (zv z)) (w := fun p => lc nb (Cw z p) (zv z)) (φ := zφ z)
    (c := zc z) (e1 := ze1 z) (e2 := ze2 z) (N := zN z) (r := zr z) (F := zF z) (A1 := fun g => zA (ci z g 0)) (B1 := fun g => zB (ci z g 0)) (A2 := fun g => zA (ci z g 1)) (B2 := fun g => zB (ci z g 1))
    (ca := zca z) (q := zq z) (gg := zg z) (t := zt z) (n1 := zn1 z) (n2 := zn2 z) (w1 := zw1 z) (w2 := zw2 z) (O := Opp z) (Ow := Oww z)
    (fun p _ => by unfold zφ; rw [lc_comp, ← lc_sub]; rfl) (fun p _ => by unfold zφ; rw [lc_comp, ← lc_add]; /-> p : ℕ;  x✝ : p < nL  ⊢ lc nb (Cw z p) (zv z) = (1 / 2) • lc nb (fun i => Cg p i + ∑ j ∈ range nA, zc z p j * Cph j i) (zv z) -/ simp only [lc, Cw, mul_smul, smul_sum])
    (f_zca hF z hz) (f_zh hF z hz) pq pg pt pp (fun _ => by rw [lc_lc]; simp only [zn1, O]) (fun _ => by rw [lc_lc]; /-> ⊢ zn2 z x✝ = ∑ i ∈ range nA, ∑ j ∈ range nA, ze2 z x✝ i * ⟪zφ z i, zφ z j⟫ * ze2 z x✝ j -/ simp only [zn2, O])
    (fun _ _ => by rw [inner_lc]; simp only [zw1, W]) (fun _ _ => by rw [inner_lc]; simp only [zw2, W]) O fun i j => Ob_lc hF hz (Cw z i) (Cw z j)
  refine le_trans (le_of_eq ?_) (this.trans_eq ?_)
  · unfold FZ zT0 zT1 zT2 zT3
    rw [tr_sub, tr_add, tr_add, tr_lc R.bil, tr_lc R.bil, tr_lc R.bil, tr_lc R.bil]; rfl
  --> ⊢ ((∑ A ∈ range nGr, tr nL (zF z A) fun p q => R.Γ (lc nb (Cg p) (zv z)) (lc nb (Cg q) (zv z)) (lc nA (ze1 z A) (zφ z)) (lc nA (ze2 z A) (zφ z))) - 1 / 2 * tr nGr (zN z) fun A B => R.Γ (lc nA (ze1 z A) (zφ z)) (lc nA (ze2 z A) (zφ z)) (lc nA (ze1 z B) (zφ z)) (lc nA (ze2 z B) (zφ z))) = …
  · congr 1; refine sum_cg fun g _ => ?_
    --> g : ℕ;  x✝ : g < nGr
    --> ⊢ (tr nL (zF z g) fun p q => R.Γ (lc nb (Cg p) (zv z)) (lc nb (Cg q) (zv z)) (lc nA (ze1 z g) (zφ z)) (lc nA (ze2 z g) (zφ z))) = …
    unfold zF; rw [tr_sum]; refine sum_cg fun x hx => ?_
    --> x : ℕ;  hx : x < nP  ⊢ (tr nL (fun p q => if za z x = p ∧ zb z x = q then zf z g x else 0) …) = …
    obtain ⟨a, b⟩ := (f_zi hF).2.2.2.1 z hz x hx
    --> a : za z x < nL;  b : zb z x < nL
    have e {p} (h : p < nL) : lc nb (Cg p) (zv z) = gN (xi (zi z p)) := by
      rw [lc, sum_eq_single_of_mem p (mem_range.2 (show p < nb from Nat.lt_add_right _ h)) fun _ _ ne => by rw [Cg, if_neg ne, zero_smul], Cg, if_pos rfl, one_smul, zv, cat_lt h, ξ_eq hF (zi_lt hF hz h)]
    rw [tr, sum_eq_single_of_mem _ (mem_range.2 a) fun _ _ ne => by simp [ne.symm], sum_eq_single_of_mem _ (mem_range.2 b) fun _ _ ne => by simp [ne.symm], if_pos ⟨rfl, rfl⟩, e a, e b]; /-> ⊢ zf z g x * R.Γ (gN (xi (zi z (za z x)))) (gN (xi (zi z (zb z x)))) (lc nA (ze1 z g) (zφ z)) (lc nA (ze2 z g) (zφ z)) = … -/ rfl
def zS : Finset ((ℕ × ℕ) × ℕ) := (range 6 ×ˢ range nGr) ×ˢ range nP
theorem Z_all (hF : Facts) (R : RDM) : ∑ z ∈ range 6, zC z + ∑ z ∈ range 6, tr nb (FZ z) (fun i j => R.ρ (zv z i) (zv z j)) ≤
    ∑ a ∈ zS, zf a.1.1 a.1.2 a.2 * R.Γ (gN (zp a.1.1 a.2)) (gN (zp' a.1.1 a.2)) (zu a.1.1 a.1.2) (zu' a.1.1 a.1.2) -
      1 / 2 * ∑ a ∈ zS, ∑ b ∈ zS, zf a.1.1 a.1.2 a.2 * zf b.1.1 b.1.2 b.2 * NZ a.1.1 a.2 b.1.1 b.2 * R.Γ (zu a.1.1 a.1.2) (zu' a.1.1 a.1.2) (zu b.1.1 b.1.2) (zu' b.1.1 b.1.2) := by
  have s := sum_le (Z_blk hF R)
  --> s : ∑ i ∈ range 6, (zC i + tr nb (FZ i) fun i_1 j => R.ρ (zv i i_1) (zv i j)) ≤ ∑ i ∈ range 6, (∑ g ∈ range nGr, ∑ x ∈ range nP, zf i g x * R.Γ (gN (zp i x)) (gN (zp' i x)) (zu i g) (zu' i g) - 1 / 2 * tr nGr (zN i) fun f g => R.Γ (zu i f) (zu' i f) (zu i g) (zu' i g))
  obtain ⟨G, hG⟩ : ∃ G : ℕ → ℕ → ℕ → ℕ → ℝ, ∀ z f y g, R.Γ (zu z f) (zu' z f) (zu y g) (zu' y g) = G z f y g := ⟨_, fun _ _ _ _ => rfl⟩
  have p : 0 ≤ ∑ z ∈ range 6, ∑ f ∈ range nGr, ∑ y ∈ range 6, ∑ g ∈ range nGr,
      ((if z = y then zN z f g else 0) - ∑ x ∈ range nP, zf z f x * ∑ w ∈ range nP, zf y g w * NZ z x y w) * G z f y g := by
    refine (R.P.tr (fun _ _ => R.Γh ..) (IN_psd hF) fun i => (zu (i / nGr) (i % nGr), zu' (i / nGr) (i % nGr))).trans_eq ?_
    simp only [hG]; rw [← sum_flat 6 nGr]; exact sum_cg fun _ _ => by rw [← sum_flat 6 nGr]; /-> x✝¹ : ℕ;  x✝ : x✝¹ < nGG  ⊢ (long) -/ rfl
  have e1 : ∑ z ∈ range 6, ∑ f ∈ range nGr, ∑ y ∈ range 6, ∑ g ∈ range nGr, (if z = y then zN z f g else 0) * G z f y g = ∑ z ∈ range 6, tr nGr (zN z) fun f g => G z f z g :=
    sum_congr rfl fun z hz => sum_cg fun f _ => by rw [sum_eq_single_of_mem z hz fun _ _ ne => by simp [ne.symm]]; /-> z : ℕ;  hz : z ∈ range 6;  f : ℕ;  x✝ : f < nGr  ⊢ ∑ g ∈ range nGr, (if z = z then zN z f g else 0) * G z f z g = ∑ j ∈ range nGr, zN z f j * (fun f g => G z f z g) f j -/ simp
  have e2 : ∑ a ∈ zS, ∑ b ∈ zS, zf a.1.1 a.1.2 a.2 * zf b.1.1 b.1.2 b.2 * NZ a.1.1 a.2 b.1.1 b.2 * G a.1.1 a.1.2 b.1.1 b.1.2 =
      ∑ z ∈ range 6, ∑ f ∈ range nGr, ∑ y ∈ range 6, ∑ g ∈ range nGr, (∑ x ∈ range nP, zf z f x * ∑ w ∈ range nP, zf y g w * NZ z x y w) * G z f y g := by
    simp only [zS, sum_product, mul_sum, sum_mul]; refine sum_cg fun z _ => sum_cg fun f _ => ?_
    --> z : ℕ;  x✝¹ : z < 6;  f : ℕ;  x✝ : f < nGr
    --> ⊢ ∑ x ∈ range nP, ∑ x_1 ∈ range 6, ∑ x_2 ∈ range nGr, ∑ x_3 ∈ range nP, zf z f x * zf x_1 x_2 x_3 * NZ z x x_1 x_3 * G z f x_1 x_2 = ∑ x ∈ range 6, ∑ x_1 ∈ range nGr, ∑ x_2 ∈ range nP, ∑ i ∈ range nP, zf z f x_2 * (zf x x_1 i * NZ z x_2 x i) * G z f x x_1
    rw [sum_comm]; refine sum_cg fun y _ => ?_
    --> y : ℕ;  x✝ : y < 6
    --> ⊢ ∑ x ∈ range nP, ∑ x_1 ∈ range nGr, ∑ x_2 ∈ range nP, zf z f x * zf y x_1 x_2 * NZ z x y x_2 * G z f y x_1 = ∑ x ∈ range nGr, ∑ x_1 ∈ range nP, ∑ i ∈ range nP, zf z f x_1 * (zf y x i * NZ z x_1 y i) * G z f y x
    rw [sum_comm]; /-> ⊢ ∑ y_1 ∈ range nGr, ∑ x ∈ range nP, ∑ x_1 ∈ range nP, zf z f x * zf y y_1 x_1 * NZ z x y x_1 * G z f y y_1 = … -/ exact sum_cg fun _ _ => sum_cg fun _ _ => sum_cg fun _ _ => by ring
  simp only [hG, sum_add_distrib, sum_sub_distrib, ← mul_sum _ _ (1 / 2 : ℝ)] at s ⊢
  --> s : (∑ x ∈ range 6, zC x + ∑ x ∈ range 6, tr nb (FZ x) fun i j => R.ρ (zv x i) (zv x j)) ≤ ∑ x ∈ range 6, ∑ g ∈ range nGr, ∑ x_1 ∈ range nP, zf x g x_1 * R.Γ (gN (zp x x_1)) (gN (zp' x x_1)) (zu x g) (zu' x g) - 1 / 2 * ∑ i ∈ range 6, tr nGr (zN i) fun f g => G i f i g
  --> ⊢ … ≤ … - 1 / 2 * ∑ x ∈ zS, ∑ x_1 ∈ zS, zf x.1.1 x.1.2 x.2 * zf x_1.1.1 x_1.1.2 x_1.2 * NZ x.1.1 x.2 x_1.1.1 x_1.2 * G x.1.1 x.1.2 x_1.1.1 x_1.1.2
  simp only [sub_mul, sum_sub_distrib] at p
  --> p : 0 ≤ ∑ x ∈ range 6, ∑ x_1 ∈ range nGr, ∑ x_2 ∈ range 6, ∑ x_3 ∈ range nGr, (if x = x_2 then zN x x_1 x_3 else 0) * G x x_1 x_2 x_3 - ∑ x ∈ range 6, ∑ x_1 ∈ range nGr, ∑ x_2 ∈ range 6, ∑ x_3 ∈ range nGr, (∑ x_4 ∈ range nP, zf x x_1 x_4 * ∑ w ∈ range nP, zf x_2 x_3 w * NZ x x_4 x_2 w) * G x x_1 x_2 x_3
  rw [e2]; simp only [zS, sum_product]; /-> ⊢ … ≤ ∑ x ∈ range 6, ∑ x_1 ∈ range nGr, ∑ x_2 ∈ range nP, zf x x_1 x_2 * R.Γ (gN (zp x x_2)) (gN (zp' x x_2)) (zu x x_1) (zu' x x_1) - 1 / 2 * ∑ z ∈ range 6, ∑ f ∈ range nGr, ∑ y ∈ range 6, ∑ g ∈ range nGr, (∑ x ∈ range nP, zf z f x * ∑ w ∈ range nP, zf y g w * NZ z x y w) * G z f y g -/ linarith

end Sol
end
noncomputable section
namespace Sol
open MeasureTheory Finset Numerics
open scoped RealInnerProductSpace
set_option autoImplicit false

theorem qXK_ (hF : Facts) : ∀ q : ℕ, q < Numerics.nX → ∀ p : ℕ, p < Numerics.nX → QN (XK p q) (qXK q p) qXKS qXKE := by
  intro q hq p hp
  --> q : ℕ;  hq : q < nX;  p : ℕ;  hp : p < nX
  refine QN.of ?_ (f_qXK hF).1 ((f_qXK hF).2 q hq p hp)
  --> ⊢ Near (XK p q) (qXKM q p) 0
  rw [qXKM]
  --> ⊢ Near (XK p q) (XK p q) 0
  refine Near.cast (Near.rfl' _) ?_
  --> ⊢ XK p q = XK p q
  rfl
theorem qMm_ (hF : Facts) : ∀ i : ℕ, i < Numerics.nM → ∀ k : ℕ, k < Numerics.nM → QN (Mm k i) (qMm i k) qMmS qMmE := by
  intro i hi k hk
  --> i : ℕ;  hi : i < nM;  k : ℕ;  hk : k < nM
  refine QN.of ?_ (f_qMm hF).1 ((f_qMm hF).2 i hi k hk)
  --> ⊢ Near (Mm k i) (qMmM i k) 0
  rw [qMmM]
  --> ⊢ Near (Mm k i) (Mm k i) 0
  refine Near.cast (Near.rfl' _) ?_
  --> ⊢ Mm k i = Mm k i
  rfl
theorem XK1_ (hF : Facts) : ∀ m : ℕ, m < Numerics.nM → ∀ q : ℕ, q < Numerics.nX → QN (∑ k ∈ range nX, XK k q * Xc m k) (XK1 m q) XK1S XK1E := by
  intro m hm q hq
  --> m : ℕ;  hm : m < nM;  q : ℕ;  hq : q < nX
  have eq_ : XK1 m q = XK1B m q := by
    rw [XK1, XK1F, fl_div hq, fl_mod hq]
  have h_ := mmQ' (K := Numerics.nX) (fun k hk => (qXK_ hF q hq k hk)) (fun k hk => (qXc_ hF m hm k hk)) (f_XK1P hF) (f_XK1L hF m hm) eq_ (f_XK1 hF _ (fl_lt hm hq))
  --> h_ : QN (∑ k ∈ range nX, XK k q * Xc m k) (XK1 m q) (16 * qXKS * qXcS / ↑XK1Y) (mradN qXKS qXKE qXcS qXcE (↑nX) (↑nX * 72057594037927936) ↑XK1L)
  refine QN.cast h_ ?_
  --> ⊢ ∑ k ∈ range nX, XK k q * Xc m k = ∑ k ∈ range nX, XK k q * Xc m k
  rfl
theorem XG_ (hF : Facts) : ∀ i : ℕ, i < Numerics.nM → ∀ j : ℕ, j < Numerics.nM → Near (∑ p ∈ range nX, ∑ q ∈ range nX, Xc i p * XK p q * Xc j q) (XGM i j) (XGR i j) := by
  intro i hi j hj
  --> i : ℕ;  hi : i < nM;  j : ℕ;  hj : j < nM
  rw [XGM]
  --> ⊢ Near … (XK1S * qXcS * ((↑(XGT i j) - ↑(XGW j)) / 72057594037927936)) (XGR i j)
  rw [XGT, if_pos le_rfl]
  --> ⊢ Near … (XK1S * qXcS * ((↑(∑ k ∈ range nX, trmN (XK1 i k) (qXc j k)) - ↑(XGW j)) / 72057594037927936)) (XGR i j)
  have h_ := mmR' (K := Numerics.nX) (fun k hk => (XK1_ hF i hi k hk)) (fun k hk => (qXc_ hF j hj k hk))
  --> h_ : Near (∑ k ∈ range nX, (∑ k_1 ∈ range nX, XK k_1 k * Xc i k_1) * Xc j k) (XK1S * qXcS * ((↑(∑ k ∈ range nX, trmN (XK1 i k) (qXc j k)) - ↑(∑ k ∈ range nX, magN (qXc j k))) / 72057594037927936)) (mradN XK1S XK1E qXcS qXcE ↑nX ↑(∑ k ∈ range nX, magN (XK1 i k)) ↑(∑ k ∈ range nX, magN (qXc j k)))
  refine Near.cast h_ ?_
  --> ⊢ ∑ p ∈ range nX, … = ∑ k ∈ range nX, (∑ k_1 ∈ range nX, XK k_1 k * Xc i k_1) * Xc j k
  rw [sum_comm]; /-> ⊢ ∑ y ∈ range nX, ∑ x ∈ range nX, Xc i x * XK x y * Xc j y = … -/ simp only [sum_mul, mul_comm (XK _ _)]
theorem MG_ (hF : Facts) : ∀ i : ℕ, i < Numerics.nM → ∀ j : ℕ, j < Numerics.nM → Near (∑ k ∈ range nM, Mm k i * Mm k j) (MGM i j) (MGR i j) := by
  intro i hi j hj
  --> i : ℕ;  hi : i < nM;  j : ℕ;  hj : j < nM
  rw [MGM]
  --> ⊢ Near (∑ k ∈ range nM, Mm k i * Mm k j) (qMmS * qMmS * ((↑(MGT i j) - ↑(MGW j)) / 72057594037927936)) (MGR i j)
  rw [MGT, if_pos le_rfl]
  --> ⊢ Near (∑ k ∈ range nM, Mm k i * Mm k j) (qMmS * qMmS * ((↑(∑ k ∈ range nM, trmN (qMm i k) (qMm j k)) - ↑(MGW j)) / 72057594037927936)) (MGR i j)
  have h_ := mmR' (K := Numerics.nM) (fun k hk => (qMm_ hF i hi k hk)) (fun k hk => (qMm_ hF j hj k hk))
  --> h_ : Near (∑ k ∈ range nM, Mm k i * Mm k j) (qMmS * qMmS * ((↑(∑ k ∈ range nM, trmN (qMm i k) (qMm j k)) - ↑(∑ k ∈ range nM, magN (qMm j k))) / 72057594037927936)) (mradN qMmS qMmE qMmS qMmE ↑nM ↑(∑ k ∈ range nM, magN (qMm i k)) ↑(∑ k ∈ range nM, magN (qMm j k)))
  refine Near.cast h_ ?_
  --> ⊢ ∑ k ∈ range nM, Mm k i * Mm k j = ∑ k ∈ range nM, Mm k i * Mm k j
  rfl
theorem IX_ (hF : Facts) : ∀ i : ℕ, i < Numerics.nM → ∀ j : ℕ, j < Numerics.nM → Near ((if i = j then 1 else 0) - (∑ p ∈ range nX, ∑ q ∈ range nX, Xc i p * XK p q * Xc j q + ∑ k ∈ range nM, Mm k i * Mm k j)) (IXM i j) (IXR i j) := by
  intro i hi j hj
  --> i : ℕ;  hi : i < nM;  j : ℕ;  hj : j < nM
  rw [IXM]
  --> ⊢ Near … ((if i = j then 1 else 0) - (XGM i j + MGM i j)) (IXR i j)
  exact ((XG_ hF i hi j hj).add (MG_ hF i hi j hj)).csub _
theorem IX_psd (hF : Facts) : psd Numerics.nM fun i j => (if i = j then 1 else 0) - (∑ p ∈ range nX, ∑ q ∈ range nX, Xc i p * XK p q * Xc j q + ∑ k ∈ range nM, Mm k i * Mm k j) := fun x => le_trans (f_IX hF x) (lower (IX_ hF) x)
theorem ker_bd (hF : Facts) (t : ℝ) (ht : 0 ≤ t) : 0 < es nO oc ob t ∧ es nK kc mb t + (es nO oc ob t)⁻¹ ≤ 1 / √(t + tiny) + eps0 := by
  obtain ⟨i, hi, h1, h2, k⟩ := minor (Cvx.es (f_kerP hF).2.1) (a := kA) (q := kQ) (N := kN) (ε := eps0) (x := fun i => Real.exp (-beta * kT i) / kO i) (f_hyd hF).2.1 (f_ker hF) t ht
  --> i : ℕ;  hi : i ≤ kN;  h1 : grid kA kQ i ≤ t;  h2 : i < kN → t ≤ grid kA kQ (i + 1)
  --> k : es nK kc mb t + Real.exp (-beta * kT i) / kO i ≤ 1 / √(t + tiny) + eps0
  have p := (f_kerP hF).1 i (by omega)
  --> p : 0 < kO i
  have l : kO i ≤ es nO oc og t := by
    rw [kO]; split_ifs with e
    --> e : i < kN
    --> ⊢ min (∑ k ∈ range nO, oc k * Real.exp (-og k * kT i)) (∑ k ∈ range nO, (max (oc k) 0 * (Real.exp (-og k * kT i) * (1 - og k * (kT (i + 1) - kT i))) - max (-oc k) 0 * Real.exp (-og k * kT (i + 1)))) ≤ es nO oc og t
    exacts [es_low (f_zi hF).2.1 (grid0 ..) h1 (h2 e), es_tail (f_zi hF).2.1 h1]
  have e : es nO oc ob t = es nO oc og t / Real.exp (-beta * t) := by
    simp only [es, sum_div, mul_div_assoc, ← Real.exp_sub, ob]; /-> ⊢ ∑ k ∈ range nO, oc k * Real.exp (-(og k - beta) * t) = ∑ x ∈ range nO, oc x * Real.exp (-og x * t - -beta * t) -/ exact sum_cg fun _ _ => by congr 2; /-> x✝ : x✝¹ < nO  ⊢ -(og x✝¹ - beta) * t = -og x✝¹ * t - -beta * t -/ ring
  rw [e, inv_div]
  --> ⊢ 0 < es nO oc og t / Real.exp (-beta * t) ∧ es nK kc mb t + Real.exp (-beta * t) / es nO oc og t ≤ 1 / √(t + tiny) + eps0
  exact ⟨div_pos (p.trans_le l) (Real.exp_pos _), le_trans (add_le_add le_rfl (div_le_div₀ (Real.exp_pos _).le ((Cvx.exp (f_zi hF).1.le).anti (grid0 ..) h1) p l)) k⟩
theorem ee_bd (hF : Facts) {r : ℝ} (h : 0 < r) : es nK kc mb (r ^ 2) + (es nO oc ob (r ^ 2))⁻¹ - eps0 ≤ 1 / r := by
  linarith [(ker_bd hF _ (sq_nonneg r)).2, one_div_le_one_div_of_le h (Real.le_sqrt_of_sq_le (show r ^ 2 ≤ r ^ 2 + tiny by linarith [(f_hyd hF).2.1]))]
theorem en_bd (hF : Facts) (x : Space) (hx : ∀ a, x ≠ pt (Rn a)) : ∑ a ∈ range 16, Zn a / ‖x - pt (Rn a)‖ ≤
    ∑ a ∈ range 16, Zn a * es nK mc mb (‖x - pt (Rn a)‖ ^ 2) + Ut x + (∑ a ∈ range 16, Zn a) * eps1 + ∑ a ∈ range 16, Zn a * r0 * (‖x - pt (Rn a)‖ ^ 2)⁻¹ := by
  have u : Ut x = ∑ a ∈ range 16, ∑ p ∈ range 4, Zn a * ∑ k ∈ range (fNCnt p), mc (nK + fNLst p k) * Real.exp (-mb (nK + fNLst p k) * ‖x - pt (Rn a)‖ ^ 2) := by
    rw [← sum_flat, Ut, Fn.sum_ev]; /-> ⊢ ∑ i ∈ range 64, Fn.ev (Up i) x = ∑ I ∈ range (16 * 4), Zn (I / 4) * ∑ k ∈ range (fNCnt (I % 4)), mc (nK + fNLst (I % 4) k) * Real.exp (-mb (nK + fNLst (I % 4) k) * ‖x - pt (Rn (I / 4))‖ ^ 2) -/ exact sum_cg fun q hq => by rw [Up_ev hF hq]; /-> q : ℕ;  hq : q < 64  ⊢ es (nt q) (nc q) (na q) (‖x - pt (Rn (q / 4))‖ ^ 2) = Zn (q / 4) * ∑ k ∈ range (fNCnt (q % 4)), mc (nK + fNLst (q % 4) k) * Real.exp (-mb (nK + fNLst (q % 4) k) * ‖x - pt (Rn (q / 4))‖ ^ 2) -/ simp only [es, nt, nc, na, mul_sum, mul_assoc]
  rw [u, sum_mul]; simp only [← sum_add_distrib]; refine sum_le fun a ha => ?_
  --> a : ℕ;  ha : a < 16
  --> ⊢ Zn a / ‖x - pt (Rn a)‖ ≤ … + ∑ p ∈ range 4, Zn a * ∑ k ∈ range (fNCnt p), mc (nK + fNLst p k) * Real.exp (-mb (nK + fNLst p k) * ‖x - pt (Rn a)‖ ^ 2) + Zn a * eps1 + Zn a * r0 * (‖x - pt (Rn a)‖ ^ 2)⁻¹
  obtain ⟨_, _, p, Z0, _⟩ := f_kerP hF
  --> left✝¹ : ∀ i < kN + 1, 0 < kO i;  left✝ : ∀ k < nK, 0 < kc k ∧ 0 < mb k;  p : 0 < r0
  --> Z0 : ∀ a < 16, 0 < Zn a;  right✝ : tk + 4 * ∑ a ∈ range 16, Zn a * r0 ≤ 1 / 2
  have r := norm_pos_iff.2 (sub_ne_zero.2 (hx a))
  --> r : 0 < ‖x - pt (Rn a)‖
  generalize ‖x - pt (Rn a)‖ = s at *
  --> s : ℝ;  r : 0 < s
  --> ⊢ Zn a / s ≤ Zn a * es nK mc mb (s ^ 2) + ∑ p ∈ range 4, Zn a * ∑ k ∈ range (fNCnt p), mc (nK + fNLst p k) * Real.exp (-mb (nK + fNLst p k) * s ^ 2) + Zn a * eps1 + Zn a * r0 * (s ^ 2)⁻¹
  rw [← mul_sum, (fN_ hF).sum (g := fun k => mc (nK + k) * Real.exp (-mb (nK + k) * s ^ 2)) fun _ _ e => by rw [e]]
  --> ⊢ Zn a / s ≤ Zn a * es nK mc mb (s ^ 2) + Zn a * ∑ p ∈ range nN, mc (nK + p) * Real.exp (-mb (nK + p) * s ^ 2) + Zn a * eps1 + Zn a * r0 * (s ^ 2)⁻¹
  have m := major (Cvx.isq (mul_pos p p)) (f_majNP hF) (a := majNA) (q := majNQ) (N := majNN) (ε := eps1) (f_majN hF) _ (sq_nonneg s)
  --> m : 1 / √(s ^ 2 + r0 * r0) ≤ es nKN mc mb (s ^ 2) + eps1
  rw [es, nKN, sum_range_add, ← es] at m
  --> m : 1 / √(s ^ 2 + r0 * r0) ≤ es nK mc mb (s ^ 2) + ∑ x ∈ range nN, mc (nK + x) * Real.exp (-mb (nK + x) * s ^ 2) + eps1
  have a1 : 1 / (s + r0) ≤ 1 / √(s ^ 2 + r0 * r0) := one_div_le_one_div_of_le (by positivity) (Real.sqrt_le_iff.2 ⟨by positivity, by nlinarith⟩)
  have a2 : 1 / s ≤ 1 / (s + r0) + r0 * (s ^ 2)⁻¹ := by field_simp; /-> ⊢ s * (s + r0) ≤ s ^ 2 + r0 * (s + r0) -/ nlinarith
  linear_combination mul_le_mul_of_nonneg_left (a2.trans (add_le_add (a1.trans m) le_rfl)) (Z0 a ha).le
theorem nuc_eq : nuclei = (List.range 16).map fun a => (Zn a, pt (Rn a)) := by
  simp [nuclei, List.range_succ, Zn, Rn, pt]
theorem Enn_eq : nuclearRepulsion nuclei = Enn := by
  rw [nuc_eq, rep_eq]; /-> ⊢ ∑ a ∈ range 16, ∑ b ∈ range a, (Zn b, pt (Rn b)).1 * (Zn a, pt (Rn a)).1 / ‖(Zn b, pt (Rn b)).2 - (Zn a, pt (Rn a)).2‖ = Enn -/ exact sum_cg fun a _ => sum_cg fun b _ => by rw [← nsq_pt, Real.sqrt_sq (norm_nonneg _)]

theorem pointwise (hF : Facts) : ∃ (H : Type) (_ : SeminormedAddCommGroup H) (_ : InnerProductSpace ℝ H) (φ : Space → H) (σ : H) (h : ℕ → H),
    (∀ k x, ⟪φ x, h k⟫ = gX (Xc k) x) ∧ (∀ i j, ⟪h i, h j⟫ = ∑ p ∈ range nX, ∑ q ∈ range nX, Xc i p * XK p q * Xc j q) ∧
    ∀ x : Cfg 46, (∀ i j, i ≠ j → x i ≠ x j) → (∀ i a, x i ≠ pt (Rn a)) →
      c00 + ∑ i, ((Us - Ut) (x i) - ∑ a ∈ range 16, Zn a * r0 * (‖x i - pt (Rn a)‖ ^ 2)⁻¹) + 1 / 2 * ⟪∑ i, φ (x i) - σ, ∑ i, φ (x i) - σ⟫ +
        ∑ i, ∑ j ∈ univ.erase i, 1 / 2 * (es nO oc ob (‖x i - x j‖ ^ 2))⁻¹ ≤ (molecule 46 23 nuclei).potential x := by
  have K := (f_kerP hF).2.1
  --> K : ∀ k < nK, 0 < kc k ∧ 0 < mb k
  obtain ⟨SS, SX⟩ := f_src hF
  --> SS : ∀ s < nSr, sl s < nK ∧ sj s < nU ∧ 0 < ue (ul (sj s)) ∧ ue (ul (sj s)) < 2 * mb (sl s)
  --> SX : ∀ p < nX, xl p < nK ∧ exX p = mb (xl p)
  obtain ⟨H, i1, i2, s, hs⟩ := ex_feat nK mb kc K
  --> H : Type;  i1 : SeminormedAddCommGroup H;  i2 : InnerProductSpace ℝ H;  s : ℕ → ℝ → Space → H
  --> hs : ∀ l < nK, ∀ k < nK, ∀ (u v : ℝ) (x y : Space), 0 < u ∧ u < 2 * mb l → 0 < v ∧ v < 2 * mb k → ⟪s l u x, s k v y⟫ = if l = k then sgr (mb l) (kc l) u v (‖x - y‖ ^ 2) else 0
  have ok {l} (h : l < nK) : 0 < mb l ∧ mb l < 2 * mb l := by have := (K l h).2; /-> this : 0 < mb l -/ constructor <;> linarith
  obtain ⟨Ψ, p1, p2⟩ : ∃ Ψ : (ℕ → ℝ) → Space → H, (∀ k x y l v, l < nK → 0 < v ∧ v < 2 * mb l → ⟪Ψ k x, s l v y⟫ = k l / kc l * Real.exp (-v * ‖x - y‖ ^ 2)) ∧
      ∀ k x, Ψ k x = lc nK k fun l => s l (mb l) x := by
    refine ⟨_, fun k x y l v hl hv => ?_, fun _ _ => rfl⟩
    --> k : ℕ → ℝ;  x y : Space;  l : ℕ;  v : ℝ;  hl : l < nK;  hv : 0 < v ∧ v < 2 * mb l
    --> ⊢ ⟪lc nK k fun l => s l (mb l) x, s l v y⟫ = k l / kc l * Real.exp (-v * ‖x - y‖ ^ 2)
    rw [lc_inner, sum_eq_single_of_mem l (mem_range.2 hl) fun j hj ne => by rw [hs j (mem_range.1 hj) l hl _ _ _ _ (ok (mem_range.1 hj)) hv, if_neg ne, mul_zero],
      hs l hl l hl _ _ _ _ (ok hl) hv, if_pos rfl, sgr_self (ok hl).1 hv.1]; /-> ⊢ k l * (Real.exp (-v * ‖x - y‖ ^ 2) / kc l) = k l / kc l * Real.exp (-v * ‖x - y‖ ^ 2) -/ ring
  have p3 (k k' x y) : ⟪Ψ k x, Ψ k' y⟫ = ∑ l ∈ range nK, k' l * (k l / kc l * Real.exp (-mb l * ‖x - y‖ ^ 2)) := by
    rw [p2 k', inner_lc]; /-> ⊢ ∑ i ∈ range nK, k' i * ⟪Ψ k x, s i (mb i) y⟫ = … -/ exact sum_cg fun l hl => by rw [p1 _ _ _ _ _ hl (ok hl)]
  have p4 (k x y) : ⟪Ψ kc x, Ψ k y⟫ = es nK k mb (‖x - y‖ ^ 2) := by rw [p3]; /-> ⊢ ∑ l ∈ range nK, k l * (kc l / kc l * Real.exp (-mb l * ‖x - y‖ ^ 2)) = es nK k mb (‖x - y‖ ^ 2) -/ exact sum_cg fun l hl => by rw [div_self (K l hl).1.ne', one_mul]
  obtain ⟨σ, s1, s2⟩ : ∃ σ : H, ⟪σ, σ⟫ = sNN + 2 * sNX + sXX ∧ ∀ x, ⟪Ψ kc x, σ⟫ = ∑ a ∈ range 16, Zn a * es nK mc mb (‖x - pt (Rn a)‖ ^ 2) + Us x := by
    refine ⟨lc 16 Zn (fun a => Ψ mc (pt (Rn a))) + lc nSr us fun t => s (sl t) (ue (ul (sj t))) (pt (ux (sj t))), ?_, fun x => ?_⟩
    --> ⊢ ⟪(lc 16 Zn fun a => Ψ mc (pt (Rn a))) + lc nSr us fun t => s (sl t) (ue (ul (sj t))) (pt (ux (sj t))), (lc 16 Zn fun a => Ψ mc (pt (Rn a))) + lc nSr us fun t => s (sl t) (ue (ul (sj t))) (pt (ux (sj t)))⟫ = sNN + 2 * sNX + sXX
    · rw [real_inner_add_add_self, lc_lc, lc_lc, lc_lc]; congr 1
      --> ⊢ ∑ i ∈ range 16, ∑ j ∈ range 16, Zn i * ⟪Ψ mc (pt (Rn i)), Ψ mc (pt (Rn j))⟫ * Zn j + 2 * ∑ i ∈ range 16, ∑ j ∈ range nSr, Zn i * ⟪Ψ mc (pt (Rn i)), s (sl j) (ue (ul (sj j))) (pt (ux (sj j)))⟫ * us j = sNN + 2 * sNX
      · congr 1
        --> ⊢ ∑ i ∈ range 16, ∑ j ∈ range 16, Zn i * ⟪Ψ mc (pt (Rn i)), Ψ mc (pt (Rn j))⟫ * Zn j = sNN
        · simp only [p3, nsq_pt, sNN]
        --> ⊢ … = 2 * sNX
        · congr 1; /-> ⊢ ∑ i ∈ range 16, ∑ j ∈ range nSr, Zn i * ⟪Ψ mc (pt (Rn i)), s (sl j) (ue (ul (sj j))) (pt (ux (sj j)))⟫ * us j = sNX -/ exact sum_cg fun a _ => sum_cg fun t ht => by rw [p1 _ _ _ _ _ (SS t ht).1 (SS t ht).2.2, nsq_pt]
      --> ⊢ ∑ i ∈ range nSr, ∑ j ∈ range nSr, us i * ⟪s (sl i) (ue (ul (sj i))) (pt (ux (sj i))), s (sl j) (ue (ul (sj j))) (pt (ux (sj j)))⟫ * us j = sXX
      · exact sum_cg fun u hu => sum_cg fun t ht => by rw [hs _ (SS u hu).1 _ (SS t ht).1 _ _ _ _ (SS u hu).2.2 (SS t ht).2.2, nsq_pt]; rfl
    --> x : Space
    --> ⊢ ⟪Ψ kc x, (lc 16 Zn fun a => Ψ mc (pt (Rn a))) + lc nSr us fun t => s (sl t) (ue (ul (sj t))) (pt (ux (sj t)))⟫ = …
    · rw [inner_add_right, inner_lc, inner_lc, Us_ev hF]; simp only [p4, uu, sum_mul]; congr 1
      --> ⊢ ∑ i ∈ range nSr, us i * ⟪Ψ kc x, s (sl i) (ue (ul (sj i))) (pt (ux (sj i)))⟫ = ∑ j ∈ range nU, ∑ i ∈ range nSr, (if sj i = j then us i else 0) * Real.exp (-ue (ul j) * ‖x - pt (ux j)‖ ^ 2)
      rw [sum_comm]; refine sum_cg fun t ht => ?_
      --> t : ℕ;  ht : t < nSr
      --> ⊢ us t * ⟪Ψ kc x, s (sl t) (ue (ul (sj t))) (pt (ux (sj t)))⟫ = ∑ x_1 ∈ range nU, (if sj t = x_1 then us t else 0) * Real.exp (-ue (ul x_1) * ‖x - pt (ux x_1)‖ ^ 2)
      rw [p1 _ _ _ _ _ (SS t ht).1 (SS t ht).2.2, div_self (K _ (SS t ht).1).1.ne']; /-> ⊢ us t * (1 * Real.exp (-ue (ul (sj t)) * ‖x - pt (ux (sj t))‖ ^ 2)) = … -/ simp [(SS t ht).2.1]
  refine ⟨H, i1, i2, Ψ kc, σ, fun m => lc nX (Xc m) fun p => s (xl p) (mb (xl p)) (pt (poX p)), fun k x => ?_, fun i j => ?_, fun x h1 h2 => ?_⟩
  --> k : ℕ;  x : Space
  --> ⊢ ⟪Ψ kc x, (fun m => lc nX (Xc m) fun p => s (xl p) (mb (xl p)) (pt (poX p))) k⟫ = Fn.ev (gX (Xc k)) x
  · rw [inner_lc, gX, lc_ev]; refine sum_cg fun p hp => ?_
    --> p : ℕ;  hp : p < nX
    --> ⊢ Xc k p * ⟪Ψ kc x, s (xl p) (mb (xl p)) (pt (poX p))⟫ = Xc k p * Fn.ev (gN (parX p)) x
    rw [p1 _ _ _ _ _ (SX p hp).1 (ok (SX p hp).1), div_self (K _ (SX p hp).1).1.ne', one_mul, gN_ev (parXP hF hp), ← (SX p hp).2, ← gs_iso]; /-> ⊢ Xc k p * gs (iso (exX p) (poX p)) x = Xc k p * gs (parX p) x -/ rfl
  --> i j : ℕ
  --> ⊢ ⟪(fun m => lc nX (Xc m) fun p => s (xl p) (mb (xl p)) (pt (poX p))) i, (fun m => lc nX (Xc m) fun p => s (xl p) (mb (xl p)) (pt (poX p))) j⟫ = …
  · rw [lc_lc]; refine sum_cg fun p hp => sum_cg fun q hq => ?_
    --> p : ℕ;  hp : p < nX;  q : ℕ;  hq : q < nX
    --> ⊢ Xc i p * ⟪s (xl p) (mb (xl p)) (pt (poX p)), s (xl q) (mb (xl q)) (pt (poX q))⟫ * Xc j q = Xc i p * XK p q * Xc j q
    rw [hs _ (SX p hp).1 _ (SX q hq).1 _ _ _ _ (ok (SX p hp).1) (ok (SX q hq).1), sgr_self (ok (SX p hp).1).1 (ok (SX q hq).1).1, nsq_pt, XK]
  --> x : Cfg 46;  h1 : ∀ (i j : Fin 46), i ≠ j → x i ≠ x j;  h2 : ∀ (i : Fin 46) (a : ℕ), x i ≠ pt (Rn a)
  --> ⊢ c00 + ∑ i, (Fn.ev (Us - Ut) (x i) - ∑ a ∈ range 16, Zn a * r0 * (‖x i - pt (Rn a)‖ ^ 2)⁻¹) + 1 / 2 * ⟪∑ i, Ψ kc (x i) - σ, ∑ i, Ψ kc (x i) - σ⟫ + ∑ i, ∑ j ∈ univ.erase i, 1 / 2 * (es nO oc ob (‖x i - x j‖ ^ 2))⁻¹ ≤ (molecule 46 23 nuclei).potential x
  have a1 := sum_le_sum (s := univ) fun i _ => en_bd hF (x i) (h2 i)
  --> a1 : ∑ i, ∑ a ∈ range 16, Zn a / ‖x i - pt (Rn a)‖ ≤ ∑ i, (∑ a ∈ range 16, Zn a * es nK mc mb (‖x i - pt (Rn a)‖ ^ 2) + Fn.ev Ut (x i) + (∑ a ∈ range 16, Zn a) * eps1 + ∑ a ∈ range 16, Zn a * r0 * (‖x i - pt (Rn a)‖ ^ 2)⁻¹)
  have a2 := sum_le_sum (s := univ) fun i _ => sum_le_sum (s := univ.erase i) fun j hj => ee_bd hF (norm_pos_iff.2 (sub_ne_zero.2 (h1 i j (ne_of_mem_erase hj).symm)))
  --> a2 : ∑ i, ∑ i_1 ∈ univ.erase i, (es nK kc mb (‖x i - x i_1‖ ^ 2) + (es nO oc ob (‖x i - x i_1‖ ^ 2))⁻¹ - eps0) ≤ ∑ i, ∑ i_1 ∈ univ.erase i, 1 / ‖x i - x i_1‖
  have a3 (i) : ∑ j, es nK kc mb (‖x i - x j‖ ^ 2) = ∑ j ∈ univ.erase i, es nK kc mb (‖x i - x j‖ ^ 2) + ∑ l ∈ range nK, kc l := by
    rw [← sum_erase_add _ _ (mem_univ i)]; congr 1; /-> ⊢ es nK kc mb (‖x i - x i‖ ^ 2) = ∑ l ∈ range nK, kc l -/ simp [es]
  have a4 (y : Space) : (nuclei.map fun n => n.1 / ‖y - n.2‖).sum = ∑ a ∈ range 16, Zn a / ‖y - pt (Rn a)‖ := by rw [nuc_eq, List.map_map]; /-> ⊢ (List.map ((fun n => n.1 / ‖y - n.2‖) ∘ fun a => (Zn a, pt (Rn a))) (List.range 16)).sum = … -/ rfl
  rw [real_inner_sub_sub_self, sum_inner, sum_inner, s1, c00]
  --> ⊢ Enn - 23 * ∑ l ∈ range nK, kc l - 1 / 2 * (sNN + 2 * sNX + sXX) - 1035 * eps0 - 46 * ((∑ a ∈ range 16, Zn a) * eps1) + … + 1 / 2 * (∑ i, ⟪Ψ kc (x i), ∑ i, Ψ kc (x i)⟫ - 2 * ∑ i, ⟪Ψ kc (x i), σ⟫ + (sNN + 2 * sNX + sXX)) + … ≤ (molecule 46 23 nuclei).potential x
  simp only [sum_sub_distrib, sum_add_distrib, sum_const, card_erase_of_mem (mem_univ _), card_univ, Fintype.card_fin, nsmul_eq_mul] at a1 a2
  --> a1 : … ≤ ∑ x_1, ∑ a ∈ range 16, Zn a * es nK mc mb (‖x x_1 - pt (Rn a)‖ ^ 2) + ∑ x_1, Fn.ev Ut (x x_1) + ↑46 * ((∑ a ∈ range 16, Zn a) * eps1) + ∑ x_1, ∑ a ∈ range 16, Zn a * r0 * (‖x x_1 - pt (Rn a)‖ ^ 2)⁻¹
  --> a2 : ∑ x_1, ∑ x_2 ∈ univ.erase x_1, es nK kc mb (‖x x_1 - x x_2‖ ^ 2) + ∑ x_1, ∑ x_2 ∈ univ.erase x_1, (es nO oc ob (‖x x_1 - x x_2‖ ^ 2))⁻¹ - ↑46 * (↑(46 - 1) * eps0) ≤ …
  simp only [molecule, coulomb, Enn_eq, a4, inner_sum, p4, s2, a3, Fn.sub_ev, sum_sub_distrib, sum_add_distrib, sum_const, card_univ, Fintype.card_fin, nsmul_eq_mul, ← mul_sum]
  rw [sum_Iio _ fun i j => by rw [norm_sub_rev]]
  push_cast at a1 a2 ⊢; /-> a1 : … ≤ … + 46 * ((∑ a ∈ range 16, Zn a) * eps1) + …;  a2 : … - 46 * (45 * eps0) ≤ …  ⊢ (long) -/ linarith

end Sol
end
noncomputable section
namespace Sol
open MeasureTheory Finset Numerics
open scoped RealInnerProductSpace
set_option autoImplicit false

theorem qPS_ (hF : Facts) : ∀ a : ℕ, a < Numerics.nB → ∀ i : ℕ, i < Numerics.nZe → QN (⟪lc nB (Pc i) ξ, χ a⟫) (qPS a i) qPSS qPSE := by
  intro a ha i hi
  --> a : ℕ;  ha : a < nB;  i : ℕ;  hi : i < nZe
  refine QN.of ?_ (f_qPS hF).1 ((f_qPS hF).2 a ha i hi)
  --> ⊢ Near ⟪lc nB (Pc i) ξ, χ a⟫ (qPSM a i) 0
  rw [qPSM]
  --> ⊢ Near ⟪lc nB (Pc i) ξ, χ a⟫ (PS a i) 0
  refine Near.cast (Near.rfl' _) ?_
  --> ⊢ ⟪lc nB (Pc i) ξ, χ a⟫ = PS a i
  rw [lc_inner]; /-> ⊢ ∑ i_1 ∈ range nB, Pc i i_1 * ⟪ξ i_1, χ a⟫ = PS a i -/ exact sum_cg fun b hb => by rw [Sm_eq hF hb ha]
theorem GZe_ (hF : Facts) : ∀ a : ℕ, a < Numerics.nB → ∀ b : ℕ, b < Numerics.nB → Near (∑ k ∈ range nZe, ⟪lc nB (Pc k) ξ, χ a⟫ * ⟪lc nB (Pc k) ξ, χ b⟫) (GZeM a b) (GZeR a b) := by
  refine Near.symm2 (t := fun a b => ∑ k ∈ range nZe, ⟪lc nB (Pc k) ξ, χ a⟫ * ⟪lc nB (Pc k) ξ, χ b⟫) (m := GZeM0) (r := GZeR0) (fun a b => sum_cg fun _ _ => mul_comm _ _) ?_
  --> ⊢ ∀ i < nB, ∀ j < nB, j ≤ i → Near (∑ k ∈ range nZe, ⟪lc nB (Pc k) ξ, χ i⟫ * ⟪lc nB (Pc k) ξ, χ j⟫) (GZeM0 i j) (GZeR0 i j)
  intro a ha b hb le_
  --> a : ℕ;  ha : a < nB;  b : ℕ;  hb : b < nB;  le_ : b ≤ a
  --> ⊢ Near (∑ k ∈ range nZe, ⟪lc nB (Pc k) ξ, χ a⟫ * ⟪lc nB (Pc k) ξ, χ b⟫) (GZeM0 a b) (GZeR0 a b)
  rw [GZeM0, if_pos le_]
  --> ⊢ Near … (qPSS * qPSS * ((↑(GZeT a b) - ↑(GZeW b)) / 72057594037927936)) (GZeR0 a b)
  rw [GZeT, if_pos le_]
  --> ⊢ Near … (qPSS * qPSS * ((↑(∑ k ∈ range nZe, trmN (qPS a k) (qPS b k)) - ↑(GZeW b)) / 72057594037927936)) (GZeR0 a b)
  have h_ := mmR' (K := Numerics.nZe) (fun k hk => (qPS_ hF a ha k hk)) (fun k hk => (qPS_ hF b hb k hk))
  --> h_ : Near (∑ k ∈ range nZe, ⟪lc nB (Pc k) ξ, χ a⟫ * ⟪lc nB (Pc k) ξ, χ b⟫) (qPSS * qPSS * ((↑(∑ k ∈ range nZe, trmN (qPS a k) (qPS b k)) - ↑(∑ k ∈ range nZe, magN (qPS b k))) / 72057594037927936)) (mradN qPSS qPSE qPSS qPSE ↑nZe ↑(∑ k ∈ range nZe, magN (qPS a k)) ↑(∑ k ∈ range nZe, magN (qPS b k)))
  refine Near.cast h_ ?_
  --> ⊢ ∑ k ∈ range nZe, … = ∑ k ∈ range nZe, ⟪lc nB (Pc k) ξ, χ a⟫ * ⟪lc nB (Pc k) ξ, χ b⟫
  rfl
theorem Tn_ (hF : Facts) : ∀ a : ℕ, a < Numerics.nB → ∀ b : ℕ, b < Numerics.nB → Near (TT tk kap (χ a) (dN (ch a)) (χ b) (dN (ch b))) (TnM a b) (TnR a b) := by
  intro a ha b hb
  --> a : ℕ;  ha : a < nB;  b : ℕ;  hb : b < nB
  rw [TnM]
  --> ⊢ Near (TT tk kap (χ a) (dN (ch a)) (χ b) (dN (ch b))) (Tm a b) (TnR a b)
  exact (Near.rfl' _).cast (Tm_eq hF ha hb).symm
theorem Idn_ (hF : Facts) : ∀ a : ℕ, a < Numerics.nB → ∀ b : ℕ, b < Numerics.nB → Near (if a = b then 1 else 0) (IdnM a b) (IdnR a b) := by
  intro a ha b hb
  --> a : ℕ;  ha : a < nB;  b : ℕ;  hb : b < nB
  rw [IdnM]
  --> ⊢ Near (if a = b then 1 else 0) (if a = b then 1 else 0) (IdnR a b)
  exact Near.rfl' _
def MAt (a b : ℕ) : ℝ := 0 + ((1 : ℝ)) * (TT tk kap (χ a) (dN (ch a)) (χ b) (dN (ch b))) + (-(1 : ℝ)) * (∑ q ∈ range 64, wpU q * ⟪Up q * χ a, χ b⟫) + (-(1 : ℝ)) * (∑ q ∈ range 64, wpM q * ⟪Fp q a, Fp q b⟫) + ((1 : ℝ)) * (∑ k ∈ range nF, PG a k * PG b k) + ((-(1 : ℝ)) / Numerics.dU) * (⟪uy a, uy b⟫) + ((1 : ℝ) / Numerics.dU) * (∑ k ∈ range nB, ⟪tri (wC wS CS) (fun a => δ * χ a) k, uy a⟫ * ⟪tri (wC wS CS) (fun a => δ * χ a) k, uy b⟫)
theorem MA_ (hF : Facts) : ∀ a : ℕ, a < Numerics.nB → ∀ b : ℕ, b < Numerics.nB → Near (MAt a b) (MAM a b) (MAR a b) := by
  intro a ha b hb
  --> a : ℕ;  ha : a < nB;  b : ℕ;  hb : b < nB
  rw [MAM]
  --> ⊢ Near (MAt a b) (0 + 1 * TnM a b + -1 * PUM a b + -1 * PMM a b + 1 * GPM a b + -1 / dU * UUM a b + 1 / dU * GUsM a b) (MAR a b)
  exact (((((((Near.rfl' 0).add ((Tn_ hF a ha b hb).cmul _)).add ((PU_ hF a ha b hb).cmul _)).add ((PM_ hF a ha b hb).cmul _)).add ((GP_ hF a ha b hb).cmul _)).add ((UU_ hF a ha b hb).cmul _)).add ((GUs_ hF a ha b hb).cmul _))
def MBt (a b : ℕ) : ℝ := 0 + ((1 : ℝ)) * (⟪Us * χ a, χ b⟫) + ((1 : ℝ)) * (RK nW (fun k => gZ (Cf k)) FGx a b) + ((1 : ℝ)) * (RK nE (fun k => gZ (Ec k)) FELo a b) + ((1 : ℝ)) * (∑ z ∈ range 6, RK nb (zv z) (FZ z) a b) + ((1 : ℝ)) * (∑ k ∈ range nZe, ⟪lc nB (Pc k) ξ, χ a⟫ * ⟪lc nB (Pc k) ξ, χ b⟫) + ((1 : ℝ)) * (∑ k ∈ range nE, (qYRS * qv (qYR a k)) * ⟪gZ (Ec k), χ b⟫) + ((-(1 : ℝ)) / (40000 : ℝ)) * (∑ k ∈ range nE, ⟪gZ (Ec k), χ a⟫ * ⟪gZ (Ec k), χ b⟫) + (-((((10000 : ℝ) * ((Nat.cast Numerics.nB : ℝ) * (Numerics.qYRE ^ (2 : ℕ)))) * (Nat.cast Numerics.nE : ℝ)) + (((10000 : ℝ) * ((Nat.cast Numerics.nB : ℝ) * (Numerics.qYPE ^ (2 : ℕ)))) * (Nat.cast Numerics.nM : ℝ)))) * (if a = b then 1 else 0) + (-(1 : ℝ)) * (∑ k ∈ range nM, (qYPS * qv (qYP a k)) * ⟪gZ (Zc k), χ b⟫) + ((-(1 : ℝ)) / (40000 : ℝ)) * (∑ k ∈ range nM, ⟪gZ (Zc k), χ a⟫ * ⟪gZ (Zc k), χ b⟫)
theorem MB_ (hF : Facts) : ∀ a : ℕ, a < Numerics.nB → ∀ b : ℕ, b < Numerics.nB → Near (MBt a b) (MBM a b) (MBR a b) := by
  intro a ha b hb
  --> a : ℕ;  ha : a < nB;  b : ℕ;  hb : b < nB
  rw [MBM]
  --> ⊢ Near (MBt a b) (0 + 1 * UsNM a b + 1 * RKgM a b + 1 * RKeM a b + 1 * RKzM a b + 1 * GZeM a b + 1 * XTRM a b + -1 / 40000 * GEeM a b + -(10000 * (↑nB * qYRE ^ 2) * ↑nE + 10000 * (↑nB * qYPE ^ 2) * ↑nM) * IdnM a b + -1 * XTPM a b + -1 / 40000 * GZzM a b) (MBR a b)
  exact (((((((((((Near.rfl' 0).add ((UsN_ hF a ha b hb).cmul _)).add ((RKg_ hF a ha b hb).cmul _)).add ((RKe_ hF a ha b hb).cmul _)).add ((RKz_ hF a ha b hb).cmul _)).add ((GZe_ hF a ha b hb).cmul _)).add ((XTR_ hF a ha b hb).cmul _)).add ((GEe_ hF a ha b hb).cmul _)).add ((Idn_ hF a ha b hb).cmul _)).add ((XTP_ hF a ha b hb).cmul _)).add ((GZz_ hF a ha b hb).cmul _))
def MCt (a b : ℕ) : ℝ := 0 + (Numerics.shK * ((999 : ℝ) / (1000 : ℝ))) * (∑ k ∈ range nB, (BQS * qv (BQ a k)) * (BQS * qv (BQ b k))) + (-(Numerics.shK * (((1000 : ℝ) * ((Nat.cast Numerics.nB : ℝ) * (Numerics.BQE ^ (2 : ℕ)))) * (Nat.cast Numerics.nB : ℝ)))) * (if a = b then 1 else 0) + (-(1 : ℝ)) * (⟪Us * χ a, χ b⟫)
theorem MC_ (hF : Facts) : ∀ a : ℕ, a < Numerics.nB → ∀ b : ℕ, b < Numerics.nB → Near (MCt a b) (MCM a b) (MCR a b) := by
  intro a ha b hb
  --> a : ℕ;  ha : a < nB;  b : ℕ;  hb : b < nB
  rw [MCM]
  --> ⊢ Near (MCt a b) (0 + shK * (999 / 1000) * KQM a b + -(shK * (1000 * (↑nB * BQE ^ 2) * ↑nB)) * IdnM a b + -1 * UsNM a b) (MCR a b)
  exact ((((Near.rfl' 0).add ((KQ_ hF a ha b hb).cmul _)).add ((Idn_ hF a ha b hb).cmul _)).add ((UsN_ hF a ha b hb).cmul _))
theorem IM_ (hF : Facts) : ∀ i : ℕ, i < Numerics.nBB → ∀ j : ℕ, j < Numerics.nBB → Near (blk nB (fun i j => MALo i j + MBLo i j) (fun i j => MBLo i j + -2 * ∑ k ∈ range nF, PG i k * PH j k) MBLo (fun i j => MBLo i j + MCLo i j) i j) (IMM i j) (IMR i j) := by
  intro i hi j hj
  --> i : ℕ;  hi : i < nBB;  j : ℕ;  hj : j < nBB
  rw [IMM]
  --> ⊢ Near … (if i < nB then if j < nB then MALo i j + MBLo i j else MBLo i (j - nB) + -2 * XPM i (j - nB) else if j < nB then MBLo (i - nB) j else MBLo (i - nB) (j - nB) + MCLo (i - nB) (j - nB)) (IMR i j)
  refine Near.blk (n := nB) (a := fun i j => ((Numerics.MALo i j) + (Numerics.MBLo i j))) (b := fun i j => ((Numerics.MBLo i j) + ((-(2 : ℝ)) * (Numerics.XPM i j)))) (c := fun i j => (Numerics.MBLo i j)) (d := fun i j => ((Numerics.MBLo i j) + (Numerics.MCLo i j))) (p := fun i j => ((0 : ℝ))) (q := fun i j => ((|(-(2 : ℝ))|) * (Numerics.XPR i j))) (r := fun i j => ((0 : ℝ))) (s := fun i j => ((0 : ℝ))) (fun i hi j hj => ?_) hi hj
  --> hi✝ : i✝ < nBB;  hj✝ : j✝ < nBB;  hi : i < nB;  hj : j < nB
  --> ⊢ Near (MALo i j + MBLo i j) (MALo i j + MBLo i j) 0 ∧ Near (MBLo i j + …) (MBLo i j + -2 * XPM i j) (|(-2)| * XPR i j) ∧ Near (MBLo i j) (MBLo i j) 0 ∧ Near (MBLo i j + MCLo i j) (MBLo i j + MCLo i j) 0
  exact ⟨Near.rfl' _, ((XP_ hF i hi j hj).cmul _).cadd _, Near.rfl' _, Near.rfl' _⟩
theorem IM_psd (hF : Facts) : psd Numerics.nBB fun i j => blk nB (fun i j => MALo i j + MBLo i j) (fun i j => MBLo i j + -2 * ∑ k ∈ range nF, PG i k * PH j k) MBLo (fun i j => MBLo i j + MCLo i j) i j := fun x => le_trans (f_IM hF x) (lower (IM_ hF) x)
theorem dt_inner (y) (f : F1) (v : ℕ → F1) : (dt nB y fun a => ⟪f, v a⟫) = ⟪f, lc nB y v⟫ := (inner_lc ..).symm
theorem qf_inner (m) (f g : ℕ → F1) (v : ℕ → F1) (y) : qf nB (fun a b => ∑ k ∈ range m, ⟪f k, v a⟫ * ⟪g k, v b⟫) y = ∑ k ∈ range m, ⟪f k, lc nB y v⟫ * ⟪g k, lc nB y v⟫ := by
  rw [qf_gram]; /-> ⊢ (∑ k ∈ range m, (dt nB y fun x => ⟪f k, v x⟫) * dt nB y fun x => ⟪g k, v x⟫) = … -/ simp only [dt_inner]
theorem qf_RK (m f F y) : qf nB (RK m f F) y = qf m F fun j => ⟪f j, lc nB y χ⟫ := by
  unfold RK; simp only [mul_sum, qf_sum]; refine sum_cg fun i _ => sum_cg fun k _ => ?_
  --> i : ℕ;  x✝¹ : i < m;  k : ℕ;  x✝ : k < m
  --> ⊢ qf nB (fun i_1 j => ⟪f i, χ i_1⟫ * (⟪f k, χ j⟫ * F i k)) y = (fun j => ⟪f j, lc nB y χ⟫) i * F i k * (fun j => ⟪f j, lc nB y χ⟫) k
  simp only [← mul_assoc, mul_comm _ (F i k)]; simp only [mul_assoc]; /-> ⊢ qf nB (fun i_1 j => F i k * (⟪f i, χ i_1⟫ * ⟪f k, χ j⟫)) y = F i k * (⟪f i, lc nB y χ⟫ * ⟪f k, lc nB y χ⟫) -/ rw [qf_mul, qf_one, dt_inner, dt_inner]
theorem qf_zero (n y) : qf n (fun _ _ => 0) y = 0 := by simp [qf]
theorem main_psd (hF : Facts) (y d : ℕ → ℝ) : 0 ≤ qf nB MAt y + qf nB MBt (fun i => y i + d i) + qf nB MCt d - 2 * ∑ k ∈ range nF, dt nB y (PG · k) * dt nB d (PH · k) := by
  have p : 0 ≤ qf (nB + nB) (blk nB _ _ _ _) (cat nB y d) := IM_psd hF (cat nB y d)
  --> p : 0 ≤ qf (nB + nB) (blk nB (fun i j => MALo i j + MBLo i j) (fun i j => MBLo i j + -2 * ∑ k ∈ range nF, PG i k * PH j k) MBLo fun i j => MBLo i j + MCLo i j) (cat nB y d)
  have a : qf nB MALo y ≤ qf nB MAt y := lower (MA_ hF) y
  have b : qf nB MBLo (fun i => y i + d i) ≤ qf nB MBt (fun i => y i + d i) := lower (MB_ hF) _
  have c : qf nB MCLo d ≤ qf nB MCt d := lower (MC_ hF) d
  have e (B) : qf nB B (fun i => y i + d i) = qf nB B y + tr nB B (fun i j => y i * d j) + tr nB B (fun i j => d i * y j) + qf nB B d := by
    simp only [qf, tr, ← sum_add_distrib]; /-> ⊢ ∑ x ∈ range nB, ∑ x_1 ∈ range nB, (y x + d x) * B x x_1 * (y x_1 + d x_1) = ∑ x ∈ range nB, ∑ x_1 ∈ range nB, (y x * B x x_1 * y x_1 + B x x_1 * (y x * d x_1) + B x x_1 * (d x * y x_1) + d x * B x x_1 * d x_1) -/ exact sum_cg fun _ _ => sum_cg fun _ _ => by ring
  have e2 (u v : ℕ → ℝ) : tr nB (fun i j => u i * v j) (fun i j => y i * d j) = dt nB y u * dt nB d v := by
    rw [dt, dt, sum_mul_sum]; /-> ⊢ (tr nB (fun i j => u i * v j) fun i j => y i * d j) = ∑ i ∈ range nB, ∑ j ∈ range nB, y i * u i * (d j * v j) -/ exact sum_cg fun _ _ => sum_cg fun _ _ => by ring
  rw [qf_blk, qf_add, qf_add, tr_add, tr_mul, tr_sum] at p
  --> p : 0 ≤ (qf nB MALo y + qf nB MBLo y + ((tr nB MBLo fun i j => y i * d j) + -2 * ∑ k ∈ range nF, tr nB (fun i j => PG i k * PH j k) fun i j => y i * d j) + tr nB MBLo fun i j => d i * y j) + (qf nB MBLo d + qf nB MCLo d)
  simp only [e2] at p; rw [e MBLo] at b; /-> b : ((qf nB MBLo y + tr nB MBLo fun i j => y i * d j) + tr nB MBLo fun i j => d i * y j) + qf nB MBLo d ≤ qf nB MBt fun i => y i + d i;  p : 0 ≤ (qf nB MALo y + qf nB MBLo y + ((tr nB MBLo fun i j => y i * d j) + -2 * ∑ x ∈ range nF, (dt nB y fun i => PG i x) * dt nB d fun j => PH j x) + tr nB MBLo fun i j => d i * y j) + (qf nB MBLo d + qf nB MCLo d) -/ linarith
def LL (ρ : F1 → F1 → ℝ) : ℝ := ∑ k ∈ range nM, (ρ (gX (Xc k) * gZ (Zc k)) (gZ (Hc k)) - ρ (gX (Xc k) * gZ (Hc k)) (gZ (Zc k))) +
  tr nW FGt (fun i j => ρ (gZ (Cf i)) (gZ (Cf j))) + ∑ z ∈ range 6, tr nb (FZ z) (fun i j => ρ (zv z i) (zv z j)) + ∑ i ∈ range nZe, ρ (lc nB (Pc i) ξ) (lc nB (Pc i) ξ)
theorem LL_fr : FR LL := (((FR.sum _ fun _ => (FR.ev _ _).sub (.ev _ _)).add (.tr _ _ _)).add (.sum _ fun _ => .tr _ _ _)).add (.sum _ fun _ => .ev _ _)
theorem MA_qf (y) : qf nB MAt y = qf nB (fun a b => TT tk kap (χ a) (dN (ch a)) (χ b) (dN (ch b))) y - ⟪Ut * lc nB y χ, lc nB y χ⟫ -
    qf nB (fun a b => ∑ q ∈ range 64, wpM q * ⟪Fp q a, Fp q b⟫) y + ∑ k ∈ range nF, dt nB y (PG · k) * dt nB y (PG · k) -
    (⟪lc nB y uy, lc nB y uy⟫ - ∑ j ∈ range nB, ⟪tri (wC wS CS) (fun a => δ * χ a) j, lc nB y uy⟫ ^ 2) / dU := by
  unfold MAt; simp only [qf_add, qf_mul, qf_zero]
  rw [qf_inner, qf_gram nB PG PG, lc_lc, pot_lc]; simp only [Ut, sum_mul, sum_inner, wpU, one_mul, pow_two]; rw [← qf]; ring
theorem cs_err {t m : ℕ → ℝ} {e : ℝ} (h : ∀ a < nB, Near (t a) (m a) e) (y) : (dt nB y t - dt nB y m) ^ 2 ≤ nB * e ^ 2 * ∑ a ∈ range nB, y a ^ 2 := by
  rw [dt, dt, ← sum_sub_distrib, mul_comm]; simp only [← mul_sub]
  --> ⊢ (∑ x ∈ range nB, y x * (t x - m x)) ^ 2 ≤ (∑ a ∈ range nB, y a ^ 2) * (↑nB * e ^ 2)
  refine (sum_mul_sq_le_sq_mul_sq _ _ _).trans (mul_le_mul_of_nonneg_left ?_ (by positivity))
  --> ⊢ ∑ i ∈ range nB, (t i - m i) ^ 2 ≤ ↑nB * e ^ 2
  simpa using sum_le (g := fun _ => e ^ 2) fun a ha => sq_le_sq' (abs_le.1 (h a ha)).1 (abs_le.1 (h a ha)).2
theorem MB_qf (hF : Facts) (y) : qf nB MBt y ≤ ⟪Us * lc nB y χ, lc nB y χ⟫ + qf nW FGx (fun j => ⟪gZ (Cf j), lc nB y χ⟫) + qf nE FELo (fun j => ⟪gZ (Ec j), lc nB y χ⟫) +
    ∑ z ∈ range 6, qf nb (FZ z) (fun j => ⟪zv z j, lc nB y χ⟫) + ∑ i ∈ range nZe, ⟪lc nB (Pc i) ξ, lc nB y χ⟫ * ⟪lc nB (Pc i) ξ, lc nB y χ⟫ +
    ∑ k ∈ range nE, ⟪fR k, lc nB y χ⟫ * ⟪gZ (Ec k), lc nB y χ⟫ - ∑ k ∈ range nM, ⟪fP k, lc nB y χ⟫ * ⟪gZ (Zc k), lc nB y χ⟫ := by
  have s := sum_le (n := nE) (f := fun k => dt nB y (fun a => qYRS * qv (qYR a k)) * ⟪gZ (Ec k), lc nB y χ⟫)
    (g := fun k => ⟪fR k, lc nB y χ⟫ * ⟪gZ (Ec k), lc nB y χ⟫ + 1 / 40000 * (⟪gZ (Ec k), lc nB y χ⟫ * ⟪gZ (Ec k), lc nB y χ⟫) + 10000 * (nB * qYRE ^ 2 * ∑ a ∈ range nB, y a ^ 2)) fun k hk => by
      --> k : ℕ;  hk : k < nE
      --> ⊢ (dt nB y fun a => qYRS * qv (qYR a k)) * ⟪gZ (Ec k), lc nB y χ⟫ ≤ … + 1 / 40000 * (⟪gZ (Ec k), lc nB y χ⟫ * ⟪gZ (Ec k), lc nB y χ⟫) + 10000 * (↑nB * qYRE ^ 2 * ∑ a ∈ range nB, y a ^ 2)
      have := cs_err (fun a ha => (qYR_ hF a ha k hk).near) y
      --> this : ((dt nB y fun a => ⟪fR k, χ a⟫) - dt nB y fun a => qYRS * qv (qYR a k)) ^ 2 ≤ ↑nB * qYRE ^ 2 * ∑ a ∈ range nB, y a ^ 2
      rw [dt_inner] at this
      --> this : (⟪fR k, lc nB y χ⟫ - dt nB y fun a => qYRS * qv (qYR a k)) ^ 2 ≤ ↑nB * qYRE ^ 2 * ∑ a ∈ range nB, y a ^ 2
      linarith only [this, sq_nonneg (100 * (⟪fR k, lc nB y χ⟫ - dt nB y fun a => qYRS * qv (qYR a k)) + ⟪gZ (Ec k), lc nB y χ⟫ / 200)]
  --> s : ∑ i ∈ range nE, (dt nB y fun a => qYRS * qv (qYR a i)) * ⟪gZ (Ec i), lc nB y χ⟫ ≤ ∑ i ∈ range nE, (⟪fR i, lc nB y χ⟫ * ⟪gZ (Ec i), lc nB y χ⟫ + 1 / 40000 * (⟪gZ (Ec i), lc nB y χ⟫ * ⟪gZ (Ec i), lc nB y χ⟫) + 10000 * (↑nB * qYRE ^ 2 * ∑ a ∈ range nB, y a ^ 2))
  simp only [sum_add_distrib, sum_const, card_range, nsmul_eq_mul] at s; rw [← mul_sum] at s
  --> s : … ≤ ∑ x ∈ range nE, ⟪fR x, lc nB y χ⟫ * ⟪gZ (Ec x), lc nB y χ⟫ + 1 / 40000 * ∑ i ∈ range nE, ⟪gZ (Ec i), lc nB y χ⟫ * ⟪gZ (Ec i), lc nB y χ⟫ + ↑nE * (10000 * …)
  have s' := sum_le (n := nM) (f := fun k => ⟪fP k, lc nB y χ⟫ * ⟪gZ (Zc k), lc nB y χ⟫)
    (g := fun k => dt nB y (fun a => qYPS * qv (qYP a k)) * ⟪gZ (Zc k), lc nB y χ⟫ + 1 / 40000 * (⟪gZ (Zc k), lc nB y χ⟫ * ⟪gZ (Zc k), lc nB y χ⟫) + 10000 * (nB * qYPE ^ 2 * ∑ a ∈ range nB, y a ^ 2)) fun k hk => by
      --> k : ℕ;  hk : k < nM
      --> ⊢ … ≤ (dt nB y fun a => qYPS * qv (qYP a k)) * ⟪gZ (Zc k), lc nB y χ⟫ + 1 / 40000 * (⟪gZ (Zc k), lc nB y χ⟫ * ⟪gZ (Zc k), lc nB y χ⟫) + 10000 * (↑nB * qYPE ^ 2 * ∑ a ∈ range nB, y a ^ 2)
      have := cs_err (fun a ha => (qYP_ hF a ha k hk).near) y
      --> this : ((dt nB y fun a => ⟪fP k, χ a⟫) - dt nB y fun a => qYPS * qv (qYP a k)) ^ 2 ≤ ↑nB * qYPE ^ 2 * ∑ a ∈ range nB, y a ^ 2
      rw [dt_inner] at this
      --> this : (⟪fP k, lc nB y χ⟫ - dt nB y fun a => qYPS * qv (qYP a k)) ^ 2 ≤ ↑nB * qYPE ^ 2 * ∑ a ∈ range nB, y a ^ 2
      linarith only [this, sq_nonneg (100 * (⟪fP k, lc nB y χ⟫ - dt nB y fun a => qYPS * qv (qYP a k)) - ⟪gZ (Zc k), lc nB y χ⟫ / 200)]
  --> s' : ∑ i ∈ range nM, ⟪fP i, lc nB y χ⟫ * ⟪gZ (Zc i), lc nB y χ⟫ ≤ ∑ i ∈ range nM, ((dt nB y fun a => qYPS * qv (qYP a i)) * ⟪gZ (Zc i), lc nB y χ⟫ + 1 / 40000 * (⟪gZ (Zc i), lc nB y χ⟫ * ⟪gZ (Zc i), lc nB y χ⟫) + 10000 * (↑nB * qYPE ^ 2 * ∑ a ∈ range nB, y a ^ 2))
  simp only [sum_add_distrib, sum_const, card_range, nsmul_eq_mul] at s'; rw [← mul_sum] at s'
  --> s' : … ≤ ∑ x ∈ range nM, (dt nB y fun a => qYPS * qv (qYP a x)) * ⟪gZ (Zc x), lc nB y χ⟫ + 1 / 40000 * ∑ i ∈ range nM, ⟪gZ (Zc i), lc nB y χ⟫ * ⟪gZ (Zc i), lc nB y χ⟫ + ↑nM * (10000 * …)
  unfold MBt; simp only [qf_add, qf_mul, qf_zero]
  rw [qf_inner, qf_inner, qf_inner, qf_sum, qf_gram, qf_gram, qf_diag, pot_lc]; simp only [qf_RK, dt_inner, one_mul]; linarith only [s, s']
theorem MC_qf (hF : Facts) (y) : qf nB MCt y ≤ shK * ∑ j ∈ range nB, ⟪tri (wC wQ CQ) (fun a => vQ a • (δ * (δ * χ a))) j, lc nB y χ⟫ ^ 2 - ⟪Us * lc nB y χ, lc nB y χ⟫ := by
  have s := sum_le (n := nB) (f := fun k => 999 / 1000 * (dt nB y (fun a => BQS * qv (BQ a k)) * dt nB y (fun a => BQS * qv (BQ a k))))
    (g := fun k => ⟪tri (wC wQ CQ) (fun a => vQ a • ξ a) k, lc nB y χ⟫ ^ 2 + 1000 * (nB * BQE ^ 2 * ∑ a ∈ range nB, y a ^ 2)) fun k hk => by
      --> k : ℕ;  hk : k < nB
      --> ⊢ 999 / 1000 * ((dt nB y fun a => BQS * qv (BQ a k)) * dt nB y fun a => BQS * qv (BQ a k)) ≤ ⟪tri (wC wQ CQ) (fun a => vQ a • ξ a) k, lc nB y χ⟫ ^ 2 + 1000 * (↑nB * BQE ^ 2 * ∑ a ∈ range nB, y a ^ 2)
      have := cs_err (fun a ha => (BQ_ hF a ha k hk).near) y
      --> this : ((dt nB y fun a => ⟪tri (wC wQ CQ) (fun a => vQ a • ξ a) k, χ a⟫) - dt nB y fun a => BQS * qv (BQ a k)) ^ 2 ≤ ↑nB * BQE ^ 2 * ∑ a ∈ range nB, y a ^ 2
      rw [dt_inner] at this
      --> this : (⟪…, lc nB y χ⟫ - dt nB y fun a => BQS * qv (BQ a k)) ^ 2 ≤ …
      generalize ⟪tri (wC wQ CQ) (fun a => vQ a • ξ a) k, lc nB y χ⟫ = u at *
      --> u : ℝ;  this : (u - dt nB y fun a => BQS * qv (BQ a k)) ^ 2 ≤ ↑nB * BQE ^ 2 * ∑ a ∈ range nB, y a ^ 2
      --> ⊢ 999 / 1000 * ((dt nB y fun a => BQS * qv (BQ a k)) * dt nB y fun a => BQS * qv (BQ a k)) ≤ u ^ 2 + 1000 * (↑nB * BQE ^ 2 * ∑ a ∈ range nB, y a ^ 2)
      generalize dt nB y _ = v at *
      --> v : ℝ;  this : (u - v) ^ 2 ≤ ↑nB * BQE ^ 2 * ∑ a ∈ range nB, y a ^ 2
      --> ⊢ 999 / 1000 * (v * v) ≤ u ^ 2 + 1000 * (↑nB * BQE ^ 2 * ∑ a ∈ range nB, y a ^ 2)
      linarith only [this, sq_nonneg (u - v), sq_nonneg (u - 999 / 1000 * v)]
  --> s : ∑ i ∈ range nB, 999 / 1000 * ((dt nB y fun a => BQS * qv (BQ a i)) * dt nB y fun a => BQS * qv (BQ a i)) ≤ ∑ i ∈ range nB, (⟪tri (wC wQ CQ) (fun a => vQ a • ξ a) i, lc nB y χ⟫ ^ 2 + 1000 * (↑nB * BQE ^ 2 * ∑ a ∈ range nB, y a ^ 2))
  simp only [sum_add_distrib, sum_const, card_range, nsmul_eq_mul, ξ] at s; rw [← mul_sum] at s
  --> s : (999 / 1000 * ∑ i ∈ range nB, … * dt nB y fun a => BQS * qv (BQ a i)) ≤ ∑ x ∈ range nB, ⟪tri (wC wQ CQ) (fun a => vQ a • (δ * (δ * χ a))) x, lc nB y χ⟫ ^ 2 + ↑nB * (1000 * …)
  unfold MCt; simp only [qf_add, qf_mul, qf_zero]
  --> ⊢ 0 + shK * (999 / 1000) * qf nB (fun i j => ∑ k ∈ range nB, BQS * qv (BQ i k) * (BQS * qv (BQ j k))) y + -(shK * (1000 * (↑nB * BQE ^ 2) * ↑nB)) * qf nB (fun i j => if i = j then 1 else 0) y + -1 * qf nB (fun i j => ⟪Us * χ i, χ j⟫) y ≤ …
  rw [qf_gram, qf_diag, pot_lc]; simp only [one_mul]; /-> ⊢ (0 + shK * (999 / 1000) * ∑ k ∈ range nB, (dt nB y fun x => BQS * qv (BQ x k)) * dt nB y fun x => BQS * qv (BQ x k)) + … * ∑ x ∈ range nB, y x ^ 2 + … ≤ … - qf nB (fun i j => ⟪Us * χ i, χ j⟫) y -/ linarith only [mul_le_mul_of_nonneg_left s (f_sh hF).1.le]

theorem one_main (hF : Facts) (ψ dψ) (G : Grad ψ dψ) : 0 ≤ TT tk kap ψ dψ ψ dψ + ⟪(Us - Ut) * ψ, ψ⟫ + LL fun f g => ⟪f, ψ⟫ * ⟪g, ψ⟫ := by
  obtain ⟨y, d, D, D0, o, tl, le⟩ := one_body (f_tk hF).1 (f_tk hF).2 (χ := χ) (dχ := fun a => dN (ch a)) (δ := δ) (fun a ha => grad_gN (chP hF ha)) (G_bd hF) (H_bd hF)
    (bessT hF) (bessQ hF) (bessC hF) (bessS hF) (uy_eq hF) (pieces hF) (f_sh hF) (W_bd hF) G
  --> y d : ℕ → ℝ;  D : ℝ;  D0 : 0 ≤ D;  o : ∀ a < nB, ⟪δ * (δ * χ a), ψ - lc nB (fun i => y i + d i) χ⟫ = 0
  --> tl : ∀ (F : F1) (c t : ℝ), 0 < t → 2 * c * ⟪δ * F, ψ - lc nB (fun i => y i + d i) χ⟫ ≤ t * D + c ^ 2 * ((⟪F, F⟫ - ∑ j ∈ range nB, ⟪tri (wC wS CS) (fun a => δ * χ a) j, F⟫ ^ 2) / t)
  have p := (main_psd hF y d).trans (sub_le_sub_right (add_le_add (add_le_add (MA_qf y).le (MB_qf hF _)) (MC_qf hF d)) _)
  rw [TL, sum_sub_distrib, ← mul_sum] at le
  generalize lc nB (fun i => y i + d i) χ = Y at *
  --> Y : F1;  o : ∀ a < nB, ⟪δ * (δ * χ a), ψ - Y⟫ = 0
  --> tl : ∀ (F : F1) (c t : ℝ), 0 < t → 2 * c * ⟪δ * F, ψ - Y⟫ ≤ …
  have o1 (a) (ha : a < nB) : ⟪ξ a, Y⟫ = ⟪ξ a, ψ⟫ := by have : ⟪ξ a, ψ - Y⟫ = 0 := o a ha; rw [inner_sub_right] at this; /-> this : ⟪ξ a, ψ⟫ - ⟪ξ a, Y⟫ = 0 -/ linarith only [this]
  have o2 (c) : ⟪lc nB c ξ, Y⟫ = ⟪lc nB c ξ, ψ⟫ := by rw [lc_inner, lc_inner]; /-> ⊢ ∑ i ∈ range nB, c i * ⟪ξ i, Y⟫ = ∑ i ∈ range nB, c i * ⟪ξ i, ψ⟫ -/ exact sum_cg fun a ha => by rw [o1 a ha]
  have o3 (c) : ⟪gZ c, Y⟫ = ⟪gZ c, ψ⟫ := by
    rw [← gZ_eq hF, gZ', mul_lc, lc_inner, lc_inner]
    --> ⊢ ∑ i ∈ range nZ, c i * ⟪δ * Real.exp (parZ i 6 - xi i 6) • (δ * χ i), Y⟫ = ∑ i ∈ range nZ, c i * ⟪δ * Real.exp (parZ i 6 - xi i 6) • (δ * χ i), ψ⟫
    exact sum_cg fun a ha => by rw [mul_smul_comm, real_inner_smul_left, real_inner_smul_left, ← ξ, o1 a (ha.trans_le (f_dual hF).1)]
  have o4 (z) (hz : z < 6) : qf nb (FZ z) (fun j => ⟪zv z j, Y⟫) = qf nb (FZ z) (fun j => ⟪zv z j, ψ⟫) := by
    congr 1; funext j; rw [zv, cat]; split_ifs with h; /-> j : ℕ;  h : j < nL  ⊢ ⟪ξ (zi z j), Y⟫ = ⟪ξ (zi z j), ψ⟫ -/ exacts [o1 _ (zi_lt hF hz h), o2 _]
  rw [sum_cg o4] at p; simp only [o2, o3] at p
  obtain ⟨r0, m0, sm⟩ := f_dsh hF
  --> r0 : 0 < dR;  m0 : ∀ m < nM, 0 < dm m;  sm : dU + dR + ∑ m ∈ range nM, dm m ≤ 1
  have g1 : qf nW FGx (fun j => ⟪gZ (Cf j), ψ⟫) ≤ qf nW FGt (fun j => ⟪gZ (Cf j), ψ⟫) - ∑ m ∈ range nM, tPu m * ⟪gZ (Zc m), ψ⟫ ^ 2 := by
    unfold FGx; rw [qf_sub, qf_diag]; refine sub_le_sub (lower (FG_ hF) _) (le_of_eq ?_)
    --> ⊢ … = ∑ i ∈ range nW, (if i < nM then 0 else tPu (i - nM)) * ⟪gZ (Cf i), ψ⟫ ^ 2
    rw [nW, sum_range_add, eq_comm, sum_eq_zero fun i hi => by rw [if_pos (mem_range.1 hi), zero_mul]]; /-> ⊢ 0 + ∑ x ∈ range nM, (if nM + x < nM then 0 else tPu (nM + x - nM)) * ⟪gZ (Cf (nM + x)), ψ⟫ ^ 2 = … -/ simp [Cf_add]
  have g2 := sum_le (n := nM) (f := fun m => ⟪fP m, ψ⟫ * ⟪gZ (Zc m), ψ⟫) (g := fun m => ⟪fP m, Y⟫ * ⟪gZ (Zc m), ψ⟫ + dm m * D + tPu m * ⟪gZ (Zc m), ψ⟫ ^ 2) fun m hm => by
    --> m : ℕ;  hm : m < nM
    --> ⊢ ⟪fP m, ψ⟫ * ⟪gZ (Zc m), ψ⟫ ≤ ⟪fP m, Y⟫ * ⟪gZ (Zc m), ψ⟫ + dm m * D + tPu m * ⟪gZ (Zc m), ψ⟫ ^ 2
    have a := tl (yP m) (⟪gZ (Zc m), ψ⟫ / 2) _ (m0 m hm)
    --> a : 2 * (⟪gZ (Zc m), ψ⟫ / 2) * ⟪δ * yP m, ψ - Y⟫ ≤ dm m * D + (⟪gZ (Zc m), ψ⟫ / 2) ^ 2 * ((⟪yP m, yP m⟫ - ∑ j ∈ range nB, ⟪tri (wC wS CS) (fun a => δ * χ a) j, yP m⟫ ^ 2) / dm m)
    have b := mul_le_mul_of_nonneg_left (TP_ hF m hm).le (show 0 ≤ ⟪gZ (Zc m), ψ⟫ ^ 2 / dm m / 4 by have := m0 m hm; /-> this : 0 < dm m -/ positivity)
    --> b : ⟪gZ (Zc m), ψ⟫ ^ 2 / dm m / 4 * gt (yP m) (yP m) ≤ ⟪gZ (Zc m), ψ⟫ ^ 2 / dm m / 4 * (TPM m + TPR m)
    rw [yP_eq hF, inner_sub_right] at a; simp only [gt, GQ, ← pow_two] at b
    --> a : 2 * (⟪gZ (Zc m), ψ⟫ / 2) * (⟪fP m, ψ⟫ - ⟪fP m, Y⟫) ≤ …
    --> b : ⟪gZ (Zc m), ψ⟫ ^ 2 / dm m / 4 * (⟪yP m, yP m⟫ - ∑ x ∈ range nB, ⟪tri (wC wS CS) (fun a => δ * χ a) x, yP m⟫ ^ 2) ≤ …
    rw [tPu]; /-> ⊢ ⟪fP m, ψ⟫ * ⟪gZ (Zc m), ψ⟫ ≤ … + (TPM m + TPR m) / dm m / 4 * ⟪gZ (Zc m), ψ⟫ ^ 2 -/ linear_combination a + b
  --> g2 : ∑ i ∈ range nM, ⟪fP i, ψ⟫ * ⟪gZ (Zc i), ψ⟫ ≤ ∑ i ∈ range nM, (⟪fP i, Y⟫ * ⟪gZ (Zc i), ψ⟫ + dm i * D + tPu i * ⟪gZ (Zc i), ψ⟫ ^ 2)
  have g3 : ∑ k ∈ range nE, ⟪fR k, Y⟫ * ⟪gZ (Ec k), ψ⟫ + qf nE FELo (fun j => ⟪gZ (Ec j), ψ⟫) ≤ ∑ k ∈ range nE, ⟪fR k, ψ⟫ * ⟪gZ (Ec k), ψ⟫ + dR * D := by
    have a := tl (lc nE (fun j => ⟪gZ (Ec j), ψ⟫) yR) (-1 / 2) _ r0
    --> a : 2 * (-1 / 2) * ⟪δ * lc nE (fun j => ⟪gZ (Ec j), ψ⟫) yR, ψ - Y⟫ ≤ dR * D + (-1 / 2) ^ 2 * ((⟪lc nE (fun j => ⟪gZ (Ec j), ψ⟫) yR, lc nE (fun j => ⟪gZ (Ec j), ψ⟫) yR⟫ - ∑ j ∈ range nB, ⟪tri (wC wS CS) (fun a => δ * χ a) j, lc nE (fun j => ⟪gZ (Ec j), ψ⟫) yR⟫ ^ 2) / dR)
    have b : qf nE FELo (fun j => ⟪gZ (Ec j), ψ⟫) ≤ _ := lower (FE_ hF) _
    --> b : (qf nE FELo fun j => ⟪gZ (Ec j), ψ⟫) ≤ qf nE (fun i j => -(1 / dR / 4) * gt (yR i) (yR j)) fun j => ⟪gZ (Ec j), ψ⟫
    rw [qf_mul, qf.eq_1 nE fun i j => gt _ _, ← Bil.lc (B := gt) (GQ_bil bil_inner _ _)] at b
    --> b : … ≤ -(1 / dR / 4) * gt (lc nE (fun i => ⟪gZ (Ec i), ψ⟫) yR) (lc nE (fun j => ⟪gZ (Ec j), ψ⟫) yR)
    rw [mul_lc, lc_inner] at a; simp only [yR_eq hF, inner_sub_right, mul_comm ⟪gZ _, ψ⟫, sub_mul, sum_sub_distrib] at a
    --> a : 2 * (-1 / 2) * (∑ x ∈ range nE, ⟪fR x, ψ⟫ * ⟪gZ (Ec x), ψ⟫ - ∑ x ∈ range nE, ⟪fR x, Y⟫ * ⟪gZ (Ec x), ψ⟫) ≤ …
    simp only [gt, GQ, ← pow_two] at b; /-> b : … ≤ -(1 / dR / 4) * (⟪lc nE (fun j => ⟪gZ (Ec j), ψ⟫) yR, lc nE (fun j => ⟪gZ (Ec j), ψ⟫) yR⟫ - ∑ x ∈ range nB, ⟪tri (wC wS CS) (fun a => δ * χ a) x, lc nE (fun j => ⟪gZ (Ec j), ψ⟫) yR⟫ ^ 2) -/ linear_combination a + b
  have g4 : ∑ k ∈ range nE, ⟪fR k, ψ⟫ * ⟪gZ (Ec k), ψ⟫ = ∑ m ∈ range nM, ⟪gX (Xc m) * gZ (Zc m), ψ⟫ * ⟪gZ (Hc m), ψ⟫ := by
    have e (m) : gZ (Hc m) = lc nE (Hm m) fun e => gZ (Ec e) := (lc_comp ..).symm
    simp only [e, fR, lc_inner, sum_mul, mul_sum]; rw [sum_comm]; /-> ⊢ ∑ y ∈ range nM, ∑ x ∈ range nE, Hm y x * ⟪gX (Xc y) * gZ (Zc y), ψ⟫ * ⟪gZ (Ec x), ψ⟫ = ∑ x ∈ range nM, ∑ i ∈ range nE, ⟪gX (Xc x) * gZ (Zc x), ψ⟫ * (Hm x i * ⟪gZ (Ec i), ψ⟫) -/ exact sum_cg fun _ _ => sum_cg fun _ _ => by ring
  simp only [sum_add_distrib, ← sum_mul] at g2
  --> g2 : … ≤ ∑ x ∈ range nM, ⟪fP x, Y⟫ * ⟪gZ (Zc x), ψ⟫ + (∑ i ∈ range nM, dm i) * D + ∑ x ∈ range nM, tPu x * ⟪gZ (Zc x), ψ⟫ ^ 2
  simp only [LL, qf_tr, sum_sub_distrib, ← fP.eq_1]
  --> ⊢ 0 ≤ … + (((∑ x ∈ range nM, ⟪gX (Xc x) * gZ (Zc x), ψ⟫ * ⟪gZ (Hc x), ψ⟫ - ∑ x ∈ range nM, ⟪fP x, ψ⟫ * ⟪gZ (Zc x), ψ⟫ + qf nW FGt fun i => ⟪gZ (Cf i), ψ⟫) + ∑ x ∈ range 6, qf nb (FZ x) fun i => ⟪zv x i, ψ⟫) + ∑ x ∈ range nZe, ⟪lc nB (Pc x) ξ, ψ⟫ * ⟪lc nB (Pc x) ξ, ψ⟫)
  linarith only [p, le, g1, g2, g3, g4, mul_le_mul_of_nonneg_right sm D0]

theorem lower_bd (hF : Facts) {ψ} (st : (molecule 46 23 nuclei).IsState ψ) : min 0 low ≤ (molecule 46 23 nuclei).energy ψ := by
  obtain ⟨H, _, _, φ, σ, h, hX, hh, pw⟩ := pointwise hF
  --> H : Type;  w✝¹ : SeminormedAddCommGroup H;  w✝ : InnerProductSpace ℝ H;  φ : Space → H;  σ : H
  --> h : ℕ → H;  hX : ∀ (k : ℕ) (x : Space), ⟪φ x, h k⟫ = Fn.ev (gX (Xc k)) x
  --> hh : ∀ (i j : ℕ), ⟪h i, h j⟫ = ∑ p ∈ range nX, ∑ q ∈ range nX, Xc i p * XK p q * Xc j q
  --> pw : ∀ (x : Cfg 46), (∀ (i j : Fin 46), i ≠ j → x i ≠ x j) → (∀ (i : Fin 46) (a : ℕ), x i ≠ pt (Rn a)) → c00 + ∑ i, (Fn.ev (Us - Ut) (x i) - ∑ a ∈ range 16, Zn a * r0 * (‖x i - pt (Rn a)‖ ^ 2)⁻¹) + 1 / 2 * ⟪∑ i, φ (x i) - σ, ∑ i, φ (x i) - σ⟫ + ∑ i, ∑ j ∈ univ.erase i, 1 / 2 * (es nO oc ob (‖x i - x j‖ ^ 2))⁻¹ ≤ (molecule 46 23 nuclei).potential x
  obtain ⟨_, _, p, Z0, t⟩ := f_kerP hF
  --> left✝¹ : ∀ i < kN + 1, 0 < kO i;  left✝ : ∀ k < nK, 0 < kc k ∧ 0 < mb k;  p : 0 < r0
  --> Z0 : ∀ a < 16, 0 < Zn a;  t : tk + 4 * ∑ a ∈ range 16, Zn a * r0 ≤ 1 / 2
  rcases many_body st φ σ nM h (fun k => gX (Xc k)) (fun k => gZ (Hc k)) (fun k => gZ (Zc k)) hX (f_zi hF).1.le (ob_le hF) (fun t ht => (ker_bd hF t ht).1)
    zS (fun a => zf a.1.1 a.1.2 a.2) (fun a => zp a.1.1 a.2) (fun a => zp' a.1.1 a.2) (fun a => zu a.1.1 a.1.2) (fun a => zu' a.1.1 a.1.2) (fun a ha d hd => by
      --> a : (ℕ × ℕ) × ℕ;  ha : a ∈ zS;  d : ℕ;  hd : d < 3  ⊢ beta < zp a.1.1 a.2 d ∧ beta < zp' a.1.1 a.2 d
      simp only [zS, mem_product, mem_range] at ha
      --> ha : (a.1.1 < 6 ∧ a.1.2 < nGr) ∧ a.2 < nP
      obtain ⟨_, _, I, P, _⟩ := f_zi hF
      --> left✝¹ : 0 < beta;  left✝ : ∀ k < nO, 0 ≤ og k
      --> I : ∀ z < 6, ∀ p < nL, zi z p < nB ∧ ∀ d < 3, beta < xi (zi z p) d
      --> P : ∀ z < 6, ∀ p < nP, za z p < nL ∧ zb z p < nL
      --> right✝ : (∀ z < 6, ∀ j < nb, 0 < zs z j) ∧ ∀ i < nI, 0 < nw i
      exact ⟨(I _ ha.1.1 _ (P _ ha.1.1 _ ha.2).1).2 d hd, (I _ ha.1.1 _ (P _ ha.1.1 _ ha.2).2).2 d hd⟩)
    c00 tk kap (Us - Ut) 16 (fun a => Zn a * r0) (fun a => pt (Rn a)) (fun a ha => (mul_pos (Z0 a ha) p).le) t pw LL_fr (one_main hF) with e | ⟨R, le⟩
  --> e : (molecule 46 23 nuclei).energy ψ = 0
  · exact e ▸ min_le_left _ _
  --> R : RDM
  refine (min_le_right _ _).trans (le_trans ?_ le)
  have g := G_alg R nM (fun k => gZ (Hc k)) (fun k => gZ (Zc k)) sv Mm _ (IX_psd hF)
  have z := Z_all hF R
  --> z : (∑ z ∈ range 6, zC z + ∑ z ∈ range 6, tr nb (FZ z) fun i j => R.ρ (zv z i) (zv z j)) ≤ ∑ a ∈ zS, zf a.1.1 a.1.2 a.2 * R.Γ (gN (zp a.1.1 a.2)) (gN (zp' a.1.1 a.2)) (zu a.1.1 a.1.2) (zu' a.1.1 a.1.2) - 1 / 2 * ∑ a ∈ zS, ∑ b ∈ zS, zf a.1.1 a.1.2 a.2 * zf b.1.1 b.1.2 b.2 * NZ a.1.1 a.2 b.1.1 b.2 * R.Γ (zu a.1.1 a.1.2) (zu' a.1.1 a.1.2) (zu b.1.1 b.1.2) (zu' b.1.1 b.1.2)
  --> ⊢ (long)
  have pa : ∑ i ∈ range nZe, R.ρ (lc nB (Pc i) ξ) (lc nB (Pc i) ξ) ≤ 2 * ∑ i ∈ range nZe, ∑ a ∈ range nB, Pc i a * PS2 i a := by
    rw [mul_sum]; refine sum_le fun i _ => (R.pauli _).trans_eq ?_
    --> i : ℕ;  x✝ : i < nZe  ⊢ 2 * ⟪lc nB (Pc i) ξ, lc nB (Pc i) ξ⟫ = 2 * ∑ a ∈ range nB, Pc i a * PS2 i a
    rw [lc_inner]; congr 1; refine sum_cg fun a ha => ?_
    --> a : ℕ;  ha : a < nB  ⊢ Pc i a * ⟪ξ a, lc nB (Pc i) ξ⟫ = Pc i a * PS2 i a
    rw [inner_lc, PS2]; congr 1; /-> ⊢ ∑ i_1 ∈ range nB, Pc i i_1 * ⟪ξ a, ξ i_1⟫ = ∑ b ∈ range nB, Pc i b * S2 a b -/ exact sum_cg fun b hb => by rw [S2_eq hF ha hb]
  rw [← Cf_cat, ← nW] at g
  --> g : (tr nW (blk nM (Ghh sv Mm fun i j => ⟪gZ (Zc i), gZ (Zc j)⟫) (Ghz sv Mm fun i j => ⟪gZ (Hc i), gZ (Zc j)⟫) (fun x x_1 => 0) (Gzz sv Mm fun i j => ⟪gZ (Hc i), gZ (Hc j)⟫)) fun i j => R.ρ ((fun j => gZ (Cf j)) i) ((fun j => gZ (Cf j)) j)) ≤ -(1 / 2 * tr nM (fun i j => ∑ p ∈ range nX, ∑ q ∈ range nX, Xc i p * XK p q * Xc j q) fun k l => R.KK (-1) (-1) (gZ (Hc k)) (gZ (Zc k)) (gZ (Hc l)) (gZ (Zc l)))
  --> ⊢ (long)
  simp only [NZ] at z
  --> z : … ≤ … - 1 / 2 * ∑ a ∈ zS, ∑ b ∈ zS, … * NN nO oc ob (zp a.1.1 a.2 + zp b.1.1 b.2) (zp' a.1.1 a.2 + zp' b.1.1 b.2) * …
  --> ⊢ (long)
  beta_reduce at g
  --> g : (tr nW … fun i j => R.ρ (gZ (Cf i)) (gZ (Cf j))) ≤ …  ⊢ (long)
  rw [← FGt] at g
  --> g : (tr nW FGt …) ≤ …  ⊢ (long)
  simp only [hh, LL, low, Nat.cast_ofNat]; linarith only [g, z, pa]

end Sol
end
noncomputable section
namespace Sol
open MeasureTheory Finset Numerics
open scoped RealInnerProductSpace
set_option autoImplicit false

theorem couN_eq {u : ℝ} (h : 0 < u) (d) : couN u d = cou u d := by
  rw [couN]; split_ifs with e
  --> e : 123e-18 < d  ⊢ erf √(d / u) / √d = cou u d
  · exact (cou_erf h (lt_trans (by norm_num) e)).symm
  --> e : ¬123e-18 < d  ⊢ ccN / √u * boys 0 (d / u) = cou u d
  · rfl
theorem vpI (hF : Facts) (a) (h : a < nV) : IsoP (vp a) := ⟨(f_hf hF).1 a h, rfl, rfl⟩
theorem vT0 (hF : Facts) {a b} (h : a < nV) (k : b < nV) : 0 < vT a b := one_div_pos.2 ((vpI hF a h).add (vpI hF b k)).1
def vf (a b c d : ℕ) : ℝ := (4 * vD a b * vD c d - vD a c * vD b d - vD a d * vD b c) * eri (vp a + vp b) (vp c + vp d)
theorem vter_le (hF : Facts) {a b c d} (ha : a < nV) (hb : b < nV) (hc : c < nV) (hd : d < nV) : vf a b c d ≤ vter a b c d := by
  have F := (f_hf hF).2.2
  --> F : ∀ a < nV, ∀ b < nV, |vD a b| ≤ vd a * vd b ∧ 0 < vq a b ∧ ccN ^ 2 ≤ 2 * vT a b * vq a b ^ 4
  obtain ⟨d1, q1, k1⟩ := F a ha b hb; obtain ⟨d2, q2, k2⟩ := F c hc d hd
  --> d1 : |vD a b| ≤ vd a * vd b;  q1 : 0 < vq a b;  k1 : ccN ^ 2 ≤ 2 * vT a b * vq a b ^ 4
  --> d2 : |vD c d| ≤ vd c * vd d;  q2 : 0 < vq c d;  k2 : ccN ^ 2 ≤ 2 * vT c d * vq c d ^ 4
  have t1 := vT0 hF ha hb; have t2 := vT0 hF hc hd
  --> t1 : 0 < vT a b;  t2 : 0 < vT c d
  have s1 : 0 < vS a b := ov_pos ((vpI hF a ha).add (vpI hF b hb)).pos
  have s2 : 0 < vS c d := ov_pos ((vpI hF c hc).add (vpI hF d hd)).pos
  have e : eri (vp a + vp b) (vp c + vp d) = vS a b * vS c d * cou (vT a b + vT c d) (dd (vp a + vp b) (vp c + vp d)) := rfl
  have b1 : |eri (vp a + vp b) (vp c + vp d)| ≤ vQ1 a b * vQ1 c d := by
    rw [e, abs_mul, abs_of_pos (mul_pos s1 s2), vQ1, vQ1, mul_mul_mul_comm]; gcongr _ * ?_
    --> ⊢ |cou (vT a b + vT c d) (dd (vp a + vp b) (vp c + vp d))| ≤ vq a b * vq c d
    refine (cou_le (add_pos t1 t2) (by unfold dd; positivity)).trans ?_
    --> ⊢ cc / √(vT a b + vT c d) ≤ vq a b * vq c d
    rw [div_le_iff₀ (by positivity)]; refine le_of_sq_le_sq ?_ (by positivity)
    --> ⊢ cc ^ 2 ≤ (vq a b * vq c d * √(vT a b + vT c d)) ^ 2
    rw [mul_pow, Real.sq_sqrt (by positivity), show cc = ccN from rfl]
    --> ⊢ ccN ^ 2 ≤ (vq a b * vq c d) ^ 2 * (vT a b + vT c d)
    refine le_of_mul_le_mul_right ?_ (show 0 < 2 * (vq a b * vq c d) ^ 2 by positivity)
    --> ⊢ ccN ^ 2 * (2 * (vq a b * vq c d) ^ 2) ≤ … * (2 * (vq a b * vq c d) ^ 2)
    linarith only [mul_le_mul_of_nonneg_right k1 (pow_pos q2 4).le, mul_le_mul_of_nonneg_right k2 (pow_pos q1 4).le, sq_nonneg (ccN * (vq a b ^ 2 - vq c d ^ 2))]
  have b2 := (le_abs_self (vf a b c d)).trans ((abs_mul _ _).trans_le (mul_le_mul_of_nonneg_left b1 (abs_nonneg _)))
  --> b2 : vf a b c d ≤ |4 * vD a b * vD c d - vD a c * vD b d - vD a d * vD b c| * (vQ1 a b * vQ1 c d)
  simp only [vter, vterm]; split_ifs
  --> h✝ : vQ2 a b * vQ2 c d < thrV  ⊢ vf a b c d ≤ vQ2 a b * vQ2 c d
  · have m {x y u v : ℝ} (h : |x| ≤ u) (k : |y| ≤ v) := abs_le.1 ((abs_mul x y).trans_le (mul_le_mul h k (abs_nonneg _) ((abs_nonneg _).trans h)))
    --> m : ∀ {x y u v : ℝ}, |x| ≤ u → |y| ≤ v → -(u * v) ≤ x * y ∧ x * y ≤ u * v
    have x := m d1 d2; have y := m (F a ha c hc).1 (F b hb d hd).1; have z := m (F a ha d hd).1 (F b hb c hc).1
    --> x : -(vd a * vd b * (vd c * vd d)) ≤ vD a b * vD c d ∧ vD a b * vD c d ≤ vd a * vd b * (vd c * vd d)
    --> y : -(vd a * vd c * (vd b * vd d)) ≤ vD a c * vD b d ∧ vD a c * vD b d ≤ vd a * vd c * (vd b * vd d)
    --> z : -(vd a * vd d * (vd b * vd c)) ≤ vD a d * vD b c ∧ vD a d * vD b c ≤ vd a * vd d * (vd b * vd c)
    refine b2.trans ((mul_le_mul_of_nonneg_right (c := 2.45 * 2.45 * (vd a * vd b * (vd c * vd d))) (abs_le.2 ⟨?_, ?_⟩) ((abs_nonneg _).trans b1)).trans_eq (by rw [vQ2, vQ2]; ring)) <;>
      linarith only [x.1, x.2, y.1, y.2, z.1, z.2]
  --> h✝¹ : ¬vQ2 a b * vQ2 c d < thrV
  --> h✝ : |4 * vD a b * vD c d - vD a c * vD b d - vD a d * vD b c| * (vQ1 a b * vQ1 c d) < thrV
  --> ⊢ vf a b c d ≤ |4 * vD a b * vD c d - vD a c * vD b d - vD a d * vD b c| * (vQ1 a b * vQ1 c d)
  · exact b2
  --> h✝¹ : ¬vQ2 a b * vQ2 c d < thrV
  --> h✝ : ¬|4 * vD a b * vD c d - vD a c * vD b d - vD a d * vD b c| * (vQ1 a b * vQ1 c d) < thrV
  --> ⊢ vf a b c d ≤ (4 * vD a b * vD c d - vD a c * vD b d - vD a d * vD b c) * (vS a b * vS c d * couN (vT a b + vT c d) ((vP a b 0 - vP c d 0) ^ 2 + (vP a b 1 - vP c d 1) ^ 2 + (vP a b 2 - vP c d 2) ^ 2))
  · rw [couN_eq (add_pos t1 t2)]; /-> ⊢ vf a b c d ≤ … * (vS a b * vS c d * cou (vT a b + vT c d) …) -/ exact le_rfl
theorem S4_le (hF : Facts) : S4 nV vf ≤ ∑ a ∈ range nV, (2 * ∑ c ∈ range a, vs2 a c + vs2 a a) := by
  have D (a b) : vD a b = vD b a := sum_cg fun _ _ => mul_comm _ _
  have s1 (a b c d) : vf a b c d = vf b a c d := by rw [vf, vf, add_comm (vp a), D a b]; /-> ⊢ (4 * vD b a * vD c d - vD a c * vD b d - vD a d * vD b c) * eri (vp b + vp a) (vp c + vp d) = (4 * vD b a * vD c d - vD b c * vD a d - vD b d * vD a c) * eri (vp b + vp a) (vp c + vp d) -/ ring
  have s2 (a b c d) : vf a b c d = vf c d a b := by rw [vf, vf, eri_symm, D a c, D b d, D a d, D b c]; /-> ⊢ (4 * vD a b * vD c d - vD c a * vD d b - vD d a * vD c b) * eri (vp c + vp d) (vp a + vp b) = (4 * vD c d * vD a b - vD c a * vD d b - vD c b * vD d a) * eri (vp c + vp d) (vp a + vp b) -/ ring
  have tl {n : ℕ} {f g : ℕ → ℝ} (h : ∀ i ≤ n, f i ≤ g i) : 2 * ∑ i ∈ range n, f i + f n ≤ 2 * ∑ i ∈ range n, g i + g n := by linarith [h n le_rfl, sum_le fun i hi => h i hi.le]
  obtain ⟨g, hg⟩ : ∃ g : ℕ → ℕ → ℕ → ℝ, ∀ a b c, g a b c = 2 * ∑ d ∈ range c, vf a b c d + vf a b c c := ⟨_, fun _ _ _ => rfl⟩
  have e : S4 nV vf = ∑ a ∈ range nV, ∑ c ∈ range nV, (2 * ∑ b ∈ range a, g a b c + g a a c) := by
    rw [S4]; simp only [fun a b => sum_tri nV (f := vf a b) fun c d => by rw [s2, s1, s2], ← hg]
    --> ⊢ ∑ x ∈ range nV, ∑ x_1 ∈ range nV, ∑ x_2 ∈ range nV, g x x_1 x_2 = …
    rw [sum_tri nV fun a b => by simp only [hg, s1 a b]]
    --> ⊢ ∑ a ∈ range nV, (2 * ∑ b ∈ range a, ∑ x ∈ range nV, g a b x + ∑ x ∈ range nV, g a a x) = …
    exact sum_cg fun a _ => by rw [sum_add_distrib, ← mul_sum, sum_comm]
  rw [e, sum_tri nV fun a c => by simp only [hg, sum_add_distrib, ← mul_sum, s2 c _ a]; rw [sum_comm]; /-> a c : ℕ  ⊢ 2 * (2 * ∑ y ∈ range c, ∑ x ∈ range a, vf a x c y + ∑ x ∈ range a, vf a x c c) + (2 * ∑ d ∈ range c, vf a a c d + vf a a c c) = 2 * (2 * ∑ i ∈ range c, ∑ x ∈ range a, vf a x c i + ∑ d ∈ range c, vf a a c d) + (2 * ∑ x ∈ range a, vf a x c c + vf a a c c) -/ ring]
  --> ⊢ ∑ a ∈ range nV, (2 * ∑ b ∈ range a, (2 * ∑ b_1 ∈ range a, g a b_1 b + g a a b) + (2 * ∑ b ∈ range a, g a b a + g a a a)) ≤ …
  refine sum_le fun a ha => tl (f := fun c => 2 * ∑ b ∈ range a, g a b c + g a a c) fun c hc => ?_
  --> a : ℕ;  ha : a < nV;  c : ℕ;  hc : c ≤ a  ⊢ 2 * ∑ b ∈ range a, g a b c + g a a c ≤ vs2 a c
  rw [vs2, if_pos hc]; refine tl (f := (g a · c)) (g := (vs1 a · c)) fun b hb => ?_
  --> b : ℕ;  hb : b ≤ a  ⊢ g a b c ≤ vs1 a b c
  rw [hg, vs1]; /-> ⊢ 2 * ∑ d ∈ range c, vf a b c d + vf a b c c ≤ 2 * ∑ d ∈ range c, vter a b c d + vter a b c c -/ exact tl fun d hd => vter_le hF ha (by omega) (by omega) (by omega)
theorem upper_bd (hF : Facts) (bdd : BddBelow ((molecule 46 23 nuclei).energy '' {ψ | (molecule 46 23 nuclei).IsState ψ})) : quantity ≤ high := by
  obtain ⟨v, hv⟩ : ∃ v : ℕ → ℕ → F1, ∀ k i, v k i = lc 23 (vO k i) fun j => lc nV (vC j) fun a => gN (vp a) := ⟨_, fun _ _ => rfl⟩
  have ip (k i j) : ∑ x ∈ range 23, ∑ y ∈ range 23, vO k i x * vG x y * vO k j y = ⟪v k i, v k j⟫ := by
    rw [hv, hv, lc_lc]; refine sum_cg fun x _ => sum_cg fun y _ => ?_
    --> x : ℕ;  x✝¹ : x < 23;  y : ℕ;  x✝ : y < 23
    --> ⊢ vO k i x * vG x y * vO k j y = vO k i x * ⟪lc nV (vC x) fun a => gN (vp a), lc nV (vC y) fun a => gN (vp a)⟫ * vO k j y
    rw [lc_inner, vG]; congr 2; refine sum_cg fun a ha => ?_
    --> a : ℕ;  ha : a < nV  ⊢ vC x a * vSC y a = vC x a * ⟪gN (vp a), lc nV (vC y) fun a => gN (vp a)⟫
    rw [inner_lc, vSC]; congr 1; /-> ⊢ ∑ b ∈ range nV, vC y b * vS a b = ∑ i ∈ range nV, vC y i * ⟪gN (vp a), gN (vp i)⟫ -/ exact sum_cg fun b hb => by rw [gN_inner (vpI hF a ha).pos (vpI hF b hb).pos]; /-> b : ℕ;  hb : b < nV  ⊢ vC y b * vS a b = vC y b * ov (vp a + vp b) -/ rfl
  have gs := gram_schmidt (v := v) (fun k i => by
    --> k i : ℕ
    --> ⊢ v (k + 1) i = if i < k + 1 then v k i else v k i - (⟪v k i, v k k⟫ / ⟪v k k, v k k⟫) • v k k
    have e (j) := vO.eq_1 (k + 1) i j
    --> e : ∀ (j : ℕ), vO (k + 1) i j = if k + 1 = 0 then if i = j then 1 else 0 else if i < k + 1 then vO (k + 1 - 1) i j else vO (k + 1 - 1) i j - ((∑ x ∈ range 23, ∑ y ∈ range 23, vO (k + 1 - 1) i x * vG x y * vO (k + 1 - 1) (k + 1 - 1) y) / ∑ x ∈ range 23, ∑ y ∈ range 23, vO (k + 1 - 1) (k + 1 - 1) x * vG x y * vO (k + 1 - 1) (k + 1 - 1) y) * vO (k + 1 - 1) (k + 1 - 1) j
    simp only [Nat.add_sub_cancel, Nat.succ_ne_zero, if_false, ip] at e
    --> e : ∀ (j : ℕ), vO (k + 1) i j = if i < k + 1 then vO k i j else vO k i j - ⟪v k i, v k k⟫ / ⟪v k k, v k k⟫ * vO k k j
    generalize ⟪v k i, v k k⟫ / ⟪v k k, v k k⟫ = c at e ⊢
    --> c : ℝ;  e : ∀ (j : ℕ), vO (k + 1) i j = if i < k + 1 then vO k i j else vO k i j - c * vO k k j
    --> ⊢ v (k + 1) i = if i < k + 1 then v k i else v k i - c • v k k
    simp only [hv, lc.eq_1 23, e]; split_ifs
    --> h✝ : i < k + 1
    --> ⊢ (∑ x ∈ range 23, vO k i x • lc nV (vC x) fun a => gN (vp a)) = ∑ x ∈ range 23, vO k i x • lc nV (vC x) fun a => gN (vp a)
    · rfl
    --> h✝ : ¬i < k + 1
    --> ⊢ (∑ x ∈ range 23, (vO k i x - c * vO k k x) • lc nV (vC x) fun a => gN (vp a)) = (∑ i_1 ∈ range 23, vO k i i_1 • lc nV (vC i_1) fun a => gN (vp a)) - c • ∑ i ∈ range 23, vO k k i • lc nV (vC i) fun a => gN (vp a)
    · simp only [sub_smul, sum_sub_distrib, mul_smul, smul_sum]) 23
  --> gs : ∀ j < 23, ∀ (i : ℕ), j < i → ⟪v 23 i, v 23 j⟫ = 0
  have e (i) : (lc nV (vCn i) fun a => gN (vp a)) = (1 / √(vN i)) • v 23 i := by rw [hv, lc_comp]; /-> ⊢ (lc nV (vCn i) fun a => gN (vp a)) = (1 / √(vN i)) • lc nV (fun k => ∑ j ∈ range 23, vO 23 i j * vC j k) fun a => gN (vp a) -/ simp only [lc, vCn, mul_smul, smul_sum]
  refine (hf_bound nuc_eq bdd (vpI hF) (C := vCn) (D := vD) (fun _ _ => rfl) fun i hi j hj => ?_).trans ?_
  --> i : ℕ;  hi : i < 23;  j : ℕ;  hj : j < 23
  --> ⊢ ⟪lc nV (vCn i) fun a => gN (vp a), lc nV (vCn j) fun a => gN (vp a)⟫ = if i = j then 1 else 0
  · rw [e, e, real_inner_smul_left, real_inner_smul_right]
    --> ⊢ 1 / √(vN i) * (1 / √(vN j) * ⟪v 23 i, v 23 j⟫) = if i = j then 1 else 0
    rcases lt_trichotomy i j with h | rfl | h
    --> h : i < j
    · rw [real_inner_comm, gs i hi j h, if_neg h.ne]; /-> ⊢ 1 / √(vN i) * (1 / √(vN j) * 0) = 0 -/ ring
    --> hj : i < 23  ⊢ 1 / √(vN i) * (1 / √(vN i) * ⟪v 23 i, v 23 i⟫) = if i = i then 1 else 0
    · have := (f_hf hF).2.1 i hi
      --> this : 0 < vN i
      rw [← ip, ← vN, if_pos rfl]; field_simp; /-> ⊢ vN i = √(vN i) ^ 2 -/ rw [Real.sq_sqrt this.le]
    --> h : j < i
    · rw [gs j hj i h, if_neg h.ne']; ring
  --> ⊢ ((nuclearRepulsion nuclei + tr nV vD fun a b => hcore 16 Zn Rn (vp a) (vp b)) + 1 / 2 * S4 nV fun a b c d => (4 * vD a b * vD c d - vD a c * vD b d - vD a d * vD b c) * eri (vp a + vp b) (vp c + vp d)) ≤ high
  refine add_le_add (add_le_add Enn_eq.le (le_of_eq (sum_cg fun a ha => sum_cg fun b hb => ?_))) (mul_le_mul_of_nonneg_left (S4_le hF) (by norm_num))
  --> a : ℕ;  ha : a < nV;  b : ℕ;  hb : b < nV
  --> ⊢ vD a b * (fun a b => hcore 16 Zn Rn (vp a) (vp b)) a b = vD a b * ((∑ d ∈ range 3, kinN (vp a d) (vp a (d + 3)) (vp b d) (vp b (d + 3)) - 2 * ∑ k ∈ range 16, Zn k * couN (vT a b) ((vP a b 0 - Rn k 0) ^ 2 + (vP a b 1 - Rn k 1) ^ 2 + (vP a b 2 - Rn k 2) ^ 2)) * vS a b)
  simp only [couN_eq (vT0 hF ha hb)]; /-> ⊢ vD a b * hcore 16 Zn Rn (vp a) (vp b) = vD a b * ((… - 2 * ∑ x ∈ range 16, Zn x * cou (vT a b) ((vP a b 0 - Rn x 0) ^ 2 + (vP a b 1 - Rn x 1) ^ 2 + (vP a b 2 - Rn x 2) ^ 2)) * vS a b) -/ rfl

end Sol
end
noncomputable section
namespace Sol
open MeasureTheory Finset Numerics
open scoped RealInnerProductSpace
set_option autoImplicit false

theorem final (hF : Facts) : Claim (-249.0703) ∧ ¬Claim (-236.3321) := by
  have l : ∀ e ∈ (molecule 46 23 nuclei).energy '' {ψ | (molecule 46 23 nuclei).IsState ψ}, (-249.0703 : ℝ) ≤ e := by
    rintro _ ⟨ψ, st, rfl⟩; /-> ψ : (Fin 46 → Space) → ℝ;  st : ψ ∈ {ψ | (molecule 46 23 nuclei).IsState ψ}  ⊢ -249.0703 ≤ (molecule 46 23 nuclei).energy ψ -/ exact (le_min (by norm_num) (f_fin hF).1).trans (lower_bd hF st)
  have u := (upper_bd hF ⟨_, l⟩).trans_lt (f_fin hF).2
  --> u : quantity < -236.3321
  exact ⟨Real.le_sInf l (by norm_num), not_le.2 u⟩

end Sol
end


theorem main : Facts → Claim (-249.0703) ∧ ¬Claim (-236.3321) :=
  Sol.final
```
